# The equilibrium of LiBH₃ along a dilation: bounds proved in Lean

## Problem

I want rigorous lower and upper bounds on the t between 0.4 and 2.2 that minimises E(t), where E(t) is the ground-state energy of LiBH₃ (11 electrons). The nuclei are at t times the positions that the Lean file below lists in bohr. The Hamiltonian is the nonrelativistic Coulomb one, with point nuclei clamped at each geometry, and the energy includes their repulsion.

## Result

The exact value is between 0.4915828349 and 2.20000000000000000001. The bounds differ by 78% of the upper one.

## The claim in Lean 4

```lean
import Mathlib

open MeasureTheory

abbrev Space := EuclideanSpace ℝ (Fin 3)

/-- `N` quantum particles: their masses, their potential energy, and a condition on their wave function. -/
structure Particles (N : ℕ) where
  mass : Fin N → ℝ
  potential : (Fin N → Space) → ℝ
  Allowed : ((Fin N → Space) → ℝ) → Prop

def Particles.IsState {N : ℕ} (S : Particles N) (ψ : (Fin N → Space) → ℝ) : Prop :=
  ContDiff ℝ (⊤ : ℕ∞) ψ ∧ HasCompactSupport ψ ∧ S.Allowed ψ ∧ ∫ x, ψ x ^ 2 = 1

noncomputable def kinetic {N : ℕ} (mass : Fin N → ℝ) (ψ : (Fin N → Space) → ℝ)
    (x : Fin N → Space) : ℝ :=
  ∑ i, ∑ k, fderiv ℝ ψ x (Pi.single i (EuclideanSpace.single k 1)) ^ 2 / (2 * mass i)

noncomputable def Particles.energy {N : ℕ} (S : Particles N) (ψ : (Fin N → Space) → ℝ) : ℝ :=
  ∫ x, (kinetic S.mass ψ x + S.potential x * ψ x ^ 2)

noncomputable def Particles.groundEnergy {N : ℕ} (S : Particles N) : ℝ :=
  sInf (S.energy '' {ψ | S.IsState ψ})

/-- The Pauli principle for electrons, of which the first `up` have spin up and the rest spin down. -/
def Pauli {N : ℕ} (up : ℕ) (ψ : (Fin N → Space) → ℝ) : Prop :=
  ∀ i j : Fin N, i ≠ j → (i.val < up ↔ j.val < up) → ∀ x, ψ (x ∘ Equiv.swap i j) = -ψ x

/-- The Coulomb energy of electrons at `x`, among nuclei given as (charge, position). -/
noncomputable def coulomb {N : ℕ} (nuclei : List (ℝ × Space)) (x : Fin N → Space) : ℝ :=
  ∑ i, ((∑ j ∈ Finset.Iio i, 1 / ‖x i - x j‖) - (nuclei.map fun n => n.1 / ‖x i - n.2‖).sum)

/-- The Coulomb repulsion of the nuclei, with each pair counted once. -/
noncomputable def nuclearRepulsion : List (ℝ × Space) → ℝ
  | [] => 0
  | n :: rest => (rest.map fun m => n.1 * m.1 / ‖n.2 - m.2‖).sum + nuclearRepulsion rest

/-- `N` electrons, `up` of them with spin up, among fixed nuclei. -/
noncomputable def molecule (N up : ℕ) (nuclei : List (ℝ × Space)) : Particles N where
  mass _ := 1
  potential x := coulomb nuclei x + nuclearRepulsion nuclei
  Allowed := Pauli up

/-- The same particles, with a further condition on their wave function. -/
def Particles.restrict {N : ℕ} (S : Particles N) (P : ((Fin N → Space) → ℝ) → Prop) : Particles N :=
  { S with Allowed := fun ψ => S.Allowed ψ ∧ P ψ }

/-- The same particles, with `V` added to their potential energy. -/
def Particles.perturb {N : ℕ} (S : Particles N) (V : (Fin N → Space) → ℝ) : Particles N :=
  { S with potential := fun x => S.potential x + V x }

/-- The energy levels, by the min-max principle. They are counted from 0, with multiplicity. -/
noncomputable def Particles.level {N : ℕ} (S : Particles N) (k : ℕ) : ℝ :=
  sInf {E | ∃ ψ : Fin (k + 1) → (Fin N → Space) → ℝ, ∀ c : Fin (k + 1) → ℝ, ∑ a, c a ^ 2 = 1 →
    S.IsState (∑ a, c a • ψ a) ∧ S.energy (∑ a, c a • ψ a) ≤ E}

noncomputable def mean {N : ℕ} (f ψ : (Fin N → Space) → ℝ) : ℝ :=
  ∫ x, f x * ψ x ^ 2

/-- The value of `A` in the ground state, or its least value if there are several: the lower limit of
`A ψ` as the energy of `ψ` tends to the lowest. -/
noncomputable def Particles.groundValue {N : ℕ} (S : Particles N) (A : ((Fin N → Space) → ℝ) → ℝ) : ℝ :=
  sSup {a | ∃ ε > 0, ∀ ψ, S.IsState ψ → S.energy ψ ≤ S.groundEnergy + ε → a ≤ A ψ}

/-- The nuclei, with their positions multiplied by `t`. -/
noncomputable def dilated (t : ℝ) (nuclei : List (ℝ × Space)) : List (ℝ × Space) :=
  nuclei.map fun n => (n.1, t • n.2)

/-- The point of `D` where `f` is lowest, or the least such point if there are several: the lower limit
of `t` as `f t` tends to its infimum. -/
noncomputable def minimiser (f : ℝ → ℝ) (D : Set ℝ) : ℝ :=
  sSup {a | ∃ ε > 0, ∀ t ∈ D, f t ≤ sInf (f '' D) + ε → a ≤ t}

noncomputable def nuclei : List (ℝ × Space) :=
  [(5, !₂[0, 0, 1.83]), (3, !₂[0, 0, -2.907]), (1, !₂[2.042, 0, 2.796]),
   (1, !₂[-2.042, 0, 2.796]), (1, !₂[0, 0, -6.022])]

noncomputable def curve (t : ℝ) : ℝ :=
  (molecule 11 6 (dilated t nuclei)).groundEnergy

noncomputable def quantity : ℝ :=
  minimiser curve (Set.Icc 0.4 2.2)

def Claim (bound : ℝ) : Prop :=
  bound ≤ quantity
```

## Numerical facts

These assertions were checked in ball arithmetic. The proof assumes them, as the proposition `Facts` about exact real numbers, with their definitions in the namespace `Numerics`. A body of `...` stands for an array in the certificate.

```python
bits = 100
tiny = 0.00000000000000000001
def p32(u: Real) -> Real:
    return u*sqrt(u)
def kf(b: Real, v: Real, r: Real) -> Real:
    u = 1/(1+b*v)
    return p32(u)*exp(-(b*r*u))
def cf(v: Real, r: Real) -> Real:
    return erf(sqrt(r/v))/sqrt(r) if tiny < r else 2/sqrt(pi*v)*boys(0,r/v)
def sqr(x: Real) -> Real:
    return x*x
def dd(x: Real, y: Real, z: Real, X: Real, Y: Real, Z: Real) -> Real:
    return sqr(x-X)+sqr(y-Y)+sqr(z-Z)
def vec5(c: Real, a: Real, x: Real, y: Real, z: Real, k: Nat) -> Real:
    return c if k==0 else a if k==1 else x if k==2 else y if k==3 else z
def tch(c: Real, a: Real, x: Real, y: Real, z: Real, k: Nat) -> Real:
    return c*p32(pi/a) if k==0 else 1/a if k==1 else x if k==2 else y if k==3 else z
def gpr(c: Real, a: Real, x: Real, y: Real, z: Real, C: Real, b: Real, X: Real, Y: Real, Z: Real, k: Nat) -> Real:
    return c*C*exp(-(a*b/(a+b)*dd(x,y,z,X,Y,Z))) if k==0 else a+b if k==1 else (a*x+b*X)/(a+b) if k==2 else (a*y+b*Y)/(a+b) if k==3 else (a*z+b*Z)/(a+b)
def gov(c: Real, a: Real, x: Real, y: Real, z: Real, C: Real, b: Real, X: Real, Y: Real, Z: Real) -> Real:
    return c*C*exp(-(a*b/(a+b)*dd(x,y,z,X,Y,Z)))*p32(pi/(a+b))
def gke(c: Real, a: Real, x: Real, y: Real, z: Real, C: Real, b: Real, X: Real, Y: Real, Z: Real) -> Real:
    return a*b/(a+b)*(3-2*(a*b/(a+b))*dd(x,y,z,X,Y,Z))*gov(c,a,x,y,z,C,b,X,Y,Z)
def cou(q: Real, v: Real, x: Real, y: Real, z: Real, Q: Real, V: Real, X: Real, Y: Real, Z: Real) -> Real:
    return q*Q*cf(v+V,dd(x,y,z,X,Y,Z))
def rdt(c: Real, b: Real, m: Real, e: Real) -> Real:
    return c*exp(-(b*m))*(1-b*(e-m)) if 0<c else c*exp(-(b*e))
def rd0(c: Real, b: Real, m: Real) -> Real:
    return c*exp(-(b*m)) if 0<c else c
def rd1(c: Real, b: Real, m: Real) -> Real:
    return 0 if 0<c else c*exp(-(b*m))
def bxl(a: Real, x: Real, y: Real, z: Real, h: Real) -> Real:
    return 2*a*h*(abs(x)+abs(y)+abs(z))
def bxe(c: Real, a: Real, x: Real, y: Real, z: Real, h: Real) -> Real:
    u = a*(x*x+y*y+z*z)
    return (c*exp(-u) if u+24*a*h*h<9 else 0) if 0<c else (c*exp(-u) if bxl(a,x,y,z,h)<1 else 0)
def bxn(e: Real, c: Real, a: Real, x: Real, y: Real, z: Real, h: Real) -> Real:
    l = bxl(a,x,y,z,h)
    return e*(1+0.75*l*l) if l<1 else c*exp(-(a*(sqr(max(abs(x)-h,0))+sqr(max(abs(y)-h,0))+sqr(max(abs(z)-h,0)))))
def bxo(c: Real, a: Real, x: Real, y: Real, z: Real, h: Real) -> Real:
    return (0 if 0<a else c) if 0<c else c*exp(-(a*sqr(max(h-(abs(x)+abs(y)+abs(z)),0))))
def pmh(j: Nat, h: Real) -> Real:
    return h/2 if j%2==0 else -(h/2)
def nuz(A: Nat) -> Real:
    return 5 if A==0 else 3 if A==1 else 1
def nux(A: Nat) -> Real:
    return 2.042 if A==2 else -2.042 if A==3 else 0
def nuw(A: Nat) -> Real:
    return 1.83 if A==0 else -2.907 if A==1 else -6.022 if A==4 else 2.796
def atg(t: Real, c: Real, a: Real, A: Nat, k: Nat) -> Real:
    return vec5(c,a,t*nux(A),0,t*nuw(A),k)
def scl(c: Real, x: Real, k: Nat) -> Real:
    return c*x if k==0 else x
def nrg(l: Real, x: Real, y: Real, z: Real, k: Nat) -> Real:
    return vec5(exp(0.75*l-0.3386870289670911),exp(l),x,y,z,k)
def chr(g: Nat, c: Nat) -> Real:
    return 1 if (g%2*(c%2)+g//2%2*(c//2%2))%2==0 else -1
def xr(a: Nat, b: Nat) -> Nat:
    return (a+b)%2+2*((a//2+b//2)%2)
NRK_A = 12
def rcd_A(m: Nat) -> Real: ...
def rxd_A(m: Nat) -> Real: ...
@table(NRK_A)
def rc_A(m: Nat) -> Real:
    return rcd_A(m)
@table(NRK_A)
def rx_A(m: Nat) -> Real:
    return abs(rxd_A(m))
def krn_A(v: Real, r: Real) -> Real:
    return sum(rc_A(m)*kf(rx_A(m),v,r) for m in range(NRK_A))
NP_A = 92
NM_A = 56
NO_A = 1461
NPP_A = 4278
NL0_A = 1461
NL1_A = 1628
NL2_A = 503
def prd_A(u: Nat, k: Nat) -> Real: ...
@table(NP_A,5)
def pr_A(u: Nat, k: Nat) -> Real:
    return nrg(prd_A(u,0),prd_A(u,1),prd_A(u,2),prd_A(u,3),k)
def sgmd_A(g: Nat, u: Nat) -> Nat: ...
def sgm_A(g: Nat, u: Nat) -> Nat:
    return sgmd_A(g,u)%NP_A
def sln_A(j: Nat) -> Nat: ...
def sprd_A(j: Nat, k: Nat) -> Nat: ...
@table(NP_A,4)
def spr_A(j: Nat, k: Nat) -> Nat:
    return sprd_A(j,k)%NP_A
def ssgd_A(j: Nat, k: Nat) -> Real: ...
@table(NP_A,4)
def ssg_A(j: Nat, k: Nat) -> Real:
    return ssgd_A(j,k)
def fid_A(i: Nat) -> Nat: ...
@table(NP_A+NM_A)
def fi_A(i: Nat) -> Nat:
    return fid_A(i)%4
@table(NP_A,NP_A)
def su_A(j: Nat, u: Nat) -> Real:
    return sum(ssg_A(j,k) if spr_A(j,k)==u else 0 for k in range(sln_A(j)))
assert all(all(sgm_A(g,sgm_A(g,u))==u and abs(prd_A(sgm_A(g,u),0)-prd_A(u,0))<=0 and abs(prd_A(sgm_A(g,u),1)-chr(g,1)*prd_A(u,1))<=0 and abs(prd_A(sgm_A(g,u),2)-chr(g,2)*prd_A(u,2))<=0 and abs(prd_A(sgm_A(g,u),3)-prd_A(u,3))<=0 and all(abs(su_A(j,sgm_A(g,u))-chr(g,fi_A(j))*su_A(j,u))<=0 for j in range(NP_A)) for g in range(4)) for u in range(NP_A))
def mof_A(p: Nat) -> Nat: ...
def mln_A(p: Nat) -> Nat: ...
def mcd_A(p: Nat, k: Nat) -> Real: ...
@table(NM_A,NP_A)
def mc_A(p: Nat, k: Nat) -> Real:
    return mcd_A(p,k)
assert all(all(mof_A(p)+k<NP_A and fi_A(mof_A(p)+k)==fi_A(NP_A+p) for k in range(mln_A(p))) for p in range(NM_A))
@table(NM_A,NP_A)
def co_A(p: Nat, u: Nat) -> Real:
    return sum(mc_A(p,k)*su_A(mof_A(p)+k,u) for k in range(mln_A(p)))
def pid_A(a: Nat, b: Nat) -> Nat: ...
def pad_A(b: Nat, k: Nat) -> Nat: ...
def pa_A(b: Nat) -> Nat:
    return pad_A(b,0)%NP_A
def pb_A(b: Nat) -> Nat:
    return pad_A(b,1)%NP_A
@table(NPP_A)
def pg_A(b: Nat) -> Nat:
    return pad_A(b,2)%4
assert all(all((pa_A(pid_A(a,b))==a and pb_A(pid_A(a,b))==b) or (pa_A(pid_A(a,b))==b and pb_A(pid_A(a,b))==a) for b in range(NP_A)) for a in range(NP_A))
@table(NPP_A,4)
def pm_A(b: Nat, g: Nat) -> Nat:
    return pid_A(sgm_A(g,pa_A(b)),sgm_A(g,pb_A(b)))
@table(NPP_A)
def rp_A(b: Nat) -> Nat:
    return pm_A(b,pg_A(b))
@table(NPP_A,5)
def pq0_A(b: Nat, k: Nat) -> Real:
    return gpr(pr_A(pa_A(b),0),pr_A(pa_A(b),1),pr_A(pa_A(b),2),pr_A(pa_A(b),3),pr_A(pa_A(b),4),pr_A(pb_A(b),0),pr_A(pb_A(b),1),pr_A(pb_A(b),2),pr_A(pb_A(b),3),pr_A(pb_A(b),4),k)
@table(NPP_A,5)
def pq_A(b: Nat, k: Nat) -> Real:
    return tch(pq0_A(b,0),pq0_A(b,1),pq0_A(b,2),pq0_A(b,3),pq0_A(b,4),k)
def ei0_A(a: Nat, b: Nat) -> Real:
    return pq_A(a,0)*pq_A(b,0)*krn_A(pq_A(a,1)+pq_A(b,1),dd(pq_A(a,2),pq_A(a,3),pq_A(a,4),pq_A(b,2),pq_A(b,3),pq_A(b,4)))
@table(NO_A,NPP_A)
def et0_A(r: Nat, b: Nat) -> Real:
    return ei0_A(r,b) if rp_A(b)<=r else 0
def ei1_A(r: Nat, b: Nat) -> Real:
    return et0_A(r,b) if rp_A(b)<=r else ei0_A(r,b)
def ei2_A(r: Nat, b: Nat) -> Real:
    return et0_A(r,b) if rp_A(b)<=r else ei1_A(rp_A(b),pm_A(r,pg_A(b)))
def ea_A(l: Nat, c: Nat, x: Nat) -> Nat: ...
def eb_A(l: Nat, c: Nat, x: Nat) -> Nat: ...
def en_A(l: Nat, c: Nat) -> Nat: ...
def ps_A(i: Nat, j: Nat) -> Nat: ...
def lv_A(i: Nat, j: Nat) -> Nat:
    return (0 if i<NP_A else 1)+(0 if j<NP_A else 1)
def fc_A(i: Nat, j: Nat) -> Nat:
    return xr(fi_A(i),fi_A(j))
assert all(all(ps_A(j,i)==ps_A(i,j) and ps_A(i,j)<en_A(lv_A(i,j),fc_A(i,j)) and ea_A(lv_A(i,j),fc_A(i,j),ps_A(i,j))==i and eb_A(lv_A(i,j),fc_A(i,j),ps_A(i,j))==j for i in range(j+1)) for j in range(NP_A+NM_A))
def es1_A(r: Nat, i: Nat, j: Nat) -> Real:
    return sum(ssg_A(i,k)*sum(ssg_A(j,l)*ei2_A(r,pid_A(spr_A(i,k),spr_A(j,l))) for l in range(sln_A(j))) for k in range(sln_A(i)))
@table(NO_A,4,NL0_A)
def et1_A(r: Nat, c: Nat, x: Nat) -> Real:
    return es1_A(r,ea_A(0,c,x),eb_A(0,c,x)) if x<en_A(0,c) else 0
def es2_A(r: Nat, c: Nat, i: Nat, p: Nat) -> Real:
    return sum(mc_A(p,k)*et1_A(r,c,ps_A(i,mof_A(p)+k)) for k in range(mln_A(p)))
@table(NO_A,4,NL1_A)
def et2_A(r: Nat, c: Nat, x: Nat) -> Real:
    return es2_A(r,c,ea_A(1,c,x),eb_A(1,c,x)-NP_A) if x<en_A(1,c) else 0
def es3_A(r: Nat, c: Nat, i: Nat, p: Nat) -> Real:
    return sum(mc_A(p,k)*et2_A(r,c,ps_A(i,mof_A(p)+k)) for k in range(mln_A(p)))
@table(NO_A,4,NL2_A)
def et3_A(r: Nat, c: Nat, x: Nat) -> Real:
    return es3_A(r,c,ea_A(2,c,x),eb_A(2,c,x)-NP_A) if x<en_A(2,c) else 0
def ei3_A(y: Nat, c: Nat, b: Nat) -> Real:
    return chr(pg_A(b),c)*et3_A(rp_A(b),c,y)
def es4_A(y: Nat, c: Nat, i: Nat, j: Nat) -> Real:
    return sum(ssg_A(i,k)*sum(ssg_A(j,l)*ei3_A(y,c,pid_A(spr_A(i,k),spr_A(j,l))) for l in range(sln_A(j))) for k in range(sln_A(i)))
@table(NL2_A,4,NL0_A)
def et4_A(y: Nat, c: Nat, x: Nat) -> Real:
    return (es4_A(y,c,ea_A(0,c,x),eb_A(0,c,x)) if x<en_A(0,c) else 0) if y<en_A(2,c) else 0
def es5_A(r: Nat, c: Nat, i: Nat, p: Nat) -> Real:
    return sum(mc_A(p,k)*et4_A(r,c,ps_A(i,mof_A(p)+k)) for k in range(mln_A(p)))
@table(NL2_A,4,NL1_A)
def et5_A(y: Nat, c: Nat, x: Nat) -> Real:
    return (es5_A(y,c,ea_A(1,c,x),eb_A(1,c,x)-NP_A) if x<en_A(1,c) else 0) if y<en_A(2,c) else 0
def es6_A(r: Nat, c: Nat, i: Nat, p: Nat) -> Real:
    return sum(mc_A(p,k)*et5_A(r,c,ps_A(i,mof_A(p)+k)) for k in range(mln_A(p)))
@table(NL2_A,4,NL2_A)
def et6_A(y: Nat, c: Nat, x: Nat) -> Real:
    return (es6_A(y,c,ea_A(2,c,x),eb_A(2,c,x)-NP_A) if x<en_A(2,c) else 0) if y<en_A(2,c) else 0
@table(NM_A,NM_A)
def cl_A(p: Nat, q: Nat) -> Nat:
    return fc_A(NP_A+p,NP_A+q)
@table(NM_A,NM_A)
def mp_A(p: Nat, q: Nat) -> Nat:
    return ps_A(NP_A+p,NP_A+q)
def eri_A(p: Nat, q: Nat, r: Nat, s: Nat) -> Real:
    return et6_A(mp_A(p,q),cl_A(p,q),mp_A(r,s)) if cl_A(p,q)==cl_A(r,s) else 0
@table(NP_A,NP_A)
def ov0_A(u: Nat, v: Nat) -> Real:
    return gov(pr_A(u,0),pr_A(u,1),pr_A(u,2),pr_A(u,3),pr_A(u,4),pr_A(v,0),pr_A(v,1),pr_A(v,2),pr_A(v,3),pr_A(v,4))
@table(NP_A,NM_A)
def ov1_A(u: Nat, q: Nat) -> Real:
    return sum(co_A(q,v)*ov0_A(u,v) for v in range(NP_A))
@table(NM_A,NM_A)
def ov_A(p: Nat, q: Nat) -> Real:
    return sum(co_A(p,u)*ov1_A(u,q) for u in range(NP_A)) if cl_A(p,q)==0 else 0
tt_A = 0.4
kap_A = 0.05
eps_A = 0.000001
theta_A = 0.5238
lam_A = 0.2646
dlt_A = 0.2114
NW_A = 65
NT_A = 32
NK_A = 6
NJ_A = 15
NC_A = 141
NH_A = 598
NZ_A = 1
NY_A = 1
NQ_A = 1
NF_A = 26
NR_A = 26000
def kcd_A(m: Nat) -> Real: ...
def kad_A(m: Nat) -> Real: ...
@table(NK_A)
def kc_A(m: Nat) -> Real:
    return exp(kcd_A(m))
@table(NK_A)
def ka_A(m: Nat) -> Real:
    return exp(kad_A(m))
def sgq_A(m: Nat, j: Nat) -> Real: ...
def sgd_A(j: Nat) -> Real: ...
def sgv_A(j: Nat) -> Real:
    return abs(sgd_A(j))
def wmd_A(i: Nat, k: Nat) -> Real: ...
def wma_A(i: Nat) -> Nat: ...
def tpd_A(i: Nat, k: Nat) -> Real: ...
def tpa_A(i: Nat) -> Nat: ...
def kpa_A(A: Nat) -> Real: ...
@table(NW_A,5)
def wm_A(i: Nat, k: Nat) -> Real:
    return atg(tt_A,wmd_A(i,0),abs(wmd_A(i,1)),wma_A(i)%5,k)
@table(NT_A,5)
def tp_A(i: Nat, k: Nat) -> Real:
    return atg(tt_A,exp(tpd_A(i,0)),exp(tpd_A(i,1)),tpa_A(i)%5,k)
def sc0_A(m: Nat, j: Nat, k: Nat) -> Real:
    return atg(tt_A,kc_A(m)*sgq_A(m,j)*p32(1/(1+ka_A(m)*sgv_A(j))),ka_A(m)/(1+ka_A(m)*sgv_A(j)),j%5,k)
def sc1_A(i: Nat, k: Nat) -> Real:
    return sc0_A(i//NJ_A,i%NJ_A,k)
def al1_A(i: Nat, k: Nat) -> Real:
    return tp_A(i,k) if i<NT_A else sc1_A(i-NT_A,k)
NA_A = NW_A+(NT_A+NK_A*NJ_A)
@table(NA_A,5)
def al_A(i: Nat, k: Nat) -> Real:
    return wm_A(i,k) if i<NW_A else al1_A(i-NW_A,k)
@table(NA_A)
def aa_A(i: Nat) -> Nat:
    return (wma_A(i) if i<NW_A else tpa_A(i-NW_A) if i-NW_A<NT_A else (i-NW_A-NT_A)%NJ_A)%5
@table(NR_A+1)
def rg_A(j: Nat) -> Real:
    return exp(0.001*j-16)
def rad_A(A: Nat, r: Real, s: Real) -> Real:
    return eps_A*(2/(r*r)-s*s/sqr(r*r))-nuz(A)/s+kpa_A(A)+sum(rdt(al_A(i,0),al_A(i,1),r*r,s*s) if aa_A(i)==A else 0 for i in range(NA_A))
assert 0<eps_A and 0<lam_A and 0<dlt_A and theta_A+lam_A+dlt_A<1-40*eps_A and sum(kpa_A(A) for A in range(5))<kap_A
assert all(nuz(A)*rg_A(0)<=eps_A and 0<=kpa_A(A)+sum(rd0(al_A(i,0),al_A(i,1),rg_A(0)*rg_A(0)) if aa_A(i)==A else 0 for i in range(NA_A)) and nuz(A)/rg_A(NR_A)<=kpa_A(A)+sum(rd1(al_A(i,0),al_A(i,1),rg_A(NR_A)*rg_A(NR_A)) if aa_A(i)==A else 0 for i in range(NA_A)) for A in range(5))
assert all(all(0<=rad_A(A,rg_A(j),rg_A(j)) and 0<=rad_A(A,rg_A(j),rg_A(j+1)) for A in range(5)) for j in range(NR_A))
def cvd_A(j: Nat, k: Nat) -> Real: ...
def cv_A(j: Nat, k: Nat) -> Real:
    return vec5(exp(cvd_A(j,0)),exp(cvd_A(j,1)),cvd_A(j,2),cvd_A(j,3),cvd_A(j,4),k)
NG_A = NH_A+NT_A
@table(NG_A,5)
def gg_A(j: Nat, k: Nat) -> Real:
    return cv_A(j,k) if j<NH_A else scl(2,tp_A(j-NH_A,k),k)
def oln_A(l: Nat) -> Nat:
    return NH_A+NW_A if l==0 else NG_A+1
def ol0_A(i: Nat, k: Nat) -> Real:
    return cv_A(i,k) if i<NH_A else scl(-1,wm_A(i-NH_A,k),k)
def ol1_A(i: Nat, k: Nat) -> Real:
    return scl(-(1/gg_A(i,1)),gg_A(i,k),k) if i<NG_A else vec5(theta_A,0,0,0,0,k)
@table(2,NG_A+NW_A,5)
def ol_A(l: Nat, i: Nat, k: Nat) -> Real:
    return (ol0_A(i,k) if l==0 else ol1_A(i,k)) if i<oln_A(l) else 0
def box_A(l: Nat, x: Real, y: Real, z: Real, h: Real) -> Real:
    @table(oln_A(l))
    def e(i: Nat) -> Real:
        return bxe(ol_A(l,i,0),ol_A(l,i,1),x-ol_A(l,i,2),y-ol_A(l,i,3),z-ol_A(l,i,4),h)
    return sum(e(i)-e(i)*ol_A(l,i,1)*(3*h*h) if 0<ol_A(l,i,0) else bxn(e(i),ol_A(l,i,0),ol_A(l,i,1),x-ol_A(l,i,2),y-ol_A(l,i,3),z-ol_A(l,i,4),h) for i in range(oln_A(l)))-2*h*(abs(sum(e(i)*ol_A(l,i,1)*(x-ol_A(l,i,2)) for i in range(oln_A(l))))+abs(sum(e(i)*ol_A(l,i,1)*(y-ol_A(l,i,3)) for i in range(oln_A(l))))+abs(sum(e(i)*ol_A(l,i,1)*(z-ol_A(l,i,4)) for i in range(oln_A(l)))))
def okt_A(l: Nat, d: Nat, x: Real, y: Real, z: Real, h: Real) -> Nat:
    return 0 if 0<box_A(l,x,y,z,h) else 1 if d==0 else sum(okt_A(l,d-1,x+pmh(j//4,h),y+pmh(j//2,h),z+pmh(j,h),h/2) for j in range(8))
assert all((okt_A(j//2,22,128,128,tt_A*1.83+pmh(j,256),128) if j<4 else 0)==0 for j in range(8))
assert all(0<=sum(bxo(ol_A(l,i,0),ol_A(l,i,1),0-ol_A(l,i,2),0-ol_A(l,i,3),tt_A*1.83-ol_A(l,i,4),256) for i in range(oln_A(l))) for l in range(2))
def chd_A(i: Nat, k: Nat) -> Real: ...
@table(NC_A,5)
def ch_A(i: Nat, k: Nat) -> Real:
    return nrg(chd_A(i,0),chd_A(i,1),chd_A(i,2),chd_A(i,3),k)
def xcd_A(i: Nat, j: Nat) -> Real: ...
@table(NC_A,NC_A)
def xc_A(i: Nat, j: Nat) -> Real:
    return xcd_A(i,j)
@table(NC_A,NC_A)
def tc_A(a: Nat, b: Nat) -> Real:
    return gke(ch_A(a,0),ch_A(a,1),ch_A(a,2),ch_A(a,3),ch_A(a,4),ch_A(b,0),ch_A(b,1),ch_A(b,2),ch_A(b,3),ch_A(b,4))
@table(NC_A,NC_A)
def tc1_A(j: Nat, a: Nat) -> Real:
    return sum(xc_A(j,b)*tc_A(a,b) for b in range(NC_A))
assert psd(NC_A,lambda i,j: (1 if i==j else 0)-sum(xc_A(i,a)*tc1_A(j,a) for a in range(NC_A)))
@table(NG_A,5)
def ggt_A(j: Nat, k: Nat) -> Real:
    return tch(gg_A(j,0),gg_A(j,1),gg_A(j,2),gg_A(j,3),gg_A(j,4),k)
@table(NG_A,NC_A)
def go1_A(i: Nat, b: Nat) -> Real:
    return gov(gg_A(i,0),gg_A(i,1),gg_A(i,2),gg_A(i,3),gg_A(i,4),ch_A(b,0),ch_A(b,1),ch_A(b,2),ch_A(b,3),ch_A(b,4))
@table(NG_A,NC_A)
def go2_A(i: Nat, j: Nat) -> Real:
    return sum(xc_A(j,b)*go1_A(i,b) for b in range(NC_A))
@table(NG_A,NG_A)
def go3_A(i: Nat, j: Nat) -> Real:
    return cou(ggt_A(i,0),ggt_A(i,1),ggt_A(i,2),ggt_A(i,3),ggt_A(i,4),ggt_A(j,0),ggt_A(j,1),ggt_A(j,2),ggt_A(j,3),ggt_A(j,4))/(2*pi)-sum(go2_A(i,k)*go2_A(j,k) for k in range(NC_A))
assert psd(NG_A,lambda i,j: (ggt_A(i,0) if i==j else 0)-go3_A(i,j)/lam_A)
def ezd_A(z: Nat, k: Nat) -> Real: ...
@table(NZ_A,5)
def ez_A(z: Nat, k: Nat) -> Real:
    return nrg(ezd_A(z,0),ezd_A(z,1),ezd_A(z,2),ezd_A(z,3),k)
def pz_A(z: Nat, p: Nat) -> Real: ...
def zcd_A(z: Nat) -> Nat: ...
def zc_A(z: Nat) -> Nat:
    return zcd_A(z)%NQ_A
def bfd_A(z: Nat, k: Nat) -> Real: ...
def bb_A(y: Nat, z: Nat) -> Real:
    return sum(bfd_A(y,k)*bfd_A(z,k) for k in range(NY_A)) if zc_A(y)==zc_A(z) else 0
def fmd_A(j: Nat) -> Nat: ...
def fm_A(j: Nat) -> Nat:
    return fmd_A(j)%NK_A
def fpd_A(j: Nat, k: Nat) -> Real: ...
@table(NF_A,5)
def fp_A(j: Nat, k: Nat) -> Real:
    return vec5(kc_A(fm_A(j)),ka_A(fm_A(j)),fpd_A(j,0),fpd_A(j,1),fpd_A(j,2),k)
def nu_A(j: Nat, k: Nat) -> Real: ...
def gkd_A(k: Nat, p: Nat, q: Nat) -> Real: ...
def gcl_A(k: Nat) -> Nat: ...
@table(NF_A,NM_A,NM_A)
def gk_A(k: Nat, p: Nat, q: Nat) -> Real:
    return (gkd_A(k,p,q) if cl_A(p,q)==gcl_A(k) else 0)-(gkd_A(k,q,p) if cl_A(q,p)==gcl_A(k) else 0)
@table(NM_A,NF_A,NP_A)
def hx1_A(q: Nat, k: Nat, u: Nat) -> Real:
    return sum(gk_A(k,p,q)*co_A(p,u) for p in range(NM_A))
@table(NM_A,NF_A*NP_A)
def hx_A(q: Nat, i: Nat) -> Real:
    return -(sum(nu_A(i//NP_A,k)*hx1_A(q,k,i%NP_A) for k in range(NF_A))/2)
def ky_A(p: Nat, q: Nat) -> Real: ...
def gp_A(g: Nat, k: Nat, l: Nat) -> Real:
    return gpr(wm_A(k,0),wm_A(k,1),wm_A(k,2),wm_A(k,3),wm_A(k,4),ch_A(g,0),ch_A(g,1),ch_A(g,2),ch_A(g,3),ch_A(g,4),l) if g<NC_A else gpr(fp_A((g-NC_A)//NP_A,0),fp_A((g-NC_A)//NP_A,1),fp_A((g-NC_A)//NP_A,2),fp_A((g-NC_A)//NP_A,3),fp_A((g-NC_A)//NP_A,4),pr_A((g-NC_A)%NP_A,0),pr_A((g-NC_A)%NP_A,1),pr_A((g-NC_A)%NP_A,2),pr_A((g-NC_A)%NP_A,3),pr_A((g-NC_A)%NP_A,4),l) if g-NC_A<NF_A*NP_A else ez_A(g-NC_A-NF_A*NP_A,l) if g-NC_A-NF_A*NP_A<NZ_A else pr_A(g-NC_A-NF_A*NP_A-NZ_A,l)
def gl_A(g: Nat) -> Nat:
    return NW_A if g<NC_A else 1
ND_A = NC_A+NF_A*NP_A+NZ_A+NP_A
@table(ND_A,NW_A,5)
def gq_A(g: Nat, k: Nat, l: Nat) -> Real:
    return gp_A(g,k,l)
@table(ND_A,NW_A,5)
def gt_A(g: Nat, k: Nat, l: Nat) -> Real:
    return tch(gq_A(g,k,0),gq_A(g,k,1),gq_A(g,k,2),gq_A(g,k,3),gq_A(g,k,4),l)
def pwm_A(i: Nat) -> Nat: ...
def swa_A(A: Nat) -> Nat:
    return 3 if A==2 else 2 if A==3 else A
def da0_A(g: Nat, h: Nat) -> Real:
    return sum(sum(cou(gt_A(g,k,0),gt_A(g,k,1),gt_A(g,k,2),gt_A(g,k,3),gt_A(g,k,4),gt_A(h,l,0),gt_A(h,l,1),gt_A(h,l,2),gt_A(h,l,3),gt_A(h,l,4)) for l in range(gl_A(h))) for k in range(gl_A(g)))
def mpg_A(s: Nat, g: Nat) -> Nat: ...
NEE_A = NC_A+NF_A*NP_A
def mix_A(s: Nat) -> Real:
    return -1 if s%2==1 else 1
def miy_A(s: Nat) -> Real:
    return -1 if s//2==1 else 1
def mj1_A(s: Nat, g: Nat) -> Nat:
    return 1 if mpg_A(s,g)<NC_A and chd_A(mpg_A(s,g),0)==chd_A(g,0) and chd_A(mpg_A(s,g),1)==mix_A(s)*chd_A(g,1) and chd_A(mpg_A(s,g),2)==miy_A(s)*chd_A(g,2) and chd_A(mpg_A(s,g),3)==chd_A(g,3) else 0
def mj2_A(s: Nat, g: Nat) -> Nat:
    return 1 if NC_A<=mpg_A(s,NC_A+g) and (mpg_A(s,NC_A+g)-NC_A)<NF_A*NP_A and fm_A((mpg_A(s,NC_A+g)-NC_A)//NP_A)==fm_A(g//NP_A) and fpd_A((mpg_A(s,NC_A+g)-NC_A)//NP_A,0)==mix_A(s)*fpd_A(g//NP_A,0) and fpd_A((mpg_A(s,NC_A+g)-NC_A)//NP_A,1)==miy_A(s)*fpd_A(g//NP_A,1) and fpd_A((mpg_A(s,NC_A+g)-NC_A)//NP_A,2)==fpd_A(g//NP_A,2) and prd_A((mpg_A(s,NC_A+g)-NC_A)%NP_A,0)==prd_A(g%NP_A,0) and prd_A((mpg_A(s,NC_A+g)-NC_A)%NP_A,1)==mix_A(s)*prd_A(g%NP_A,1) and prd_A((mpg_A(s,NC_A+g)-NC_A)%NP_A,2)==miy_A(s)*prd_A(g%NP_A,2) and prd_A((mpg_A(s,NC_A+g)-NC_A)%NP_A,3)==prd_A(g%NP_A,3) else 0
def mj3_A(i: Nat) -> Nat:
    return 1 if pwm_A(i)<NW_A and pwm_A(pwm_A(i))==i and wmd_A(pwm_A(i),0)==wmd_A(i,0) and wmd_A(pwm_A(i),1)==wmd_A(i,1) and wma_A(pwm_A(i))%5==swa_A(wma_A(i)%5) else 0
@table(1)
def mio_A(z: Nat) -> Nat:
    return 1 if all(all(mj1_A(s,g)==1 for g in range(NC_A)) for s in range(4)) and all(all(mj2_A(s,g)==1 for g in range(NF_A*NP_A)) for s in range(4)) and all(mj3_A(i)==1 for i in range(NW_A)) else 0
def mik_A(g: Nat, h: Nat) -> Nat:
    return g*NEE_A+h if g<=h else h*NEE_A+g
def mil_A(s: Nat, g: Nat, h: Nat) -> Nat:
    return mik_A(mpg_A(s,g),mpg_A(s,h))
def mib_A(s: Nat, u: Nat, g: Nat, h: Nat) -> Nat:
    return s if mil_A(s,g,h)<=mil_A(u,g,h) else u
def mic_A(g: Nat, h: Nat) -> Nat:
    return mib_A(mib_A(0,1,g,h),mib_A(2,3,g,h),g,h)%4
@table(NEE_A,NEE_A)
def da1_A(g: Nat, h: Nat) -> Real:
    return da0_A(g,h) if g<=h and mic_A(g,h)==0 else 0
def da2_A(g: Nat, h: Nat) -> Real:
    return da1_A(g,h) if g<=h and mic_A(g,h)==0 else da0_A(g,h)
def da3_A(g: Nat, h: Nat) -> Real:
    return da2_A(g,h) if g<=h else da2_A(h,g)
@table(ND_A,ND_A)
def da_A(g: Nat, h: Nat) -> Real:
    return (da3_A(mpg_A(mic_A(g,h),g),mpg_A(mic_A(g,h),h)) if h<NEE_A and mio_A(0)==1 else da0_A(g,h)) if g<=h else 0
NV_A = NM_A+NZ_A
NX_A = NC_A+NV_A
NB_A = NX_A+NM_A
def bof_A(a: Nat) -> Nat:
    return a if a<NC_A else NC_A if a-NC_A<NM_A else NC_A+NF_A*NP_A+(a-NC_A-NM_A) if a<NX_A else NC_A+NF_A*NP_A+NZ_A
def bln_A(a: Nat) -> Nat:
    return 1 if a<NC_A else NF_A*NP_A if a-NC_A<NM_A else 1 if a<NX_A else NP_A
def bh_A(a: Nat, k: Nat) -> Real:
    return 1 if a<NC_A else hx_A(a-NC_A,k) if a-NC_A<NM_A else 1 if a<NX_A else co_A(a-NX_A,k)
def db_A(g: Nat, h: Nat) -> Real:
    return da_A(g,h) if g<=h else da_A(h,g)
@table(ND_A,NB_A)
def dc_A(g: Nat, b: Nat) -> Real:
    return sum(bh_A(b,k)*db_A(g,bof_A(b)+k) for k in range(bln_A(b)))/(2*pi)
@table(ND_A,NC_A)
def oa_A(g: Nat, b: Nat) -> Real:
    return sum(gov(gq_A(g,k,0),gq_A(g,k,1),gq_A(g,k,2),gq_A(g,k,3),gq_A(g,k,4),ch_A(b,0),ch_A(b,1),ch_A(b,2),ch_A(b,3),ch_A(b,4)) for k in range(gl_A(g)))
@table(NB_A,NC_A)
def ob_A(a: Nat, b: Nat) -> Real:
    return sum(bh_A(a,k)*oa_A(bof_A(a)+k,b) for k in range(bln_A(a)))
@table(NB_A,NC_A)
def oc_A(a: Nat, j: Nat) -> Real:
    return sum(xc_A(j,b)*ob_A(a,b) for b in range(NC_A))
def de_A(a: Nat, b: Nat) -> Real:
    return sum(bh_A(a,k)*dc_A(bof_A(a)+k,b) for k in range(bln_A(a)))-sum(oc_A(a,j)*oc_A(b,j) for j in range(NC_A))
@table(NC_A,NT_A,5)
def tq_A(a: Nat, k: Nat, l: Nat) -> Real:
    return gpr(tp_A(k,0),tp_A(k,1),tp_A(k,2),tp_A(k,3),tp_A(k,4),ch_A(a,0),ch_A(a,1),ch_A(a,2),ch_A(a,3),ch_A(a,4),l)
def qa_A(a: Nat, b: Nat) -> Real:
    return (1-40*eps_A)*tc_A(a,b)+ob_A(a,b)-2*sum(gov(tq_A(a,k,0),tq_A(a,k,1),tq_A(a,k,2),tq_A(a,k,3),tq_A(a,k,4),ch_A(b,0),ch_A(b,1),ch_A(b,2),ch_A(b,3),ch_A(b,4)) for k in range(NT_A))
def kk_A(a: Nat, b: Nat) -> Real:
    return (ky_A(a,b) if b<NM_A else 0) if a<NM_A else -(2*pz_A(a-NM_A,b)) if b<NM_A else -bb_A(a-NM_A,b-NM_A)
@table(NB_A,NB_A)
def qe_A(a: Nat, b: Nat) -> Real:
    return ((qa_A(a,b) if b<NC_A else 0) if a<NC_A else 0)-2*(ob_A(a,b) if b<NC_A else 0)-((kk_A(a-NC_A,b-NC_A) if NC_A<=b and b<NC_A+NV_A else 0) if NC_A<=a and a<NC_A+NV_A else 0)+2*((1.0 if b==a-NV_A else 0) if NC_A+NV_A<=a else 0)-de_A(a,b)/dlt_A
def dmd_A(p: Nat, i: Nat) -> Real: ...
@table(NM_A,NX_A)
def dm_A(p: Nat, i: Nat) -> Real:
    return dmd_A(p,i)
@table(NB_A,NX_A)
def qf_A(a: Nat, j: Nat) -> Real:
    return qe_A(a,j)+sum(dm_A(p,j)*qe_A(a,NX_A+p) for p in range(NM_A))
@table(NX_A,NX_A)
def qg_A(i: Nat, j: Nat) -> Real:
    return qf_A(i,j)+sum(dm_A(p,i)*qf_A(NX_A+p,j) for p in range(NM_A))
assert psd(NX_A,lambda i,j: qg_A(i,j)+qg_A(j,i))
def pcv_A(s: Nat, i: Nat) -> Nat: ...
def ptp_A(i: Nat) -> Nat: ...
assert all(all(pcv_A(s,i)<NH_A and pcv_A(s,pcv_A(s,i))==i and all(cvd_A(pcv_A(s,i),k)==(-cvd_A(i,k) if k==s+2 else cvd_A(i,k)) for k in range(5)) for i in range(NH_A)) for s in range(2))
assert all(pwm_A(i)<NW_A and pwm_A(pwm_A(i))==i and wmd_A(pwm_A(i),0)==wmd_A(i,0) and wmd_A(pwm_A(i),1)==wmd_A(i,1) and wma_A(pwm_A(i))%5==swa_A(wma_A(i)%5) for i in range(NW_A))
assert all(ptp_A(i)<NT_A and ptp_A(ptp_A(i))==i and tpd_A(ptp_A(i),0)==tpd_A(i,0) and tpd_A(ptp_A(i),1)==tpd_A(i,1) and tpa_A(ptp_A(i))%5==swa_A(tpa_A(i)%5) for i in range(NT_A))
CC_A = 0.005000011
NGR_A = 760000
HGR_A = 0.000015
def rgr_A(k: Nat) -> Real:
    return 0.05*(exp(HGR_A*k)-1)
def wpf_A(u: Real) -> Real:
    return sum(kc_A(m)*exp(-(ka_A(m)*u)) for m in range(NK_A))
def rl1_A(f: Real, l: Real) -> Real:
    return f-abs(f)*(l*l)
def rlo_A(u: Real, h: Real) -> Real:
    return sum(rl1_A(rc_A(m)*exp(-(rx_A(m)*u)),rx_A(m)*h) for m in range(NRK_A))-max(0,sum(rx_A(m)*(rc_A(m)*exp(-(rx_A(m)*u))) for m in range(NRK_A)))*h
def okr_A(a: Real, b: Real) -> Real:
    return min(a-0.0001,a*b-1)
def okg_A(a: Real, b: Real) -> Real:
    return okr_A(rlo_A(a*a,b*b-a*a),1/b-wpf_A(a*a)+CC_A)
def oke_A(u: Real) -> Real:
    return okr_A(sum((rc_A(m) if rx_A(m)<=0 else -abs(rc_A(m))*exp(-(rx_A(m)*u))) for m in range(NRK_A)),CC_A-wpf_A(u))
assert all(0<=okg_A(rgr_A(k),rgr_A(k+1)) for k in range(NGR_A))
assert 0<=oke_A(rgr_A(NGR_A)*rgr_A(NGR_A))
@table(NF_A,NF_A)
def fgr_A(i: Nat, j: Nat) -> Real:
    return kc_A(fm_A(i))*exp(-(ka_A(fm_A(i))*dd(fp_A(i,2),fp_A(i,3),fp_A(i,4),fp_A(j,2),fp_A(j,3),fp_A(j,4)))) if fm_A(i)==fm_A(j) else 0
assert psd(NF_A,lambda k,l: (1 if k==l else 0)-sum(nu_A(i,k)*sum(nu_A(j,l)*fgr_A(i,j) for j in range(NF_A)) for i in range(NF_A)))
def atd_A(A: Nat, B: Nat) -> Real:
    return dd(tt_A*nux(A),0,tt_A*nuw(A),tt_A*nux(B),0,tt_A*nuw(B))
def cst_A(K: Nat) -> Real:
    return (11*sum(kc_A(m) for m in range(K))+sum(sum(sum(kc_A(m)*sgq_A(m,i)*sgq_A(m,j)*kf(ka_A(m),sgv_A(i)+sgv_A(j),atd_A(i%5,j%5)) for j in range(NJ_A)) for i in range(NJ_A)) for m in range(K)))/2
@table(NZ_A,NP_A,5)
def zpg_A(z: Nat, u: Nat, k: Nat) -> Real:
    return gpr(ez_A(z,0),ez_A(z,1),ez_A(z,2),ez_A(z,3),ez_A(z,4),pr_A(u,0),pr_A(u,1),pr_A(u,2),pr_A(u,3),pr_A(u,4),k)
@table(NZ_A,NP_A,5)
def zpq_A(z: Nat, u: Nat, k: Nat) -> Real:
    return tch(zpg_A(z,u,0),zpg_A(z,u,1),zpg_A(z,u,2),zpg_A(z,u,3),zpg_A(z,u,4),k)
def kri_A(c: Real, v: Real, x: Real, y: Real, z: Real, c1: Real, v1: Real, x1: Real, y1: Real, z1: Real) -> Real:
    return c*c1*krn_A(v+v1,dd(x,y,z,x1,y1,z1))
def kz_A(z: Nat) -> Real: ...
@table(NP_A,NP_A,NQ_A)
def te0_A(u: Nat, v: Nat, m: Nat) -> Real:
    return 0 if u<v else sum((kz_A(z)*kri_A(zpq_A(z,u,0),zpq_A(z,u,1),zpq_A(z,u,2),zpq_A(z,u,3),zpq_A(z,u,4),zpq_A(z,v,0),zpq_A(z,v,1),zpq_A(z,v,2),zpq_A(z,v,3),zpq_A(z,v,4)) if zc_A(z)==m else 0) for z in range(NZ_A))
@table(NP_A,NM_A,NQ_A)
def te1_A(u: Nat, q: Nat, m: Nat) -> Real:
    return sum(co_A(q,v)*(te0_A(v,u,m) if u<v else te0_A(u,v,m)) for v in range(NP_A))
@table(NM_A,NM_A,NQ_A)
def te2_A(p: Nat, q: Nat, m: Nat) -> Real:
    return sum(co_A(p,u)*te1_A(u,q,m) for u in range(NP_A))
@table(NQ_A,NM_A,NM_A)
def tam_A(m: Nat, p: Nat, q: Nat) -> Real:
    return sum((kz_A(z) if zc_A(z)==m else 0)*(pz_A(z,p)*pz_A(z,q)) for z in range(NZ_A))
@table(NM_A,NM_A,NQ_A)
def trd_A(p: Nat, q: Nat, m: Nat) -> Real:
    return te2_A(p,q,m)-sum(sum(tam_A(m,r,s)*eri_A(r,p,s,q) for s in range(NM_A)) for r in range(NM_A))
@table(NZ_A,NZ_A,5)
def zzg_A(y: Nat, z: Nat, k: Nat) -> Real:
    return gpr(ez_A(y,0),ez_A(y,1),ez_A(y,2),ez_A(y,3),ez_A(y,4),ez_A(z,0),ez_A(z,1),ez_A(z,2),ez_A(z,3),ez_A(z,4),k)
def zzq_A(y: Nat, z: Nat, k: Nat) -> Real:
    return tch(zzg_A(y,z,0),zzg_A(y,z,1),zzg_A(y,z,2),zzg_A(y,z,3),zzg_A(y,z,4),k)
@table(NZ_A,NQ_A)
def tee_A(y: Nat, n: Nat) -> Real:
    return sum((kz_A(z)*kri_A(zzq_A(y,z,0),zzq_A(y,z,1),zzq_A(y,z,2),zzq_A(y,z,3),zzq_A(y,z,4),zzq_A(y,z,0),zzq_A(y,z,1),zzq_A(y,z,2),zzq_A(y,z,3),zzq_A(y,z,4)) if zc_A(z)==n else 0) for z in range(NZ_A))
@table(NQ_A,NQ_A)
def tdd_A(m: Nat, n: Nat) -> Real:
    return sum((kz_A(y) if zc_A(y)==m else 0)*tee_A(y,n) for y in range(NZ_A))-sum(sum(tam_A(m,p,q)*te2_A(p,q,n) for q in range(NM_A)) for p in range(NM_A))-sum(sum(tam_A(n,p,q)*trd_A(p,q,m) for q in range(NM_A)) for p in range(NM_A))
@table(NZ_A,NP_A)
def zov_A(z: Nat, u: Nat) -> Real:
    return gov(ez_A(z,0),ez_A(z,1),ez_A(z,2),ez_A(z,3),ez_A(z,4),pr_A(u,0),pr_A(u,1),pr_A(u,2),pr_A(u,3),pr_A(u,4))
@table(NZ_A,NM_A)
def teo_A(z: Nat, p: Nat) -> Real:
    return sum(co_A(p,u)*zov_A(z,u) for u in range(NP_A))
@table(NZ_A,NM_A)
def tes_A(z: Nat, p: Nat) -> Real:
    return teo_A(z,p)+sum(pz_A(z,q)*ov_A(q,p) for q in range(NM_A))
def tip2_A(y: Nat, z: Nat) -> Real:
    return gov(ez_A(y,0),ez_A(y,1),ez_A(y,2),ez_A(y,3),ez_A(y,4),ez_A(z,0),ez_A(z,1),ez_A(z,2),ez_A(z,3),ez_A(z,4))+sum(pz_A(y,p)*teo_A(z,p) for p in range(NM_A))+sum(pz_A(z,p)*tes_A(y,p) for p in range(NM_A))
@table(NZ_A)
def tcy_A(y: Nat) -> Real:
    return sum(bb_A(y,z)*(kz_A(y)*kz_A(z)*tip2_A(y,z)) for z in range(NZ_A))
@table(NQ_A)
def tcs_A(m: Nat) -> Real:
    return abs(sum((tcy_A(y) if zc_A(y)==m else 0) for y in range(NZ_A)))/2
def tw_A(a: Nat, m: Nat) -> Real: ...
def sg2_A(p: Nat, q: Nat) -> Real:
    return 1 if p<=q else -1
@table(NM_A*NM_A,NQ_A)
def tbx_A(a: Nat, m: Nat) -> Real:
    return trd_A(a//NM_A,a%NM_A,m)+sg2_A(a//NM_A,a%NM_A)*trd_A(a%NM_A,a//NM_A,m)+(sum(tw_A(a,n)*tdd_A(m,n) for n in range(NQ_A))+tcs_A(m)*tw_A(a,m))/2
def rv0_A(e: Real, f: Real, p: Nat, q: Nat, r: Nat, s: Nat) -> Real:
    return (1+e*f)*eri_A(p,r,q,s)+(e+f)*eri_A(p,s,q,r)
def reff_A(a: Nat, b: Nat) -> Real:
    return rv0_A(sg2_A(a//NM_A,a%NM_A),sg2_A(b//NM_A,b%NM_A),a//NM_A,a%NM_A,b//NM_A,b%NM_A)+sum(tw_A(a,m)*tbx_A(b,m)+tw_A(b,m)*tbx_A(a,m) for m in range(NQ_A))
NBX_A = 503
NYH_A = 0
LEL_A = -58.782302
def drk_A(t: Nat, p: Nat, q: Nat) -> Nat: ...
def dof_A(t: Nat, p: Nat, q: Nat) -> Nat: ...
def dud_A(i: Nat) -> Real: ...
def dudot_A(a: Nat, b: Nat, n: Nat) -> Real:
    return sum(dud_A(a+k)*dud_A(b+k) for k in range(n))
def ymg_A(t: Nat, p: Nat, q: Nat, r: Nat, s: Nat) -> Real:
    return dudot_A(dof_A(t,p,q),dof_A(t,r,s),min(drk_A(t,p,q),drk_A(t,r,s))) if cl_A(p,q)==cl_A(r,s) else 0
def yg1_A(p: Nat, q: Nat, r: Nat, s: Nat) -> Real:
    return ymg_A(0,p,q,r,s)+sum(gk_A(k,p,q)*gk_A(k,r,s) for k in range(NF_A))/2 if cl_A(p,q)==cl_A(r,s) else 0
def yt4_A(e: Real, p: Nat, q: Nat, r: Nat, s: Nat) -> Real:
    return yg1_A(r,p,q,s)-(1+2*e)/3*ymg_A(1,r,p,q,s)+ymg_A(2,p,q,r,s)
def wg2_A(p: Nat, q: Nat) -> Real:
    return 1/4 if p==q else 1/2
def yy4_A(p: Nat, q: Nat, r: Nat, s: Nat) -> Real:
    return 2*wg2_A(p,q)*wg2_A(r,s)*(yt4_A(sg2_A(p,q),p,q,r,s)+yt4_A(sg2_A(p,q),q,p,s,r)+sg2_A(p,q)*(yt4_A(sg2_A(p,q),q,p,r,s)+yt4_A(sg2_A(p,q),p,q,s,r)))
def yab_A(a: Nat, b: Nat) -> Real:
    return yy4_A(a//NM_A,a%NM_A,b//NM_A,b%NM_A)
def pbk_A(a: Nat) -> Nat:
    return 2*cl_A(a//NM_A,a%NM_A)+(0 if a//NM_A<=a%NM_A else 1)
def pps_A(a: Nat) -> Nat: ...
def pnb_A(c: Nat) -> Nat: ...
def pix_A(c: Nat, i: Nat) -> Nat: ...
assert all(pbk_A(a)<8 and pps_A(a)<pnb_A(pbk_A(a)) and pix_A(pbk_A(a),pps_A(a))==a for a in range(NM_A*NM_A))
assert all(all(pix_A(c,i)<NM_A*NM_A and pbk_A(pix_A(c,i))==c and pps_A(pix_A(c,i))==i for i in range(pnb_A(c))) for c in range(8))
assert all(all(pbk_A(a)==pbk_A(b) or abs(reff_A(a,b))<=0.0000000001 for b in range(a)) for a in range(NM_A*NM_A))
@table(NBX_A,8,NBX_A)
def rb0_A(i: Nat, c: Nat, j: Nat) -> Real:
    return reff_A(pix_A(c,i),pix_A(c,j))+(NM_A*NM_A*0.0000000001 if i==j else 0) if j<=i and i<pnb_A(c) else 0
@table(NBX_A,8,NBX_A)
def rb1_A(i: Nat, c: Nat, j: Nat) -> Real:
    return rb0_A(max(i,j),c,min(i,j))
@table(NBX_A,8,NBX_A)
def yb0_A(i: Nat, c: Nat, j: Nat) -> Real:
    return yab_A(pix_A(c,i),pix_A(c,j)) if j<=i and i<pnb_A(c) else 0
@table(NBX_A,8,NBX_A)
def yb1_A(i: Nat, c: Nat, j: Nat) -> Real:
    return yb0_A(max(i,j),c,min(i,j))
@table(NBX_A,8,NBX_A)
def yrb_A(j: Nat, c: Nat, k: Nat) -> Real:
    return sum(yb1_A(k,c,l)*rb1_A(j,c,l) for l in range(pnb_A(c))) if j<pnb_A(c) and k<pnb_A(c) else 0
@table(NBX_A,8,NBX_A)
def ryr_A(i: Nat, c: Nat, j: Nat) -> Real:
    return (1 if i==j else 2)*(rb1_A(i,c,j)-sum(rb1_A(i,c,k)*yrb_A(j,c,k) for k in range(pnb_A(c)))-(0.000000001 if i==j else 0)) if j<=i and i<pnb_A(c) else 0
assert all(psd(pnb_A(c),lambda i,j: ryr_A(i,c,j)) for c in range(8))
def dsh_A(p: Nat, q: Nat) -> Real: ...
def yhd_A(p: Nat, k: Nat) -> Real: ...
@table(NM_A,NM_A)
def yhh_A(p: Nat, q: Nat) -> Real:
    return sum(yhd_A(p,k)*yhd_A(q,k) for k in range(NYH_A))
@table(NM_A,NM_A)
def kk1_A(q: Nat, s: Nat) -> Real:
    return sum(sum((ov_A(p,r)*(yg1_A(p,q,r,s)+ymg_A(1,p,q,r,s)) if cl_A(p,r)==0 else 0) for r in range(NM_A)) for p in range(NM_A))
@table(NM_A,NM_A)
def kkq_A(q: Nat, s: Nat) -> Real:
    return sum(sum((ov_A(p,r)*(2*(ymg_A(2,p,q,r,s)+ymg_A(2,q,p,s,r))-ymg_A(2,p,q,s,r)-ymg_A(2,q,p,r,s)) if cl_A(p,r)==0 else 0) for r in range(NM_A)) for p in range(NM_A))
@table(NM_A,NM_A)
def kkd_A(q: Nat, s: Nat) -> Real:
    return sum(sum((dsh_A(p,r)*ymg_A(0,q,s,p,r) if cl_A(p,r)==0 else 0) for r in range(NM_A)) for p in range(NM_A))
assert psd(NM_A,lambda p,q: ky_A(p,q)-kk1_A(p,q)+2*kkd_A(p,q)+kkq_A(p,q)+yhh_A(p,q))
def sdv_A(M: Nat) -> Real:
    return sum(sum((dsh_A(p,r)*kkd_A(p,r) if cl_A(p,r)==0 else 0) for r in range(M)) for p in range(M))+sum(sum((ov_A(p,r)*(kkq_A(p,r)+2*yhh_A(p,r)) if cl_A(p,r)==0 else 0) for r in range(M)) for p in range(M))
assert LEL_A<=-cst_A(NK_A)-55*CC_A-11*kap_A-sdv_A(NM_A)
NP_U = 147
NM_U = 42
NO_U = 3883
NPP_U = 10878
NL0_U = 3883
NL1_U = 2220
NL2_U = 347
def prd_U(u: Nat, k: Nat) -> Real: ...
@table(NP_U,5)
def pr_U(u: Nat, k: Nat) -> Real:
    return nrg(prd_U(u,0),prd_U(u,1),prd_U(u,2),prd_U(u,3),k)
def sgmd_U(g: Nat, u: Nat) -> Nat: ...
def sgm_U(g: Nat, u: Nat) -> Nat:
    return sgmd_U(g,u)%NP_U
def sln_U(j: Nat) -> Nat: ...
def sprd_U(j: Nat, k: Nat) -> Nat: ...
@table(NP_U,4)
def spr_U(j: Nat, k: Nat) -> Nat:
    return sprd_U(j,k)%NP_U
def ssgd_U(j: Nat, k: Nat) -> Real: ...
@table(NP_U,4)
def ssg_U(j: Nat, k: Nat) -> Real:
    return ssgd_U(j,k)
def fid_U(i: Nat) -> Nat: ...
@table(NP_U+NM_U)
def fi_U(i: Nat) -> Nat:
    return fid_U(i)%4
@table(NP_U,NP_U)
def su_U(j: Nat, u: Nat) -> Real:
    return sum(ssg_U(j,k) if spr_U(j,k)==u else 0 for k in range(sln_U(j)))
assert all(all(sgm_U(g,sgm_U(g,u))==u and abs(prd_U(sgm_U(g,u),0)-prd_U(u,0))<=0 and abs(prd_U(sgm_U(g,u),1)-chr(g,1)*prd_U(u,1))<=0 and abs(prd_U(sgm_U(g,u),2)-chr(g,2)*prd_U(u,2))<=0 and abs(prd_U(sgm_U(g,u),3)-prd_U(u,3))<=0 and all(abs(su_U(j,sgm_U(g,u))-chr(g,fi_U(j))*su_U(j,u))<=0 for j in range(NP_U)) for g in range(4)) for u in range(NP_U))
@table(NP_U,NP_U)
def ov0_U(u: Nat, v: Nat) -> Real:
    return gov(pr_U(u,0),pr_U(u,1),pr_U(u,2),pr_U(u,3),pr_U(u,4),pr_U(v,0),pr_U(v,1),pr_U(v,2),pr_U(v,3),pr_U(v,4))
NGS_U = 22
def bof_U(c: Nat) -> Nat: ...
def bln_U(c: Nat) -> Nat: ...
def irp_U(p: Nat) -> Nat: ...
def loc_U(p: Nat) -> Nat: ...
def gsd_U(c: Nat, j: Nat, k: Nat) -> Real: ...
def mof_U(p: Nat) -> Nat:
    return bof_U(irp_U(p))
def mln_U(p: Nat) -> Nat:
    return bln_U(irp_U(p))
@table(4,NGS_U,NP_U)
def gco_U(c: Nat, j: Nat, u: Nat) -> Real:
    return sum(gsd_U(c,j,k)*su_U(bof_U(c)+k,u) for k in range(bln_U(c)))
@table(4,NGS_U,NP_U)
def gs1_U(c: Nat, j: Nat, u: Nat) -> Real:
    return sum(gco_U(c,j,v)*ov0_U(u,v) for v in range(NP_U))
def gs0_U(c: Nat, i: Nat, j: Nat) -> Real:
    return sum(gco_U(c,i,u)*gs1_U(c,j,u) for u in range(NP_U))
def gmu_U(a: Real, d: Real) -> Real:
    return a/max(d,0.5)
def gst_U(g: Real, a: Real, b: Real, d: Real) -> Real:
    return g-gmu_U(a,d)*b-gmu_U(b,d)*a+gmu_U(a,d)*gmu_U(b,d)*d
@table(NGS_U,4,NGS_U,NGS_U)
def ggm_U(n: Nat, c: Nat, i: Nat, j: Nat) -> Real:
    return gs0_U(c,i,j) if n==0 else gst_U(ggm_U(n-1,c,i,j),ggm_U(n-1,c,i,n-1),ggm_U(n-1,c,j,n-1),ggm_U(n-1,c,n-1,n-1))
@table(NGS_U,4,NGS_U,NP_U)
def gxm_U(n: Nat, c: Nat, i: Nat, k: Nat) -> Real:
    return gsd_U(c,i,k) if n==0 else gxm_U(n-1,c,i,k)-gmu_U(ggm_U(n-1,c,i,n-1),ggm_U(n-1,c,n-1,n-1))*gxm_U(n-1,c,n-1,k)
def gnr_U(p: Nat) -> Real:
    return ggm_U(loc_U(p),irp_U(p),loc_U(p),loc_U(p))
def mcd_U(p: Nat, k: Nat) -> Real:
    return 1/sqrt(gnr_U(p))*gxm_U(loc_U(p),irp_U(p),loc_U(p),k)
@table(NM_U,NP_U)
def mc_U(p: Nat, k: Nat) -> Real:
    return mcd_U(p,k)
assert all(all(mof_U(p)+k<NP_U and fi_U(mof_U(p)+k)==fi_U(NP_U+p) for k in range(mln_U(p))) for p in range(NM_U))
@table(NM_U,NP_U)
def co_U(p: Nat, u: Nat) -> Real:
    return sum(mc_U(p,k)*su_U(mof_U(p)+k,u) for k in range(mln_U(p)))
def pid_U(a: Nat, b: Nat) -> Nat: ...
def pad_U(b: Nat, k: Nat) -> Nat: ...
def pa_U(b: Nat) -> Nat:
    return pad_U(b,0)%NP_U
def pb_U(b: Nat) -> Nat:
    return pad_U(b,1)%NP_U
@table(NPP_U)
def pg_U(b: Nat) -> Nat:
    return pad_U(b,2)%4
assert all(all((pa_U(pid_U(a,b))==a and pb_U(pid_U(a,b))==b) or (pa_U(pid_U(a,b))==b and pb_U(pid_U(a,b))==a) for b in range(NP_U)) for a in range(NP_U))
@table(NPP_U,4)
def pm_U(b: Nat, g: Nat) -> Nat:
    return pid_U(sgm_U(g,pa_U(b)),sgm_U(g,pb_U(b)))
@table(NPP_U)
def rp_U(b: Nat) -> Nat:
    return pm_U(b,pg_U(b))
@table(NPP_U,5)
def pq0_U(b: Nat, k: Nat) -> Real:
    return gpr(pr_U(pa_U(b),0),pr_U(pa_U(b),1),pr_U(pa_U(b),2),pr_U(pa_U(b),3),pr_U(pa_U(b),4),pr_U(pb_U(b),0),pr_U(pb_U(b),1),pr_U(pb_U(b),2),pr_U(pb_U(b),3),pr_U(pb_U(b),4),k)
@table(NPP_U,5)
def pq_U(b: Nat, k: Nat) -> Real:
    return tch(pq0_U(b,0),pq0_U(b,1),pq0_U(b,2),pq0_U(b,3),pq0_U(b,4),k)
def ei0_U(a: Nat, b: Nat) -> Real:
    return pq_U(a,0)*pq_U(b,0)*cf(pq_U(a,1)+pq_U(b,1),dd(pq_U(a,2),pq_U(a,3),pq_U(a,4),pq_U(b,2),pq_U(b,3),pq_U(b,4)))
@table(NO_U,NPP_U)
def et0_U(r: Nat, b: Nat) -> Real:
    return ei0_U(r,b) if rp_U(b)<=r else 0
def ei1_U(r: Nat, b: Nat) -> Real:
    return et0_U(r,b) if rp_U(b)<=r else ei0_U(r,b)
def ei2_U(r: Nat, b: Nat) -> Real:
    return et0_U(r,b) if rp_U(b)<=r else ei1_U(rp_U(b),pm_U(r,pg_U(b)))
def ea_U(l: Nat, c: Nat, x: Nat) -> Nat: ...
def eb_U(l: Nat, c: Nat, x: Nat) -> Nat: ...
def en_U(l: Nat, c: Nat) -> Nat: ...
def ps_U(i: Nat, j: Nat) -> Nat: ...
def lv_U(i: Nat, j: Nat) -> Nat:
    return (0 if i<NP_U else 1)+(0 if j<NP_U else 1)
def fc_U(i: Nat, j: Nat) -> Nat:
    return xr(fi_U(i),fi_U(j))
assert all(all(ps_U(j,i)==ps_U(i,j) and ps_U(i,j)<en_U(lv_U(i,j),fc_U(i,j)) and ea_U(lv_U(i,j),fc_U(i,j),ps_U(i,j))==i and eb_U(lv_U(i,j),fc_U(i,j),ps_U(i,j))==j for i in range(j+1)) for j in range(NP_U+NM_U))
def es1_U(r: Nat, i: Nat, j: Nat) -> Real:
    return sum(ssg_U(i,k)*sum(ssg_U(j,l)*ei2_U(r,pid_U(spr_U(i,k),spr_U(j,l))) for l in range(sln_U(j))) for k in range(sln_U(i)))
@table(NO_U,4,NL0_U)
def et1_U(r: Nat, c: Nat, x: Nat) -> Real:
    return es1_U(r,ea_U(0,c,x),eb_U(0,c,x)) if x<en_U(0,c) else 0
def es2_U(r: Nat, c: Nat, i: Nat, p: Nat) -> Real:
    return sum(mc_U(p,k)*et1_U(r,c,ps_U(i,mof_U(p)+k)) for k in range(mln_U(p)))
@table(NO_U,4,NL1_U)
def et2_U(r: Nat, c: Nat, x: Nat) -> Real:
    return es2_U(r,c,ea_U(1,c,x),eb_U(1,c,x)-NP_U) if x<en_U(1,c) else 0
def es3_U(r: Nat, c: Nat, i: Nat, p: Nat) -> Real:
    return sum(mc_U(p,k)*et2_U(r,c,ps_U(i,mof_U(p)+k)) for k in range(mln_U(p)))
@table(NO_U,4,NL2_U)
def et3_U(r: Nat, c: Nat, x: Nat) -> Real:
    return es3_U(r,c,ea_U(2,c,x),eb_U(2,c,x)-NP_U) if x<en_U(2,c) else 0
def ei3_U(y: Nat, c: Nat, b: Nat) -> Real:
    return chr(pg_U(b),c)*et3_U(rp_U(b),c,y)
def es4_U(y: Nat, c: Nat, i: Nat, j: Nat) -> Real:
    return sum(ssg_U(i,k)*sum(ssg_U(j,l)*ei3_U(y,c,pid_U(spr_U(i,k),spr_U(j,l))) for l in range(sln_U(j))) for k in range(sln_U(i)))
@table(NL2_U,4,NL0_U)
def et4_U(y: Nat, c: Nat, x: Nat) -> Real:
    return (es4_U(y,c,ea_U(0,c,x),eb_U(0,c,x)) if x<en_U(0,c) else 0) if y<en_U(2,c) else 0
def es5_U(r: Nat, c: Nat, i: Nat, p: Nat) -> Real:
    return sum(mc_U(p,k)*et4_U(r,c,ps_U(i,mof_U(p)+k)) for k in range(mln_U(p)))
@table(NL2_U,4,NL1_U)
def et5_U(y: Nat, c: Nat, x: Nat) -> Real:
    return (es5_U(y,c,ea_U(1,c,x),eb_U(1,c,x)-NP_U) if x<en_U(1,c) else 0) if y<en_U(2,c) else 0
def es6_U(r: Nat, c: Nat, i: Nat, p: Nat) -> Real:
    return sum(mc_U(p,k)*et5_U(r,c,ps_U(i,mof_U(p)+k)) for k in range(mln_U(p)))
@table(NL2_U,4,NL2_U)
def et6_U(y: Nat, c: Nat, x: Nat) -> Real:
    return (es6_U(y,c,ea_U(2,c,x),eb_U(2,c,x)-NP_U) if x<en_U(2,c) else 0) if y<en_U(2,c) else 0
@table(NM_U,NM_U)
def cl_U(p: Nat, q: Nat) -> Nat:
    return fc_U(NP_U+p,NP_U+q)
@table(NM_U,NM_U)
def mp_U(p: Nat, q: Nat) -> Nat:
    return ps_U(NP_U+p,NP_U+q)
def eri_U(p: Nat, q: Nat, r: Nat, s: Nat) -> Real:
    return et6_U(mp_U(p,q),cl_U(p,q),mp_U(r,s)) if cl_U(p,q)==cl_U(r,s) else 0
@table(NP_U,NM_U)
def ov1_U(u: Nat, q: Nat) -> Real:
    return sum(co_U(q,v)*ov0_U(u,v) for v in range(NP_U))
@table(NM_U,NM_U)
def ov_U(p: Nat, q: Nat) -> Real:
    return sum(co_U(p,u)*ov1_U(u,q) for u in range(NP_U)) if cl_U(p,q)==0 else 0
assert all(0.5<=gnr_U(p) and all(p==q or 0<cl_U(p,q) or (irp_U(p)==irp_U(q) and (loc_U(p)<loc_U(q) or loc_U(q)<loc_U(p))) for q in range(NM_U)) for p in range(NM_U))
TUP_U = 1.0
EUP_U = -33.937478
NSO_U = 84
def enu_U(n: Nat) -> Real:
    return sum(sum(nuz(A)*nuz(B)/sqrt(dd(nux(A),0,nuw(A),nux(B),0,nuw(B))) for B in range(A)) for A in range(n))
def hv0_U(b: Nat, A: Nat) -> Real:
    return pq_U(b,0)*cf(pq_U(b,1),dd(pq_U(b,2),pq_U(b,3),pq_U(b,4),TUP_U*nux(A),0,TUP_U*nuw(A)))
@table(NP_U,NP_U)
def hh0_U(u: Nat, v: Nat) -> Real:
    return gke(pr_U(u,0),pr_U(u,1),pr_U(u,2),pr_U(u,3),pr_U(u,4),pr_U(v,0),pr_U(v,1),pr_U(v,2),pr_U(v,3),pr_U(v,4))-sum(nuz(A)*hv0_U(pid_U(u,v),A) for A in range(5))
@table(NP_U,NM_U)
def hh1_U(u: Nat, q: Nat) -> Real:
    return sum(co_U(q,v)*hh0_U(u,v) for v in range(NP_U))
@table(NM_U,NM_U)
def hh2_U(p: Nat, q: Nat) -> Real:
    return sum(co_U(p,u)*hh1_U(u,q) for u in range(NP_U))
@table(NSO_U,NSO_U)
def hso_U(P: Nat, R: Nat) -> Real:
    return (hh2_U(P//2,R//2)+((enu_U(5)/TUP_U-EUP_U)/11 if R==P else 0))/5
def wso_U(P: Nat, Q: Nat, R: Nat, S: Nat) -> Real:
    return ((eri_U(P//2,R//2,Q//2,S//2)+hso_U(P,R) if S==Q else eri_U(P//2,R//2,Q//2,S//2)) if Q%2==S%2 else 0) if P%2==R%2 else 0
@table(11,11,NSO_U,NSO_U)
def wba_U(P: Nat, R: Nat, Q: Nat, S: Nat) -> Real:
    return wso_U(P,Q,R,S)-wso_U(Q,P,R,S)-wso_U(P,Q,S,R)+wso_U(Q,P,S,R)
def oci_U(K: Nat) -> Nat:
    return K%11
def ocj_U(K: Nat) -> Nat:
    return (K%11+K//11+1)%11
def tdu_U(K: Nat, a: Nat, b: Nat) -> Real: ...
def td0_U(K: Nat, a: Nat, b: Nat) -> Real:
    return tdu_U(K,a//2,b//2) if 11<=a and 11<=b and a%2==oci_U(K)%2 and b%2==ocj_U(K)%2 else 0
@table(55,NSO_U,NSO_U)
def td1_U(K: Nat, a: Nat, b: Nat) -> Real:
    return td0_U(K,a,b)-td0_U(K,b,a)
@table(55,NSO_U,NSO_U)
def td2_U(K: Nat, a: Nat, b: Nat) -> Real:
    return td1_U(K,a,b)+(1 if a==oci_U(K) and b==ocj_U(K) else 0)-(1 if b==oci_U(K) and a==ocj_U(K) else 0)
@table(55,NSO_U,NSO_U)
def tz1_U(K: Nat, a: Nat, b: Nat) -> Nat:
    return 0 if abs(td1_U(K,a,b))<=0 else 1
@table(55,NSO_U,NSO_U)
def tz2_U(K: Nat, a: Nat, b: Nat) -> Nat:
    return 0 if abs(td2_U(K,a,b))<=0 else 1
def dt1_U(a: Nat, b: Nat) -> Real:
    return 1 if a==b else 0
def dt2_U(a: Nat, b: Nat, c: Nat, d: Nat) -> Real:
    return (dt1_U(b,d) if a==c else 0)-(dt1_U(b,c) if a==d else 0)
def dt3_U(a: Nat, b: Nat, c: Nat, d: Nat, e: Nat, f: Nat) -> Real:
    return (dt2_U(b,c,e,f) if a==d else 0)-(dt2_U(b,c,d,f) if a==e else 0)+(dt2_U(b,c,d,e) if a==f else 0)
def dt4_U(a: Nat, b: Nat, c: Nat, d: Nat, e: Nat, f: Nat, g: Nat, h: Nat) -> Real:
    return (dt3_U(b,c,d,f,g,h) if a==e else 0)-(dt3_U(b,c,d,e,g,h) if a==f else 0)+(dt3_U(b,c,d,e,f,h) if a==g else 0)-(dt3_U(b,c,d,e,f,g) if a==h else 0)
def ca0_U(L: Nat, P: Nat, Q: Nat) -> Real:
    return sum(sum(0 if tz2_U(L,R,S)==0 else td2_U(L,R,S)*wso_U(P,Q,R,S) for S in range(NSO_U)) if P%2==R%2 else 0 for R in range(NSO_U))
def cb0_U(K: Nat, L: Nat, d: Real) -> Real:
    return 0 if abs(d)<=0 else d*sum(sum(0 if tz2_U(K,P,Q)==0 else td2_U(K,P,Q)*ca0_U(L,P,Q) for Q in range(NSO_U)) for P in range(NSO_U))
@table(55)
def ce0_U(K: Nat) -> Real:
    return sum(cb0_U(K,L,dt2_U(ocj_U(K),oci_U(K),ocj_U(L),oci_U(L))) for L in range(55))
def cb1_U(K: Nat, L: Nat, P: Nat, R: Nat, d: Real) -> Real:
    return 0 if abs(d)<=0 else d*sum(sum(0 if tz1_U(K,Q,b)==0 else td1_U(K,Q,b)*sum(0 if tz1_U(L,S,b)==0 else td1_U(L,S,b)*wba_U(P,R,Q,S) for S in range(NSO_U)) for b in range(NSO_U)) for Q in range(NSO_U))
@table(55)
def ce1_U(K: Nat) -> Real:
    return sum(sum(sum(cb1_U(K,L,P,R,dt3_U(P,ocj_U(K),oci_U(K),R,ocj_U(L),oci_U(L))) for R in range(11)) for P in range(11)) for L in range(55))
def cb2_U(P: Nat, Q: Nat, R: Nat, S: Nat, d: Real) -> Real:
    return 0 if abs(d)<=0 else d*wso_U(P,Q,R,S)
@table(55)
def ce2_U(K: Nat) -> Real:
    return sum(sum(sum(0 if tz1_U(K,a,b)==0 else td1_U(K,a,b)*td1_U(L,a,b) for b in range(NSO_U)) for a in range(NSO_U))*sum(sum(sum(sum(cb2_U(P,Q,R,S,dt4_U(Q,P,ocj_U(K),oci_U(K),S,R,ocj_U(L),oci_U(L))) for S in range(11)) for R in range(11)) for Q in range(11)) for P in range(11)) for L in range(55))
def cet_U(n: Nat) -> Real:
    return sum(ce0_U(K) for K in range(n))+sum(ce1_U(K) for K in range(n))+sum(ce2_U(K) for K in range(n))/2
assert show(cet_U(55))<0
BND_A = 0.491582835
assert 0<tt_A
assert enu_U(5)/tt_A+LEL_A<0
assert (tt_A-tt_A)*(tt_A-tt_A)+0.000000000001<=tt_A*tt_A*(1-(enu_U(5)/tt_A+LEL_A)/EUP_U)
assert (tt_A-BND_A)*(tt_A-BND_A)+0.000000000001<=tt_A*tt_A*(1-(enu_U(5)/tt_A+LEL_A)/EUP_U)
```

The certificate's arrays, by value or by size: rcd_A: 12; rxd_A: 12; prd_A: 92 × 4; sgmd_A: 4 × 92; sln_A: 92; sprd_A: 92 × 4; ssgd_A: 92 × 4; fid_A: 148; mof_A: 56; mln_A: 56; mcd_A: 56 × 92; pid_A: 92 × 92; pad_A: 4278 × 3; ea_A: 3 × 4 × 1628; eb_A: 3 × 4 × 1628; en_A = [[1461, 1062, 990, 765], [1628, 1290, 1254, 980], [503, 390, 390, 313]]; ps_A: 148 × 148; kcd_A: 6; kad_A: 6; sgq_A: 6 × 15; sgd_A = [0.0, 0.0, 0.0, 0.0, 0.0, 1.5, 1.5, 1.5, 1.5, 1.5, 5.0, 5.0, 5.0, 5.0, 5.0]; wmd_A: 65 × 2; wma_A: 65; tpd_A: 32 × 2; tpa_A = [0, 0, 0, 0, 0, 1, 1, 1, 1, 1, 1, 2, 2, 2, 2, 2, 2, 2, 3, 3, 3, 3, 3, 3, 3, 4, 4, 4, 4, 4, 4, 4]; kpa_A = [0.018861662731791132, 0.024841966123357685, 0.002113882693107775, 0.002113882693107775, 0.002068604758635633]; cvd_A: 598 × 5; chd_A: 141 × 4; xcd_A: 141 × 141; ezd_A = [[3.0, 0.0, 0.0, 0.0]]; pz_A: 1 × 56; zcd_A = [0]; bfd_A = [[1.0481613635080804]]; fmd_A = [0, 0, 0, 0, 0, 0, 0, 0, 0, 0, 0, 1, 1, 1, 1, 1, 1, 1, 1, 1, 1, 2, 2, 2, 2, 2]; fpd_A: 26 × 3; nu_A: 26 × 26; gkd_A: 26 × 56 × 56; gcl_A = [0, 0, 0, 0, 0, 0, 0, 0, 0, 0, 0, 1, 1, 1, 1, 1, 2, 2, 2, 2, 2, 3, 3, 3, 3, 3]; ky_A: 56 × 56; pwm_A: 65; mpg_A: 4 × 2533; dmd_A: 56 × 198; pcv_A: 2 × 598; ptp_A = [0, 1, 2, 3, 4, 5, 6, 7, 8, 9, 10, 18, 19, 20, 21, 22, 23, 24, 11, 12, 13, 14, 15, 16, 17, 25, 26, 27, 28, 29, 30, 31]; kz_A = [0.0]; tw_A: 3136 × 1; drk_A: 3 × 56 × 56; dof_A: 3 × 56 × 56; dud_A: 277350; pps_A: 3136; pnb_A = [503, 447, 390, 390, 390, 390, 313, 313]; pix_A: 8 × 503; dsh_A: 56 × 56; yhd_A: 56 × 0; prd_U: 147 × 4; sgmd_U: 4 × 147; sln_U: 147; sprd_U: 147 × 4; ssgd_U: 147 × 4; fid_U: 189; bof_U = [0, 75, 111, 134]; bln_U = [75, 36, 23, 13]; irp_U: 42; loc_U: 42; gsd_U: 4 × 22 × 147; pid_U: 147 × 147; pad_U: 10878 × 3; ea_U: 3 × 4 × 3883; eb_U: 3 × 4 × 3883; en_U = [[3883, 2999, 2193, 1803], [2220, 1692, 1308, 954], [347, 236, 196, 124]]; ps_U: 189 × 189; tdu_U: 55 × 42 × 42.

The calls to `show` printed:

```text
[-5.459992902211314816919129e-6 +/- 7.83e-24]
```

## Proof

Comments that start with `-->` or `/->` are Lean's own output: what is new in the first goal and its hypotheses before the next tactic, apart from very long entries. In them, … is a subterm that hasn't changed since that goal or hypothesis was last shown.

```lean
set_option maxRecDepth 512
set_option maxHeartbeats 400000
noncomputable section
open MeasureTheory Real Filter Topology
open Numerics (p32 kf cf)

def gau (a : ℝ) (A x : Space) : ℝ := rexp (-(a * ‖x - A‖ ^ 2))

lemma gau_pos (a A x) : 0 < gau a A x := exp_pos _
lemma gau_le {a} (h : 0 ≤ a) (A x) : gau a A x ≤ 1 := by
  unfold gau; rw [exp_le_one_iff, neg_nonpos]; positivity
@[fun_prop] lemma gau_cont (a A) : Continuous (gau a A) := by unfold gau; fun_prop
lemma nsq (x y : Space) : ‖x - y‖ ^ 2 = (x 0 - y 0) ^ 2 + (x 1 - y 1) ^ 2 + (x 2 - y 2) ^ 2 := by
  rw [EuclideanSpace.norm_sq_eq]; simp [Fin.sum_univ_three]
lemma p32_pos {u} (h : 0 < u) : 0 < p32 u := by unfold p32; positivity
lemma p32_mul {u} (h : 0 ≤ u) (v) : p32 u * p32 v = p32 (u * v) := by
  unfold p32; rw [sqrt_mul h]; ring
lemma p32_rpow {u : ℝ} (h : 0 < u) : u ^ (3 / 2 : ℝ) = p32 u := by
  rw [show (3 / 2 : ℝ) = 1 + 1 / 2 by norm_num, rpow_add h, rpow_one, p32, sqrt_eq_rpow]
lemma kf_def (b v r) : kf b v r = p32 (1 / (1 + b * v)) * rexp (-(b / (1 + b * v) * r)) := by
  simp only [kf]; congr 3; /-> ⊢ b * r * (1 / (1 + b * v)) = b / (1 + b * v) * r -/ ring
lemma kf_zero (b r) : kf b 0 r = rexp (-(b * r)) := by simp [kf_def, p32]
lemma kf_pos {b v} (hb : 0 ≤ b) (hv : 0 ≤ v) (r) : 0 < kf b v r := by
  rw [kf_def]; /-> ⊢ 0 < p32 (1 / (1 + b * v)) * rexp (-(b / (1 + b * v) * r)) -/ exact mul_pos (p32_pos (by positivity)) (exp_pos _)

lemma int_gau {a} (h : 0 < a) (A) : ∫ x, gau a A x = p32 (π / a) := by
  unfold gau
  rw [integral_sub_right_eq_self (fun x : Space => rexp (-(a * ‖x‖ ^ 2))) A]
  have := GaussianFourier.integral_rexp_neg_mul_sq_norm (V := Space) h
  simp only [neg_mul] at this
  rw [this, ← p32_rpow (by positivity)]; simp
lemma gau_int {a} (h : 0 < a) (A) : Integrable (gau a A) :=
  Integrable.of_integral_ne_zero (by rw [int_gau h]; exact (p32_pos (by positivity)).ne')
lemma gau_mul {a b} (h : 0 < a + b) (A B x) : gau a A x * gau b B x =
    rexp (-(a * b / (a + b) * ‖A - B‖ ^ 2)) * gau (a + b) ((a + b)⁻¹ • (a • A + b • B)) x := by
  simp only [gau, ← exp_add, nsq]; congr 1
  simp only [PiLp.smul_apply, PiLp.add_apply, smul_eq_mul]; field_simp; ring
lemma int_gau2 {a b} (h : 0 < a + b) (A B) : ∫ x, gau a A x * gau b B x =
    rexp (-(a * b / (a + b) * ‖A - B‖ ^ 2)) * p32 (π / (a + b)) := by
  simp only [gau_mul h, integral_const_mul, int_gau h]
lemma int_gau_kf {a b v} (ha : 0 < a) (hb : 0 ≤ b) (hv : 0 ≤ v) (A B) :
    ∫ x, gau a A x * kf b v (‖x - B‖ ^ 2) = p32 (π / a) * kf b (1 / a + v) (‖A - B‖ ^ 2) := by
  have : ∀ x, gau a A x * kf b v (‖x - B‖ ^ 2) =
      p32 (1 / (1 + b * v)) * (gau a A x * gau (b / (1 + b * v)) B x) := by
    intro x; rw [kf_def]; unfold gau; /-> x : Space  ⊢ rexp (-(a * ‖x - A‖ ^ 2)) * (p32 (1 / (1 + b * v)) * rexp (-(b / (1 + b * v) * ‖x - B‖ ^ 2))) = p32 (1 / (1 + b * v)) * (rexp (-(a * ‖x - A‖ ^ 2)) * rexp (-(b / (1 + b * v) * ‖x - B‖ ^ 2))) -/ ring
  simp only [this]
  --> ⊢ ∫ (x : Space), p32 (1 / (1 + b * v)) * (gau a A x * gau (b / (1 + b * v)) B x) = …
  rw [integral_const_mul, int_gau2 (by positivity), kf_def, mul_comm (rexp _), ← mul_assoc, ← mul_assoc,
    p32_mul (by positivity), p32_mul (by positivity)]
  --> ⊢ p32 (1 / (1 + b * v) * (π / (a + b / (1 + b * v)))) * rexp (-(a * (b / (1 + b * v)) / (a + b / (1 + b * v)) * ‖A - B‖ ^ 2)) = p32 (π / a * (1 / (1 + b * (1 / a + v)))) * rexp (-(b / (1 + b * (1 / a + v)) * ‖A - B‖ ^ 2))
  have h1 : 0 < 1 + b * v := by positivity
  have h2 : 1 + b * (1 / a + v) = (a * (1 + b * v) + b) / a := by field_simp; /-> ⊢ a + b * (1 + a * v) = a * (1 + b * v) + b -/ ring
  rw [h2]
  --> ⊢ … = p32 (π / a * (1 / ((a * (1 + b * v) + b) / a))) * rexp (-(b / ((a * (1 + b * v) + b) / a) * ‖A - B‖ ^ 2))
  congr 2 <;> field_simp

lemma gau2_int {a a'} (ha : 0 < a) (ha' : 0 < a') (A A') {b : ℝ} (hb : 0 ≤ b) :
    Integrable fun p : Space × Space => gau a A p.1 * gau a' A' p.2 * rexp (-(b * ‖p.1 - p.2‖ ^ 2)) := by
  refine ((gau_int ha A).mul_prod (gau_int ha' A')).mul_bdd (c := 1) (Continuous.aestronglyMeasurable (by fun_prop))
    (ae_of_all _ fun p => ?_)
  --> p : Space × Space  ⊢ ‖rexp (-(b * ‖p.1 - p.2‖ ^ 2))‖ ≤ 1
  rw [norm_of_nonneg (exp_pos _).le]; /-> ⊢ rexp (-(b * ‖p.1 - p.2‖ ^ 2)) ≤ 1 -/ exact gau_le hb _ _
lemma int2_gau {a a'} (ha : 0 < a) (ha' : 0 < a') (A A') {b : ℝ} (hb : 0 ≤ b) :
    ∫ p : Space × Space, gau a A p.1 * gau a' A' p.2 * rexp (-(b * ‖p.1 - p.2‖ ^ 2)) =
      p32 (π / a) * p32 (π / a') * kf b (1 / a + 1 / a') (‖A - A'‖ ^ 2) := by
  rw [Measure.volume_eq_prod, integral_prod _ (gau2_int ha ha' A A' hb)]
  --> ⊢ ∫ (x : Space) (y : Space), gau a A (x, y).1 * gau a' A' (x, y).2 * rexp (-(b * ‖(x, y).1 - (x, y).2‖ ^ 2)) = …
  have : ∀ x, ∫ y, gau a A x * gau a' A' y * rexp (-(b * ‖x - y‖ ^ 2)) =
      p32 (π / a') * (gau a A x * kf b (1 / a') (‖x - A'‖ ^ 2)) := by
    intro x
    --> x : Space
    simp only [mul_assoc, integral_const_mul, norm_sub_rev x, ← kf_zero]
    --> ⊢ gau a A x * ∫ (a : Space), gau a' A' a * kf b 0 (‖a - x‖ ^ 2) = p32 (π / a') * (gau a A x * kf b (1 / a') (‖A' - x‖ ^ 2))
    rw [int_gau_kf ha' hb le_rfl, add_zero]; /-> ⊢ gau a A x * (p32 (π / a') * kf b (1 / a') (‖A' - x‖ ^ 2)) = … -/ ring
  simp only [this]
  --> ⊢ ∫ (x : Space), p32 (π / a') * (gau a A x * kf b (1 / a') (‖x - A'‖ ^ 2)) = …
  rw [integral_const_mul, int_gau_kf ha hb (by positivity)]; /-> ⊢ p32 (π / a') * (p32 (π / a) * …) = p32 (π / a) * p32 (π / a') * kf b (1 / a + 1 / a') (‖A - A'‖ ^ 2) -/ ring

def bint (x t : ℝ) : ℝ := ∫ u in (0:ℝ)..t, rexp (-x * u ^ 2)
lemma bint_der (x t) : HasDerivAt (bint x) (rexp (-x * t ^ 2)) t :=
  (Continuous.integral_hasStrictDerivAt (f := fun u => rexp (-x * u ^ 2)) (by fun_prop) 0 t).hasDerivAt
lemma cf_eq {v} (hv : 0 < v) (r) : cf v r = 2 / (√π * √v) * bint (r / v) 1 := by
  unfold cf; split_ifs with h
  --> h : Numerics.tiny < r  ⊢ Numerics.erf √(r / v) / √r = 2 / (√π * √v) * bint (r / v) 1
  · have hr : 0 < r := lt_trans (by norm_num [Numerics.tiny]) h
    have := intervalIntegral.mul_integral_comp_mul_left (f := fun t => rexp (-t ^ 2)) (a := 0) (b := 1) (c := √(r / v))
    --> this : √(r / v) * ∫ (x : ℝ) in 0..1, rexp (-(√(r / v) * x) ^ 2) = ∫ (x : ℝ) in √(r / v) * 0..√(r / v) * 1, rexp (-x ^ 2)
    simp only [mul_zero, mul_one, mul_pow, sq_sqrt (div_pos hr hv).le] at this
    --> this : √(r / v) * ∫ (x : ℝ) in 0..1, rexp (-(r / v * x ^ 2)) = ∫ (x : ℝ) in 0..√(r / v), rexp (-x ^ 2)
    rw [Numerics.erf, ← this, bint, sqrt_div hr.le]; simp only [neg_mul]; /-> ⊢ 2 / √π * (√r / √v * ∫ (x : ℝ) in 0..1, rexp (-(r / v * x ^ 2))) / √r = 2 / (√π * √v) * ∫ (u : ℝ) in 0..1, rexp (-(r / v * u ^ 2)) -/ field_simp
  --> h : ¬Numerics.tiny < r  ⊢ 2 / √(π * v) * Numerics.boys 0 (r / v) = 2 / (√π * √v) * bint (r / v) 1
  · simp [Numerics.boys, bint, sqrt_mul pi_pos.le]

lemma int_kf {v} (hv : 0 < v) (r) : IntegrableOn (fun s : ℝ => kf (s ^ 2) v r) (Set.Ioi 0) ∧
    2 / √π * ∫ s in Set.Ioi (0:ℝ), kf (s ^ 2) v r = cf v r := by
  have hd : ∀ s ∈ Set.Ici (0:ℝ), HasDerivAt (fun s => bint (r / v) (s * √v / √(1 + s ^ 2 * v)) / √v) (kf (s ^ 2) v r) s := by
    intro s _
    --> s : ℝ;  a✝ : s ∈ Set.Ici 0
    have h0 : 0 < 1 + s ^ 2 * v := by positivity
    have h1 := ((hasDerivAt_id' s).mul_const √v).fun_div ((((hasDerivAt_pow 2 s).mul_const v).const_add 1).sqrt h0.ne') (by positivity)
    --> h1 : HasDerivAt (fun y => y * √v / √(1 + y ^ 2 * v)) ((1 * √v * √(1 + s ^ 2 * v) - s * √v * (↑2 * s ^ (2 - 1) * v / (2 * √(1 + s ^ 2 * v)))) / √(1 + s ^ 2 * v) ^ 2) s
    refine (((bint_der (r / v) _).comp s h1).div_const √v).congr_deriv ?_
    --> ⊢ rexp (-(r / v) * (s * √v / √(1 + s ^ 2 * v)) ^ 2) * ((1 * √v * √(1 + s ^ 2 * v) - s * √v * (↑2 * s ^ (2 - 1) * v / (2 * √(1 + s ^ 2 * v)))) / √(1 + s ^ 2 * v) ^ 2) / √v = kf (s ^ 2) v r
    rw [kf_def, p32, sqrt_div zero_le_one, sqrt_one, div_pow, mul_pow, sq_sqrt hv.le, sq_sqrt h0.le,
      show -(r / v) * (s ^ 2 * v / (1 + s ^ 2 * v)) = -(s ^ 2 / (1 + s ^ 2 * v) * r) by field_simp]
    --> ⊢ rexp (-(s ^ 2 / (1 + s ^ 2 * v) * r)) * (… / (1 + s ^ 2 * v)) / √v = 1 / (1 + s ^ 2 * v) * (1 / √(1 + s ^ 2 * v)) * rexp (-(s ^ 2 / (1 + s ^ 2 * v) * r))
    generalize rexp _ = e
    --> e : ℝ  ⊢ e * … / √v = … * e
    have h2 := sq_sqrt h0.le
    --> h2 : √(1 + s ^ 2 * v) ^ 2 = 1 + s ^ 2 * v
    have h3 := sqrt_pos.2 h0
    --> h3 : 0 < √(1 + s ^ 2 * v)
    generalize √(1 + s ^ 2 * v) = w at *
    --> w : ℝ;  h1 : HasDerivAt … ((1 * √v * w - s * √v * (↑2 * s ^ (2 - 1) * v / (2 * w))) / w ^ 2) s
    --> h2 : w ^ 2 = 1 + s ^ 2 * v;  h3 : 0 < w
    --> ⊢ e * ((1 * √v * w - s * √v * (↑2 * s ^ (2 - 1) * v / (2 * w))) / (1 + s ^ 2 * v)) / √v = 1 / (1 + s ^ 2 * v) * (1 / w) * e
    norm_num; field_simp; rw [h2]; /-> ⊢ e * (1 + s ^ 2 * v - s ^ 2 * v) = e -/ ring
  have ht : Tendsto (fun s : ℝ => s * √v / √(1 + s ^ 2 * v)) atTop (𝓝 1) := by
    have := (tendsto_const_nhds (x := √v)).div (((tendsto_inv_atTop_zero (𝕜 := ℝ)).pow 2).add_const v).sqrt (by positivity)
    --> this : Tendsto ((fun x => √v) / fun x => √(x⁻¹ ^ 2 + v)) atTop (𝓝 (√v / √(0 ^ 2 + v)))
    rw [show √v / √(0 ^ 2 + v) = 1 by norm_num; positivity] at this
    --> this : Tendsto ((fun x => √v) / fun x => √(x⁻¹ ^ 2 + v)) atTop (𝓝 1)
    refine this.congr' ?_
    --> ⊢ ((fun x => √v) / fun x => √(x⁻¹ ^ 2 + v)) =ᶠ[atTop] fun s => s * √v / √(1 + s ^ 2 * v)
    filter_upwards [eventually_gt_atTop 0] with s hs
    --> s : ℝ;  hs : 0 < s  ⊢ ((fun x => √v) / fun x => √(x⁻¹ ^ 2 + v)) s = s * √v / √(1 + s ^ 2 * v)
    rw [show 1 + s ^ 2 * v = s ^ 2 * (s⁻¹ ^ 2 + v) by field_simp, sqrt_mul (sq_nonneg s), sqrt_sq hs.le,
      mul_div_mul_left _ _ hs.ne']; /-> ⊢ ((fun x => √v) / fun x => √(x⁻¹ ^ 2 + v)) s = √v / √(s⁻¹ ^ 2 + v) -/ rfl
  have ht2 := ((bint_der (r / v) 1).continuousAt.tendsto.comp ht).div_const √v
  --> ht2 : Tendsto (fun a => (bint (r / v) ∘ fun s => s * √v / √(1 + s ^ 2 * v)) a / √v) atTop (𝓝 (bint (r / v) 1 / √v))
  have hp : ∀ s ∈ Set.Ioi (0:ℝ), 0 ≤ kf (s ^ 2) v r := fun s _ => (kf_pos (sq_nonneg s) hv.le r).le
  refine ⟨integrableOn_Ioi_deriv_of_nonneg' hd hp ht2, ?_⟩
  --> ⊢ 2 / √π * ∫ (s : ℝ) in Set.Ioi 0, kf (s ^ 2) v r = cf v r
  rw [integral_Ioi_of_hasDerivAt_of_nonneg' hd hp ht2, cf_eq hv]
  --> ⊢ 2 / √π * (bint (r / v) 1 / √v - bint (r / v) (0 * √v / √(1 + 0 ^ 2 * v)) / √v) = 2 / (√π * √v) * bint (r / v) 1
  simp [show bint (r / v) 0 = 0 by simp [bint]]; /-> ⊢ 2 / √π * (bint (r / v) 1 / √v) = 2 / (√π * √v) * bint (r / v) 1 -/ ring

lemma coul_gen {α} [MeasurableSpace α] {μ : Measure α} [SigmaFinite μ] {F d : α → ℝ} (hF : Measurable F) (hd : Measurable d)
    (F0 : ∀ x, 0 ≤ F x) (d0 : ∀ x, 0 ≤ d x) {K v r : ℝ} (hK : 0 < K) (hv : 0 < v)
    (h : ∀ b, 0 ≤ b → ∫ x, F x * rexp (-(b * d x ^ 2)) ∂μ = K * kf b v r) :
    Integrable (fun x => F x / d x) μ ∧ ∫ x, F x / d x ∂μ = K * cf v r := by
  have hi : Integrable (Function.uncurry fun (s : ℝ) x => F x * rexp (-(s ^ 2 * d x ^ 2))) ((volume.restrict (Set.Ioi 0)).prod μ) := by
    rw [integrable_prod_iff (Measurable.aestronglyMeasurable (by unfold Function.uncurry; /-> ⊢ Measurable fun a => (fun s x => F x * rexp (-(s ^ 2 * d x ^ 2))) a.1 a.2 -/ fun_prop))]
    --> ⊢ (∀ᵐ (x : ℝ) ∂volume.restrict (Set.Ioi 0), Integrable (fun y => Function.uncurry (fun s x => F x * rexp (-(s ^ 2 * d x ^ 2))) (x, y)) μ) ∧ Integrable (fun x => ∫ (y : α), ‖Function.uncurry (fun s x => F x * rexp (-(s ^ 2 * d x ^ 2))) (x, y)‖ ∂μ) (volume.restrict (Set.Ioi 0))
    simp only [Function.uncurry]
    --> ⊢ (∀ᵐ (x : ℝ) ∂volume.restrict (Set.Ioi 0), Integrable (fun y => F y * rexp (-(x ^ 2 * d y ^ 2))) μ) ∧ Integrable (fun x => ∫ (y : α), ‖F y * rexp (-(x ^ 2 * d y ^ 2))‖ ∂μ) (volume.restrict (Set.Ioi 0))
    refine ⟨ae_of_all _ fun s => Integrable.of_integral_ne_zero ?_, ?_⟩
    --> s : ℝ  ⊢ ∫ (a : α), F a * rexp (-(s ^ 2 * d a ^ 2)) ∂μ ≠ 0
    · rw [h _ (sq_nonneg s)]; /-> ⊢ K * kf (s ^ 2) v r ≠ 0 -/ exact (mul_pos hK (kf_pos (sq_nonneg s) hv.le r)).ne'
    --> ⊢ Integrable (fun x => ∫ (y : α), ‖F y * rexp (-(x ^ 2 * d y ^ 2))‖ ∂μ) (volume.restrict (Set.Ioi 0))
    · simp only [norm_mul, norm_of_nonneg (F0 _), norm_of_nonneg (exp_pos _).le, h _ (sq_nonneg _)]
      --> ⊢ Integrable (fun x => K * kf (x ^ 2) v r) (volume.restrict (Set.Ioi 0))
      exact (int_kf hv r).1.const_mul K
  have e : ∀ x, F x / d x = 2 / √π * ∫ s in Set.Ioi (0:ℝ), F x * rexp (-(s ^ 2 * d x ^ 2)) := by
    intro x
    --> x : α
    simp only [show ∀ s : ℝ, -(s ^ 2 * d x ^ 2) = -(d x ^ 2) * s ^ 2 from fun s => by ring]
    --> ⊢ F x / d x = 2 / √π * ∫ (s : ℝ) in Set.Ioi 0, F x * rexp (-d x ^ 2 * s ^ 2)
    rw [integral_const_mul, integral_gaussian_Ioi, sqrt_div pi_pos.le, sqrt_sq (d0 x)]; /-> ⊢ F x / d x = 2 / √π * (F x * (√π / d x / 2)) -/ field_simp
  simp only [e]
  --> ⊢ Integrable (fun x => 2 / √π * ∫ (s : ℝ) in Set.Ioi 0, F x * rexp (-(s ^ 2 * d x ^ 2))) μ ∧ ∫ (x : α), 2 / √π * ∫ (s : ℝ) in Set.Ioi 0, F x * rexp (-(s ^ 2 * d x ^ 2)) ∂μ = K * cf v r
  refine ⟨hi.integral_prod_right.const_mul _, ?_⟩
  --> ⊢ ∫ (x : α), 2 / √π * ∫ (s : ℝ) in Set.Ioi 0, F x * rexp (-(s ^ 2 * d x ^ 2)) ∂μ = K * cf v r
  rw [integral_const_mul, ← integral_integral_swap hi, ← (int_kf hv r).2]
  --> ⊢ 2 / √π * ∫ (x : ℝ) in Set.Ioi 0, ∫ (y : α), F y * rexp (-(x ^ 2 * d y ^ 2)) ∂μ = K * (2 / √π * ∫ (s : ℝ) in Set.Ioi 0, kf (s ^ 2) v r)
  simp only [h _ (sq_nonneg _), integral_const_mul]; /-> ⊢ 2 / √π * (K * ∫ (a : ℝ) in Set.Ioi 0, kf (a ^ 2) v r) = K * (2 / √π * ∫ (s : ℝ) in Set.Ioi 0, kf (s ^ 2) v r) -/ ring

lemma coul1 {a} (ha : 0 < a) (A B) : Integrable (fun x => gau a A x / ‖x - B‖) ∧
    ∫ x, gau a A x / ‖x - B‖ = p32 (π / a) * cf (1 / a) (‖A - B‖ ^ 2) :=
  coul_gen (gau_cont a A).measurable (by fun_prop) (fun x => (gau_pos _ _ _).le) (fun x => norm_nonneg _)
    (p32_pos (by positivity)) (by positivity) fun b hb => by
      --> ⊢ ∫ (x : Space), gau a A x * rexp (-(b * ‖x - B‖ ^ 2)) ∂volume = p32 (π / a) * kf b (1 / a) (‖A - B‖ ^ 2)
      simpa only [kf_zero, add_zero] using int_gau_kf ha hb le_rfl A B
lemma coul2 {a a'} (ha : 0 < a) (ha' : 0 < a') (A A') :
    Integrable (fun p : Space × Space => gau a A p.1 * gau a' A' p.2 / ‖p.1 - p.2‖) ∧
    ∫ p : Space × Space, gau a A p.1 * gau a' A' p.2 / ‖p.1 - p.2‖ =
      p32 (π / a) * p32 (π / a') * cf (1 / a + 1 / a') (‖A - A'‖ ^ 2) :=
  coul_gen (Continuous.measurable (by fun_prop)) (by fun_prop) (fun x => (mul_pos (gau_pos _ _ _) (gau_pos _ _ _)).le)
    (fun x => norm_nonneg _) (mul_pos (p32_pos (by positivity)) (p32_pos (by positivity))) (by positivity)
    fun b hb => int2_gau ha ha' A A' hb
end

noncomputable section
open MeasureTheory Real Filter Topology
open Numerics (p32 kf cf)

abbrev SS := SchwartzMap Space ℝ
abbrev TG (f : Space → ℝ) := Function.HasTemperateGrowth f
def ee (k : Fin 3) : Space := EuclideanSpace.single k 1
def pd (k : Fin 3) : SS →ₗ[ℝ] SS := (LineDeriv.lineDerivOpCLM ℝ SS (ee k)).toLinearMap
lemma pd_apply (k) (f : SS) (x) : pd k f x = fderiv ℝ f x (ee k) := rfl
def mulS (W : Space → ℝ) : SS →ₗ[ℝ] SS := (SchwartzMap.smulLeftCLM ℝ W).toLinearMap
lemma mulS_apply {W} (h : TG W) (f : SS) (x) : mulS W f x = W x * f x := by
  simp [mulS, SchwartzMap.smulLeftCLM_apply h]
lemma SS.int2 (f g : SS) : Integrable fun x => f x * g x :=
  (mulS f g).integrable.congr (.of_forall (mulS_apply f.hasTemperateGrowth g))
def Adm (W : Space → ℝ) := ∀ f g : SS, Integrable fun x => W x * (f x * g x)
lemma adm_tg {W} (h : TG W) : Adm W := fun f g => by
  --> ⊢ Integrable (fun x => W x * (f x * g x)) volume
  simpa [mulS_apply h, mul_assoc] using SS.int2 (mulS W f) g
lemma adm_bd {W : Space → ℝ} (h : Measurable W) (C) (hC : ∀ x, |W x| ≤ C) : Adm W := fun f g =>
  (SS.int2 f g).bdd_mul h.aestronglyMeasurable (.of_forall hC)
def ipw {W} (h : Adm W) : SS →ₗ[ℝ] SS →ₗ[ℝ] ℝ := LinearMap.mk₂ ℝ (fun f g => ∫ x, W x * (f x * g x))
  (fun f g k => by rw [← integral_add (h _ _) (h _ _)]; congr 1; ext x; simp; /-> x : Space  ⊢ W x * ((f x + g x) * k x) = W x * (f x * k x) + W x * (g x * k x) -/ ring)
  (fun c f g => by rw [← integral_smul]; congr 1; ext x; simp; /-> x : Space  ⊢ W x * (c * f x * g x) = c * (W x * (f x * g x)) -/ ring)
  (fun f g k => by rw [← integral_add (h _ _) (h _ _)]; congr 1; ext x; simp; /-> x : Space  ⊢ W x * (f x * (g x + k x)) = W x * (f x * g x) + W x * (f x * k x) -/ ring)
  (fun c f g => by rw [← integral_smul]; congr 1; ext x; simp; /-> x : Space  ⊢ W x * (f x * (c * g x)) = c * (W x * (f x * g x)) -/ ring)
lemma ipw_apply {W} (h : Adm W) (f g) : ipw h f g = ∫ x, W x * (f x * g x) := rfl
def ip : SS →ₗ[ℝ] SS →ₗ[ℝ] ℝ := ipw (adm_tg (.const 1))
lemma ip_apply (f g) : ip f g = ∫ x, f x * g x := by simp [ip, ipw_apply]
lemma ip_comm (f g) : ip f g = ip g f := by simp [ip_apply, mul_comm]
lemma ip_nn (f) : 0 ≤ ip f f := by rw [ip_apply]; /-> ⊢ 0 ≤ ∫ (x : Space), f x * f x -/ exact integral_nonneg fun x => mul_self_nonneg _
lemma ip_mulS {W} (h : TG W) (f g) : ip (mulS W f) g = ∫ x, W x * (f x * g x) := by
  simp [ip_apply, mulS_apply h, mul_assoc]
def TT : SS →ₗ[ℝ] SS →ₗ[ℝ] ℝ := (1 / 2 : ℝ) • ∑ k, ip.compl₁₂ (pd k) (pd k)
lemma TT_apply (f g) : TT f g = 1 / 2 * ∑ k, ip (pd k f) (pd k g) := by simp [TT]
lemma TT_comm (f g) : TT f g = TT g f := by simp only [TT_apply, ip_comm (pd _ f)]
lemma TT_nn (f) : 0 ≤ TT f f := by
  rw [TT_apply]; /-> ⊢ 0 ≤ 1 / 2 * ∑ k, (ip ((pd k) f)) ((pd k) f) -/ exact mul_nonneg (by norm_num) (Finset.sum_nonneg fun _ _ => ip_nn _)

def HasPd (k : Fin 3) (f f' : Space → ℝ) := ∀ x, HasDerivAt (fun t : ℝ => f (x + t • ee k)) (f' x) 0
lemma SS.hasPd (f : SS) (k) : HasPd k f (pd k f) := fun x =>
  (f.differentiableAt (x := x)).hasFDerivAt.hasLineDerivAt (ee k)
lemma HasPd.int {k f f'} (h : HasPd k f f') (h1 : Integrable f) (h2 : Integrable f') : ∫ x, f' x = 0 := by
  have := integral_bilinear_hasLineDerivAt_right_eq_neg_left_of_integrable (μ := volume) (v := ee k)
    (f := fun _ => (1:ℝ)) (f' := fun _ => 0) (g := f) (g' := f') (B := ContinuousLinearMap.mul ℝ ℝ)
    (by simp) (by simpa using h2) (by simpa using h1) (fun x _ => hasDerivAt_const _ _) (fun x _ => h x)
  --> this : ∫ (x : Space), ((ContinuousLinearMap.mul ℝ ℝ) 1) (f' x) = -∫ (x : Space), ((ContinuousLinearMap.mul ℝ ℝ) 0) (f x)
  simpa using this
lemma pd_co (k) (c : ℝ) : HasPd k (fun x => x k - c) fun _ => 1 := fun x => by
  simpa [ee] using (((hasDerivAt_id' (0:ℝ)).const_add (x k)).sub_const c)
lemma pd_nsq (k) (A : Space) : HasPd k (fun x => ‖x - A‖ ^ 2) fun x => 2 * (x k - A k) := …  -- left out, as it's much like another proof
lemma pd_gau (k a) (A : Space) : HasPd k (gau a A) fun x => -2 * a * (x k - A k) * gau a A x := fun x => by
  --> ⊢ HasDerivAt (fun t => gau a A (x + t • ee k)) ((fun x => -2 * a * (x.ofLp k - A.ofLp k) * gau a A x) x) 0
  refine ((pd_nsq k A x).const_mul a).fun_neg.exp.congr_deriv ?_
  --> ⊢ rexp (-(a * (fun x => ‖x - A‖ ^ 2) (x + 0 • ee k))) * -(a * (fun x => 2 * (x.ofLp k - A.ofLp k)) x) = … x
  simp [gau]; /-> ⊢ rexp (-(a * ‖x - A‖ ^ 2)) * (a * (2 * (x.ofLp k - A.ofLp k))) = 2 * a * (x.ofLp k - A.ofLp k) * rexp (-(a * ‖x - A‖ ^ 2)) -/ ring
lemma co_le (x A : Space) (k) : (x k - A k) ^ 2 ≤ ‖x - A‖ ^ 2 := by
  rw [nsq]; fin_cases k <;> simp <;> nlinarith [sq_nonneg (x 0 - A 0), sq_nonneg (x 1 - A 1), sq_nonneg (x 2 - A 2)]

lemma adm_reg (A : Space) {d : ℝ} (hd : 0 < d) : Adm fun x => 1 / (‖x - A‖ ^ 2 + d) :=
  adm_bd (by fun_prop) (1 / d) fun x => by
    --> ⊢ |1 / (‖x - A‖ ^ 2 + d)| ≤ 1 / d
    rw [abs_of_pos (by positivity)]; gcongr; /-> ⊢ d ≤ ‖x - A‖ ^ 2 + d -/ simp
lemma hardy0 (f : SS) (A : Space) {d : ℝ} (hd : 0 < d) : ∫ x, 1 / (‖x - A‖ ^ 2 + d) * (f x * f x) ≤ 8 * TT f f := by
  have p (x : Space) : 0 < ‖x - A‖ ^ 2 + d := by positivity
  have b (k) (x : Space) : |(x k - A k) / (‖x - A‖ ^ 2 + d)| ≤ 1 + 1 / d := by
    rw [abs_div, abs_of_pos (p x), div_le_iff₀ (p x)]
    --> ⊢ |x.ofLp k - A.ofLp k| ≤ (1 + 1 / d) * (‖x - A‖ ^ 2 + d)
    have := co_le x A k
    --> this : (x.ofLp k - A.ofLp k) ^ 2 ≤ ‖x - A‖ ^ 2
    have h1 : 1 / d * d = 1 := by field_simp
    have h2 : 0 ≤ 1 / d * ‖x - A‖ ^ 2 := by positivity
    nlinarith [sq_abs (x k - A k), sq_nonneg (|x k - A k| - 1), abs_nonneg (x k - A k)]
  have a1 (k) := adm_bd (by fun_prop) _ (b k)
  --> a1 : ∀ (k : Fin 3), Adm fun x => (x.ofLp k - A.ofLp k) / (‖x - A‖ ^ 2 + d)
  have a2 (k) : Adm fun x => ((x k - A k) / (‖x - A‖ ^ 2 + d)) ^ 2 :=
    adm_bd (by fun_prop) ((1 + 1 / d) ^ 2) fun x => by rw [abs_pow]; gcongr; /-> k : Fin 3;  x : Space  ⊢ |(x.ofLp k - A.ofLp k) / (‖x - A‖ ^ 2 + d)| ≤ 1 + 1 / d -/ exact b k x
  let D (k : Fin 3) (x : Space) := 1 / (‖x - A‖ ^ 2 + d) * (f x * f x) - 2 * (((x k - A k) / (‖x - A‖ ^ 2 + d)) ^ 2 * (f x * f x))
    + 2 * ((x k - A k) / (‖x - A‖ ^ 2 + d) * (f x * pd k f x))
  have i (k) : Integrable (D k) := ((adm_reg A hd f f).sub ((a2 k f f).const_mul 2)).add ((a1 k _ _).const_mul 2)
  have z (k) : ∫ x, D k x = 0 := by
    refine HasPd.int (k := k) (fun x => ?_) (a1 k f f) (i k)
    --> x : Space
    --> ⊢ HasDerivAt (fun t => (fun x => (x.ofLp k - A.ofLp k) / (‖x - A‖ ^ 2 + d)) (x + t • ee k) * (f (x + t • ee k) * f (x + t • ee k))) (D k x) 0
    refine (((pd_co k (A k) x).fun_div ((pd_nsq k A x).add_const d) (p _).ne').fun_mul
      ((f.hasPd k x).fun_mul (f.hasPd k x))).congr_deriv ?_
    --> ⊢ ((fun x => 1) x * ((fun x => ‖x - A‖ ^ 2) (x + 0 • ee k) + d) - (fun x => x.ofLp k - A.ofLp k) (x + 0 • ee k) * (fun x => 2 * (x.ofLp k - A.ofLp k)) x) / ((fun x => ‖x - A‖ ^ 2) (x + 0 • ee k) + d) ^ 2 * (f (x + 0 • ee k) * f (x + 0 • ee k)) + (fun x => x.ofLp k - A.ofLp k) (x + 0 • ee k) / ((fun x => ‖x - A‖ ^ 2) (x + 0 • ee k) + d) * (((pd k) f) x * f (x + 0 • ee k) + f (x + 0 • ee k) * ((pd k) f) x) = D k x
    have := p x
    --> this : 0 < ‖x - A‖ ^ 2 + d
    simp only [D, zero_smul, add_zero]; field_simp; /-> ⊢ f x * ((‖x - A‖ ^ 2 + d - (x.ofLp k - A.ofLp k) ^ 2 * 2) * f x + (‖x - A‖ ^ 2 + d) * (x.ofLp k - A.ofLp k) * ((pd k) f) x * (1 + 1)) = f x * ((‖x - A‖ ^ 2 + d - (x.ofLp k - A.ofLp k) ^ 2 * 2) * f x + (‖x - A‖ ^ 2 + d) * (x.ofLp k - A.ofLp k) * 2 * ((pd k) f) x) -/ ring
  have j (k) := ((SS.int2 (pd k f) (pd k f)).const_mul 4).fun_add ((i k).const_mul 2)
  --> j : ∀ (k : Fin 3), Integrable (fun i => 4 * (((pd k) f) i * ((pd k) f) i) + 2 * D k i) volume
  calc _ ≤ ∫ x, ∑ k, (4 * (pd k f x * pd k f x) + 2 * D k x) := by
        refine integral_mono (adm_reg A hd f f) (integrable_finset_sum _ fun k _ => j k) fun x => ?_
        --> x : Space
        --> ⊢ 1 / (‖x - A‖ ^ 2 + d) * (f x * f x) ≤ ∑ k, (4 * (((pd k) f) x * ((pd k) f) x) + 2 * D k x)
        have h1 : ∑ k, ((x k - A k) / (‖x - A‖ ^ 2 + d)) ^ 2 ≤ 1 / (‖x - A‖ ^ 2 + d) := by
          have := p x
          --> this : 0 < ‖x - A‖ ^ 2 + d
          rw [Fin.sum_univ_three]; field_simp; rw [nsq]; /-> ⊢ (x.ofLp 0 - A.ofLp 0) ^ 2 + (x.ofLp 1 - A.ofLp 1) ^ 2 + (x.ofLp 2 - A.ofLp 2) ^ 2 ≤ (x.ofLp 0 - A.ofLp 0) ^ 2 + (x.ofLp 1 - A.ofLp 1) ^ 2 + (x.ofLp 2 - A.ofLp 2) ^ 2 + d -/ linarith
        have h2 := mul_le_mul_of_nonneg_right h1 (mul_self_nonneg (f x))
        --> h2 : (∑ k, ((x.ofLp k - A.ofLp k) / (‖x - A‖ ^ 2 + d)) ^ 2) * (f x * f x) ≤ 1 / (‖x - A‖ ^ 2 + d) * (f x * f x)
        have h3 (k) := sq_nonneg (2 * pd k f x + (x k - A k) / (‖x - A‖ ^ 2 + d) * f x)
        --> h3 : ∀ (k : Fin 3), 0 ≤ (2 * ((pd k) f) x + (x.ofLp k - A.ofLp k) / (‖x - A‖ ^ 2 + d) * f x) ^ 2
        simp only [D, Fin.sum_univ_three] at h2 ⊢
        --> h2 : (((x.ofLp 0 - A.ofLp 0) / (‖x - A‖ ^ 2 + d)) ^ 2 + ((x.ofLp 1 - A.ofLp 1) / (‖x - A‖ ^ 2 + d)) ^ 2 + ((x.ofLp 2 - A.ofLp 2) / (‖x - A‖ ^ 2 + d)) ^ 2) * (f x * f x) ≤ 1 / (‖x - A‖ ^ 2 + d) * (f x * f x)
        --> ⊢ (long)
        linarith [h3 0, h3 1, h3 2]
    _ = _ := by
        rw [integral_finset_sum _ fun k _ => j k, TT_apply, ← mul_assoc, Finset.mul_sum]
        --> ⊢ ∑ i, ∫ (a : Space), 4 * (((pd i) f) a * ((pd i) f) a) + 2 * D i a = ∑ i, 8 * (1 / 2) * (ip ((pd i) f)) ((pd i) f)
        refine Finset.sum_congr rfl fun k _ => ?_
        --> k : Fin 3;  x✝ : k ∈ Finset.univ
        --> ⊢ ∫ (a : Space), 4 * (((pd k) f) a * ((pd k) f) a) + 2 * D k a = 8 * (1 / 2) * (ip ((pd k) f)) ((pd k) f)
        rw [integral_add ((SS.int2 _ _).const_mul 4) ((i k).const_mul 2), integral_const_mul, integral_const_mul, z, ip_apply]; /-> ⊢ (4 * ∫ (a : Space), ((pd k) f) a * ((pd k) f) a) + 2 * 0 = 8 * (1 / 2) * ∫ (x : Space), ((pd k) f) x * ((pd k) f) x -/ ring
lemma hardy (f : SS) (A : Space) : Integrable (fun x => 1 / ‖x - A‖ ^ 2 * (f x * f x)) ∧
    ∫ x, 1 / ‖x - A‖ ^ 2 * (f x * f x) ≤ 8 * TT f f := by
  have n (x) := mul_self_nonneg (f x)
  --> n : ∀ (x : Space), 0 ≤ f x * f x
  have c := f.continuous
  --> c : Continuous ⇑f
  have t : Tendsto (fun n : ℕ => ∫⁻ x, .ofReal (1 / (‖x - A‖ ^ 2 + 1 / (n + 1)) * (f x * f x))) atTop
      (𝓝 (∫⁻ x, .ofReal (1 / (‖x - A‖ ^ 2 + 0) * (f x * f x)))) := by
    refine lintegral_tendsto_of_tendsto_of_monotone (fun n => by fun_prop) (.of_forall fun x a b h => ?_) ?_
    --> x : Space;  a b : ℕ;  h : a ≤ b
    --> ⊢ (fun n => …) a ≤ (fun n => ENNReal.ofReal (1 / (‖x - A‖ ^ 2 + 1 / (↑n + 1)) * (f x * f x))) b
    · have := n x; dsimp only; /-> this : 0 ≤ f x * f x  ⊢ ENNReal.ofReal (1 / (‖x - A‖ ^ 2 + 1 / (↑a + 1)) * (f x * f x)) ≤ ENNReal.ofReal (1 / (‖x - A‖ ^ 2 + 1 / (↑b + 1)) * (f x * f x)) -/ gcongr
    --> ⊢ ∀ᵐ (x : Space), Tendsto (fun n => …) atTop (𝓝 (ENNReal.ofReal …))
    · filter_upwards [(volume : Measure Space).ae_ne A] with x hx
      --> x : Space;  hx : x ≠ A
      exact ENNReal.tendsto_ofReal ((tendsto_const_nhds.div (tendsto_one_div_add_atTop_nhds_zero_nat.const_add _)
        (by simpa [sub_eq_zero] using hx)).mul_const _)
  have l := le_of_tendsto' (b := .ofReal (8 * TT f f)) t fun m => by
    --> m : ℕ
    --> ⊢ ∫⁻ (x : Space), ENNReal.ofReal (1 / (‖x - A‖ ^ 2 + 1 / (↑m + 1)) * (f x * f x)) ≤ ENNReal.ofReal (8 * (TT f) f)
    rw [← ofReal_integral_eq_lintegral_ofReal (adm_reg A (by positivity) f f) (.of_forall fun x => mul_nonneg (by positivity) (n x))]
    --> ⊢ ENNReal.ofReal (∫ (x : Space), (fun x => 1 / (‖x - A‖ ^ 2 + 1 / (↑m + 1))) x * (f x * f x) ∂volume) ≤ ENNReal.ofReal (8 * (TT f) f)
    exact ENNReal.ofReal_le_ofReal (hardy0 f A (by positivity))
  --> l : ∫⁻ (x : Space), ENNReal.ofReal (1 / (‖x - A‖ ^ 2 + 0) * (f x * f x)) ≤ ENNReal.ofReal (8 * (TT f) f)
  simp only [add_zero] at l
  --> l : ∫⁻ (x : Space), ENNReal.ofReal (1 / ‖x - A‖ ^ 2 * (f x * f x)) ≤ ENNReal.ofReal (8 * (TT f) f)
  have nn : 0 ≤ᵐ[volume] fun x => 1 / ‖x - A‖ ^ 2 * (f x * f x) := .of_forall fun x => mul_nonneg (by positivity) (n x)
  have i : Integrable (fun x => 1 / ‖x - A‖ ^ 2 * (f x * f x)) :=
    ⟨Measurable.aestronglyMeasurable (by fun_prop), (hasFiniteIntegral_iff_ofReal nn).2 (l.trans_lt ENNReal.ofReal_lt_top)⟩
  rw [← ofReal_integral_eq_lintegral_ofReal i nn, ENNReal.ofReal_le_ofReal_iff (by linarith [TT_nn f])] at l
  --> l : ∫ (x : Space), 1 / ‖x - A‖ ^ 2 * (f x * f x) ≤ 8 * (TT f) f
  exact ⟨i, l⟩
lemma adm_sq (A : Space) : Adm fun x => 1 / ‖x - A‖ ^ 2 := fun f g =>
  (((hardy (f + g) A).1.sub (hardy (f - g) A).1).div_const 4).congr (.of_forall fun x => by simp; /-> ⊢ ((‖x - A‖ ^ 2)⁻¹ * ((f x + g x) * (f x + g x)) - (‖x - A‖ ^ 2)⁻¹ * ((f x - g x) * (f x - g x))) / 4 = (‖x - A‖ ^ 2)⁻¹ * (f x * g x) -/ ring)
lemma inv_le_sq (r : ℝ) {e : ℝ} (he : 0 < e) : 1 / r ≤ e * (1 / r ^ 2) + 1 / e := by
  rw [← one_div_pow, ← sub_nonneg]; generalize 1 / r = u
  --> u : ℝ  ⊢ 0 ≤ e * u ^ 2 + 1 / e - u
  have : e * u ^ 2 + 1 / e - u = ((e * u - 1 / 2) ^ 2 + 3 / 4) / e := by field_simp; /-> ⊢ (e ^ 2 * u ^ 2 + 1 - e * u) * 2 ^ 2 * 4 = (e * u * 2 - 1) ^ 2 * 4 + 2 ^ 2 * 3 -/ ring
  rw [this]; /-> ⊢ 0 ≤ ((e * u - 1 / 2) ^ 2 + 3 / 4) / e -/ positivity
lemma adm_inv (A : Space) : Adm fun x => 1 / ‖x - A‖ := fun f g => by
  --> ⊢ Integrable (fun x => (fun x => 1 / ‖x - A‖) x * (f x * g x)) volume
  have := f.continuous; have := g.continuous
  --> this✝ : Continuous ⇑f;  this : Continuous ⇑g
  refine ((adm_sq A f g).add (SS.int2 f g)).mono (Measurable.aestronglyMeasurable (by fun_prop)) (.of_forall fun x => ?_)
  --> x : Space  ⊢ ‖…‖ ≤ ‖((fun x => (fun x => 1 / ‖x - A‖ ^ 2) x * (f x * g x)) + fun x => f x * g x) x‖
  simp only [Pi.add_apply]
  --> ⊢ ‖1 / ‖x - A‖ * (f x * g x)‖ ≤ ‖1 / ‖x - A‖ ^ 2 * (f x * g x) + f x * g x‖
  rw [← add_one_mul, norm_mul, norm_mul _ (_ * _)]; gcongr
  --> ⊢ ‖1 / ‖x - A‖‖ ≤ ‖1 / ‖x - A‖ ^ 2 + 1‖
  rw [norm_of_nonneg (by positivity), norm_of_nonneg (by positivity)]
  --> ⊢ 1 / ‖x - A‖ ≤ 1 / ‖x - A‖ ^ 2 + 1
  simpa using inv_le_sq ‖x - A‖ one_pos

lemma gau_sch {a} (h : 0 < a) (A) : ∃ f : SS, ⇑f = gau a A := by
  have t : TG fun x => -(a * ‖x - A‖ ^ 2) :=
    ((Function.HasTemperateGrowth.const a).mul ((Function.hasTemperateGrowth_norm_sq Space).comp (f := fun x => x - A) (by fun_prop))).neg
  refine ⟨⟨gau a A, contDiff_exp.comp t.1, fun k n => ?_⟩, rfl⟩
  --> k n : ℕ  ⊢ ∃ C, ∀ (x : Space), ‖x‖ ^ k * ‖iteratedFDeriv ℝ n (gau a A) x‖ ≤ C
  obtain ⟨m, C, C0, hC⟩ := t.norm_iteratedFDeriv_le_uniform n
  --> m : ℕ;  C : ℝ;  C0 : 0 ≤ C
  --> hC : ∀ N ≤ n, ∀ (x : Space), ‖iteratedFDeriv ℝ N (fun x => -(a * ‖x - A‖ ^ 2)) x‖ ≤ C * (1 + ‖x‖) ^ m
  obtain ⟨M, hM⟩ : ∃ M, M = k + m * n := ⟨_, rfl⟩
  refine ⟨n.factorial * (C + 1) ^ n * rexp (M * ‖A‖ + M ^ 2 / a), fun x => ?_⟩
  --> x : Space
  --> ⊢ ‖x‖ ^ k * ‖iteratedFDeriv ℝ n (gau a A) x‖ ≤ ↑n.factorial * (C + 1) ^ n * rexp (↑M * ‖A‖ + ↑M ^ 2 / a)
  have o : 1 ≤ (1 + ‖x‖) ^ m := one_le_pow₀ (by simp)
  have h1 : ‖iteratedFDeriv ℝ n (gau a A) x‖ ≤ n.factorial * gau a A x * ((C + 1) * (1 + ‖x‖) ^ m) ^ n := by
    refine norm_iteratedFDeriv_comp_le (g := rexp) contDiff_exp t.1 (by exact_mod_cast le_top) x (fun i _ => ?_) fun i h1 h2 => ?_
    --> i : ℕ;  x✝ : i ≤ n  ⊢ ‖iteratedFDeriv ℝ i rexp (-(a * ‖x - A‖ ^ 2))‖ ≤ gau a A x
    · simp [norm_iteratedFDeriv_eq_norm_iteratedDeriv, iteratedDeriv_eq_iterate, iter_deriv_exp, gau]
    --> i : ℕ;  h1 : 1 ≤ i;  h2 : i ≤ n
    --> ⊢ ‖iteratedFDeriv ℝ i (fun x => -(a * ‖x - A‖ ^ 2)) x‖ ≤ ((C + 1) * (1 + ‖x‖) ^ m) ^ i
    · exact (hC i h2 x).trans (le_trans (by nlinarith) (le_self_pow₀ (by nlinarith) (by omega)))
  have g0 := gau_pos a A x
  --> g0 : 0 < gau a A x
  calc _ ≤ (1 + ‖x‖) ^ k * (n.factorial * gau a A x * ((C + 1) * (1 + ‖x‖) ^ m) ^ n) := by gcongr; /-> ⊢ ‖x‖ ≤ 1 + ‖x‖ -/ simp
    _ = n.factorial * (C + 1) ^ n * ((‖x‖ + 1) ^ M * gau a A x) := by rw [hM, mul_pow, pow_add, pow_mul, add_comm 1]; /-> ⊢ (‖x‖ + 1) ^ k * (↑n.factorial * gau a A x * ((C + 1) ^ n * ((‖x‖ + 1) ^ m) ^ n)) = ↑n.factorial * (C + 1) ^ n * ((‖x‖ + 1) ^ k * ((‖x‖ + 1) ^ m) ^ n * gau a A x) -/ ring
    _ ≤ n.factorial * (C + 1) ^ n * (rexp ‖x‖ ^ M * gau a A x) := by gcongr; /-> ⊢ ‖x‖ + 1 ≤ rexp ‖x‖ -/ exact add_one_le_exp _
    _ ≤ _ := by
      gcongr; rw [gau, ← exp_nat_mul, ← exp_add, exp_le_exp]
      --> ⊢ ↑M * ‖x‖ + -(a * ‖x - A‖ ^ 2) ≤ ↑M * ‖A‖ + ↑M ^ 2 / a
      have h2 := mul_le_mul_of_nonneg_left (norm_le_insert' x A) M.cast_nonneg
      --> h2 : ↑M * ‖x‖ ≤ ↑M * (‖A‖ + ‖x - A‖)
      have : M * ‖x - A‖ - a * ‖x - A‖ ^ 2 ≤ M ^ 2 / a := by
        rw [le_div_iff₀ h]; /-> ⊢ (↑M * ‖x - A‖ - a * ‖x - A‖ ^ 2) * a ≤ ↑M ^ 2 -/ nlinarith [sq_nonneg (a * ‖x - A‖ - M / 2), sq_nonneg (M:ℝ)]
      linarith
lemma gau_tg {a} (h : 0 ≤ a) (A) : TG (gau a A) := by
  rcases h.eq_or_lt with rfl | h
  --> h : 0 ≤ 0  ⊢ TG (gau 0 A)
  · unfold gau TG; /-> ⊢ Function.HasTemperateGrowth fun x => rexp (-(0 * ‖x - A‖ ^ 2)) -/ simp
  --> h : 0 < a
  · obtain ⟨f, e⟩ := gau_sch h A; /-> f : SS;  e : ⇑f = gau a A -/ exact e ▸ f.hasTemperateGrowth

def ctr (g : ℕ → ℝ) : Space := !₂[g 2, g 3, g 4]
def gF (g : ℕ → ℝ) (x : Space) : ℝ := g 0 * gau (g 1) (ctr g) x
def gS (g : ℕ → ℝ) : SS := if h : 0 < g 1 then g 0 • (gau_sch h (ctr g)).choose else 0
lemma gS_apply {g : ℕ → ℝ} (h : 0 < g 1) (x) : gS g x = gF g x := by
  rw [gS, dif_pos h, SchwartzMap.smul_apply, (gau_sch h (ctr g)).choose_spec]; /-> ⊢ g 0 • gau (g 1) (ctr g) x = gF g x -/ rfl
lemma gF_tg {g : ℕ → ℝ} (h : 0 ≤ g 1) : TG (gF g) := (Function.HasTemperateGrowth.const _).mul (gau_tg h _)
def Gpr (g h : ℕ → ℝ) : ℕ → ℝ := Numerics.gpr (g 0) (g 1) (g 2) (g 3) (g 4) (h 0) (h 1) (h 2) (h 3) (h 4)
def Gov (g h : ℕ → ℝ) : ℝ := Numerics.gov (g 0) (g 1) (g 2) (g 3) (g 4) (h 0) (h 1) (h 2) (h 3) (h 4)
def Gke (g h : ℕ → ℝ) : ℝ := Numerics.gke (g 0) (g 1) (g 2) (g 3) (g 4) (h 0) (h 1) (h 2) (h 3) (h 4)
def Cou (g h : ℕ → ℝ) : ℝ := Numerics.cou (g 0) (g 1) (g 2) (g 3) (g 4) (h 0) (h 1) (h 2) (h 3) (h 4)
def Tch (g : ℕ → ℝ) : ℕ → ℝ := Numerics.tch (g 0) (g 1) (g 2) (g 3) (g 4)
lemma dd_eq (g h : ℕ → ℝ) : Numerics.dd (g 2) (g 3) (g 4) (h 2) (h 3) (h 4) = ‖ctr g - ctr h‖ ^ 2 := by
  rw [nsq]; /-> ⊢ … = ((ctr g).ofLp 0 - (ctr h).ofLp 0) ^ 2 + ((ctr g).ofLp 1 - (ctr h).ofLp 1) ^ 2 + ((ctr g).ofLp 2 - (ctr h).ofLp 2) ^ 2 -/ simp [Numerics.dd, Numerics.sqr, ctr, sq]
lemma Gpr_1 (g h) : Gpr g h 1 = g 1 + h 1 := by simp [Gpr, Numerics.gpr]
lemma Tch_0 (g) : Tch g 0 = g 0 * p32 (π / g 1) := by simp [Tch, Numerics.tch]
lemma Tch_1 (g) : Tch g 1 = 1 / g 1 := by simp [Tch, Numerics.tch]
lemma Tch_ctr (g) : ctr (Tch g) = ctr g := by simp [Tch, Numerics.tch, ctr]
lemma Cou_eq (g h) : Cou g h = g 0 * h 0 * cf (g 1 + h 1) (‖ctr g - ctr h‖ ^ 2) := by rw [Cou, Numerics.cou, dd_eq]
lemma gF_mul {g h : ℕ → ℝ} (p : 0 < g 1 + h 1) (x) : gF g x * gF h x = gF (Gpr g h) x := by
  have : ctr (Gpr g h) = (g 1 + h 1)⁻¹ • (g 1 • ctr g + h 1 • ctr h) := by
    ext k; /-> k : Fin 3  ⊢ (ctr (Gpr g h)).ofLp k = ((g 1 + h 1)⁻¹ • (g 1 • ctr g + h 1 • ctr h)).ofLp k -/ fin_cases k <;> simp [ctr, Gpr, Numerics.gpr] <;> ring
  unfold gF; rw [this, Gpr_1, mul_mul_mul_comm, gau_mul p]
  --> ⊢ g 0 * h 0 * (rexp (-(g 1 * h 1 / (g 1 + h 1) * ‖ctr g - ctr h‖ ^ 2)) * gau (g 1 + h 1) ((g 1 + h 1)⁻¹ • (g 1 • ctr g + h 1 • ctr h)) x) = Gpr g h 0 * gau (g 1 + h 1) ((g 1 + h 1)⁻¹ • (g 1 • ctr g + h 1 • ctr h)) x
  simp only [Gpr, Numerics.gpr, dd_eq, if_true]; /-> ⊢ … = g 0 * h 0 * rexp (-(g 1 * h 1 / (g 1 + h 1) * ‖ctr g - ctr h‖ ^ 2)) * … -/ ring
lemma int_gF {g : ℕ → ℝ} (p : 0 < g 1) : ∫ x, gF g x = Tch g 0 := by
  simp only [gF, integral_const_mul, int_gau p, Tch_0]
lemma int_gF2 {g h : ℕ → ℝ} (p : 0 < g 1 + h 1) : ∫ x, gF g x * gF h x = Gov g h := by
  simp_rw [gF, mul_mul_mul_comm (g 0)]; rw [integral_const_mul, int_gau2 p, Gov, Numerics.gov, dd_eq]; /-> ⊢ g 0 * h 0 * (rexp (-(g 1 * h 1 / (g 1 + h 1) * ‖ctr g - ctr h‖ ^ 2)) * p32 (π / (g 1 + h 1))) = g 0 * h 0 * rexp (-(g 1 * h 1 / (g 1 + h 1) * ‖ctr g - ctr h‖ ^ 2)) * p32 (π / (g 1 + h 1)) -/ ring
lemma ip_gS {g h : ℕ → ℝ} (p : 0 < g 1) (q : 0 < h 1) : ip (gS g) (gS h) = Gov g h := by
  simp only [ip_apply, gS_apply p, gS_apply q, int_gF2 (add_pos p q)]
lemma mulS_gS {g h : ℕ → ℝ} (p : 0 ≤ g 1) (q : 0 < h 1) : mulS (gF g) (gS h) = gS (Gpr g h) := by
  have : 0 < g 1 + h 1 := by linarith
  ext x; /-> x : Space  ⊢ ((mulS (gF g)) (gS h)) x = (gS (Gpr g h)) x -/ rw [mulS_apply (gF_tg p), gS_apply q, gS_apply (by rwa [Gpr_1]), gF_mul this]
lemma pd_gS {g : ℕ → ℝ} (p : 0 < g 1) (k x) : pd k (gS g) x = -2 * g 1 * (x k - ctr g k) * gS g x := by
  have := (gS g).hasPd k x
  --> this : HasDerivAt (fun t => (gS g) (x + t • ee k)) (((pd k) (gS g)) x) 0
  simp only [gS_apply p, gF] at this ⊢
  --> this : HasDerivAt (fun t => g 0 * gau (g 1) (ctr g) (x + t • ee k)) (((pd k) (gS g)) x) 0
  --> ⊢ ((pd k) (gS g)) x = -2 * g 1 * (x.ofLp k - (ctr g).ofLp k) * (g 0 * gau (g 1) (ctr g) x)
  rw [this.unique ((pd_gau k _ _ x).const_mul _)]; /-> ⊢ g 0 * (fun x => … * gau (g 1) (ctr g) x) x = -2 * g 1 * (x.ofLp k - (ctr g).ofLp k) * (g 0 * gau (g 1) (ctr g) x) -/ ring
lemma TT_gS {g h : ℕ → ℝ} (p : 0 < g 1) (q : 0 < h 1) : TT (gS g) (gS h) = Gke g h := by
  have e (k) : ip (pd k (gS g)) (pd k (gS h)) =
      2 * (g 1 * h 1 / (g 1 + h 1)) * (1 - 2 * (g 1 * h 1 / (g 1 + h 1)) * (ctr g k - ctr h k) ^ 2) * Gov g h := by
    rw [← ip_gS p q, ip_apply, ip_apply, ← integral_const_mul, ← sub_eq_zero, ← integral_sub (SS.int2 _ _) ((SS.int2 _ _).const_mul _)]
    --> ⊢ ∫ (a : Space), ((pd k) (gS g)) a * ((pd k) (gS h)) a - … * ((gS g) a * (gS h) a) = 0
    set c := (h 1 * ctr g k + g 1 * ctr h k) / (g 1 + h 1) with hc
    have t : TG fun x => x k - c := (EuclideanSpace.proj k : Space →L[ℝ] ℝ).hasTemperateGrowth.sub (.const c)
    refine HasPd.int (k := k) (fun x => ?_) ((adm_tg t (gS g) (gS h)).const_mul (-2 * (g 1 * h 1 / (g 1 + h 1))))
      ((SS.int2 _ _).sub ((SS.int2 _ _).const_mul _))
    --> x : Space
    --> ⊢ HasDerivAt (fun t => -2 * (g 1 * h 1 / (g 1 + h 1)) * (((x + t • ee k).ofLp k - c) * ((gS g) (x + t • ee k) * (gS h) (x + t • ee k)))) (((pd k) (gS g)) x * ((pd k) (gS h)) x - … * ((gS g) x * (gS h) x)) 0
    refine (((pd_co k c x).fun_mul (((gS g).hasPd k x).fun_mul ((gS h).hasPd k x))).const_mul _).congr_deriv ?_
    --> ⊢ -2 * (g 1 * h 1 / (g 1 + h 1)) * ((fun x => 1) x * ((gS g) (x + 0 • ee k) * (gS h) (x + 0 • ee k)) + (fun x => x.ofLp k - c) (x + 0 • ee k) * (((pd k) (gS g)) x * (gS h) (x + 0 • ee k) + (gS g) (x + 0 • ee k) * ((pd k) (gS h)) x)) = … - …
    simp only [zero_smul, add_zero, pd_gS p, pd_gS q, hc]; field_simp; /-> ⊢ -((gS g) x * (gS h) x * (g 1 + h 1 + 2 * ((g 1 + h 1) * x.ofLp k - (h 1 * (ctr g).ofLp k + g 1 * (ctr h).ofLp k)) * (-(g 1 * (x.ofLp k - (ctr g).ofLp k)) + -(h 1 * (x.ofLp k - (ctr h).ofLp k))))) = (gS g) x * (gS h) x * (2 * (g 1 + h 1) ^ 2 * (x.ofLp k - (ctr g).ofLp k) * (x.ofLp k - (ctr h).ofLp k) - (g 1 + h 1 - 2 * g 1 * h 1 * …)) -/ ring
  rw [TT_apply, Fin.sum_univ_three, e, e, e, Gke, Numerics.gke, dd_eq, nsq, Gov]; ring
end

noncomputable section
open MeasureTheory Real Filter Topology
open Numerics (p32 kf cf)

section
variable {X Y : Type} [MeasurableSpace X] [MeasurableSpace Y] {f g : X → ℝ} {μ : Measure X} {ν : Measure Y}
def BM (f : X → ℝ) := Measurable f ∧ ∃ C, ∀ x, |f x| ≤ C
lemma BM.const (c : ℝ) : BM fun _ : X => c := ⟨measurable_const, _, fun _ => le_rfl⟩
lemma BM.add (h : BM f) (k : BM g) : BM fun x => f x + g x := …  -- left out, as it's much like another proof
lemma BM.sub (h : BM f) (k : BM g) : BM fun x => f x - g x := …  -- left out, as it's much like another proof
lemma BM.mul (h : BM f) (k : BM g) : BM fun x => f x * g x := …  -- left out, as it's much like another proof
lemma BM.sq (h : BM f) : BM fun x => f x ^ 2 := by simpa only [pow_two] using h.mul h
lemma BM.comp (h : BM f) {e : Y → X} (k : Measurable e) : BM fun y => f (e y) :=
  ⟨h.1.comp k, _, fun _ => h.2.choose_spec _⟩
variable [IsProbabilityMeasure μ] [IsProbabilityMeasure ν]
lemma BM.int (h : BM f) : Integrable f μ :=
  .of_bound h.1.aestronglyMeasurable _ (.of_forall h.2.choose_spec)
def vr (μ : Measure X) (f : X → ℝ) := ∫ x, (f x - ∫ y, f y ∂μ) ^ 2 ∂μ
lemma vr_eq (h : BM f) (c : ℝ) : ∫ x, (f x - c) ^ 2 ∂μ = vr μ f + (∫ x, f x ∂μ - c) ^ 2 := by
  have e (c : ℝ) : ∫ x, (f x - c) ^ 2 ∂μ = ∫ x, f x ^ 2 ∂μ - 2 * (∫ x, f x ∂μ) * c + c ^ 2 := by
    simp only [sub_sq]
    --> ⊢ ∫ (x : X), f x ^ 2 - 2 * f x * c + c ^ 2 ∂μ = ∫ (x : X), f x ^ 2 ∂μ - (2 * ∫ (x : X), f x ∂μ) * c + c ^ 2
    have k := ((BM.const 2).mul h).mul (.const c)
    --> k : BM fun x => 2 * f x * c
    rw [integral_add (h.sq.sub k).int (BM.const _).int, integral_sub h.sq.int k.int, integral_mul_const, integral_const_mul]; /-> ⊢ ∫ (a : X), f a ^ 2 ∂μ - (2 * ∫ (a : X), f a ∂μ) * c + ∫ (a : X), c ^ 2 ∂μ = … -/ simp
  rw [vr, e, e]; /-> ⊢ ∫ (x : X), f x ^ 2 ∂μ - (2 * ∫ (x : X), f x ∂μ) * c + c ^ 2 = ∫ (x : X), f x ^ 2 ∂μ - (2 * ∫ (x : X), f x ∂μ) * ∫ (y : X), f y ∂μ + (∫ (y : X), f y ∂μ) ^ 2 + (∫ (x : X), f x ∂μ - c) ^ 2 -/ ring
lemma vr_tens {f D E : X × Y → ℝ} (h : BM f) (d : BM D) (e : BM E)
    (h1 : ∀ y, vr μ (fun x => f (x, y)) ≤ ∫ x, D (x, y) ∂μ) (h2 : ∀ x, vr ν (fun y => f (x, y)) ≤ ∫ y, E (x, y) ∂ν) :
    vr (μ.prod ν) f ≤ ∫ z, D z + E z ∂μ.prod ν := by
  have u : BM fun x => ∫ y, f (x, y) ∂ν := by
    obtain ⟨C, hC⟩ := h.2
    --> C : ℝ;  hC : ∀ (x : X × Y), |f x| ≤ C
    refine ⟨h.1.stronglyMeasurable.integral_prod_right'.measurable, C, fun x => ?_⟩
    --> x : X  ⊢ |(fun x => ∫ (y : Y), f (x, y) ∂ν) x| ≤ C
    simpa using norm_integral_le_of_norm_le_const (μ := ν) (f := fun y => f (x, y)) (.of_forall fun y => hC _)
  have k := (h.sub (u.comp measurable_fst)).sq
  --> k : BM fun x => (f x - ∫ (y : Y), f (x.1, y) ∂ν) ^ 2
  trans ∫ z, D z + (f z - ∫ y, f (z.1, y) ∂ν) ^ 2 ∂μ.prod ν
  --> ⊢ vr (μ.prod ν) f ≤ ∫ (z : X × Y), D z + (f z - ∫ (y : Y), f (z.1, y) ∂ν) ^ 2 ∂μ.prod ν
  · rw [vr]
    --> ⊢ ∫ (x : X × Y), (f x - ∫ (y : X × Y), f y ∂μ.prod ν) ^ 2 ∂μ.prod ν ≤ …
    have m := integral_prod (μ := μ) (ν := ν) f h.int
    --> m : ∫ (z : X × Y), f z ∂μ.prod ν = ∫ (x : X), ∫ (y : Y), f (x, y) ∂ν ∂μ
    generalize ∫ z, f z ∂μ.prod ν = c at m
    --> c : ℝ;  m : c = ∫ (x : X), ∫ (y : Y), f (x, y) ∂ν ∂μ
    --> ⊢ ∫ (x : X × Y), (f x - c) ^ 2 ∂μ.prod ν ≤ ∫ (z : X × Y), D z + (f z - ∫ (y : Y), f (z.1, y) ∂ν) ^ 2 ∂μ.prod ν
    rw [integral_prod_symm _ (h.sub (.const c)).sq.int, integral_prod_symm _ (d.add k).int]
    --> ⊢ ∫ (y : Y), ∫ (x : X), (f (x, y) - c) ^ 2 ∂μ ∂ν ≤ ∫ (y : Y), ∫ (x : X), D (x, y) + (f (x, y) - ∫ (y_1 : Y), f ((x, y).1, y_1) ∂ν) ^ 2 ∂μ ∂ν
    refine integral_mono (h.sub (.const c)).sq.int.integral_prod_right (d.add k).int.integral_prod_right fun y => ?_
    --> y : Y
    --> ⊢ ∫ (x : X), (f (x, y) - c) ^ 2 ∂μ ≤ ∫ (x : X), D (x, y) + (f (x, y) - ∫ (y_1 : Y), f ((x, y).1, y_1) ∂ν) ^ 2 ∂μ
    have p : Measurable fun x : X => (x, y) := by fun_prop
    dsimp only
    --> ⊢ ∫ (x : X), (f (x, y) - c) ^ 2 ∂μ ≤ ∫ (x : X), D (x, y) + (f (x, y) - ∫ (y : Y), f (x, y) ∂ν) ^ 2 ∂μ
    rw [integral_add (d.comp p).int (k.comp p).int, vr_eq (h.comp p)]
    --> ⊢ (vr μ fun y_1 => f (y_1, y)) + (∫ (x : X), f (x, y) ∂μ - c) ^ 2 ≤ ∫ (a : X), D (a, y) ∂μ + ∫ (a : X), (f (a, y) - ∫ (y_1 : Y), f ((a, y).1, y_1) ∂ν) ^ 2 ∂μ
    refine add_le_add (h1 y) ?_
    --> ⊢ (∫ (x : X), f (x, y) ∂μ - c) ^ 2 ≤ ∫ (a : X), (f (a, y) - ∫ (y_1 : Y), f ((a, y).1, y_1) ∂ν) ^ 2 ∂μ
    have := vr_eq (μ := μ) ((h.comp p).sub u) 0
    --> this : ∫ (x : X), (f (x, y) - ∫ (y : Y), f (x, y) ∂ν - 0) ^ 2 ∂μ = (vr μ fun x => f (x, y) - ∫ (y : Y), f (x, y) ∂ν) + (∫ (x : X), f (x, y) - ∫ (y : Y), f (x, y) ∂ν ∂μ - 0) ^ 2
    simp only [sub_zero] at this
    --> this : ∫ (x : X), (f (x, y) - ∫ (y : Y), f (x, y) ∂ν) ^ 2 ∂μ = … + (∫ (x : X), f (x, y) - ∫ (y : Y), f (x, y) ∂ν ∂μ) ^ 2
    rw [this, integral_sub (h.comp p).int u.int, m]
    --> ⊢ (∫ (x : X), f (x, y) ∂μ - ∫ (x : X), ∫ (y : Y), f (x, y) ∂ν ∂μ) ^ 2 ≤ (vr μ fun x => f (x, y) - ∫ (y : Y), f (x, y) ∂ν) + (∫ (a : X), f (a, y) ∂μ - ∫ (a : X), ∫ (y : Y), f (a, y) ∂ν ∂μ) ^ 2
    exact le_add_of_nonneg_left (integral_nonneg fun _ => sq_nonneg _)
  --> ⊢ ∫ (z : X × Y), D z + (f z - ∫ (y : Y), f (z.1, y) ∂ν) ^ 2 ∂μ.prod ν ≤ ∫ (z : X × Y), D z + E z ∂μ.prod ν
  · rw [integral_add d.int k.int, integral_add d.int e.int, integral_prod _ k.int, integral_prod _ e.int]
    --> ⊢ ∫ (a : X × Y), D a ∂μ.prod ν + ∫ (x : X), ∫ (y : Y), (f (x, y) - ∫ (y_1 : Y), f ((x, y).1, y_1) ∂ν) ^ 2 ∂ν ∂μ ≤ ∫ (a : X × Y), D a ∂μ.prod ν + ∫ (x : X), ∫ (y : Y), E (x, y) ∂ν ∂μ
    exact add_le_add le_rfl (integral_mono k.int.integral_prod_left e.int.integral_prod_left h2)
end

lemma poin0 {a c : ℝ} {f f' : ℝ → ℝ} (h : ∀ x, HasDerivAt f (f' x) x)
    (i : Integrable fun x => rexp (-(a * (x - c) ^ 2)) * (f' x ^ 2 - 2 * a * (f x - f c) ^ 2)) :
    0 ≤ ∫ x, rexp (-(a * (x - c) ^ 2)) * (f' x ^ 2 - 2 * a * (f x - f c) ^ 2) := by
  have cf : Continuous f := continuous_iff_continuousAt.2 fun x => (h x).continuousAt
  have cd : Continuous (dslope f c) := by
    rw [← continuousOn_univ, continuousOn_dslope univ_mem]; /-> ⊢ ContinuousOn f Set.univ ∧ DifferentiableAt ℝ f c -/ exact ⟨cf.continuousOn, (h c).differentiableAt⟩
  let H := fun x => rexp (-(a * (x - c) ^ 2)) * ((f x - f c) ^ 2 / (x - c))
  have cH : Continuous H := by
    refine Continuous.congr (f := fun x => rexp (-(a * (x - c) ^ 2)) * ((f x - f c) * dslope f c x)) (by fun_prop) fun x => ?_
    --> x : ℝ  ⊢ rexp (-(a * (x - c) ^ 2)) * ((f x - f c) * dslope f c x) = H x
    by_cases e : x = c
    --> e : x = c
    · simp [H, e]
    --> e : ¬x = c
    · simp only [H, dslope_of_ne f e, slope_def_field]; /-> ⊢ rexp (-(a * (x - c) ^ 2)) * ((f x - f c) * ((f x - f c) / (x - c))) = rexp (-(a * (x - c) ^ 2)) * ((f x - f c) ^ 2 / (x - c)) -/ ring
  have key (u v : ℝ) (l : u ≤ v) (n : c ∉ Set.Ioo u v) :
      H v - H u ≤ ∫ x in u..v, rexp (-(a * (x - c) ^ 2)) * (f' x ^ 2 - 2 * a * (f x - f c) ^ 2) := by
    refine intervalIntegral.sub_le_integral_of_hasDeriv_right_of_le l cH.continuousOn
      (g' := fun x => rexp (-(a * (x - c) ^ 2)) * (f' x ^ 2 - 2 * a * (f x - f c) ^ 2 - (f' x - (f x - f c) / (x - c)) ^ 2))
      (fun x hx => HasDerivAt.hasDerivWithinAt ?_) i.integrableOn fun x _ => mul_le_mul_of_nonneg_left (sub_le_self _ (sq_nonneg _)) (exp_pos _).le
    --> x : ℝ;  hx : x ∈ Set.Ioo u v
    --> ⊢ HasDerivAt H (rexp (-(a * (x - c) ^ 2)) * (f' x ^ 2 - 2 * a * (f x - f c) ^ 2 - (f' x - (f x - f c) / (x - c)) ^ 2)) x
    have e : x - c ≠ 0 := sub_ne_zero.2 fun e => n (e ▸ hx)
    have d := (hasDerivAt_id' x).sub_const c
    --> d : HasDerivAt (fun x => x - c) 1 x
    refine ((((d.fun_pow 2).const_mul a).fun_neg.exp).fun_mul ((((h x).sub_const (f c)).fun_pow 2).fun_div d e)).congr_deriv ?_
    --> ⊢ rexp (-(a * (x - c) ^ 2)) * -(a * (↑2 * (x - c) ^ (2 - 1) * 1)) * ((f x - f c) ^ 2 / (x - c)) + rexp (-(a * (x - c) ^ 2)) * ((↑2 * (f x - f c) ^ (2 - 1) * f' x * (x - c) - (f x - f c) ^ 2 * 1) / (x - c) ^ 2) = rexp (-(a * (x - c) ^ 2)) * …
    norm_num; field_simp; /-> ⊢ (f x - f c) * (-(a * (x - c) ^ 2 * 2 * (f x - f c)) + ((x - c) * 2 * f' x - (f x - f c))) = (x - c) ^ 2 * (f' x ^ 2 - a * 2 * (f x - f c) ^ 2) - ((x - c) * f' x - (f x - f c)) ^ 2 -/ ring
  refine ge_of_tendsto (intervalIntegral_tendsto_integral i tendsto_neg_atTop_atBot tendsto_id) ?_
  --> ⊢ ∀ᶠ (c_1 : ℝ) in atTop, 0 ≤ ∫ (x : ℝ) in -c_1..id c_1, …
  filter_upwards [eventually_ge_atTop c, eventually_ge_atTop (-c)] with R h1 h2
  --> R : ℝ;  h1 : c ≤ R;  h2 : -c ≤ R
  --> ⊢ 0 ≤ ∫ (x : ℝ) in -R..id R, rexp (-(a * (x - c) ^ 2)) * (f' x ^ 2 - 2 * a * (f x - f c) ^ 2)
  rw [← intervalIntegral.integral_add_adjacent_intervals (b := c) i.intervalIntegrable i.intervalIntegrable]
  --> ⊢ 0 ≤ (∫ (x : ℝ) in -R..c, …) + ∫ (x : ℝ) in c..id R, rexp (-(a * (x - c) ^ 2)) * (f' x ^ 2 - 2 * a * (f x - f c) ^ 2)
  have k1 := key (-R) c (by linarith) (by simp)
  --> k1 : H c - H (-R) ≤ ∫ (x : ℝ) in -R..c, rexp (-(a * (x - c) ^ 2)) * (f' x ^ 2 - 2 * a * (f x - f c) ^ 2)
  have k2 := key c R h1 (by simp)
  --> k2 : H R - H c ≤ ∫ (x : ℝ) in c..R, rexp (-(a * (x - c) ^ 2)) * (f' x ^ 2 - 2 * a * (f x - f c) ^ 2)
  have : 0 ≤ H R := mul_nonneg (exp_pos _).le (div_nonneg (sq_nonneg _) (by linarith))
  have : H (-R) ≤ 0 := mul_nonpos_of_nonneg_of_nonpos (exp_pos _).le (div_nonpos_of_nonneg_of_nonpos (sq_nonneg _) (by linarith))
  dsimp only [id]; /-> ⊢ 0 ≤ … + ∫ (x : ℝ) in c..R, … -/ linarith

section
variable {X Y : Type} [MeasureSpace X] [MeasureSpace Y]
def wm (w : X → ℝ) : Measure X := volume.withDensity fun x => ENNReal.ofReal (w x)
lemma wm_int {w : X → ℝ} (m : Measurable w) (p : ∀ x, 0 ≤ w x) (f : X → ℝ) : ∫ x, f x ∂wm w = ∫ x, w x * f x := by
  rw [wm, integral_withDensity_eq_integral_toReal_smul m.ennreal_ofReal (by simp)]; simp [p]
lemma wm_prod [SFinite (volume : Measure Y)] {w : X → ℝ} {v : Y → ℝ} (m : Measurable w) (n : Measurable v) (p : ∀ x, 0 ≤ w x) :
    (wm w).prod (wm v) = wm fun z : X × Y => w z.1 * v z.2 := by
  rw [wm, wm, prod_withDensity m.ennreal_ofReal n.ennreal_ofReal]; simp only [wm, ENNReal.ofReal_mul (p _)]; /-> ⊢ ((volume.prod volume).withDensity fun z => ENNReal.ofReal (w z.1) * ENNReal.ofReal (v z.2)) = volume.withDensity fun z => ENNReal.ofReal (w z.1) * ENNReal.ofReal (v z.2) -/ rfl
end
def gm (a c : ℝ) : Measure ℝ := wm fun x => (√(π / a))⁻¹ * rexp (-(a * (x - c) ^ 2))
lemma gm_i {a : ℝ} (h : 0 < a) (c : ℝ) : Integrable fun x => rexp (-(a * (x - c) ^ 2)) := by
  simpa using (integrable_exp_neg_mul_sq h).comp_sub_right c
lemma gm_prob {a : ℝ} (h : 0 < a) (c : ℝ) : IsProbabilityMeasure (gm a c) := by
  constructor
  --> ⊢ (gm a c) Set.univ = 1
  rw [gm, wm, withDensity_apply _ .univ, Measure.restrict_univ, ← ofReal_integral_eq_lintegral_ofReal ((gm_i h c).const_mul _) (.of_forall fun x => by dsimp; /-> x : ℝ  ⊢ 0 ≤ (√(π / a))⁻¹ * rexp (-(a * (x - c) ^ 2)) -/ positivity),
    integral_const_mul, integral_sub_right_eq_self (fun x => rexp (-(a * x ^ 2)))]
  --> ⊢ ENNReal.ofReal ((√(π / a))⁻¹ * ∫ (x : ℝ), rexp (-(a * x ^ 2)) ∂volume) = 1
  simp only [← neg_mul, integral_gaussian]
  --> ⊢ ENNReal.ofReal ((√(π / a))⁻¹ * √(π / a)) = 1
  rw [inv_mul_cancel₀ (by positivity)]; /-> ⊢ ENNReal.ofReal 1 = 1 -/ simp
lemma poin1 {a : ℝ} (p : 0 < a) (c : ℝ) {f f' : ℝ → ℝ} (h : ∀ x, HasDerivAt f (f' x) x) (b : BM f) (b' : BM f') :
    vr (gm a c) f ≤ ∫ x, 1 / (2 * a) * f' x ^ 2 ∂gm a c := by
  have := gm_prob p c
  --> this : IsProbabilityMeasure (gm a c)
  have k := (BM.const (2 * a)).mul (b.sub (.const (f c))).sq
  --> k : BM fun x => 2 * a * (f x - f c) ^ 2
  have l := b'.sq.sub k
  --> l : BM fun x => f' x ^ 2 - 2 * a * (f x - f c) ^ 2
  have h0 : 0 ≤ ∫ x, f' x ^ 2 - 2 * a * (f x - f c) ^ 2 ∂gm a c := by
    rw [gm, wm_int (by fun_prop) (fun _ => by positivity)]
    --> ⊢ 0 ≤ ∫ (x : ℝ), (√(π / a))⁻¹ * rexp (-(a * (x - c) ^ 2)) * (f' x ^ 2 - 2 * a * (f x - f c) ^ 2)
    simp only [mul_assoc (_⁻¹ : ℝ), integral_const_mul]
    --> ⊢ 0 ≤ (√(π / a))⁻¹ * ∫ (a_1 : ℝ), rexp (-(a * (a_1 - c) ^ 2)) * (f' a_1 ^ 2 - 2 * a * (f a_1 - f c) ^ 2)
    exact mul_nonneg (by positivity) (poin0 h ((gm_i p c).mul_bdd l.1.aestronglyMeasurable (.of_forall l.2.choose_spec)))
  rw [integral_sub b'.sq.int k.int, integral_const_mul, vr_eq b] at h0
  --> h0 : 0 ≤ ∫ (a : ℝ), f' a ^ 2 ∂gm a c - 2 * a * (vr (gm a c) f + (∫ (x : ℝ), f x ∂gm a c - f c) ^ 2)
  rw [integral_const_mul, one_div, le_inv_mul_iff₀ (by positivity)]
  --> ⊢ 2 * a * vr (gm a c) f ≤ ∫ (a : ℝ), f' a ^ 2 ∂gm a c
  nlinarith [mul_nonneg p.le (sq_nonneg (∫ x, f x ∂gm a c - f c))]
lemma int3 (F : ℝ × ℝ × ℝ → ℝ) : ∫ z, F z = ∫ x : Space, F (x 0, x 1, x 2) := …  -- left out, as it's much like another proof
lemma SS.bm (f : SS) : BM f := ⟨f.continuous.measurable, _, fun x => SchwartzMap.norm_le_seminorm ℝ f x⟩
lemma SS.line (f : SS) (k) (c : ℝ → Space) (h : ∀ t, c t = c 0 + t • ee k) (t) : HasDerivAt (fun t => f (c t)) (pd k f (c t)) t := by
  rw [pd_apply]
  --> ⊢ HasDerivAt (fun t => f (c t)) ((fderiv ℝ (⇑f) (c t)) (ee k)) t
  refine f.differentiableAt.hasFDerivAt.comp_hasDerivAt t ?_
  --> ⊢ HasDerivAt c (ee k) t
  rw [funext h]; /-> ⊢ HasDerivAt (fun x => c 0 + x • ee k) (ee k) t -/ simpa using ((hasDerivAt_id t).smul_const (ee k))
theorem poin {a : ℝ} (p : 0 < a) (A : Space) (f : SS) : ∫ x, gau a A x * (f x * f x) ≤
    (∫ x, gau a A x * f x) ^ 2 / p32 (π / a) + 1 / (2 * a) * ∑ k, ∫ x, gau a A x * (pd k f x * pd k f x) := by
  have := gm_prob p
  --> this : ∀ (c : ℝ), IsProbabilityMeasure (gm a c)
  have key : vr ((gm a (A 0)).prod ((gm a (A 1)).prod (gm a (A 2)))) (fun z => f !₂[z.1, z.2.1, z.2.2]) ≤
      ∫ z, 1 / (2 * a) * ∑ k, pd k f !₂[z.1, z.2.1, z.2.2] ^ 2 ∂(gm a (A 0)).prod ((gm a (A 1)).prod (gm a (A 2))) := by
    simp only [Fin.sum_univ_three, add_assoc, mul_add]
    --> ⊢ … ≤ ∫ (z : ℝ × ℝ × ℝ), 1 / (2 * a) * ((pd 0) f) !₂[z.1, z.2.1, z.2.2] ^ 2 + (1 / (2 * a) * ((pd 1) f) !₂[z.1, z.2.1, z.2.2] ^ 2 + 1 / (2 * a) * ((pd 2) f) !₂[z.1, z.2.1, z.2.2] ^ 2) ∂…
    have b (g : SS) : BM fun z : ℝ × ℝ × ℝ => g !₂[z.1, z.2.1, z.2.2] := (SS.bm g).comp (Continuous.measurable (by fun_prop))
    have d (k) := (BM.const (1 / (2 * a))).mul (b (pd k f)).sq
    --> d : ∀ (k : Fin 3), BM fun x => 1 / (2 * a) * ((pd k) f) !₂[x.1, x.2.1, x.2.2] ^ 2
    have l (k c) (e : ℝ → Space) (h : ∀ t, e t = e 0 + t • ee k) := 
      have m : Measurable e := by rw [funext h]; /-> ⊢ Measurable fun x => e 0 + x • ee k -/ fun_prop
      poin1 p c (SS.line f k e h) ((SS.bm _).comp m) ((SS.bm _).comp m)
    --> l : ∀ (k : Fin 3) (c : ℝ) (e : ℝ → Space), (∀ (t : ℝ), e t = e 0 + t • ee k) → (vr (gm a c) fun t => f (e t)) ≤ ∫ (x : ℝ), 1 / (2 * a) * ((pd k) f) (e x) ^ 2 ∂gm a c
    refine vr_tens (b f) (d 0) ((d 1).add (d 2)) (fun y => l 0 _ _ fun t => ?_) fun x => 
      vr_tens ((b f).comp measurable_prodMk_left) ((d 1).comp measurable_prodMk_left) ((d 2).comp measurable_prodMk_left) (fun y => l 1 _ _ fun t => ?_) (fun y => l 2 _ _ fun t => ?_)
    --> y : ℝ × ℝ;  t : ℝ
    --> ⊢ !₂[(t, y).1, (t, y).2.1, (t, y).2.2] = !₂[(0, y).1, (0, y).2.1, (0, y).2.2] + t • ee 0
    all_goals ext i; fin_cases i <;> simp [ee]
  have Z : 0 < p32 (π / a) := p32_pos (by positivity)
  have e (F : Space → ℝ) : ∫ z, F !₂[z.1, z.2.1, z.2.2] ∂(gm a (A 0)).prod ((gm a (A 1)).prod (gm a (A 2))) = (∫ x, gau a A x * F x) / p32 (π / a) := by
    rw [gm, gm, gm, wm_prod (by fun_prop) (by fun_prop) (fun _ => by positivity), wm_prod (by fun_prop) (by fun_prop) (fun _ => by positivity),
      wm_int (by fun_prop) (fun _ => by positivity), int3, ← integral_div]
    congr 1; ext x
    --> x : Space
    --> ⊢ (√(π / a))⁻¹ * rexp (-(a * ((x.ofLp 0, x.ofLp 1, x.ofLp 2).1 - A.ofLp 0) ^ 2)) * ((√(π / a))⁻¹ * rexp (-(a * ((x.ofLp 0, x.ofLp 1, x.ofLp 2).2.1 - A.ofLp 1) ^ 2)) * ((√(π / a))⁻¹ * rexp (-(a * ((x.ofLp 0, x.ofLp 1, x.ofLp 2).2.2 - A.ofLp 2) ^ 2)))) * F !₂[(x.ofLp 0, x.ofLp 1, x.ofLp 2).1, (x.ofLp 0, x.ofLp 1, x.ofLp 2).2.1, (x.ofLp 0, x.ofLp 1, x.ofLp 2).2.2] = gau a A x * F x / p32 (π / a)
    have : !₂[x 0, x 1, x 2] = x := by ext i; /-> i : Fin 3  ⊢ !₂[x.ofLp 0, x.ofLp 1, x.ofLp 2].ofLp i = x.ofLp i -/ fin_cases i <;> rfl
    have q : p32 (π / a) = √(π / a) ^ 2 * √(π / a) := by rw [sq_sqrt (by positivity)]; /-> ⊢ p32 (π / a) = π / a * √(π / a) -/ rfl
    simp only [this, gau, nsq, mul_add, neg_add, exp_add, q]; /-> ⊢ (√(π / a))⁻¹ * rexp (-(a * (x.ofLp 0 - A.ofLp 0) ^ 2)) * ((√(π / a))⁻¹ * rexp (-(a * (x.ofLp 1 - A.ofLp 1) ^ 2)) * ((√(π / a))⁻¹ * rexp (-(a * (x.ofLp 2 - A.ofLp 2) ^ 2)))) * F x = rexp (-(a * (x.ofLp 0 - A.ofLp 0) ^ 2)) * rexp (-(a * (x.ofLp 1 - A.ofLp 1) ^ 2)) * rexp (-(a * (x.ofLp 2 - A.ofLp 2) ^ 2)) * F x / (√(π / a) ^ 2 * √(π / a)) -/ ring
  have v := vr_eq (μ := (gm a (A 0)).prod ((gm a (A 1)).prod (gm a (A 2)))) (f := fun z => f !₂[z.1, z.2.1, z.2.2]) ((SS.bm f).comp (Continuous.measurable (by fun_prop))) 0
  --> v : ∫ (x : ℝ × ℝ × ℝ), (f !₂[x.1, x.2.1, x.2.2] - 0) ^ 2 ∂(gm a (A.ofLp 0)).prod ((gm a (A.ofLp 1)).prod (gm a (A.ofLp 2))) = (vr ((gm a (A.ofLp 0)).prod ((gm a (A.ofLp 1)).prod (gm a (A.ofLp 2)))) fun z => f !₂[z.1, z.2.1, z.2.2]) + (∫ (x : ℝ × ℝ × ℝ), f !₂[x.1, x.2.1, x.2.2] ∂(gm a (A.ofLp 0)).prod ((gm a (A.ofLp 1)).prod (gm a (A.ofLp 2))) - 0) ^ 2
  simp only [sub_zero] at v
  --> v : ∫ (x : ℝ × ℝ × ℝ), f !₂[x.1, x.2.1, x.2.2] ^ 2 ∂… = … + (∫ (z : ℝ × ℝ × ℝ), f !₂[z.1, z.2.1, z.2.2] ∂…) ^ 2
  rw [e f, e fun x => f x ^ 2] at v
  --> v : (∫ (x : Space), gau a A x * f x ^ 2) / p32 (π / a) = … + ((∫ (x : Space), gau a A x * f x) / p32 (π / a)) ^ 2
  rw [e fun x => 1 / (2 * a) * ∑ k, pd k f x ^ 2] at key
  --> key : … ≤ (∫ (x : Space), gau a A x * (1 / (2 * a) * ∑ k, ((pd k) f) x ^ 2)) / p32 (π / a)
  rw [← integral_finset_sum _ fun k _ => adm_tg (gau_tg p.le A) _ _, ← integral_const_mul, ← div_le_div_iff_of_pos_right Z]
  --> ⊢ (∫ (x : Space), gau a A x * (f x * f x)) / p32 (π / a) ≤ (… + ∫ (a_1 : Space), 1 / (2 * a) * ∑ i, gau a A a_1 * (((pd i) f) a_1 * ((pd i) f) a_1) ∂volume) / p32 (π / a)
  simp only [← pow_two, ← Finset.mul_sum, mul_left_comm (1 / (2 * a))]
  --> ⊢ (∫ (x : Space), gau a A x * f x ^ 2) / p32 (π / a) ≤ (… + ∫ (a_1 : Space), gau a A a_1 * (1 / (2 * a) * ∑ i, ((pd i) f) a_1 ^ 2) ∂volume) / p32 (π / a)
  rw [v, add_div, add_comm]
  --> ⊢ (((∫ (x : Space), gau a A x * f x) / p32 (π / a)) ^ 2 + vr ((gm a (A.ofLp 0)).prod ((gm a (A.ofLp 1)).prod (gm a (A.ofLp 2)))) fun z => f !₂[z.1, z.2.1, z.2.2]) ≤ … / p32 (π / a) + (∫ (a_1 : Space), … ∂volume) / p32 (π / a)
  exact add_le_add (le_of_eq (by ring)) key
end

noncomputable section
open MeasureTheory Real Filter Topology
open Numerics (p32 kf cf)
open scoped FourierTransform

def toC : SS →L[ℝ] SchwartzMap Space ℂ := SchwartzMap.postcompCLM Complex.ofRealCLM
lemma toC_apply (f x) : toC f x = (f x : ℂ) := rfl
def FF : SS →L[ℝ] SchwartzMap Space ℂ := (SchwartzMap.fourierTransformCLM ℝ).comp toC
lemma FF_eq (f) : FF f = 𝓕 (toC f) := rfl
def FRe : SS →ₗ[ℝ] SS := ((SchwartzMap.postcompCLM Complex.reCLM).comp FF).toLinearMap
def FIm : SS →ₗ[ℝ] SS := ((SchwartzMap.postcompCLM Complex.imCLM).comp FF).toLinearMap
lemma FRe_apply (f x) : FRe f x = (FF f x).re := rfl
lemma FIm_apply (f x) : FIm f x = (FF f x).im := rfl
def fpp (f g : SS) (x) := FRe f x * FRe g x + FIm f x * FIm g x
lemma fpp_int (f g) : Integrable (fpp f g) := (SS.int2 _ _).add (SS.int2 _ _)
lemma fpp_int' (f g) : Integrable fun x => 1 / ‖x - 0‖ ^ 2 * fpp f g x := by
  simp only [fpp, mul_add]; /-> ⊢ Integrable (fun x => 1 / ‖x - 0‖ ^ 2 * ((FRe f) x * (FRe g) x) + 1 / ‖x - 0‖ ^ 2 * ((FIm f) x * (FIm g) x)) volume -/ exact (adm_sq 0 _ _).add (adm_sq 0 _ _)
lemma planch (f g) : ∫ x, fpp f g x = ip f g := by
  have h (f : SS) : ∫ x, fpp f f x = ip f f := by
    have := SchwartzMap.integral_norm_sq_fourier (toC f)
    --> this : ∫ (ξ : Space), ‖(𝓕 (toC f)) ξ‖ ^ 2 = ∫ (x : Space), ‖(toC f) x‖ ^ 2
    simp only [Complex.sq_norm, Complex.normSq_apply, toC_apply, Complex.ofReal_re, Complex.ofReal_im, mul_zero, add_zero] at this
    --> this : ∫ (ξ : Space), ((𝓕 (toC f)) ξ).re * ((𝓕 (toC f)) ξ).re + ((𝓕 (toC f)) ξ).im * ((𝓕 (toC f)) ξ).im = ∫ (x : Space), f x * f x
    rw [ip_apply, ← this]; /-> ⊢ ∫ (x : Space), fpp f f x = ∫ (ξ : Space), ((𝓕 (toC f)) ξ).re * ((𝓕 (toC f)) ξ).re + ((𝓕 (toC f)) ξ).im * ((𝓕 (toC f)) ξ).im -/ rfl
  have e (f g) : ∫ x, fpp f g x = ip (FRe f) (FRe g) + ip (FIm f) (FIm g) := by
    simp only [ip_apply]; /-> ⊢ ∫ (x : Space), fpp f g x = (∫ (x : Space), (FRe f) x * (FRe g) x) + ∫ (x : Space), (FIm f) x * (FIm g) x -/ exact integral_add (SS.int2 _ _) (SS.int2 _ _)
  simp only [e] at h ⊢
  --> h : ∀ (f : SS), (ip (FRe f)) (FRe f) + (ip (FIm f)) (FIm f) = (ip f) f
  --> ⊢ (ip (FRe f)) (FRe g) + (ip (FIm f)) (FIm g) = (ip f) g
  have := h (f + g)
  --> this : (ip (FRe (f + g))) (FRe (f + g)) + (ip (FIm (f + g))) (FIm (f + g)) = (ip (f + g)) (f + g)
  simp only [map_add, LinearMap.add_apply] at this
  --> this : (ip (FRe f)) (FRe f) + (ip (FRe g)) (FRe f) + ((ip (FRe f)) (FRe g) + (ip (FRe g)) (FRe g)) + ((ip (FIm f)) (FIm f) + (ip (FIm g)) (FIm f) + ((ip (FIm f)) (FIm g) + (ip (FIm g)) (FIm g))) = (ip f) f + (ip g) f + ((ip f) g + (ip g) g)
  linarith [h f, h g, ip_comm f g, ip_comm (FRe f) (FRe g), ip_comm (FIm f) (FIm g)]
lemma fpp_pd (k f x) : fpp (pd k f) (pd k f) x = 4 * π ^ 2 * x k ^ 2 * fpp f f x := by
  have h : toC (pd k f) = LineDeriv.lineDerivOp (ee k) (toC f) := by
    ext x
    --> ⊢ (toC ((pd k) f)) x = (LineDeriv.lineDerivOp (ee k) (toC f)) x
    rw [SchwartzMap.lineDerivOp_apply_eq_fderiv, toC_apply, pd_apply]
    --> ⊢ ↑((fderiv ℝ (⇑f) x) (ee k)) = (fderiv ℝ (⇑(toC f)) x) (ee k)
    have : HasFDerivAt (toC f) _ x := Complex.ofRealCLM.hasFDerivAt.comp x (f.hasFDerivAt x)
    --> this : HasFDerivAt (⇑(toC f)) (Complex.ofRealCLM ∘SL fderiv ℝ (⇑f) x) x
    rw [this.fderiv]; /-> ⊢ ↑((fderiv ℝ (⇑f) x) (ee k)) = (Complex.ofRealCLM ∘SL fderiv ℝ (⇑f) x) (ee k) -/ rfl
  have : FF (pd k f) x = 2 * π * Complex.I * (x k * FF f x) := by
    rw [FF_eq, h, SchwartzMap.fourier_lineDerivOp_eq, smul_apply, SchwartzMap.smulLeftCLM_apply_apply (by fun_prop)]
    --> ⊢ (2 * ↑π * Complex.I) • inner ℝ x (ee k) • (𝓕 (toC f)) x = 2 * ↑π * Complex.I * (↑(x.ofLp k) * (FF f) x)
    simp [ee, EuclideanSpace.inner_single_right, FF_eq]
  simp [fpp, FRe_apply, FIm_apply, this]; /-> ⊢ 2 * π * (x.ofLp k * ((FF f) x).im) * (2 * π * (x.ofLp k * ((FF f) x).im)) + 2 * π * (x.ofLp k * ((FF f) x).re) * (2 * π * (x.ofLp k * ((FF f) x).re)) = 4 * π ^ 2 * x.ofLp k ^ 2 * (((FF f) x).re * ((FF f) x).re + ((FF f) x).im * ((FF f) x).im) -/ ring
def DF : SS →ₗ[ℝ] SS →ₗ[ℝ] ℝ := (1 / (2 * π ^ 2)) • ((ipw (adm_sq 0)).compl₁₂ FRe FRe + (ipw (adm_sq 0)).compl₁₂ FIm FIm)
lemma DF_apply (f g) : DF f g = 1 / (2 * π ^ 2) * ∫ x, 1 / ‖x - 0‖ ^ 2 * fpp f g x := by
  simp only [fpp, mul_add]
  --> ⊢ (DF f) g = 1 / (2 * π ^ 2) * ∫ (x : Space), 1 / ‖x - 0‖ ^ 2 * ((FRe f) x * (FRe g) x) + 1 / ‖x - 0‖ ^ 2 * ((FIm f) x * (FIm g) x)
  rw [integral_add (adm_sq 0 _ _) (adm_sq 0 _ _)]; /-> ⊢ (DF f) g = 1 / (2 * π ^ 2) * (∫ (a : Space), (fun x => 1 / ‖x - 0‖ ^ 2) a * ((FRe f) a * (FRe g) a) ∂volume + ∫ (a : Space), (fun x => 1 / ‖x - 0‖ ^ 2) a * ((FIm f) a * (FIm g) a) ∂volume) -/ rfl
lemma DF_comm (f g) : DF f g = DF g f := by
  simp only [DF_apply, fpp, mul_comm]
lemma dual_ineq (r f) : 2 * ip r f ≤ DF r r + TT f f := by
  have i1 : Integrable fun x => ∑ k, fpp (pd k f) (pd k f) x := integrable_finsetSum _ fun k _ => fpp_int _ _
  simp only [DF_apply, TT_apply, ← planch]
  --> ⊢ 2 * ∫ (x : Space), fpp r f x ≤ (1 / (2 * π ^ 2) * ∫ (x : Space), 1 / ‖x - 0‖ ^ 2 * fpp r r x) + 1 / 2 * ∑ x, ∫ (x_1 : Space), fpp ((pd x) f) ((pd x) f) x_1
  rw [← integral_finsetSum _ fun k _ => fpp_int _ _]
  --> ⊢ 2 * ∫ (x : Space), fpp r f x ≤ … + 1 / 2 * ∫ (a : Space), ∑ i, fpp ((pd i) f) ((pd i) f) a
  simp only [← integral_const_mul]
  --> ⊢ ∫ (a : Space), 2 * fpp r f a ≤ (∫ (a : Space), 1 / (2 * π ^ 2) * (1 / ‖a - 0‖ ^ 2 * fpp r r a)) + ∫ (a : Space), 1 / 2 * ∑ i, fpp ((pd i) f) ((pd i) f) a
  rw [← integral_add ((fpp_int' _ _).const_mul _) (i1.const_mul _)]
  --> ⊢ ∫ (a : Space), 2 * fpp r f a ≤ ∫ (a : Space), … + 1 / 2 * ∑ k, fpp ((pd k) f) ((pd k) f) a
  refine integral_mono_ae ((fpp_int _ _).const_mul _) (((fpp_int' _ _).const_mul _).add (i1.const_mul _)) ?_
  --> ⊢ (fun a => 2 * fpp r f a) ≤ᵐ[volume] fun a => …
  filter_upwards [volume.ae_ne (0 : Space)] with x hx
  --> x : Space;  hx : x ≠ 0
  --> ⊢ 2 * fpp r f x ≤ 1 / (2 * π ^ 2) * (1 / ‖x - 0‖ ^ 2 * fpp r r x) + 1 / 2 * ∑ k, fpp ((pd k) f) ((pd k) f) x
  have h0 : 0 < ‖x - 0‖ := by simpa using hx
  have : ∑ k, fpp (pd k f) (pd k f) x = 4 * π ^ 2 * ‖x - 0‖ ^ 2 * fpp f f x := by
    rw [nsq]; simp [fpp_pd, Fin.sum_univ_three]; /-> ⊢ 4 * π ^ 2 * x.ofLp 0 ^ 2 * fpp f f x + 4 * π ^ 2 * x.ofLp 1 ^ 2 * fpp f f x + 4 * π ^ 2 * x.ofLp 2 ^ 2 * fpp f f x = 4 * π ^ 2 * (x.ofLp 0 ^ 2 + x.ofLp 1 ^ 2 + x.ofLp 2 ^ 2) * fpp f f x -/ ring
  rw [this, ← sub_nonneg]
  --> ⊢ 0 ≤ … + 1 / 2 * (4 * π ^ 2 * ‖x - 0‖ ^ 2 * fpp f f x) - 2 * fpp r f x
  generalize ‖x - 0‖ = s at h0
  --> s : ℝ;  h0 : 0 < s
  --> ⊢ 0 ≤ 1 / (2 * π ^ 2) * (1 / s ^ 2 * fpp r r x) + 1 / 2 * (4 * π ^ 2 * s ^ 2 * fpp f f x) - 2 * fpp r f x
  have : 0 ≤ ((FRe r x - 2 * π ^ 2 * s ^ 2 * FRe f x) ^ 2 + (FIm r x - 2 * π ^ 2 * s ^ 2 * FIm f x) ^ 2) / (2 * π ^ 2 * s ^ 2) := by positivity
  refine this.trans_eq ?_
  --> ⊢ (((FRe r) x - 2 * π ^ 2 * s ^ 2 * (FRe f) x) ^ 2 + ((FIm r) x - 2 * π ^ 2 * s ^ 2 * (FIm f) x) ^ 2) / (2 * π ^ 2 * s ^ 2) = …
  simp only [fpp]; field_simp; /-> ⊢ … + … = (FRe r) x ^ 2 + (FIm r) x ^ 2 + π ^ 4 * s ^ 4 * 4 * ((FRe f) x ^ 2 + (FIm f) x ^ 2) - 2 ^ 2 * π ^ 2 * s ^ 2 * ((FRe r) x * (FRe f) x + (FIm r) x * (FIm f) x) -/ ring
def phs (A x : Space) : ℝ := -2 * π * inner ℝ A x
lemma FF_gS {g : ℕ → ℝ} (h : 0 < g 1) (x) : FF (gS g) x = (Tch g 0 * gau (π ^ 2 * Tch g 1) 0 x : ℝ) * Complex.exp (phs (ctr g) x * Complex.I) := by
  have := fourier_gaussian_innerProductSpace (b := g 1) (by simpa using h) x
  --> this : 𝓕 (fun v => Complex.exp (-↑(g 1) * ↑‖v‖ ^ 2)) x = (↑π / ↑(g 1)) ^ (↑(Module.finrank ℝ Space) / 2) * Complex.exp (-↑π ^ 2 * ↑‖x‖ ^ 2 / ↑(g 1))
  have e : ((π : ℂ) / g 1) ^ ((Module.finrank ℝ Space : ℂ) / 2) = p32 (π / g 1) := by
    rw [← p32_rpow (by positivity), Complex.ofReal_cpow (by positivity)]; /-> ⊢ (↑π / ↑(g 1)) ^ (↑(Module.finrank ℝ Space) / 2) = ↑(π / g 1) ^ ↑(3 / 2) -/ simp
  rw [Real.fourier_eq', e] at this
  --> this : ∫ (v : Space), Complex.exp (↑(-2 * π * inner ℝ v x) * Complex.I) • Complex.exp (-↑(g 1) * ↑‖v‖ ^ 2) = ↑(p32 (π / g 1)) * …
  rw [FF_eq, SchwartzMap.fourier_coe, Real.fourier_eq', ← integral_add_right_eq_self _ (ctr g)]
  --> ⊢ ∫ (x_1 : Space), Complex.exp (↑(-2 * π * inner ℝ (x_1 + ctr g) x) * Complex.I) • (toC (gS g)) (x_1 + ctr g) ∂volume = …
  have h2 := congrArg (fun z => g 0 * Complex.exp (phs (ctr g) x * Complex.I) * z) this
  --> h2 : ↑(g 0) * Complex.exp (↑(phs (ctr g) x) * Complex.I) * ∫ (v : Space), Complex.exp (↑(-2 * π * inner ℝ v x) * Complex.I) • Complex.exp (-↑(g 1) * ↑‖v‖ ^ 2) = ↑(g 0) * Complex.exp (↑(phs (ctr g) x) * Complex.I) * (↑(p32 (π / g 1)) * Complex.exp (-↑π ^ 2 * ↑‖x‖ ^ 2 / ↑(g 1)))
  simp only [← integral_const_mul] at h2
  --> h2 : ∫ (a : Space), … * Complex.exp (↑(-2 * π * inner ℝ a x) * Complex.I) • Complex.exp (-↑(g 1) * ↑‖a‖ ^ 2) = …
  refine Eq.trans ?_ (h2.trans ?_)
  --> ⊢ … = ∫ (a : Space), ↑(g 0) * … * Complex.exp (↑(-2 * π * inner ℝ a x) * Complex.I) • Complex.exp (-↑(g 1) * ↑‖a‖ ^ 2)
  · congr 1; ext y
    --> y : Space
    --> ⊢ Complex.exp (↑(-2 * π * inner ℝ (y + ctr g) x) * Complex.I) • (toC (gS g)) (y + ctr g) = … * Complex.exp (↑(-2 * π * inner ℝ y x) * Complex.I) • Complex.exp (-↑(g 1) * ↑‖y‖ ^ 2)
    simp only [toC_apply, gS_apply h, gF, gau, phs, inner_add_left, add_sub_cancel_right, smul_eq_mul]
    --> ⊢ Complex.exp (↑(-2 * π * (inner ℝ y x + inner ℝ (ctr g) x)) * Complex.I) * ↑(g 0 * rexp (-(g 1 * ‖y‖ ^ 2))) = ↑(g 0) * Complex.exp (↑(-2 * π * inner ℝ (ctr g) x) * Complex.I) * (… * Complex.exp (-↑(g 1) * ↑‖y‖ ^ 2))
    push_cast; simp only [mul_add, add_mul, Complex.exp_add]; /-> ⊢ Complex.exp (-2 * ↑π * ↑(inner ℝ y x) * Complex.I) * Complex.exp (-2 * ↑π * ↑(inner ℝ (ctr g) x) * Complex.I) * (↑(g 0) * Complex.exp (-(↑(g 1) * ↑‖y‖ ^ 2))) = ↑(g 0) * Complex.exp (-2 * ↑π * ↑(inner ℝ (ctr g) x) * Complex.I) * (Complex.exp (-2 * ↑π * ↑(inner ℝ y x) * Complex.I) * Complex.exp (-↑(g 1) * ↑‖y‖ ^ 2)) -/ ring_nf
  --> ⊢ ↑(g 0) * … * (↑(p32 (π / g 1)) * Complex.exp (-↑π ^ 2 * ↑‖x‖ ^ 2 / ↑(g 1))) = ↑(Tch g 0 * gau (π ^ 2 * Tch g 1) 0 x) * Complex.exp (↑(phs (ctr g) x) * Complex.I)
  · simp only [Tch_0, Tch_1, gau, sub_zero]; push_cast; /-> ⊢ … = ↑(g 0) * ↑(p32 (π / g 1)) * Complex.exp (-(↑π ^ 2 * (1 / ↑(g 1)) * ↑‖x‖ ^ 2)) * … -/ ring_nf
def cph (A B x : Space) := cos (phs A x - phs B x)
lemma fpp_gS {g h : ℕ → ℝ} (p : 0 < g 1) (q : 0 < h 1) (x) : fpp (gS g) (gS h) x = Tch g 0 * Tch h 0 * (gau (π ^ 2 * (Tch g 1 + Tch h 1)) 0 x * cph (ctr g) (ctr h) x) := by
  simp only [fpp, FRe_apply, FIm_apply, FF_gS p, FF_gS q, Complex.re_ofReal_mul, Complex.im_ofReal_mul, Complex.exp_ofReal_mul_I_re, Complex.exp_ofReal_mul_I_im, cph, cos_sub]
  --> ⊢ Tch g 0 * gau (π ^ 2 * Tch g 1) 0 x * cos (phs (ctr g) x) * (Tch h 0 * gau (π ^ 2 * Tch h 1) 0 x * cos (phs (ctr h) x)) + Tch g 0 * gau (π ^ 2 * Tch g 1) 0 x * sin (phs (ctr g) x) * (Tch h 0 * gau (π ^ 2 * Tch h 1) 0 x * sin (phs (ctr h) x)) = Tch g 0 * Tch h 0 * (… * (cos (phs (ctr g) x) * cos (phs (ctr h) x) + sin (phs (ctr g) x) * sin (phs (ctr h) x)))
  simp only [gau, mul_add, add_mul, neg_add, exp_add]; ring
lemma int_cph {w} (hw : 0 < w) (A B) : ∫ x, gau (π ^ 2 * w) 0 x * cph A B x = rexp (-(‖A - B‖ ^ 2 / w)) / p32 (π * w) := by
  have ex (A : Space) : ∃ g : ℕ → ℝ, g 0 = 1 ∧ g 1 = 2 / w ∧ ctr g = A :=
    ⟨Numerics.vec5 1 (2 / w) (A 0) (A 1) (A 2), rfl, rfl, by ext i; /-> i : Fin 3  ⊢ (ctr (Numerics.vec5 1 (2 / w) (A.ofLp 0) (A.ofLp 1) (A.ofLp 2))).ofLp i = A.ofLp i -/ fin_cases i <;> rfl⟩
  obtain ⟨g, g0, g1, rfl⟩ := ex A
  --> g : ℕ → ℝ;  g0 : g 0 = 1;  g1 : g 1 = 2 / w
  --> ⊢ ∫ (x : Space), gau (π ^ 2 * w) 0 x * cph (ctr g) B x = rexp (-(‖ctr g - B‖ ^ 2 / w)) / p32 (π * w)
  obtain ⟨h, h0, h1, rfl⟩ := ex B
  --> h : ℕ → ℝ;  h0 : h 0 = 1;  h1 : h 1 = 2 / w
  --> ⊢ ∫ (x : Space), gau (π ^ 2 * w) 0 x * cph (ctr g) (ctr h) x = rexp (-(‖ctr g - ctr h‖ ^ 2 / w)) / p32 (π * w)
  have p : 0 < g 1 := by rw [g1]; /-> ⊢ 0 < 2 / w -/ positivity
  have q : 0 < h 1 := by rw [h1]; positivity
  have := planch (gS g) (gS h)
  --> this : ∫ (x : Space), fpp (gS g) (gS h) x = (ip (gS g)) (gS h)
  simp only [fpp_gS p q, ip_apply, gS_apply p, gS_apply q, gF, Tch_0, Tch_1, g0, g1, h0, h1, one_mul, integral_const_mul] at this
  --> this : p32 (π / (2 / w)) * p32 (π / (2 / w)) * ∫ (a : Space), gau (π ^ 2 * (1 / (2 / w) + 1 / (2 / w))) 0 a * cph (ctr g) (ctr h) a = ∫ (x : Space), gau (2 / w) (ctr g) x * gau (2 / w) (ctr h) x
  rw [int_gau2 (by positivity), p32_mul (by positivity), show 1 / (2 / w) + 1 / (2 / w) = w by field_simp; /-> ⊢ 1 + 1 = 2 -/ ring,
    show π / (2 / w) * (π / (2 / w)) = π * w * (π / (2 / w + 2 / w)) by field_simp; ring, ← p32_mul (by positivity),
    show 2 / w * (2 / w) / (2 / w + 2 / w) * ‖ctr g - ctr h‖ ^ 2 = ‖ctr g - ctr h‖ ^ 2 / w by field_simp; ring] at this
  --> this : p32 (π * w) * p32 (π / (2 / w + 2 / w)) * ∫ (a : Space), gau (π ^ 2 * w) 0 a * cph (ctr g) (ctr h) a = rexp (-(‖ctr g - ctr h‖ ^ 2 / w)) * p32 (π / (2 / w + 2 / w))
  rw [eq_div_iff (p32_pos (by positivity)).ne']
  --> ⊢ (∫ (x : Space), gau (π ^ 2 * w) 0 x * cph (ctr g) (ctr h) x) * p32 (π * w) = rexp (-(‖ctr g - ctr h‖ ^ 2 / w))
  apply mul_right_cancel₀ (p32_pos (u := π / (2 / w + 2 / w)) (by positivity)).ne'
  --> ⊢ … * p32 (π / (2 / w + 2 / w)) = rexp (-(‖ctr g - ctr h‖ ^ 2 / w)) * p32 (π / (2 / w + 2 / w))
  rw [← this]; /-> ⊢ … = p32 (π * w) * p32 (π / (2 / w + 2 / w)) * ∫ (a : Space), gau (π ^ 2 * w) 0 a * cph (ctr g) (ctr h) a -/ ring
lemma int_heat {w} (hw : 0 < w) (r) : IntegrableOn (fun s => rexp (-(r / s)) / p32 (π * s)) (Set.Ioi w) ∧ ∫ s in Set.Ioi w, rexp (-(r / s)) / p32 (π * s) = cf w r / π := by
  have hd : ∀ s ∈ Set.Ici w, HasDerivAt (fun s => -(2 / (√π * √w) / π) * bint (r / w) (√w / √s)) (rexp (-(r / s)) / p32 (π * s)) s := by
    intro s hs
    --> s : ℝ;  hs : s ∈ Set.Ici w
    have h0 : 0 < s := hw.trans_le hs
    have := ((bint_der (r / w) _).comp s ((hasDerivAt_const s √w).fun_div (hasDerivAt_sqrt h0.ne') (by positivity))).const_mul (-(2 / (√π * √w) / π))
    --> this : HasDerivAt (fun y => -(2 / (√π * √w) / π) * (bint (r / w) ∘ fun y => √w / √y) y) (-(2 / (√π * √w) / π) * (rexp (-(r / w) * (√w / √s) ^ 2) * ((0 * √s - √w * (1 / (2 * √s))) / √s ^ 2))) s
    refine this.congr_deriv ?_
    --> ⊢ -(2 / (√π * √w) / π) * (rexp (-(r / w) * (√w / √s) ^ 2) * ((0 * √s - √w * (1 / (2 * √s))) / √s ^ 2)) = rexp (-(r / s)) / p32 (π * s)
    simp only [div_pow, sq_sqrt h0.le, sq_sqrt hw.le, p32, sqrt_mul pi_pos.le]
    --> ⊢ -(2 / (√π * √w) / π) * (rexp (-(r / w) * (w / s)) * ((0 * √s - √w * (1 / (2 * √s))) / s)) = rexp (-(r / s)) / (π * s * (√π * √s))
    field_simp; /-> ⊢ -(2 * 0 * √s ^ 2 - √w) = √w -/ ring
  have hp : ∀ s ∈ Set.Ioi w, 0 ≤ rexp (-(r / s)) / p32 (π * s) := fun s hs => (div_pos (exp_pos _) (p32_pos (mul_pos pi_pos (hw.trans hs)))).le
  have ht := ((bint_der (r / w) 0).continuousAt.tendsto.comp (tendsto_sqrt_atTop.const_div_atTop √w)).const_mul (-(2 / (√π * √w) / π))
  --> ht : Tendsto (fun x => -(2 / (√π * √w) / π) * (bint (r / w) ∘ fun n => √w / √n) x) atTop (𝓝 (-(2 / (√π * √w) / π) * bint (r / w) 0))
  refine ⟨integrableOn_Ioi_deriv_of_nonneg' hd hp ht, ?_⟩
  --> ⊢ ∫ (s : ℝ) in Set.Ioi w, rexp (-(r / s)) / p32 (π * s) = cf w r / π
  rw [integral_Ioi_of_hasDerivAt_of_nonneg' hd hp ht, cf_eq hw, div_self (by positivity)]
  --> ⊢ -(2 / (√π * √w) / π) * bint (r / w) 0 - -(2 / (√π * √w) / π) * bint (r / w) 1 = 2 / (√π * √w) * bint (r / w) 1 / π
  simp [bint]; /-> ⊢ 2 / (√π * √w) / π * ∫ (u : ℝ) in 0..1, rexp (-(r / w * u ^ 2)) = (2 / (√π * √w) * ∫ (u : ℝ) in 0..1, rexp (-(r / w * u ^ 2))) / π -/ ring
lemma DF_gS {g h : ℕ → ℝ} (p : 0 < g 1) (q : 0 < h 1) : DF (gS g) (gS h) = Cou (Tch g) (Tch h) / (2 * π) := by
  have hw : 0 < Tch g 1 + Tch h 1 := by simp only [Tch_1]; /-> ⊢ 0 < 1 / g 1 + 1 / h 1 -/ positivity
  simp only [DF_apply, fpp_gS p q, Cou_eq, Tch_ctr]
  --> ⊢ 1 / (2 * π ^ 2) * ∫ (x : Space), 1 / ‖x - 0‖ ^ 2 * (Tch g 0 * Tch h 0 * (gau (π ^ 2 * (Tch g 1 + Tch h 1)) 0 x * cph (ctr g) (ctr h) x)) = Tch g 0 * Tch h 0 * cf (Tch g 1 + Tch h 1) (‖ctr g - ctr h‖ ^ 2) / (2 * π)
  generalize Tch g 1 + Tch h 1 = w at hw
  --> w : ℝ;  hw : 0 < w
  --> ⊢ 1 / (2 * π ^ 2) * ∫ (x : Space), 1 / ‖x - 0‖ ^ 2 * (Tch g 0 * Tch h 0 * (gau (π ^ 2 * w) 0 x * cph (ctr g) (ctr h) x)) = Tch g 0 * Tch h 0 * cf w (‖ctr g - ctr h‖ ^ 2) / (2 * π)
  generalize ctr g = A; generalize ctr h = B; generalize Tch g 0 * Tch h 0 = c
  --> A B : Space;  c : ℝ
  --> ⊢ 1 / (2 * π ^ 2) * ∫ (x : Space), 1 / ‖x - 0‖ ^ 2 * (c * (gau (π ^ 2 * w) 0 x * cph A B x)) = c * cf w (‖A - B‖ ^ 2) / (2 * π)
  have i1 : Integrable (fun z : ℝ × Space => gau (π ^ 2 * z.1) 0 z.2) ((volume.restrict (Set.Ioi w)).prod volume) := by
    rw [integrable_prod_iff (Continuous.aestronglyMeasurable (by unfold gau; /-> ⊢ Continuous fun z => rexp (-(π ^ 2 * z.1 * ‖z.2 - 0‖ ^ 2)) -/ fun_prop))]
    --> ⊢ (∀ᵐ (x : ℝ) ∂volume.restrict (Set.Ioi w), Integrable (fun y => gau (π ^ 2 * (x, y).1) 0 (x, y).2) volume) ∧ Integrable (fun x => ∫ (y : Space), ‖gau (π ^ 2 * (x, y).1) 0 (x, y).2‖) (volume.restrict (Set.Ioi w))
    refine ⟨ae_restrict_of_forall_mem measurableSet_Ioi fun s hs => gau_int (a := π ^ 2 * s) (by have := hw.trans hs; positivity) 0, (int_heat hw (‖A - A‖ ^ 2)).1.congr_fun (fun s hs => ?_) measurableSet_Ioi⟩
    --> s : ℝ;  hs : s ∈ Set.Ioi w
    --> ⊢ (fun s => rexp (-(‖A - A‖ ^ 2 / s)) / p32 (π * s)) s = ∫ (y : Space), ‖gau (π ^ 2 * (s, y).1) 0 (s, y).2‖
    dsimp only
    --> ⊢ rexp (-(‖A - A‖ ^ 2 / s)) / p32 (π * s) = ∫ (y : Space), ‖gau (π ^ 2 * s) 0 y‖
    rw [← int_cph (hw.trans hs)]; /-> ⊢ ∫ (x : Space), gau (π ^ 2 * s) 0 x * cph A A x = ∫ (y : Space), ‖gau (π ^ 2 * s) 0 y‖ -/ simp [cph, gau]
  have i2 := i1.mul_bdd (g := fun z => cph A B z.2) (c := 1) (Continuous.aestronglyMeasurable (by unfold cph phs; fun_prop)) (.of_forall fun z => abs_cos_le_one _)
  --> i2 : Integrable (fun x => gau (π ^ 2 * x.1) 0 x.2 * cph A B x.2) ((volume.restrict (Set.Ioi w)).prod volume)
  have := integral_integral_swap (f := fun s x => gau (π ^ 2 * s) 0 x * cph A B x) i2
  --> this : ∫ (x : ℝ) in Set.Ioi w, ∫ (y : Space), gau (π ^ 2 * x) 0 y * cph A B y ∂volume ∂volume = ∫ (y : Space), ∫ (x : ℝ) in Set.Ioi w, gau (π ^ 2 * x) 0 y * cph A B y ∂volume ∂volume
  rw [setIntegral_congr_fun measurableSet_Ioi fun s hs => int_cph (hw.trans hs) A B, (int_heat hw _).2] at this
  --> this : cf w (‖A - B‖ ^ 2) / π = …
  have e : ∫ x, 1 / ‖x - 0‖ ^ 2 * (c * (gau (π ^ 2 * w) 0 x * cph A B x)) = c * π ^ 2 * (cf w (‖A - B‖ ^ 2) / π) := by
    rw [this, ← integral_const_mul]
    --> ⊢ … = ∫ (a : Space), c * π ^ 2 * ∫ (x : ℝ) in Set.Ioi w, gau (π ^ 2 * x) 0 a * cph A B a ∂volume ∂volume
    apply integral_congr_ae
    --> ⊢ (fun a => 1 / ‖a - 0‖ ^ 2 * (c * (gau (π ^ 2 * w) 0 a * cph A B a))) =ᵐ[volume] fun a => …
    filter_upwards [volume.ae_ne (0 : Space)] with x hx
    --> x : Space;  hx : x ≠ 0
    --> ⊢ 1 / ‖x - 0‖ ^ 2 * (c * (gau (π ^ 2 * w) 0 x * cph A B x)) = c * π ^ 2 * ∫ (x_1 : ℝ) in Set.Ioi w, gau (π ^ 2 * x_1) 0 x * cph A B x ∂volume
    have h0 : 0 < ‖x - 0‖ := by simpa using hx
    have e (s) : gau (π ^ 2 * s) 0 x = rexp (-(π ^ 2 * ‖x - 0‖ ^ 2) * s) := by unfold gau; /-> ⊢ rexp (-(π ^ 2 * s * ‖x - 0‖ ^ 2)) = rexp (-(π ^ 2 * ‖x - 0‖ ^ 2) * s) -/ ring_nf
    simp only [e]
    --> ⊢ 1 / ‖x - 0‖ ^ 2 * (c * (rexp (-(π ^ 2 * ‖x - 0‖ ^ 2) * w) * cph A B x)) = c * π ^ 2 * ∫ (x_1 : ℝ) in Set.Ioi w, rexp (-(π ^ 2 * ‖x - 0‖ ^ 2) * x_1) * cph A B x ∂volume
    rw [integral_mul_const, integral_exp_mul_Ioi (neg_neg_of_pos (by positivity))]
    --> ⊢ … = c * π ^ 2 * (-rexp (-(π ^ 2 * ‖x - 0‖ ^ 2) * w) / -(π ^ 2 * ‖x - 0‖ ^ 2) * cph A B x)
    field_simp
  rw [e]; /-> ⊢ 1 / (2 * π ^ 2) * (c * π ^ 2 * (cf w (‖A - B‖ ^ 2) / π)) = c * cf w (‖A - B‖ ^ 2) / (2 * π) -/ field_simp
end

noncomputable section
open MeasureTheory Real Filter Topology
open Numerics (p32 kf cf rdt rd0 rd1 bxl bxe bxn bxo pmh sqr)
open Finset (range)

lemma exp_tan (u v : ℝ) : rexp (-u) * (1 - (v - u)) ≤ rexp (-v) := by
  have : rexp (-v) = rexp (-u) * rexp (u - v) := by rw [← exp_add]; congr 1; /-> ⊢ -v = -u + (u - v) -/ ring
  rw [this]; gcongr; /-> ⊢ 1 - (v - u) ≤ rexp (u - v) -/ linarith [add_one_le_exp (u - v)]

lemma rdt_le (c b m u : ℝ) : ∃ s, ∀ e, rdt c b m e ≤ c * rexp (-(b * u)) + s * (e - u) := by
  unfold rdt
  --> ⊢ ∃ s, ∀ (e : ℝ), (if 0 < c then c * rexp (-(b * m)) * (1 - b * (e - m)) else c * rexp (-(b * e))) ≤ c * rexp (-(b * u)) + s * (e - u)
  split_ifs with h
  --> h : 0 < c
  --> ⊢ ∃ s, ∀ (e : ℝ), c * rexp (-(b * m)) * (1 - b * (e - m)) ≤ c * rexp (-(b * u)) + s * (e - u)
  · refine ⟨-(c * rexp (-(b * m)) * b), fun e => ?_⟩
    --> e : ℝ
    --> ⊢ c * rexp (-(b * m)) * (1 - b * (e - m)) ≤ c * rexp (-(b * u)) + -(c * rexp (-(b * m)) * b) * (e - u)
    linarith [mul_le_mul_of_nonneg_left (exp_tan (b * m) (b * u)) h.le]
  --> h : ¬0 < c  ⊢ ∃ s, ∀ (e : ℝ), c * rexp (-(b * e)) ≤ c * rexp (-(b * u)) + s * (e - u)
  · refine ⟨-(c * rexp (-(b * u)) * b), fun e => ?_⟩
    --> e : ℝ  ⊢ c * rexp (-(b * e)) ≤ c * rexp (-(b * u)) + -(c * rexp (-(b * u)) * b) * (e - u)
    linarith [mul_le_mul_of_nonpos_left (exp_tan (b * u) (b * e)) (not_lt.1 h)]

def Rad (n : ℕ) (g : ℕ → ℕ → ℝ) (a : ℕ → ℕ) (A : ℕ) (Z k e r s : ℝ) : ℝ :=
  e * (2 / (r * r) - s * s / sqr (r * r)) - Z / s + k + ∑ i ∈ range n, if a i = A then rdt (g i 0) (g i 1) (r * r) (s * s) else 0

def RadOK (n : ℕ) (g : ℕ → ℕ → ℝ) (a : ℕ → ℕ) (A : ℕ) (Z k e : ℝ) (m : ℕ) (r : ℕ → ℝ) : Prop :=
  Z * r 0 ≤ e ∧ (0 ≤ k + ∑ i ∈ range n, if a i = A then rd0 (g i 0) (g i 1) (r 0 * r 0) else 0) ∧
  (Z / r m ≤ k + ∑ i ∈ range n, if a i = A then rd1 (g i 0) (g i 1) (r m * r m) else 0) ∧
  ∀ j, j < m → 0 ≤ Rad n g a A Z k e (r j) (r j) ∧ 0 ≤ Rad n g a A Z k e (r j) (r (j + 1))

lemma grid_ex (r : ℕ → ℝ) (x : ℝ) (h : r 0 ≤ x) : ∀ m, x < r m → ∃ j < m, r j ≤ x ∧ x ≤ r (j + 1)
  | 0, h1 => by linarith
  | m + 1, h1 => by
    by_cases h2 : x < r m
    · obtain ⟨j, a, b⟩ := grid_ex r x h m h2
      exact ⟨j, by omega, b⟩
    · exact ⟨m, by omega, not_lt.1 h2, h1.le⟩

lemma RadOK.le {n g a A Z k e m r} (h : RadOK n g a A Z k e m r) (hr : ∀ j, 0 < r j) (hg : ∀ i, 0 ≤ g i 1) (hZ : 0 ≤ Z)
    {x : ℝ} (hx : 0 ≤ x) : Z * (1 / x) ≤ e * (1 / x ^ 2) + k + ∑ i ∈ range n, if a i = A then g i 0 * rexp (-(g i 1 * x ^ 2)) else 0 := by
  obtain ⟨h1, h2, h3, h4⟩ := h
  --> h1 : Z * r 0 ≤ e;  h2 : 0 ≤ k + ∑ i ∈ range n, if a i = A then rd0 (g i 0) (g i 1) (r 0 * r 0) else 0
  --> h3 : Z / r m ≤ k + ∑ i ∈ range n, if a i = A then rd1 (g i 0) (g i 1) (r m * r m) else 0
  --> h4 : ∀ j < m, 0 ≤ Rad n g a A Z k e (r j) (r j) ∧ 0 ≤ Rad n g a A Z k e (r j) (r (j + 1))
  have he : 0 ≤ e := (mul_nonneg hZ (hr 0).le).trans h1
  rcases le_total x (r 0) with c | c
  --> c : x ≤ r 0
  · have p : Z * (1 / x) ≤ e * (1 / x ^ 2) := by
      rcases hx.eq_or_lt with rfl | hx
      --> hx : 0 ≤ 0;  c : 0 ≤ r 0  ⊢ Z * (1 / 0) ≤ e * (1 / 0 ^ 2)
      · simp
      --> hx : 0 < x
      calc _ = Z * x * (1 / x ^ 2) := by field_simp
        _ ≤ _ := by gcongr; /-> ⊢ Z * x ≤ e -/ nlinarith
    refine le_trans (b := e * (1 / x ^ 2) + k + ∑ i ∈ range n, if a i = A then rd0 (g i 0) (g i 1) (r 0 * r 0) else 0) (by linarith) ?_
    --> ⊢ (e * (1 / x ^ 2) + k + ∑ i ∈ range n, if a i = A then rd0 (g i 0) (g i 1) (r 0 * r 0) else 0) ≤ …
    gcongr with i
    --> i : ℕ;  a✝ : i ∈ range n  ⊢ (if a i = A then rd0 (g i 0) (g i 1) (r 0 * r 0) else 0) ≤ …
    have := hg i
    --> this : 0 ≤ g i 1
    unfold rd0; split_ifs with _ q
    --> _ : a i = A;  q : 0 < g i 0
    --> ⊢ g i 0 * rexp (-(g i 1 * (r 0 * r 0))) ≤ g i 0 * rexp (-(g i 1 * x ^ 2))
    · gcongr; /-> ⊢ x ^ 2 ≤ r 0 * r 0 -/ nlinarith
    --> _ : a i = A;  q : ¬0 < g i 0  ⊢ g i 0 ≤ g i 0 * rexp (-(g i 1 * x ^ 2))
    · have : rexp (-(g i 1 * x ^ 2)) ≤ 1 := by simp; /-> ⊢ 0 ≤ g i 1 * x ^ 2 -/ positivity
      nlinarith
    --> _ : ¬a i = A  ⊢ 0 ≤ 0
    · rfl
  --> c : r 0 ≤ x
  have hx : 0 < x := (hr 0).trans_le c
  rcases le_or_gt (r m) x with d | d
  --> d : r m ≤ x
  · have := hr m
    --> this : 0 < r m
    have p : Z * (1 / x) ≤ Z / r m := by rw [mul_one_div]; /-> ⊢ Z / x ≤ Z / r m -/ gcongr
    have q : 0 ≤ e * (1 / x ^ 2) := by positivity
    refine le_trans (b := e * (1 / x ^ 2) + k + ∑ i ∈ range n, if a i = A then rd1 (g i 0) (g i 1) (r m * r m) else 0) (by linarith) ?_
    --> ⊢ (e * (1 / x ^ 2) + k + ∑ i ∈ range n, if a i = A then rd1 (g i 0) (g i 1) (r m * r m) else 0) ≤ …
    gcongr with i
    --> i : ℕ;  a✝ : i ∈ range n  ⊢ (if a i = A then rd1 (g i 0) (g i 1) (r m * r m) else 0) ≤ …
    have := hg i
    --> this : 0 ≤ g i 1
    unfold rd1; split_ifs with _ q
    --> _ : a i = A;  q : 0 < g i 0  ⊢ 0 ≤ g i 0 * rexp (-(g i 1 * x ^ 2))
    · positivity
    --> _ : a i = A;  q : ¬0 < g i 0
    --> ⊢ g i 0 * rexp (-(g i 1 * (r m * r m))) ≤ g i 0 * rexp (-(g i 1 * x ^ 2))
    · refine mul_le_mul_of_nonpos_left ?_ (not_lt.1 q)
      --> ⊢ rexp (-(g i 1 * x ^ 2)) ≤ rexp (-(g i 1 * (r m * r m)))
      gcongr; /-> ⊢ r m * r m ≤ x ^ 2 -/ nlinarith
    --> _ : ¬a i = A  ⊢ 0 ≤ 0
    · rfl
  --> d : x < r m
  obtain ⟨j, hj, l, u⟩ := grid_ex r x c m d
  --> j : ℕ;  hj : j < m;  l : r j ≤ x;  u : x ≤ r (j + 1)
  choose s hs using fun i => rdt_le (g i 0) (g i 1) (r j * r j) (x ^ 2)
  --> s : ℕ → ℝ
  --> hs : ∀ (i : ℕ) (e : ℝ), rdt (g i 0) (g i 1) (r j * r j) e ≤ g i 0 * rexp (-(g i 1 * x ^ 2)) + s i * (e - x ^ 2)
  set F := ∑ i ∈ range n, if a i = A then g i 0 * rexp (-(g i 1 * x ^ 2)) else 0
  --> ⊢ Z * (1 / x) ≤ e * (1 / x ^ 2) + k + F
  have hj0 := hr j
  --> hj0 : 0 < r j
  obtain ⟨S, hS⟩ : ∃ S, ∀ y, 0 < y → Rad n g a A Z k e (r j) y ≤ e * (1 / x ^ 2) + k + F - Z * (1 / x) + S * (y * y - x ^ 2) := by
    refine ⟨-e / (r j * r j) ^ 2 + Z / (2 * x ^ 3) + ∑ i ∈ range n, if a i = A then s i else 0, fun y hy => ?_⟩
    --> y : ℝ;  hy : 0 < y
    --> ⊢ Rad n g a A Z k e (r j) y ≤ … + (-e / (r j * r j) ^ 2 + Z / (2 * x ^ 3) + ∑ i ∈ range n, if a i = A then s i else 0) * (y * y - x ^ 2)
    have a1 : (∑ i ∈ range n, if a i = A then rdt (g i 0) (g i 1) (r j * r j) (y * y) else 0) ≤ F + (∑ i ∈ range n, if a i = A then s i else 0) * (y * y - x ^ 2) := by
      rw [Finset.sum_mul, ← Finset.sum_add_distrib]
      --> ⊢ … ≤ ∑ x_1 ∈ range n, ((if a x_1 = A then g x_1 0 * rexp (-(g x_1 1 * x ^ 2)) else 0) + (if a x_1 = A then s x_1 else 0) * (y * y - x ^ 2))
      gcongr with i
      --> i : ℕ;  a✝ : i ∈ range n
      --> ⊢ (if a i = A then … else 0) ≤ (if a i = A then g i 0 * rexp (-(g i 1 * x ^ 2)) else 0) + (if a i = A then s i else 0) * (y * y - x ^ 2)
      split_ifs
      --> h✝ : a i = A
      --> ⊢ rdt (g i 0) (g i 1) (r j * r j) (y * y) ≤ g i 0 * rexp (-(g i 1 * x ^ 2)) + s i * (y * y - x ^ 2)
      · apply hs
      --> h✝ : ¬a i = A  ⊢ 0 ≤ 0 + 0 * (y * y - x ^ 2)
      · simp
    have a2 : 0 ≤ e * (x ^ 2 - r j ^ 2) ^ 2 / (x ^ 2 * r j ^ 4) + Z * (y - x) ^ 2 * (y + 2 * x) / (2 * x ^ 3 * y) := by positivity
    have a3 : e * (x ^ 2 - r j ^ 2) ^ 2 / (x ^ 2 * r j ^ 4) + Z * (y - x) ^ 2 * (y + 2 * x) / (2 * x ^ 3 * y) =
        e * (1 / x ^ 2) - Z * (1 / x) + (-e / (r j * r j) ^ 2 + Z / (2 * x ^ 3)) * (y * y - x ^ 2) - (e * (2 / (r j * r j) - y * y / sqr (r j * r j)) - Z / y) := by
      unfold sqr; field_simp; /-> ⊢ e * x * (x ^ 2 - r j ^ 2) ^ 2 * y * 2 + r j ^ 4 * Z * (y - x) ^ 2 * (y + x * 2) = y * (x * r j ^ 4 * 2 * (e - x * Z) + (-(e * x ^ 3 * 2) + r j ^ 4 * Z) * (y ^ 2 - x ^ 2)) - x ^ 3 * 2 * (e * y * (r j ^ 2 * 2 - y ^ 2) - r j ^ 4 * Z) -/ ring
    unfold Rad; /-> ⊢ (e * (2 / (r j * r j) - y * y / sqr (r j * r j)) - Z / y + k + ∑ i ∈ range n, if a i = A then rdt (g i 0) (g i 1) (r j * r j) (y * y) else 0) ≤ … -/ linarith
  have b1 := (h4 j hj).1.trans (hS _ (hr j))
  --> b1 : 0 ≤ e * (1 / x ^ 2) + k + F - Z * (1 / x) + S * (r j * r j - x ^ 2)
  have b2 := (h4 j hj).2.trans (hS _ (hr _))
  --> b2 : 0 ≤ e * (1 / x ^ 2) + k + F - Z * (1 / x) + S * (r (j + 1) * r (j + 1) - x ^ 2)
  rcases le_total 0 S with q | q
  --> q : 0 ≤ S
  · have : r j * r j - x ^ 2 ≤ 0 := by nlinarith only [l, hj0]
    linarith [mul_nonpos_of_nonneg_of_nonpos q this]
  --> q : S ≤ 0
  · have : 0 ≤ r (j + 1) * r (j + 1) - x ^ 2 := by nlinarith only [u, hx]
    linarith [mul_nonpos_of_nonpos_of_nonneg q this]

lemma rad_all {n g a e m r} {Z k : ℕ → ℝ} (h : ∀ A, A < 5 → RadOK n g a A (Z A) (k A) e m r) (hr : ∀ j, 0 < r j) (hg : ∀ i, 0 ≤ g i 1)
    (hZ : ∀ A, 0 ≤ Z A) (R : ℕ → Space) (ha : ∀ i, a i < 5) (hR : ∀ i, ctr (g i) = R (a i)) (x : Space) :
    ∑ A ∈ range 5, Z A * (1 / ‖x - R A‖) ≤ ∑ A ∈ range 5, e * (1 / ‖x - R A‖ ^ 2) + ∑ A ∈ range 5, k A + ∑ i ∈ range n, gF (g i) x := by
  refine (Finset.sum_le_sum fun A hA => (h A (Finset.mem_range.1 hA)).le hr hg (hZ A) (norm_nonneg (x - R A))).trans (le_of_eq ?_)
  --> ⊢ ∑ i ∈ range 5, (e * (1 / ‖x - R i‖ ^ 2) + k i + ∑ i_1 ∈ range n, if a i_1 = i then g i_1 0 * rexp (-(g i_1 1 * ‖x - R i‖ ^ 2)) else 0) = …
  rw [Finset.sum_add_distrib, Finset.sum_add_distrib, Finset.sum_comm]
  --> ⊢ (∑ x_1 ∈ range 5, e * (1 / ‖x - R x_1‖ ^ 2) + ∑ x ∈ range 5, k x + ∑ y ∈ range n, ∑ x_1 ∈ range 5, if a y = x_1 then g y 0 * rexp (-(g y 1 * ‖x - R x_1‖ ^ 2)) else 0) = …
  simp [ha, gF, gau, hR]

def Box (n : ℕ) (g : ℕ → ℕ → ℝ) (x y z h : ℝ) : ℝ :=
  let e := fun i => bxe (g i 0) (g i 1) (x - g i 2) (y - g i 3) (z - g i 4) h
  (∑ i ∈ range n, if 0 < g i 0 then e i - e i * g i 1 * (3 * h * h) else bxn (e i) (g i 0) (g i 1) (x - g i 2) (y - g i 3) (z - g i 4) h)
    - 2 * h * (|∑ i ∈ range n, e i * g i 1 * (x - g i 2)| + |∑ i ∈ range n, e i * g i 1 * (y - g i 3)| + |∑ i ∈ range n, e i * g i 1 * (z - g i 4)|)

lemma abs_mul_le' {u h : ℝ} (x : ℝ) (p : |u| ≤ h) : -(|x| * h) ≤ x * u ∧ x * u ≤ |x| * h := by
  rw [← abs_le, abs_mul]; gcongr

lemma box_term {c a x y z h u v w : ℝ} (ha : 0 ≤ a) (hu : |u| ≤ h) (hv : |v| ≤ h) (hw : |w| ≤ h) :
    (if 0 < c then bxe c a x y z h - bxe c a x y z h * a * (3 * h * h) else bxn (bxe c a x y z h) c a x y z h)
      - 2 * (bxe c a x y z h * a * x * u + bxe c a x y z h * a * y * v + bxe c a x y z h * a * z * w) ≤ c * rexp (-(a * ((x + u) ^ 2 + (y + v) ^ 2 + (z + w) ^ 2))) := by
  have sq {u : ℝ} (p : |u| ≤ h) : u * u ≤ h * h := by nlinarith only [p, abs_nonneg u, abs_mul_abs_self u]
  simp only [bxe, bxn]
  split_ifs with p q q
  --> p : 0 < c;  q : a * (x * x + y * y + z * z) + 24 * a * h * h < 9
  --> ⊢ c * rexp (-(a * (x * x + y * y + z * z))) - c * rexp (-(a * (x * x + y * y + z * z))) * a * (3 * h * h) - 2 * (c * rexp (-(a * (x * x + y * y + z * z))) * a * x * u + c * rexp (-(a * (x * x + y * y + z * z))) * a * y * v + c * rexp (-(a * (x * x + y * y + z * z))) * a * z * w) ≤ …
  · have t := mul_le_mul_of_nonneg_left (exp_tan (a * (x * x + y * y + z * z)) (a * ((x + u) ^ 2 + (y + v) ^ 2 + (z + w) ^ 2))) p.le
    --> t : c * (rexp (-(a * (x * x + y * y + z * z))) * (1 - (a * ((x + u) ^ 2 + (y + v) ^ 2 + (z + w) ^ 2) - a * (x * x + y * y + z * z)))) ≤ c * rexp (-(a * ((x + u) ^ 2 + (y + v) ^ 2 + (z + w) ^ 2)))
    have : c * rexp (-(a * (x * x + y * y + z * z))) * a * (u * u + v * v + w * w) ≤ c * rexp (-(a * (x * x + y * y + z * z))) * a * (3 * h * h) := by
      refine mul_le_mul_of_nonneg_left ?_ (by positivity); /-> ⊢ u * u + v * v + w * w ≤ 3 * h * h -/ linarith [sq hu, sq hv, sq hw]
    linarith
  --> p : 0 < c;  q : ¬a * (x * x + y * y + z * z) + 24 * a * h * h < 9
  --> ⊢ 0 - 0 * a * (3 * h * h) - 2 * (0 * a * x * u + 0 * a * y * v + 0 * a * z * w) ≤ …
  · simp; /-> ⊢ 0 ≤ c * rexp (-(a * ((x + u) ^ 2 + (y + v) ^ 2 + (z + w) ^ 2))) -/ positivity
  --> p : ¬0 < c;  q : bxl a x y z h < 1
  --> ⊢ c * rexp (-(a * (x * x + y * y + z * z))) * (1 + 0.75 * bxl a x y z h * bxl a x y z h) - 2 * (c * rexp (-(a * (x * x + y * y + z * z))) * a * x * u + c * rexp (-(a * (x * x + y * y + z * z))) * a * y * v + c * rexp (-(a * (x * x + y * y + z * z))) * a * z * w) ≤ …
  · set l := -(2 * a * (x * u + y * v + z * w)) with dl
    have hl : |l| ≤ bxl a x y z h := by
      have : |x * u + y * v + z * w| ≤ h * (|x| + |y| + |z|) := by
        rw [abs_le]; /-> ⊢ -(h * (|x| + |y| + |z|)) ≤ x * u + y * v + z * w ∧ x * u + y * v + z * w ≤ h * (|x| + |y| + |z|) -/ constructor <;> linarith [abs_mul_le' x hu, abs_mul_le' y hv, abs_mul_le' z hw]
      rw [abs_neg, abs_mul, abs_of_nonneg (by positivity), bxl, mul_assoc _ h]; /-> ⊢ 2 * a * |x * u + y * v + z * w| ≤ 2 * a * (h * (|x| + |y| + |z|)) -/ gcongr
    have b := (abs_le.1 (Real.exp_bound (hl.trans q.le) (n := 2) (by norm_num))).2
    --> b : rexp l - ∑ m ∈ range 2, l ^ m / ↑m.factorial ≤ |l| ^ 2 * (↑(Nat.succ 2) / (↑(Nat.factorial 2) * ↑2))
    norm_num [Finset.sum_range_succ] at b
    --> b : rexp l ≤ l ^ 2 * (3 / 4) + (1 + l)
    have b2 : rexp l ≤ 1 + l + 0.75 * bxl a x y z h * bxl a x y z h := by nlinarith only [b, hl, abs_nonneg l, sq_abs l]
    have b3 : rexp (-(a * ((x + u) ^ 2 + (y + v) ^ 2 + (z + w) ^ 2))) ≤ rexp (-(a * (x * x + y * y + z * z))) * rexp l := by
      rw [← exp_add, exp_le_exp, dl]
      --> ⊢ -… ≤ -(a * (x * x + y * y + z * z)) + -(2 * a * (x * u + y * v + z * w))
      have : 0 ≤ a * (u ^ 2 + v ^ 2 + w ^ 2) := by positivity
      linarith
    have := mul_le_mul_of_nonpos_left (b3.trans (mul_le_mul_of_nonneg_left b2 (exp_pos _).le)) (not_lt.1 p)
    --> this : c * (rexp (-(a * (x * x + y * y + z * z))) * (1 + l + 0.75 * bxl a x y z h * bxl a x y z h)) ≤ c * rexp (-(a * ((x + u) ^ 2 + (y + v) ^ 2 + (z + w) ^ 2)))
    rw [dl] at this; /-> this : c * (… * (1 + -(2 * a * (x * u + y * v + z * w)) + …)) ≤ … -/ linarith
  --> p : ¬0 < c;  q : ¬bxl a x y z h < 1
  --> ⊢ c * rexp (-(a * (sqr (max (|x| - h) 0) + sqr (max (|y| - h) 0) + sqr (max (|z| - h) 0)))) - 2 * (0 * a * x * u + 0 * a * y * v + 0 * a * z * w) ≤ …
  · have k (x : ℝ) {u : ℝ} (p : |u| ≤ h) : sqr (max (|x| - h) 0) ≤ (x + u) ^ 2 := by
      rw [sqr, ← pow_two, ← sq_abs (x + u)]; gcongr
      --> ⊢ max (|x| - h) 0 ≤ |x + u|
      refine max_le ?_ (abs_nonneg _)
      --> ⊢ |x| - h ≤ |x + u|
      have := abs_sub (x + u) u; simp at this; /-> this : |x| ≤ |x + u| + |u| -/ linarith
    simp only [zero_mul, add_zero, mul_zero, sub_zero]
    --> ⊢ c * rexp (-(a * (sqr (max (|x| - h) 0) + sqr (max (|y| - h) 0) + sqr (max (|z| - h) 0)))) ≤ c * rexp (-(a * ((x + u) ^ 2 + (y + v) ^ 2 + (z + w) ^ 2)))
    refine mul_le_mul_of_nonpos_left ?_ (not_lt.1 p)
    --> ⊢ … ≤ rexp (-(a * (sqr (max (|x| - h) 0) + sqr (max (|y| - h) 0) + sqr (max (|z| - h) 0))))
    gcongr <;> apply k <;> assumption

def InB (x y z h : ℝ) (p : Space) := |p 0 - x| ≤ h ∧ |p 1 - y| ≤ h ∧ |p 2 - z| ≤ h

lemma gF_co (g : ℕ → ℝ) (p : Space) (x y z : ℝ) : gF g p = g 0 * rexp (-(g 1 * ((x - g 2 + (p 0 - x)) ^ 2 + (y - g 3 + (p 1 - y)) ^ 2 + (z - g 4 + (p 2 - z)) ^ 2))) := by
  simp [gF, gau, nsq, ctr]

lemma box_le {n g x y z h p} (hg : ∀ i, 0 ≤ g i 1) (hp : InB x y z h p) : Box n g x y z h ≤ ∑ i ∈ range n, gF (g i) p := by
  simp only [gF_co _ p x y z]
  --> ⊢ Box n g x y z h ≤ ∑ x_1 ∈ range n, g x_1 0 * rexp (-(g x_1 1 * ((x - g x_1 2 + (p.ofLp 0 - x)) ^ 2 + (y - g x_1 3 + (p.ofLp 1 - y)) ^ 2 + (z - g x_1 4 + (p.ofLp 2 - z)) ^ 2)))
  refine le_trans ?_ (Finset.sum_le_sum fun i _ => box_term (hg i) hp.1 hp.2.1 hp.2.2)
  rw [Finset.sum_sub_distrib, ← Finset.mul_sum, Finset.sum_add_distrib, Finset.sum_add_distrib, ← Finset.sum_mul, ← Finset.sum_mul, ← Finset.sum_mul]
  refine sub_le_sub_left ?_ _
  beta_reduce
  have k (a b c : ℝ) : 2 * (a * (p 0 - x) + b * (p 1 - y) + c * (p 2 - z)) ≤ 2 * h * (|a| + |b| + |c|) := by
    linarith [abs_mul_le' a hp.1, abs_mul_le' b hp.2.1, abs_mul_le' c hp.2.2]
  apply k

lemma out_le {g : ℕ → ℝ} {x y z h p} (hg : 0 ≤ g 1) (hp : ¬InB x y z h p) : bxo (g 0) (g 1) (x - g 2) (y - g 3) (z - g 4) h ≤ gF g p := by
  rw [gF_co g p x y z, bxo]
  --> ⊢ (if 0 < g 0 then if 0 < g 1 then 0 else g 0 else g 0 * rexp (-(g 1 * sqr (max (h - (|x - g 2| + |y - g 3| + |z - g 4|)) 0)))) ≤ g 0 * rexp (-(g 1 * ((x - g 2 + (p.ofLp 0 - x)) ^ 2 + (y - g 3 + (p.ofLp 1 - y)) ^ 2 + (z - g 4 + (p.ofLp 2 - z)) ^ 2)))
  split_ifs with a b
  --> a : 0 < g 0;  b : 0 < g 1
  --> ⊢ 0 ≤ g 0 * rexp (-(g 1 * ((x - g 2 + (p.ofLp 0 - x)) ^ 2 + (y - g 3 + (p.ofLp 1 - y)) ^ 2 + (z - g 4 + (p.ofLp 2 - z)) ^ 2)))
  · positivity
  --> a : 0 < g 0;  b : ¬0 < g 1
  --> ⊢ g 0 ≤ g 0 * rexp (-(g 1 * ((x - g 2 + (p.ofLp 0 - x)) ^ 2 + (y - g 3 + (p.ofLp 1 - y)) ^ 2 + (z - g 4 + (p.ofLp 2 - z)) ^ 2)))
  · simp [le_antisymm (not_lt.1 b) hg]
  --> a : ¬0 < g 0
  --> ⊢ g 0 * rexp (-(g 1 * sqr (max (h - (|x - g 2| + |y - g 3| + |z - g 4|)) 0))) ≤ g 0 * rexp (-(g 1 * ((x - g 2 + (p.ofLp 0 - x)) ^ 2 + (y - g 3 + (p.ofLp 1 - y)) ^ 2 + (z - g 4 + (p.ofLp 2 - z)) ^ 2)))
  refine mul_le_mul_of_nonpos_left ?_ (not_lt.1 a)
  --> ⊢ … ≤ rexp (-(g 1 * sqr (max (h - (|x - g 2| + |y - g 3| + |z - g 4|)) 0)))
  gcongr
  --> ⊢ … ≤ (x - g 2 + (p.ofLp 0 - x)) ^ 2 + (y - g 3 + (p.ofLp 1 - y)) ^ 2 + (z - g 4 + (p.ofLp 2 - z)) ^ 2
  unfold InB at hp
  --> hp : ¬(|p.ofLp 0 - x| ≤ h ∧ |p.ofLp 1 - y| ≤ h ∧ |p.ofLp 2 - z| ≤ h)
  generalize x - g 2 = X, y - g 3 = Y, z - g 4 = Z, p 0 - x = u, p 1 - y = v, p 2 - z = w at *
  --> X Y Z u v w : ℝ;  hp : ¬(|u| ≤ h ∧ |v| ≤ h ∧ |w| ≤ h)
  --> ⊢ sqr (max (h - (|X| + |Y| + |Z|)) 0) ≤ (X + u) ^ 2 + (Y + v) ^ 2 + (Z + w) ^ 2
  have k {x u s : ℝ} (p : ¬|u| ≤ h) (q : |x| ≤ s) : sqr (max (h - s) 0) ≤ (x + u) ^ 2 := by
    rw [sqr, ← pow_two, ← sq_abs (x + u)]; gcongr
    --> ⊢ max (h - s) 0 ≤ |x + u|
    refine max_le ?_ (abs_nonneg _)
    --> ⊢ h - s ≤ |x + u|
    have := abs_sub (x + u) x; simp at this; /-> this : |u| ≤ |x + u| + |x| -/ linarith
  have := abs_nonneg X; have := abs_nonneg Y; have := abs_nonneg Z
  --> this✝¹ : 0 ≤ |X|;  this✝ : 0 ≤ |Y|;  this : 0 ≤ |Z|
  have := sq_nonneg (X + u); have := sq_nonneg (Y + v); have := sq_nonneg (Z + w)
  --> this✝¹ : 0 ≤ (X + u) ^ 2;  this✝ : 0 ≤ (Y + v) ^ 2;  this : 0 ≤ (Z + w) ^ 2
  simp only [not_and_or] at hp
  --> hp : ¬|u| ≤ h ∨ ¬|v| ≤ h ∨ ¬|w| ≤ h
  rcases hp with q | q | q
  --> q : ¬|u| ≤ h
  · linarith [k (x := X) (s := |X| + |Y| + |Z|) q (by linarith)]
  --> q : ¬|v| ≤ h
  · linarith [k (x := Y) (s := |X| + |Y| + |Z|) q (by linarith)]
  --> q : ¬|w| ≤ h
  · linarith [k (x := Z) (s := |X| + |Y| + |Z|) q (by linarith)]

lemma oct_ok {n g} (hg : ∀ i, 0 ≤ g i 1) (ok : ℕ → ℝ → ℝ → ℝ → ℝ → ℕ)
    (hk : ∀ d x y z h, ok d x y z h = if 0 < Box n g x y z h then 0 else if d = 0 then 1 else
      ∑ j ∈ range 8, ok (d - 1) (x + pmh (j / 4) h) (y + pmh (j / 2) h) (z + pmh j h) (h / 2))
    {d x y z h} (h1 : ok d x y z h = 0) (h2 : 0 ≤ ∑ i ∈ range n, bxo (g i 0) (g i 1) (x - g i 2) (y - g i 3) (z - g i 4) h) (p) :
    0 ≤ ∑ i ∈ range n, gF (g i) p := by
  by_cases hp : InB x y z h p
  swap
  --> hp : ¬InB x y z h p
  · exact h2.trans (Finset.sum_le_sum fun i _ => out_le (hg i) hp)
  --> hp : InB x y z h p
  clear h2
  induction d using Nat.strong_induction_on generalizing x y z h with | _ d ih
  --> ih : ∀ m < d, ∀ {x y z h : ℝ}, ok m x y z h = 0 → InB x y z h p → 0 ≤ ∑ i ∈ range n, gF (g i) p
  rw [hk] at h1
  --> h1 : (if 0 < Box n g x y z h then 0 else if d = 0 then 1 else ∑ j ∈ range 8, ok (d - 1) (x + pmh (j / 4) h) (y + pmh (j / 2) h) (z + pmh j h) (h / 2)) = 0
  split_ifs at h1 with a b
  --> a : 0 < Box n g x y z h;  h1 : 0 = 0
  · exact a.le.trans (box_le hg hp)
  --> a : ¬0 < Box n g x y z h;  b : ¬d = 0
  --> h1 : ∑ j ∈ range 8, ok (d - 1) (x + pmh (j / 4) h) (y + pmh (j / 2) h) (z + pmh j h) (h / 2) = 0
  have k {u x : ℝ} (q : |u - x| ≤ h) : ∃ b < 2, ∀ j, j % 2 = b → |u - (x + pmh j h)| ≤ h / 2 := by
    rw [abs_le] at q
    --> q : -h ≤ u - x ∧ u - x ≤ h
    rcases le_total x u with r | r
    --> r : x ≤ u
    · refine ⟨0, by omega, fun j hj => ?_⟩
      --> j : ℕ;  hj : j % 2 = 0
      rw [pmh, if_pos hj, abs_le]; /-> ⊢ -(h / 2) ≤ u - (x + h / 2) ∧ u - (x + h / 2) ≤ h / 2 -/ constructor <;> linarith
    --> r : u ≤ x
    · refine ⟨1, by omega, fun j hj => ?_⟩
      --> j : ℕ;  hj : j % 2 = 1
      rw [pmh, if_neg (by omega), abs_le]; /-> ⊢ -(h / 2) ≤ u - (x + -(h / 2)) ∧ u - (x + -(h / 2)) ≤ h / 2 -/ constructor <;> linarith
  obtain ⟨a1, b1, c1⟩ := k hp.1
  --> a1 : ℕ;  b1 : a1 < 2;  c1 : ∀ (j : ℕ), j % 2 = a1 → |p.ofLp 0 - (x + pmh j h)| ≤ h / 2
  obtain ⟨a2, b2, c2⟩ := k hp.2.1
  --> a2 : ℕ;  b2 : a2 < 2;  c2 : ∀ (j : ℕ), j % 2 = a2 → |p.ofLp 1 - (y + pmh j h)| ≤ h / 2
  obtain ⟨a3, b3, c3⟩ := k hp.2.2
  --> a3 : ℕ;  b3 : a3 < 2;  c3 : ∀ (j : ℕ), j % 2 = a3 → |p.ofLp 2 - (z + pmh j h)| ≤ h / 2
  exact ih (d - 1) (by omega) (Finset.sum_eq_zero_iff.1 h1 (4 * a1 + 2 * a2 + a3) (by simp; omega)) ⟨c1 _ (by omega), c2 _ (by omega), c3 _ (by omega)⟩

end

noncomputable section
open MeasureTheory Real Filter Topology
open Numerics (p32 psd)
open Finset (range)

def QF (n : ℕ) (m : ℕ → ℕ → ℝ) (x : ℕ → ℝ) : ℝ := ∑ i ∈ range n, ∑ j ∈ range n, x i * m i j * x j
lemma sum_cg {V : Type*} [AddCommMonoid V] {n} {f g : ℕ → V} (h : ∀ i < n, f i = g i) : ∑ i ∈ range n, f i = ∑ i ∈ range n, g i :=
  Finset.sum_congr rfl fun i hi => h i (Finset.mem_range.1 hi)
lemma psd_QF {n m} (h : psd n m) (x) : 0 ≤ QF n m x := h x
lemma QF_add (n a b x) : QF n (fun i j => a i j + b i j) x = QF n a x + QF n b x := by
  simp only [QF, mul_add, add_mul, Finset.sum_add_distrib]
lemma QF_sub (n a b x) : QF n (fun i j => a i j - b i j) x = QF n a x - QF n b x := by
  simp only [QF, mul_sub, sub_mul, Finset.sum_sub_distrib]
lemma QF_mul (n) (c : ℝ) (a x) : QF n (fun i j => c * a i j) x = c * QF n a x := by
  simp only [QF, Finset.mul_sum]; exact sum_cg fun i _ => sum_cg fun j _ => by ring
lemma QF_div (n) (c : ℝ) (a x) : QF n (fun i j => a i j / c) x = QF n a x / c := by
  simp only [div_eq_inv_mul, QF_mul]
lemma QF_diag (n) (d : ℕ → ℝ) (x) : QF n (fun i j => if i = j then d i else 0) x = ∑ i ∈ range n, d i * x i ^ 2 :=
  sum_cg fun i hi => by simp [hi]; ring
lemma QF_cg {n a b x y} (h : ∀ i < n, ∀ j < n, a i j = b i j) (k : ∀ i < n, x i = y i) : QF n a x = QF n b y :=
  sum_cg fun i hi => sum_cg fun j hj => by rw [h i hi j hj, k i hi, k j hj]
lemma sum_lt {V : Type*} [AddCommMonoid V] {n m} (h : m ≤ n) (f : ℕ → V) : ∑ i ∈ range n, (if i < m then f i else 0) = ∑ i ∈ range m, f i := by
  rw [← Finset.sum_filter]; congr 1; ext i; simp; omega
lemma sum_mid {n m k} (h : m + k ≤ n) (f : ℕ → ℝ) : ∑ i ∈ range n, (if m ≤ i ∧ i < m + k then f i else 0) = ∑ i ∈ range k, f (m + i) := by
  rw [← Finset.sum_filter, show (range n).filter _ = Finset.Ico m (m + k) by ext i; simp; omega, Finset.sum_Ico_eq_sum_range]; simp
lemma QF_blk {n m k} (h : m + k ≤ n) (a : ℕ → ℕ → ℝ) (x) :
    QF n (fun i j => if m ≤ i ∧ i < m + k then if m ≤ j ∧ j < m + k then a i j else 0 else 0) x = QF k (fun i j => a (m + i) (m + j)) fun i => x (m + i) := by
  simp only [QF, mul_ite, ite_mul, mul_zero, zero_mul, Finset.sum_ite_irrel, Finset.sum_const_zero, sum_mid h]

section
variable {V W : Type*} [AddCommGroup V] [Module ℝ V] [AddCommGroup W] [Module ℝ W]
def LC (n : ℕ) (c : ℕ → ℝ) (f : ℕ → V) : V := ∑ i ∈ range n, c i • f i
lemma LC_map (A : V →ₗ[ℝ] W) (n c f) : A (LC n c f) = LC n c fun i => A (f i) := by simp [LC]
lemma LC_l (B : V →ₗ[ℝ] W →ₗ[ℝ] ℝ) (n c f g) : B (LC n c f) g = ∑ i ∈ range n, c i * B (f i) g := by simp [LC]
lemma LC_r (B : V →ₗ[ℝ] ℝ) (n c f) : B (LC n c f) = ∑ i ∈ range n, c i * B (f i) := by simp [LC]
lemma LC_QF (B : V →ₗ[ℝ] W →ₗ[ℝ] ℝ) (n c f g) : B (LC n c f) (LC n c g) = QF n (fun i j => B (f i) (g j)) c := by
  rw [LC_l]; simp only [LC_r, Finset.mul_sum]; /-> ⊢ ∑ x ∈ range n, ∑ i ∈ range n, c x * (c i * (B (f x)) (g i)) = QF n (fun i j => (B (f i)) (g j)) c -/ exact sum_cg fun i _ => sum_cg fun j _ => by ring
lemma LC_cg {n c d} {f g : ℕ → V} (h : ∀ i < n, c i = d i) (k : ∀ i < n, f i = g i) : LC n c f = LC n d g :=
  sum_cg fun i hi => by rw [h i hi, k i hi]
lemma proj_ex (B : V →ₗ[ℝ] V →ₗ[ℝ] ℝ) (hs : ∀ x y, B x y = B y x) (hp : ∀ x, 0 ≤ B x x) (f : ℕ → V) (n : ℕ) :
    ∀ ψ, ∃ c ρ, ψ = LC n c f + ρ ∧ ∀ i < n, B (f i) ρ = 0 := by
  induction n with
  --> ⊢ ∀ (ψ : V), ∃ c ρ, ψ = LC 0 c f + ρ ∧ ∀ i < 0, (B (f i)) ρ = 0
  | zero => intro ψ; /-> ψ : V -/ exact ⟨0, ψ, by simp [LC], by simp⟩
  | succ n ih =>
    --> ih : ∀ (ψ : V), ∃ c ρ, ψ = LC n c f + ρ ∧ ∀ i < n, (B (f i)) ρ = 0
    --> ⊢ ∀ (ψ : V), ∃ c ρ, ψ = LC (n + 1) c f + ρ ∧ ∀ i < n + 1, (B (f i)) ρ = 0
    intro ψ
    --> ψ : V
    obtain ⟨c, ρ, e1, o1⟩ := ih ψ
    --> c : ℕ → ℝ;  ρ : V;  e1 : ψ = LC n c f + ρ;  o1 : ∀ i < n, (B (f i)) ρ = 0
    obtain ⟨d, w, e2, o2⟩ := ih (f n)
    --> d : ℕ → ℝ;  w : V;  e2 : f n = LC n d f + w;  o2 : ∀ i < n, (B (f i)) w = 0
    obtain ⟨t, ht⟩ : ∃ t, B w ρ = t * B w w := by
      by_cases h : B w w = 0
      --> h : (B w) w = 0
      · refine ⟨0, ?_⟩
        --> ⊢ (B w) ρ = 0 * (B w) w
        rw [zero_mul]; by_contra k
        --> k : ¬(B w) ρ = 0  ⊢ False
        have := hp (ρ - ((B ρ ρ + 1) / B w ρ) • w)
        --> this : 0 ≤ (B (ρ - (((B ρ) ρ + 1) / (B w) ρ) • w)) (ρ - (((B ρ) ρ + 1) / (B w) ρ) • w)
        simp [h, hs ρ w, k] at this
        --> this : (B ρ) ρ + 1 ≤ -1
        linarith [hp ρ]
      --> h : ¬(B w) w = 0
      · exact ⟨B w ρ / B w w, by simp [h]⟩
    have o3 : ∀ i < n, B (f i) (ρ - t • w) = 0 := fun i hi => by simp [o1 i hi, o2 i hi]
    refine ⟨fun i => if i < n then c i - t * d i else t, ρ - t • w, ?_, fun i hi => ?_⟩
    --> ⊢ ψ = LC (n + 1) (fun i => if i < n then c i - t * d i else t) f + (ρ - t • w)
    · have : LC (n + 1) (fun i => if i < n then c i - t * d i else t) f = LC n c f - t • LC n d f + t • f n := by
        simp only [LC, Finset.sum_range_succ, lt_irrefl, if_false, Finset.smul_sum, ← Finset.sum_sub_distrib]
        --> ⊢ ∑ x ∈ range n, (if x < n then c x - t * d x else t) • f x + t • f n = ∑ x ∈ range n, (c x • f x - t • d x • f x) + t • f n
        congr 1; /-> ⊢ ∑ x ∈ range n, (if x < n then c x - t * d x else t) • f x = ∑ x ∈ range n, (c x • f x - t • d x • f x) -/ exact sum_cg fun i hi => by simp [hi, sub_smul, mul_smul]
      rw [this, e1, e2]; /-> ⊢ LC n c f + ρ = LC n c f - t • LC n d f + t • (LC n d f + w) + (ρ - t • w) -/ module
    --> i : ℕ;  hi : i < n + 1  ⊢ (B (f i)) (ρ - t • w) = 0
    · rcases Nat.lt_succ_iff_lt_or_eq.1 hi with h | rfl
      --> h : i < n
      · exact o3 i h
      --> ih : ∀ (ψ : V), ∃ c ρ, ψ = LC i c f + ρ ∧ ∀ i_1 < i, (B (f i_1)) ρ = 0;  e1 : ψ = LC i c f + ρ
      --> o1 : ∀ i_1 < i, (B (f i_1)) ρ = 0;  e2 : f i = LC i d f + w;  o2 : ∀ i_1 < i, (B (f i_1)) w = 0
      --> o3 : ∀ i_1 < i, (B (f i_1)) (ρ - t • w) = 0;  hi : i < i + 1
      · rw [e2, map_add, LinearMap.add_apply, LC_l, sum_cg (g := 0) fun j hj => by simp only [o3 j hj, mul_zero]; /-> j : ℕ;  hj : j < i  ⊢ 0 = 0 j -/ rfl]
        --> ⊢ ∑ i ∈ range i, 0 i + (B w) (ρ - t • w) = 0
        simp [ht]
end

def GS (n : ℕ) (g : ℕ → ℕ → ℝ) (x : Space) : ℝ := ∑ i ∈ range n, gF (g i) x
lemma GS_tg (n) {g : ℕ → ℕ → ℝ} (h : ∀ i, 0 ≤ g i 1) : TG (GS n g) := Function.HasTemperateGrowth.sum fun i _ => gF_tg (h i)
lemma SS.sum_ap {ι} (s : Finset ι) (f : ι → SS) (x) : (∑ i ∈ s, f i) x = ∑ i ∈ s, f i x := by
  classical
  induction s using Finset.induction_on with
  | empty => simp
  | insert a s h ih => simp only [Finset.sum_insert h, ← ih]; rfl
lemma LC_ap (n c) (f : ℕ → SS) (x) : LC n c f x = ∑ i ∈ range n, c i * f i x := by rw [LC, SS.sum_ap]; rfl
lemma mulS_GS (n) {g : ℕ → ℕ → ℝ} (h : ∀ i, 0 ≤ g i 1) (f) : mulS (GS n g) f = ∑ i ∈ range n, mulS (gF (g i)) f := by
  ext x; /-> x : Space  ⊢ ((mulS (GS n g)) f) x = (∑ i ∈ range n, (mulS (gF (g i))) f) x -/ simp only [mulS_apply (GS_tg n h), SS.sum_ap, mulS_apply (gF_tg (h _)), GS, Finset.sum_mul]
def PW (W : Space → ℝ) (f : SS) : ℝ := ∫ x, W x * (f x * f x)
lemma Adm.add {A B} (a : Adm A) (b : Adm B) : Adm fun x => A x + B x := fun f g => by
  --> ⊢ Integrable (fun x => (fun x => A x + B x) x * (f x * g x)) volume
  simp only [add_mul]; /-> ⊢ Integrable (fun x => A x * (f x * g x) + B x * (f x * g x)) volume -/ exact (a f g).add (b f g)
lemma Adm.mul {A} (a : Adm A) (c : ℝ) : Adm fun x => c * A x := fun f g => by
  --> ⊢ Integrable (fun x => (fun x => c * A x) x * (f x * g x)) volume
  simp only [mul_assoc]; /-> ⊢ Integrable (fun x => c * (A x * (f x * g x))) volume -/ exact (a f g).const_mul c
lemma Adm.sum {A : ℕ → _} (a : ∀ i, Adm (A i)) (n) : Adm fun x => ∑ i ∈ range n, A i x := fun f g => by
  --> ⊢ Integrable (fun x => (fun x => ∑ i ∈ range n, A i x) x * (f x * g x)) volume
  simp only [Finset.sum_mul]; /-> ⊢ Integrable (fun x => ∑ i ∈ range n, A i x * (f x * g x)) volume -/ exact integrable_finsetSum _ fun i _ => a i f g
lemma PW_add {A B} (a : Adm A) (b : Adm B) (f) : PW (fun x => A x + B x) f = PW A f + PW B f := by
  simp only [PW, add_mul]; /-> ⊢ ∫ (x : Space), A x * (f x * f x) + B x * (f x * f x) = (∫ (x : Space), A x * (f x * f x)) + ∫ (x : Space), B x * (f x * f x) -/ exact integral_add (a f f) (b f f)
lemma PW_mul (A) (c : ℝ) (f) : PW (fun x => c * A x) f = c * PW A f := by
  simp only [PW, mul_assoc, integral_const_mul]
lemma PW_sum {A : ℕ → _} (a : ∀ i, Adm (A i)) (n f) : PW (fun x => ∑ i ∈ range n, A i x) f = ∑ i ∈ range n, PW (A i) f := by
  simp only [PW, Finset.sum_mul]; /-> ⊢ ∫ (x : Space), ∑ i ∈ range n, A i x * (f x * f x) = ∑ i ∈ range n, ∫ (x : Space), A i x * (f x * f x) -/ exact integral_finsetSum _ fun i _ => a i f f
lemma PW_le {A B} (a : Adm A) (b : Adm B) (h : ∀ x, A x ≤ B x) (f) : PW A f ≤ PW B f :=
  integral_mono (a f f) (b f f) fun x => mul_le_mul_of_nonneg_right (h x) (mul_self_nonneg _)
lemma PW_nn {A} (h : ∀ x, 0 ≤ A x) (f) : 0 ≤ PW A f := integral_nonneg fun x => mul_nonneg (h x) (mul_self_nonneg _)
lemma PW_ip {W} (h : TG W) (f) : PW W f = ip (mulS W f) f := (ip_mulS h f f).symm
lemma mulS_comm {W} (h : TG W) (f g) : ip (mulS W f) g = ip (mulS W g) f := by simp only [ip_mulS h, mul_comm (f _)]

lemma cover_le {n} {G : ℕ → ℕ → ℝ} {θ} (h0 : ∀ j, 0 < G j 0) (h1 : ∀ j, 0 < G j 1) (h : ∀ x, ∑ j ∈ range n, (G j 1)⁻¹ * gF (G j) x ≤ θ) (f : SS) :
    PW (GS n G) f ≤ ∑ j ∈ range n, ip (gS (G j)) f ^ 2 / Tch (G j) 0 + θ * TT f f := by
  have a j : Adm (gF (G j)) := adm_tg (gF_tg (h1 j).le)
  have e j : PW (gF (G j)) f ≤ ip (gS (G j)) f ^ 2 / Tch (G j) 0 + 1 / 2 * ∑ k, PW (fun x => (G j 1)⁻¹ * gF (G j) x) (pd k f) := by
    have := mul_le_mul_of_nonneg_left (poin (h1 j) (ctr (G j)) f) (h0 j).le
    --> this : G j 0 * ∫ (x : Space), gau (G j 1) (ctr (G j)) x * (f x * f x) ≤ G j 0 * ((∫ (x : Space), gau (G j 1) (ctr (G j)) x * f x) ^ 2 / p32 (π / G j 1) + 1 / (2 * G j 1) * ∑ k, ∫ (x : Space), gau (G j 1) (ctr (G j)) x * (((pd k) f) x * ((pd k) f) x))
    have p := h0 j; have q := h1 j; have r := p32_pos (div_pos pi_pos q)
    --> p : 0 < G j 0;  q : 0 < G j 1;  r : 0 < p32 (π / G j 1)
    simp only [PW, ip_apply, gS_apply q, gF, mul_assoc, integral_const_mul, Tch_0, ← Finset.mul_sum]
    --> ⊢ G j 0 * ∫ (a : Space), gau (G j 1) (ctr (G j)) a * (f a * f a) ≤ (G j 0 * ∫ (a : Space), gau (G j 1) (ctr (G j)) a * f a) ^ 2 / (G j 0 * p32 (π / G j 1)) + 1 / 2 * ((G j 1)⁻¹ * (G j 0 * ∑ i, ∫ (a : Space), gau (G j 1) (ctr (G j)) a * (((pd i) f) a * ((pd i) f) a)))
    refine this.trans (le_of_eq ?_); /-> ⊢ G j 0 * ((∫ (x : Space), gau (G j 1) (ctr (G j)) x * f x) ^ 2 / p32 (π / G j 1) + 1 / (2 * G j 1) * ∑ k, ∫ (x : Space), gau (G j 1) (ctr (G j)) x * (((pd k) f) x * ((pd k) f) x)) = … -/ field_simp
  have k g : ∑ j ∈ range n, PW (fun x => (G j 1)⁻¹ * gF (G j) x) g ≤ θ * ip g g := by
    rw [← PW_sum fun j => (a j).mul _]
    --> ⊢ PW (fun x => ∑ i ∈ range n, (G i 1)⁻¹ * gF (G i) x) g ≤ θ * (ip g) g
    refine (PW_le (Adm.sum (fun j => (a j).mul _) n) (adm_tg (.const θ)) h g).trans ?_
    --> ⊢ PW (fun x => θ) g ≤ θ * (ip g) g
    simp only [PW, ip_apply, integral_const_mul, le_refl]
  unfold GS; rw [PW_sum a]
  --> ⊢ ∑ i ∈ range n, PW (gF (G i)) f ≤ ∑ j ∈ range n, (ip (gS (G j))) f ^ 2 / Tch (G j) 0 + θ * (TT f) f
  refine (Finset.sum_le_sum fun j _ => e j).trans ?_
  --> ⊢ ∑ i ∈ range n, ((ip (gS (G i))) f ^ 2 / Tch (G i) 0 + 1 / 2 * ∑ k, PW (fun x => (G i 1)⁻¹ * gF (G i) x) ((pd k) f)) ≤ …
  rw [Finset.sum_add_distrib, ← Finset.mul_sum, Finset.sum_comm, TT_apply]
  --> ⊢ ∑ x ∈ range n, (ip (gS (G x))) f ^ 2 / Tch (G x) 0 + 1 / 2 * ∑ y, ∑ x ∈ range n, PW (fun x_1 => (G x 1)⁻¹ * gF (G x) x_1) ((pd y) f) ≤ … + θ * (1 / 2 * ∑ k, (ip ((pd k) f)) ((pd k) f))
  simp only [Fin.sum_univ_three]
  --> ⊢ … + 1 / 2 * (∑ x ∈ range n, PW … ((pd 0) f) + ∑ x ∈ range n, PW (fun x_1 => (G x 1)⁻¹ * gF (G x) x_1) ((pd 1) f) + ∑ x ∈ range n, PW (fun x_1 => (G x 1)⁻¹ * gF (G x) x_1) ((pd 2) f)) ≤ ∑ x ∈ range n, (ip (gS (G x))) f ^ 2 / Tch (G x) 0 + θ * (1 / 2 * ((ip ((pd 0) f)) ((pd 0) f) + (ip ((pd 1) f)) ((pd 1) f) + (ip ((pd 2) f)) ((pd 2) f)))
  linarith [k (pd 0 f), k (pd 1 f), k (pd 2 f)]

lemma one_split {U Wm Wt Wc : Space → ℝ} {ε : ℝ} (R : ℕ → Space) (hε : 0 ≤ ε) (aU : Adm U) (tm : TG Wm) (tt : TG Wt) (tc : TG Wc) (pt : ∀ x, 0 ≤ Wt x)
    (hU : ∀ x, 0 ≤ U x + ∑ A ∈ range 5, ε * (1 / ‖x - R A‖ ^ 2) + Wm x + Wt x) (hc : ∀ x, Wm x + 2 * Wt x ≤ Wc x) (u ρ : SS) (o : TT u ρ = 0) :
    (1 - 40 * ε) * (TT u u + TT ρ ρ) - ip (mulS Wm u) u - 2 * ip (mulS Wt u) u - 2 * ip (mulS Wm u) ρ - PW Wc ρ ≤ TT (u + ρ) (u + ρ) + PW U (u + ρ) := by
  have aS := Adm.sum (fun A => (adm_sq (R A)).mul ε) 5
  --> aS : Adm fun x => ∑ i ∈ range 5, ε * (1 / ‖x - R i‖ ^ 2)
  have h1 := PW_nn hU (u + ρ)
  --> h1 : 0 ≤ PW (fun x => U x + ∑ A ∈ range 5, ε * (1 / ‖x - R A‖ ^ 2) + Wm x + Wt x) (u + ρ)
  rw [PW_add ((aU.add aS).add (adm_tg tm)) (adm_tg tt), PW_add (aU.add aS) (adm_tg tm), PW_add aU aS, PW_sum fun A => (adm_sq (R A)).mul ε] at h1
  --> h1 : 0 ≤ PW U (u + ρ) + ∑ i ∈ range 5, PW (fun x => ε * (1 / ‖x - R i‖ ^ 2)) (u + ρ) + PW Wm (u + ρ) + PW Wt (u + ρ)
  have h2 : ∑ A ∈ range 5, PW (fun x => ε * (1 / ‖x - R A‖ ^ 2)) (u + ρ) ≤ ∑ A ∈ range 5, ε * (8 * TT (u + ρ) (u + ρ)) :=
    Finset.sum_le_sum fun A _ => by rw [PW_mul]; /-> A : ℕ;  x✝ : A ∈ range 5  ⊢ ε * PW (fun x => 1 / ‖x - R A‖ ^ 2) (u + ρ) ≤ ε * (8 * (TT (u + ρ)) (u + ρ)) -/ exact mul_le_mul_of_nonneg_left (hardy _ _).2 hε
  have h3 := PW_nn pt (u - ρ)
  --> h3 : 0 ≤ PW Wt (u - ρ)
  have h4 := PW_le ((adm_tg tm).add ((adm_tg tt).mul 2)) (adm_tg tc) hc ρ
  --> h4 : PW (fun x => Wm x + 2 * Wt x) ρ ≤ PW Wc ρ
  rw [PW_add (adm_tg tm) ((adm_tg tt).mul 2), PW_mul] at h4
  --> h4 : PW Wm ρ + 2 * PW Wt ρ ≤ PW Wc ρ
  have o' := (TT_comm ρ u).trans o
  --> o' : (TT ρ) u = 0
  simp only [PW_ip tm, PW_ip tt, map_add, map_sub, LinearMap.add_apply, LinearMap.sub_apply, mulS_comm tm ρ u, o, o', Finset.sum_const, Finset.card_range, nsmul_eq_mul] at h1 h2 h3 h4 ⊢
  --> h1 : 0 ≤ … + ((ip ((mulS Wm) u)) u + (ip ((mulS Wm) u)) ρ + ((ip ((mulS Wm) u)) ρ + (ip ((mulS Wm) ρ)) ρ)) + ((ip ((mulS Wt) u)) u + (ip ((mulS Wt) ρ)) u + ((ip ((mulS Wt) u)) ρ + (ip ((mulS Wt) ρ)) ρ))
  --> h2 : … ≤ ↑5 * (ε * (8 * ((TT u) u + 0 + (0 + (TT ρ) ρ))))
  --> h3 : 0 ≤ (ip ((mulS Wt) u)) u - (ip ((mulS Wt) ρ)) u - ((ip ((mulS Wt) u)) ρ - (ip ((mulS Wt) ρ)) ρ)
  --> h4 : (ip ((mulS Wm) ρ)) ρ + 2 * (ip ((mulS Wt) ρ)) ρ ≤ PW Wc ρ
  --> ⊢ … ≤ (TT u) u + 0 + (0 + (TT ρ) ρ) + PW U (u + ρ)
  push_cast at h2
  --> h2 : ∑ A ∈ range 5, PW (fun x => ε * (1 / ‖x - R A‖ ^ 2)) (u + ρ) ≤ 5 * (ε * (8 * ((TT u) u + 0 + (0 + (TT ρ) ρ))))
  linarith

def DP (N : ℕ) (χ : ℕ → SS) : SS →ₗ[ℝ] SS →ₗ[ℝ] ℝ := DF - ∑ j ∈ range N, (LinearMap.mul ℝ ℝ).compl₁₂ (ip.flip (χ j)) (ip.flip (χ j))
lemma DP_apply (N χ r s) : DP N χ r s = DF r s - ∑ j ∈ range N, ip r (χ j) * ip s (χ j) := by simp [DP]
lemma dual_perp {N} {χ : ℕ → SS} (hX : psd N fun i j => (if i = j then 1 else 0) - TT (χ i) (χ j)) {ρ} (o : ∀ j, TT (χ j) ρ = 0) {δ} (hδ : 0 < δ) (r) :
    2 * ip r ρ ≤ δ * TT ρ ρ + DP N χ r r / δ := by
  have h1 := psd_QF hX fun j => ip r (χ j)
  --> h1 : 0 ≤ QF N (fun i j => (if i = j then 1 else 0) - (TT (χ i)) (χ j)) fun j => (ip r) (χ j)
  rw [QF_sub, QF_diag, ← LC_QF] at h1
  --> h1 : 0 ≤ ∑ i ∈ range N, 1 * (ip r) (χ i) ^ 2 - (TT (LC N (fun j => (ip r) (χ j)) χ)) (LC N (fun j => (ip r) (χ j)) χ)
  have h2 := dual_ineq r (δ • ρ + LC N (fun j => ip r (χ j)) χ)
  --> h2 : 2 * (ip r) (δ • ρ + LC N (fun j => (ip r) (χ j)) χ) ≤ (DF r) r + (TT (δ • ρ + LC N (fun j => (ip r) (χ j)) χ)) (δ • ρ + LC N (fun j => (ip r) (χ j)) χ)
  have h3 : TT (LC N (fun j => ip r (χ j)) χ) ρ = 0 := by simp [LC_l, o]
  simp only [map_add, map_smul, LinearMap.add_apply, LinearMap.smul_apply, TT_comm ρ (LC _ _ _), h3, LC_r (ip r), smul_eq_mul, one_mul, sq] at h1 h2
  --> h1 : 0 ≤ ∑ x ∈ range N, (ip r) (χ x) * (ip r) (χ x) - …
  --> h2 : 2 * (δ * (ip r) ρ + ∑ i ∈ range N, (ip r) (χ i) * (ip r) (χ i)) ≤ (DF r) r + (δ * (δ * (TT ρ) ρ + 0) + (δ * 0 + (TT (LC N (fun j => (ip r) (χ j)) χ)) (LC N (fun j => (ip r) (χ j)) χ)))
  rw [DP_apply, ← sub_le_iff_le_add', le_div_iff₀ hδ]; /-> ⊢ (2 * (ip r) ρ - δ * (TT ρ) ρ) * δ ≤ (DF r) r - ∑ j ∈ range N, (ip r) (χ j) * (ip r) (χ j) -/ linarith

lemma cover_psd {n} {G : ℕ → SS} {m : ℕ → ℝ} (hm : ∀ j, 0 < m j) {l} (hl : 0 < l) (D : SS →ₗ[ℝ] SS →ₗ[ℝ] ℝ) {ρ} (hD : ∀ r, 2 * ip r ρ ≤ l * TT ρ ρ + D r r / l)
    (h : psd n fun i j => (if i = j then m i else 0) - D (G i) (G j) / l) : ∑ j ∈ range n, ip (G j) ρ ^ 2 / m j ≤ l * TT ρ ρ := by
  have h1 := psd_QF h fun j => ip (G j) ρ / m j
  --> h1 : 0 ≤ QF n (fun i j => (if i = j then m i else 0) - (D (G i)) (G j) / l) fun j => (ip (G j)) ρ / m j
  rw [QF_sub, QF_diag, QF_div, ← LC_QF, sum_cg (g := fun j => ip (G j) ρ ^ 2 / m j) fun j _ => by have := hm j; field_simp] at h1
  --> h1 : 0 ≤ ∑ i ∈ range n, (ip (G i)) ρ ^ 2 / m i - (D (LC n (fun j => (ip (G j)) ρ / m j) G)) (LC n (fun j => (ip (G j)) ρ / m j) G) / l
  have h2 := hD (LC n (fun j => ip (G j) ρ / m j) G)
  --> h2 : 2 * (ip (LC n (fun j => (ip (G j)) ρ / m j) G)) ρ ≤ l * (TT ρ) ρ + (D (LC n (fun j => (ip (G j)) ρ / m j) G)) (LC n (fun j => (ip (G j)) ρ / m j) G) / l
  rw [LC_l ip, sum_cg (g := fun j => ip (G j) ρ ^ 2 / m j) fun j _ => by ring] at h2
  --> h2 : 2 * ∑ i ∈ range n, (ip (G i)) ρ ^ 2 / m i ≤ …
  linarith

lemma QF_ext {n M} {Q Dm : ℕ → ℕ → ℝ} {Q1 : ℕ → ℕ → ℝ} (h1 : ∀ a j, Q1 a j = Q a j + ∑ p ∈ range M, Q a (n + p) * Dm p j)
    (h : ∀ x, 0 ≤ QF n (fun i j => Q1 i j + ∑ p ∈ range M, Q1 (n + p) j * Dm p i) x) (x : ℕ → ℝ) : ∃ z : ℕ → ℝ, (∀ i < n, z i = x i) ∧ 0 ≤ QF (n + M) Q z := by
  let z a := if a < n then x a else ∑ i ∈ range n, Dm (a - n) i * x i
  have k (f : ℕ → ℝ) : ∑ a ∈ range (n + M), f a * z a = ∑ i ∈ range n, (f i + ∑ p ∈ range M, f (n + p) * Dm p i) * x i := by
    simp only [Finset.sum_range_add, add_mul, Finset.sum_add_distrib, Finset.sum_mul]
    --> ⊢ ∑ a ∈ range n, f a * z a + ∑ x ∈ range M, f (n + x) * z (n + x) = ∑ x_1 ∈ range n, f x_1 * x x_1 + ∑ x_1 ∈ range n, ∑ i ∈ range M, f (n + i) * Dm i x_1 * x x_1
    congr 1
    --> ⊢ ∑ a ∈ range n, f a * z a = ∑ x_1 ∈ range n, f x_1 * x x_1
    · exact sum_cg fun i hi => by simp [z, hi]
    --> ⊢ ∑ x ∈ range M, f (n + x) * z (n + x) = ∑ x_1 ∈ range n, ∑ i ∈ range M, f (n + i) * Dm i x_1 * x x_1
    · rw [Finset.sum_comm]; /-> ⊢ ∑ x ∈ range M, f (n + x) * z (n + x) = ∑ y ∈ range M, ∑ x_1 ∈ range n, f (n + y) * Dm y x_1 * x x_1 -/ simp [z, Finset.mul_sum, mul_assoc]
  refine ⟨z, fun i hi => if_pos hi, (h x).trans (le_of_eq ?_)⟩
  --> ⊢ QF n (fun i j => Q1 i j + ∑ p ∈ range M, Q1 (n + p) j * Dm p i) x = QF (n + M) Q z
  have e : QF (n + M) Q z = ∑ j ∈ range n, (∑ a ∈ range (n + M), Q1 a j * z a) * x j := by
    simp only [Finset.sum_mul]; rw [Finset.sum_comm]
    --> ⊢ QF (n + M) Q z = ∑ y ∈ range (n + M), ∑ x_1 ∈ range n, Q1 y x_1 * z y * x x_1
    refine sum_cg fun a _ => ?_
    --> a : ℕ;  x✝ : a < n + M
    --> ⊢ ∑ j ∈ range (n + M), z a * Q a j * z j = ∑ x_1 ∈ range n, Q1 a x_1 * z a * x x_1
    simp only [mul_comm _ (z a), mul_assoc, ← Finset.mul_sum]; rw [k]; /-> ⊢ z a * ∑ i ∈ range n, (Q a i + ∑ p ∈ range M, Q a (n + p) * Dm p i) * x i = z a * ∑ i ∈ range n, Q1 a i * x i -/ simp only [h1]
  rw [e, QF, Finset.sum_comm]; simp only [k, Finset.sum_mul]
  --> ⊢ ∑ y ∈ range n, ∑ x_1 ∈ range n, x x_1 * (Q1 x_1 y + ∑ p ∈ range M, Q1 (n + p) y * Dm p x_1) * x y = ∑ x_1 ∈ range n, ∑ i ∈ range n, (Q1 i x_1 + ∑ p ∈ range M, Q1 (n + p) x_1 * Dm p i) * x i * x x_1
  exact sum_cg fun j _ => sum_cg fun i _ => by ring
lemma psd_symm {n} {m : ℕ → ℕ → ℝ} (h : psd n fun i j => m i j + m j i) (x) : 0 ≤ QF n m x := by
  have h1 := psd_QF h x
  --> h1 : 0 ≤ QF n (fun i j => m i j + m j i) x
  have : QF n (fun i j => m j i) x = QF n m x := by
    rw [QF, Finset.sum_comm]; /-> ⊢ ∑ y ∈ range n, ∑ x_1 ∈ range n, x x_1 * m y x_1 * x y = QF n m x -/ exact sum_cg fun i _ => sum_cg fun j _ => by ring
  rw [QF_add, this] at h1; /-> h1 : 0 ≤ QF n m x + QF n m x -/ linarith

def Qe (N nV : ℕ) (A O K D : ℕ → ℕ → ℝ) (δ : ℝ) (a b : ℕ) : ℝ :=
  (if a < N then if b < N then A a b else 0 else 0) - 2 * (if b < N then O a b else 0) - (if N ≤ a ∧ a < N + nV then if N ≤ b ∧ b < N + nV then K (a - N) (b - N) else 0 else 0)
   + 2 * (if N + nV ≤ a then if b = a - nV then 1 else 0 else 0) - D a b / δ

theorem one_body {U Wm Wt : Space → ℝ} {ε θ l δ : ℝ} {N nV M nC : ℕ} {G K Xc : ℕ → ℕ → ℝ} {χ β : ℕ → SS} (R : ℕ → Space) (hε : 0 ≤ ε) (hl : 0 < l) (hδ : 0 < δ)
    (hs : θ + l + δ ≤ 1 - 40 * ε) (aU : Adm U) (tm : TG Wm) (tt : TG Wt) (pt : ∀ x, 0 ≤ Wt x) (h0 : ∀ j, 0 < G j 0) (h1 : ∀ j, 0 < G j 1)
    (hU : ∀ x, 0 ≤ U x + ∑ A ∈ range 5, ε * (1 / ‖x - R A‖ ^ 2) + Wm x + Wt x) (hc : ∀ x, Wm x + 2 * Wt x ≤ GS nC G x)
    (hθ : ∀ x, ∑ j ∈ range nC, (G j 1)⁻¹ * gF (G j) x ≤ θ)
    (hX : psd N fun i j => (if i = j then 1 else 0) - TT (LC N (Xc i) χ) (LC N (Xc j) χ))
    (hG : psd nC fun i j => (if i = j then Tch (G i) 0 else 0) - DP N (fun j => LC N (Xc j) χ) (gS (G i)) (gS (G j)) / l)
    (hβ : ∀ a < N, β a = mulS Wm (χ a))
    (hQ : ∀ x : ℕ → ℝ, ∃ z : ℕ → ℝ, (∀ i < N + nV, z i = x i) ∧ 0 ≤ QF (N + nV + M) (Qe N nV (fun a b => (1 - 40 * ε) * TT (χ a) (χ b) + ip (β a) (χ b) - 2 * ip (mulS Wt (χ a)) (χ b))
      (fun a b => ip (β a) (χ b)) K (fun a b => DP N (fun j => LC N (Xc j) χ) (β a) (β b)) δ) z)
    (hM : M ≤ nV) (ψ : SS) (v : ℕ → ℝ) (hv : ∀ p < M, v p = ip (β (N + nV + p)) ψ) :
    QF nV K v + 2 * ∑ a ∈ range nV, v a * ip (β (N + a)) ψ ≤ TT ψ ψ + PW U ψ := by
  obtain ⟨c, ρ, e, o⟩ := proj_ex TT TT_comm TT_nn χ N ψ
  --> c : ℕ → ℝ;  ρ : SS;  e : ψ = LC N c χ + ρ;  o : ∀ i < N, (TT (χ i)) ρ = 0
  have o' c : TT (LC N c χ) ρ = 0 := by
    rw [LC_l]; /-> ⊢ ∑ i ∈ range N, c i * (TT (χ i)) ρ = 0 -/ exact Finset.sum_eq_zero fun i hi => by rw [o i (Finset.mem_range.1 hi), mul_zero]
  obtain ⟨z, hz, q⟩ := hQ fun i => if i < N then c i else v (i - N)
  --> z : ℕ → ℝ;  hz : ∀ i < N + nV, z i = if i < N then c i else v (i - N)
  --> q : 0 ≤ QF (N + nV + M) (Qe N nV (fun a b => (1 - 40 * ε) * (TT (χ a)) (χ b) + (ip (β a)) (χ b) - 2 * (ip ((mulS Wt) (χ a))) (χ b)) (fun a b => (ip (β a)) (χ b)) K (fun a b => ((DP N fun j => LC N (Xc j) χ) (β a)) (β b)) δ) z
  have z1 : LC N c χ = LC N z χ := LC_cg (fun i hi => by rw [hz i (by omega), if_pos hi]) fun _ _ => rfl
  have z2 : ∀ a < nV, z (N + a) = v a := fun a ha => by rw [hz _ (by omega)]; /-> a : ℕ;  ha : a < nV  ⊢ (if N + a < N then c (N + a) else v (N + a - N)) = v a -/ simp
  rw [z1] at e
  --> e : ψ = LC N z χ + ρ
  have s1 := one_split R hε aU tm tt (GS_tg nC fun j => (h1 j).le) pt hU hc _ ρ (o' z)
  --> s1 : (1 - 40 * ε) * ((TT (LC N z χ)) (LC N z χ) + (TT ρ) ρ) - (ip ((mulS Wm) (LC N z χ))) (LC N z χ) - 2 * (ip ((mulS Wt) (LC N z χ))) (LC N z χ) - 2 * (ip ((mulS Wm) (LC N z χ))) ρ - PW (GS nC G) ρ ≤ (TT (LC N z χ + ρ)) (LC N z χ + ρ) + PW U (LC N z χ + ρ)
  have s2 := cover_le h0 h1 hθ ρ
  --> s2 : PW (GS nC G) ρ ≤ ∑ j ∈ range nC, (ip (gS (G j))) ρ ^ 2 / Tch (G j) 0 + θ * (TT ρ) ρ
  have s3 := cover_psd (fun j => by rw [Tch_0]; exact mul_pos (h0 j) (p32_pos (div_pos pi_pos (h1 j)))) hl _ (dual_perp hX (fun j => o' _) hl) hG
  --> s3 : ∑ j ∈ range nC, (ip (gS (G j))) ρ ^ 2 / Tch (G j) 0 ≤ l * (TT ρ) ρ
  have s4 := dual_perp hX (fun j => o' _) hδ (LC (N + nV + M) z β)
  --> s4 : 2 * (ip (LC (N + nV + M) z β)) ρ ≤ δ * (TT ρ) ρ + ((DP N fun i => LC N (Xc i) χ) (LC (N + nV + M) z β)) (LC (N + nV + M) z β) / δ
  have s5 := mul_le_mul_of_nonneg_right hs (TT_nn ρ)
  --> s5 : (θ + l + δ) * (TT ρ) ρ ≤ (1 - 40 * ε) * (TT ρ) ρ
  have w : mulS Wm (LC N z χ) = LC N z β := by rw [LC_map]; /-> ⊢ (LC N z fun i => (mulS Wm) (χ i)) = LC N z β -/ exact LC_cg (fun _ _ => rfl) fun i hi => (hβ i hi).symm
  have q1 (A : ℕ → ℕ → ℝ) : QF (N + nV + M) (fun a b => if a < N then if b < N then A a b else 0 else 0) z = QF N A z := by
    simpa using QF_blk (n := N + nV + M) (m := 0) (k := N) (by omega) A z
  have q2 : QF (N + nV + M) (fun a b => if b < N then ip (β a) (χ b) else 0) z = ip (LC (N + nV + M) z β) (LC N z χ) := by
    rw [LC_l]; simp only [LC_r, QF, mul_ite, ite_mul, mul_zero, zero_mul, sum_lt (show N ≤ N + nV + M by omega), Finset.mul_sum]
    --> ⊢ ∑ x ∈ range (N + nV + M), ∑ i ∈ range N, z x * (ip (β x)) (χ i) * z i = ∑ x ∈ range (N + nV + M), ∑ i ∈ range N, z x * (z i * (ip (β x)) (χ i))
    exact sum_cg fun i _ => sum_cg fun j _ => by ring
  have q3 : QF nV (fun i j => K (N + i - N) (N + j - N)) (fun i => z (N + i)) = QF nV K v := QF_cg (by simp) z2
  have q4 : QF (N + nV + M) (fun a b => if N + nV ≤ a then if b = a - nV then 1 else 0 else 0) z = ∑ p ∈ range M, z (N + nV + p) * ip (β (N + nV + p)) ψ := by
    rw [QF, Finset.sum_range_add, Finset.sum_eq_zero fun i hi => by simp [not_le.2 (Finset.mem_range.1 hi)], zero_add]
    --> ⊢ ∑ x ∈ range M, ∑ j ∈ range (N + nV + M), (z (N + nV + x) * if N + nV ≤ N + nV + x then if j = N + nV + x - nV then 1 else 0 else 0) * z j = …
    refine sum_cg fun p hp => ?_
    --> p : ℕ;  hp : p < M
    --> ⊢ ∑ j ∈ range (N + nV + M), (z (N + nV + p) * if N + nV ≤ N + nV + p then if j = N + nV + p - nV then 1 else 0 else 0) * z j = …
    simp [show N + nV + p - nV = N + p by omega, show N + p < N + nV + M by omega, z2 p (by omega), hv p hp]
  have q5 : ip (LC (N + nV + M) z β) ψ = ip (LC N z β) ψ + ∑ a ∈ range nV, v a * ip (β (N + a)) ψ + ∑ p ∈ range M, z (N + nV + p) * ip (β (N + nV + p)) ψ := by
    simp only [LC_l, Finset.sum_range_add]; congr 2; /-> ⊢ ∑ x ∈ range nV, z (N + x) * (ip (β (N + x))) ψ = ∑ a ∈ range nV, v a * (ip (β (N + a))) ψ -/ exact sum_cg fun a ha => by rw [z2 a ha]
  unfold Qe at q
  --> q : 0 ≤ QF (N + nV + M) (fun a b => ((((if a < N then if b < N then … a b else 0 else 0) - 2 * if b < N then (fun a b => (ip (β a)) (χ b)) a b else 0) - if N ≤ a ∧ a < N + nV then if N ≤ b ∧ b < N + nV then K (a - N) (b - N) else 0 else 0) + 2 * if N + nV ≤ a then if b = a - nV then 1 else 0 else 0) - … a b / δ) z
  rw [QF_sub, QF_add, QF_sub, QF_sub, q1, QF_mul, QF_mul, QF_div, q2, QF_blk (by omega), q3, q4, QF_sub, QF_add, QF_mul, QF_mul, ← LC_QF, ← LC_QF, ← LC_QF, ← LC_QF, ← LC_map] at q
  --> q : 0 ≤ (1 - 40 * ε) * (TT (LC N z χ)) (LC N z χ) + (ip (LC N z β)) (LC N z χ) - 2 * (ip ((mulS Wt) (LC N z χ))) (LC N z χ) - 2 * (ip (LC (N + nV + M) z β)) (LC N z χ) - QF nV K v + 2 * ∑ p ∈ range M, z (N + nV + p) * (ip (β (N + nV + p))) ψ - ((DP N fun j => LC N (Xc j) χ) (LC (N + nV + M) z β)) (LC (N + nV + M) z β) / δ
  have q6 r : ip r ψ = ip r (LC N z χ) + ip r ρ := by rw [e, map_add]
  rw [q6 (LC _ z β), q6 (LC _ z β)] at q5
  --> q5 : (ip (LC (N + nV + M) z β)) (LC N z χ) + (ip (LC (N + nV + M) z β)) ρ = (ip (LC N z β)) (LC N z χ) + (ip (LC N z β)) ρ + … + …
  rw [← e, w] at s1
  --> s1 : … - (ip (LC N z β)) (LC N z χ) - … - 2 * (ip (LC N z β)) ρ - PW (GS nC G) ρ ≤ (TT ψ) ψ + PW U ψ
  linarith
end

noncomputable section
open MeasureTheory Real Filter Topology
open Numerics (p32 psd kf nuz nux nuw atg scl nrg vec5)
open Finset (range)

def RN (t : ℝ) (A : ℕ) : Space := !₂[t * nux A, 0, t * nuw A]
@[simp] lemma vec5_0 (c a x y z) : vec5 c a x y z 0 = c := rfl
@[simp] lemma vec5_1 (c a x y z) : vec5 c a x y z 1 = a := rfl
lemma atg_ctr (t c a A) : ctr (atg t c a A) = RN t A := rfl
lemma gF_atg (t c a A x) : gF (atg t c a A) x = c * gau a (RN t A) x := rfl
def Scl (c : ℝ) (g : ℕ → ℝ) : ℕ → ℝ := fun k => scl c (g k) k
lemma Scl_0 (c g) : Scl c g 0 = c * g 0 := rfl
lemma Scl_1 (c g) : Scl c g 1 = g 1 := rfl
lemma gF_Scl (c g x) : gF (Scl c g) x = c * gF g x := mul_assoc c (g 0) _
lemma nrg_1 (l x y z) : 0 < nrg l x y z 1 := exp_pos l
lemma nuz_nn (A) : 0 ≤ nuz A := by unfold Numerics.nuz; /-> ⊢ 0 ≤ ↑(if A = 0 then 5 else if A = 1 then 3 else 1) -/ split_ifs <;> norm_num
lemma sum_dm {V : Type*} [AddCommMonoid V] (n m : ℕ) (f : ℕ → ℕ → V) :
    ∑ i ∈ range (n * m), f (i / m) (i % m) = ∑ a ∈ range n, ∑ b ∈ range m, f a b := by
  induction n with
  | zero => simp
  | succ n ih =>
    rw [Nat.succ_mul, Finset.sum_range_add, ih, Finset.sum_range_succ]
    congr 1
    refine sum_cg fun i hi => ?_
    rw [mul_comm, Nat.mul_add_div (by omega), Nat.mul_add_mod, Nat.div_eq_of_lt hi, Nat.mod_eq_of_lt hi, add_zero]
def App (n : ℕ) (f g : ℕ → ℕ → ℝ) (i k : ℕ) : ℝ := if i < n then f i k else g (i - n) k
lemma App_eq (n f g i) : App n f g i = if i < n then f i else g (i - n) := by
  funext k; unfold App; /-> k : ℕ  ⊢ (if i < n then f i k else g (i - n) k) = (if i < n then f i else g (i - n)) k -/ split_ifs <;> rfl
lemma GS_App (n m f g x) : GS (n + m) (App n f g) x = GS n f x + GS m g x := by
  unfold GS; rw [Finset.sum_range_add]
  --> ⊢ ∑ x_1 ∈ range n, gF (App n f g x_1) x + ∑ x_1 ∈ range m, gF (App n f g (n + x_1)) x = ∑ i ∈ range n, gF (f i) x + ∑ i ∈ range m, gF (g i) x
  congr 1 <;> refine sum_cg fun i hi => ?_ <;> simp [App_eq, hi]
lemma App_all (P : (ℕ → ℝ) → Prop) {n f g} (a : ∀ i, P (f i)) (b : ∀ i, P (g i)) (i) : P (App n f g i) := by
  rw [App_eq]; split_ifs; /-> h✝ : i < n  ⊢ P (f i) -/ exacts [a _, b _]
lemma GS_Scl (n c) (g : ℕ → ℕ → ℝ) (x) : GS n (fun i => Scl c (g i)) x = c * GS n g x := by
  simp only [GS, gF_Scl, Finset.mul_sum]
lemma GS_App0 (n f g x) : ∑ i ∈ range n, gF (App n f g i) x = GS n f x :=
  sum_cg fun i hi => by simp [App_eq, hi]
def VN (t : ℝ) (x : Space) : ℝ := ∑ A ∈ range 5, nuz A * (1 / ‖x - RN t A‖)
lemma VN_adm (t) : Adm (VN t) := Adm.sum (fun A => (adm_inv _).mul _) 5
lemma bil_sum {V W : Type*} [AddCommGroup V] [Module ℝ V] [AddCommGroup W] [Module ℝ W] {ι} (B : V →ₗ[ℝ] W →ₗ[ℝ] ℝ)
    (s : Finset ι) (f : ι → V) (g) : B (∑ i ∈ s, f i) g = ∑ i ∈ s, B (f i) g := by
  rw [map_sum, LinearMap.sum_apply]
lemma QF_two (n m : ℕ) (a b c : ℕ → ℕ → ℝ) (y s : ℕ → ℝ) :
    QF (n + m) (fun i j => if i < n then (if j < n then a i j else 0) else if j < n then -(2 * b (i - n) j) else -c (i - n) (j - n))
      (fun i => if i < n then y i else s (i - n)) = QF n a y - 2 * ∑ z ∈ range m, s z * ∑ p ∈ range n, b z p * y p - QF m c s := by
  simp only [QF, Finset.sum_range_add, Finset.sum_add_distrib]
  simp +contextual only [add_lt_iff_neg_left, not_lt_zero, if_false, add_tsub_cancel_left]
  have h : ∀ i ∈ range n, (i < n) = True := fun i hi => by simpa using hi
  simp +contextual only [h, if_true, mul_zero, zero_mul, Finset.sum_const_zero, mul_neg, neg_mul, Finset.sum_neg_distrib]
  --> ⊢ ∑ x ∈ range n, ∑ x_1 ∈ range n, y x * a x x_1 * y x_1 + -∑ x ∈ range m, ∑ x_1 ∈ range n, s x * (2 * b x x_1) * y x_1 + (0 + -∑ x ∈ range m, ∑ x_1 ∈ range m, s x * c x x_1 * s x_1) = ∑ x ∈ range n, ∑ x_1 ∈ range n, y x * a x x_1 * y x_1 - … - ∑ i ∈ range m, ∑ j ∈ range m, s i * c i j * s j
  have : ∑ z ∈ range m, ∑ p ∈ range n, s z * (2 * b z p) * y p = 2 * ∑ z ∈ range m, s z * ∑ p ∈ range n, b z p * y p := by
    simp only [Finset.mul_sum]; /-> ⊢ … = ∑ x ∈ range m, ∑ i ∈ range n, 2 * (s x * (b x i * y i)) -/ exact sum_cg fun _ _ => sum_cg fun _ _ => by ring
  linarith
lemma xi_sum (F P M : ℕ) (nu g co : ℕ → ℕ → ℝ) (f r : ℕ → ℝ) :
    ∑ j ∈ range F, ∑ u ∈ range P, -((∑ k ∈ range F, nu j k * ∑ p ∈ range M, g k p * co p u) / 2) * (f j * r u) =
    -(1 / 2) * ∑ k ∈ range F, ∑ p ∈ range M, g k p * ((∑ j ∈ range F, nu j k * f j) * ∑ u ∈ range P, co p u * r u) := by
  have : ∀ k, ∑ p ∈ range M, g k p * ((∑ j ∈ range F, nu j k * f j) * ∑ u ∈ range P, co p u * r u) =
      ∑ j ∈ range F, ∑ u ∈ range P, (nu j k * ∑ p ∈ range M, g k p * co p u) * (f j * r u) := fun k => by
    --> k : ℕ  ⊢ … = ∑ j ∈ range F, ∑ u ∈ range P, (nu j k * ∑ p ∈ range M, g k p * co p u) * (f j * r u)
    simp only [Finset.sum_mul_sum]
    --> ⊢ ∑ x ∈ range M, g k x * ∑ i ∈ range F, ∑ j ∈ range P, nu i k * f i * (co x j * r j) = …
    simp only [Finset.mul_sum, Finset.sum_mul]
    --> ⊢ ∑ x ∈ range M, ∑ x_1 ∈ range F, ∑ i ∈ range P, g k x * (nu x_1 k * f x_1 * (co x i * r i)) = ∑ x ∈ range F, ∑ x_1 ∈ range P, ∑ i ∈ range M, nu x k * (g k i * co i x_1) * (f x * r x_1)
    rw [Finset.sum_comm]; refine sum_cg fun j _ => ?_
    --> j : ℕ;  x✝ : j < F
    --> ⊢ ∑ x ∈ range M, ∑ i ∈ range P, g k x * (nu j k * f j * (co x i * r i)) = ∑ x ∈ range P, ∑ i ∈ range M, nu j k * (g k i * co i x) * (f j * r x)
    rw [Finset.sum_comm]; /-> ⊢ ∑ y ∈ range P, ∑ x ∈ range M, g k x * (nu j k * f j * (co x y * r y)) = … -/ exact sum_cg fun _ _ => sum_cg fun _ _ => by ring
  simp only [this]
  --> ⊢ … = -(1 / 2) * ∑ x ∈ range F, ∑ j ∈ range F, ∑ u ∈ range P, (nu j x * ∑ p ∈ range M, g x p * co p u) * (f j * r u)
  conv_rhs => rw [Finset.sum_comm, Finset.mul_sum]
  --> ⊢ … = ∑ i ∈ range F, -(1 / 2) * ∑ x ∈ range F, ∑ u ∈ range P, (nu i x * ∑ p ∈ range M, g x p * co p u) * (f i * r u)
  refine sum_cg fun j _ => ?_
  --> j : ℕ;  x✝ : j < F
  --> ⊢ … = -(1 / 2) * ∑ x ∈ range F, ∑ u ∈ range P, (nu j x * ∑ p ∈ range M, g x p * co p u) * (f j * r u)
  rw [Finset.sum_comm, Finset.mul_sum]
  --> ⊢ … = ∑ i ∈ range P, -(1 / 2) * ∑ x ∈ range F, (nu j x * ∑ p ∈ range M, g x p * co p i) * (f j * r i)
  refine sum_cg fun u _ => ?_
  --> u : ℕ;  x✝ : u < P
  --> ⊢ … = -(1 / 2) * ∑ x ∈ range F, (nu j x * ∑ p ∈ range M, g x p * co p u) * (f j * r u)
  rw [← Finset.sum_mul]; /-> ⊢ … = -(1 / 2) * ((∑ i ∈ range F, nu j i * ∑ p ∈ range M, g i p * co p u) * (f j * r u)) -/ ring
end

noncomputable section
open MeasureTheory Real Filter Topology
open Numerics (p32 psd kf nuz nux nuw atg scl nrg vec5 pmh)
open Finset (range)
lemma oct_in {n g} (hg : ∀ i, 0 ≤ g i 1) (ok : ℕ → ℝ → ℝ → ℝ → ℝ → ℕ)
    (hk : ∀ d x y z h, ok d x y z h = if 0 < Box n g x y z h then 0 else if d = 0 then 1 else
      ∑ j ∈ range 8, ok (d - 1) (x + pmh (j / 4) h) (y + pmh (j / 2) h) (z + pmh j h) (h / 2))
    {d x y z h} (h1 : ok d x y z h = 0) (p) (hp : InB x y z h p) :
    0 ≤ ∑ i ∈ range n, gF (g i) p := …  -- left out, as it's much like another proof
def Mir (s : ℕ) (g : ℕ → ℝ) : ℕ → ℝ := fun k => if k = s + 2 then -g k else g k
def SymL (s n : ℕ) (g : ℕ → ℕ → ℝ) := ∀ F : (ℕ → ℝ) → ℝ, ∑ i ∈ range n, F (Mir s (g i)) = ∑ i ∈ range n, F (g i)
lemma SymL.of {s n g} (P : ℕ → ℕ) (h : ∀ i < n, P i < n ∧ P (P i) = i ∧ Mir s (g i) = g (P i)) : SymL s n g := fun F =>
  Finset.sum_nbij' P P (fun i hi => Finset.mem_range.2 (h i (Finset.mem_range.1 hi)).1) (fun i hi => Finset.mem_range.2 (h i (Finset.mem_range.1 hi)).1)
    (fun i hi => (h i (Finset.mem_range.1 hi)).2.1) (fun i hi => (h i (Finset.mem_range.1 hi)).2.1) fun i hi => by rw [(h i (Finset.mem_range.1 hi)).2.2]
lemma SymL.sc {s n g} (h : SymL s n g) (c : ℝ → ℝ) : SymL s n fun i => Scl (c (g i 1)) (g i) := fun F => by
  --> ⊢ ∑ i ∈ range n, F (Mir s ((fun i => Scl (c (g i 1)) (g i)) i)) = ∑ i ∈ range n, F ((fun i => Scl (c (g i 1)) (g i)) i)
  refine Eq.trans (Finset.sum_congr rfl fun i _ => ?_) (h fun r => F (Scl (c (r 1)) r))
  --> i : ℕ;  x✝ : i ∈ range n
  --> ⊢ F (Mir s ((fun i => Scl (c (g i 1)) (g i)) i)) = F (Scl (c (Mir s (g i) 1)) (Mir s (g i)))
  congr 1; funext k
  --> k : ℕ  ⊢ Mir s ((fun i => Scl (c (g i 1)) (g i)) i) k = Scl (c (Mir s (g i) 1)) (Mir s (g i)) k
  simp only [Mir, Scl, scl, if_neg (show ¬ 1 = s + 2 by omega)]
  --> ⊢ (if k = s + 2 then -if k = 0 then c (g i 1) * g i k else g i k else if k = 0 then c (g i 1) * g i k else g i k) = if k = 0 then c (g i 1) * if k = s + 2 then -g i k else g i k else if k = s + 2 then -g i k else g i k
  split_ifs <;> simp
lemma SymL.app {s n m f g} (h : SymL s n f) (k : SymL s m g) : SymL s (n + m) (App n f g) := fun F => by
  --> ⊢ ∑ i ∈ range (n + m), F (Mir s (App n f g i)) = ∑ i ∈ range (n + m), F (App n f g i)
  have e (G : (ℕ → ℝ) → ℝ) : ∑ i ∈ range (n + m), G (App n f g i) = ∑ i ∈ range n, G (f i) + ∑ i ∈ range m, G (g i) := by
    rw [Finset.sum_range_add]
    --> ⊢ ∑ x ∈ range n, G (App n f g x) + ∑ x ∈ range m, G (App n f g (n + x)) = …
    congr 1 <;> refine Finset.sum_congr rfl fun i hi => congrArg G (funext fun k => ?_)
    --> i : ℕ;  hi : i ∈ range n;  k : ℕ  ⊢ App n f g i k = f i k
    · simp [App, Finset.mem_range.1 hi]
    --> i : ℕ;  hi : i ∈ range m;  k : ℕ  ⊢ App n f g (n + i) k = g i k
    · simp [App]
  rw [e F, e fun r => F (Mir s r), h F, k F]
lemma Mir_0 (c a x y z) : Mir 0 (vec5 c a x y z) = vec5 c a (-x) y z := by
  funext k; unfold Mir vec5; /-> k : ℕ  ⊢ (if k = 0 + 2 then -if k = 0 then c else if k = 1 then a else if k = 2 then x else if k = 3 then y else z else if k = 0 then c else if k = 1 then a else if k = 2 then x else if k = 3 then y else z) = if k = 0 then c else if k = 1 then a else if k = 2 then -x else if k = 3 then y else z -/ split_ifs <;> first | rfl | omega
lemma Mir_1 (c a x y z) : Mir 1 (vec5 c a x y z) = vec5 c a x (-y) z := by
  funext k; unfold Mir vec5; /-> k : ℕ  ⊢ (if k = 1 + 2 then -if k = 0 then c else if k = 1 then a else if k = 2 then x else if k = 3 then y else z else if k = 0 then c else if k = 1 then a else if k = 2 then x else if k = 3 then y else z) = if k = 0 then c else if k = 1 then a else if k = 2 then x else if k = 3 then -y else z -/ split_ifs <;> first | rfl | omega
lemma SymL.cst {s} (hs : s < 2) (c) : SymL s 1 fun _ => vec5 c 0 0 0 0 := by
  refine SymL.of id fun i hi => ⟨hi, rfl, ?_⟩
  --> i : ℕ;  hi : i < 1  ⊢ Mir s (vec5 c 0 0 0 0) = vec5 c 0 0 0 0
  interval_cases s <;> simp [Mir_0, Mir_1]
lemma SymL.atom {s n} (hs : s < 2) (t) (c a : ℕ → ℝ) (A P : ℕ → ℕ)
    (h : ∀ i < n, P i < n ∧ P (P i) = i ∧ c (P i) = c i ∧ a (P i) = a i ∧ A (P i) = if A i = 2 then 3 else if A i = 3 then 2 else A i) :
    SymL s n fun i => atg t (c i) (a i) (A i) := by
  have e (c a A) : atg t c a A = vec5 c a (t * nux A) 0 (t * nuw A) := rfl
  interval_cases s
  --> hs : 0 < 2  ⊢ SymL 0 n fun i => atg t (c i) (a i) (A i)
  · refine SymL.of P fun i hi => ?_
    --> i : ℕ;  hi : i < n
    --> ⊢ P i < n ∧ P (P i) = i ∧ Mir 0 (atg t (c i) (a i) (A i)) = atg t (c (P i)) (a (P i)) (A (P i))
    obtain ⟨h1, h2, h3, h4, h5⟩ := h i hi
    --> h1 : P i < n;  h2 : P (P i) = i;  h3 : c (P i) = c i;  h4 : a (P i) = a i
    --> h5 : A (P i) = if A i = 2 then 3 else if A i = 3 then 2 else A i
    refine ⟨h1, h2, ?_⟩
    --> ⊢ Mir 0 (atg t (c i) (a i) (A i)) = atg t (c (P i)) (a (P i)) (A (P i))
    simp only [h3, h4, h5, e, Mir_0]
    --> ⊢ vec5 (c i) (a i) (-(t * nux (A i))) 0 (t * nuw (A i)) = vec5 (c i) (a i) (t * nux (if A i = 2 then 3 else if A i = 3 then 2 else A i)) 0 (t * nuw (if A i = 2 then 3 else if A i = 3 then 2 else A i))
    split_ifs with p q
    --> p : A i = 2
    --> ⊢ vec5 (c i) (a i) (-(t * nux (A i))) 0 (t * nuw (A i)) = vec5 (c i) (a i) (t * nux 3) 0 (t * nuw 3)
    · simp [p, nux, nuw]
    --> p : ¬A i = 2;  q : A i = 3
    --> ⊢ vec5 (c i) (a i) (-(t * nux (A i))) 0 (t * nuw (A i)) = vec5 (c i) (a i) (t * nux 2) 0 (t * nuw 2)
    · simp [q, nux, nuw]
    --> p : ¬A i = 2;  q : ¬A i = 3
    --> ⊢ vec5 (c i) (a i) (-(t * nux (A i))) 0 (t * nuw (A i)) = vec5 (c i) (a i) (t * nux (A i)) 0 (t * nuw (A i))
    · simp [p, q, nux]
  --> hs : 1 < 2  ⊢ SymL 1 n fun i => atg t (c i) (a i) (A i)
  · exact SymL.of id fun i hi => ⟨hi, rfl, by simp [e, Mir_1]⟩
lemma SymL.cov {s n} (hs : s < 2) (d : ℕ → ℕ → ℝ) (P : ℕ → ℕ)
    (h : ∀ i < n, P i < n ∧ P (P i) = i ∧ ∀ k < 5, d (P i) k = if k = s + 2 then -d i k else d i k) :
    SymL s n fun j => vec5 (rexp (d j 0)) (rexp (d j 1)) (d j 2) (d j 3) (d j 4) := by
  refine SymL.of P fun i hi => ?_
  --> i : ℕ;  hi : i < n
  --> ⊢ P i < n ∧ P (P i) = i ∧ Mir s (vec5 (rexp (d i 0)) (rexp (d i 1)) (d i 2) (d i 3) (d i 4)) = vec5 (rexp (d (P i) 0)) (rexp (d (P i) 1)) (d (P i) 2) (d (P i) 3) (d (P i) 4)
  obtain ⟨h1, h2, h3⟩ := h i hi
  --> h1 : P i < n;  h2 : P (P i) = i;  h3 : ∀ k < 5, d (P i) k = if k = s + 2 then -d i k else d i k
  refine ⟨h1, h2, ?_⟩
  --> ⊢ Mir s (vec5 (rexp (d i 0)) (rexp (d i 1)) (d i 2) (d i 3) (d i 4)) = vec5 (rexp (d (P i) 0)) (rexp (d (P i) 1)) (d (P i) 2) (d (P i) 3) (d (P i) 4)
  interval_cases s <;> simp [Mir_0, Mir_1, h3]
lemma oct_sym {n g} (hs : ∀ s < 2, SymL s n g) {z : ℝ}
    (h0 : ∀ p, ¬ InB 0 0 z 256 p → 0 ≤ GS n g p) (h1 : ∀ j < 2, ∀ p, InB 128 128 (z + pmh j 256) 128 p → 0 ≤ GS n g p) (p) : 0 ≤ GS n g p := by
  by_cases hp : InB 0 0 z 256 p
  swap
  --> hp : ¬InB 0 0 z 256 p
  · exact h0 p hp
  --> hp : InB 0 0 z 256 p
  have e0 (x y z : ℝ) : GS n g !₂[|x|, y, z] = GS n g !₂[x, y, z] := by
    rcases abs_choice x with e | e <;> rw [e]
    --> e : |x| = -x  ⊢ GS n g !₂[-x, y, z] = GS n g !₂[x, y, z]
    refine Eq.trans (Finset.sum_congr rfl fun i _ => ?_) (hs 0 (by omega) (gF · !₂[x, y, z]))
    --> i : ℕ;  x✝ : i ∈ range n  ⊢ gF (g i) !₂[-x, y, z] = gF (Mir 0 (g i)) !₂[x, y, z]
    simp only [gF_co _ _ 0 0 0]
    --> ⊢ g i 0 * rexp (-(g i 1 * ((0 - g i 2 + (![-x, y, z] 0 - 0)) ^ 2 + (0 - g i 3 + (![-x, y, z] 1 - 0)) ^ 2 + (0 - g i 4 + (![-x, y, z] 2 - 0)) ^ 2))) = Mir 0 (g i) 0 * rexp (-(Mir 0 (g i) 1 * ((0 - Mir 0 (g i) 2 + (![x, y, z] 0 - 0)) ^ 2 + (0 - Mir 0 (g i) 3 + (![x, y, z] 1 - 0)) ^ 2 + (0 - Mir 0 (g i) 4 + (![x, y, z] 2 - 0)) ^ 2)))
    congr 4; simp [Mir]; /-> ⊢ (-g i 2 + -x) ^ 2 = (g i 2 + x) ^ 2 -/ ring
  have e1 (x y z : ℝ) : GS n g !₂[x, |y|, z] = GS n g !₂[x, y, z] := by
    rcases abs_choice y with e | e <;> rw [e]
    --> e : |y| = -y  ⊢ GS n g !₂[x, -y, z] = GS n g !₂[x, y, z]
    refine Eq.trans (Finset.sum_congr rfl fun i _ => ?_) (hs 1 (by omega) (gF · !₂[x, y, z]))
    --> i : ℕ;  x✝ : i ∈ range n  ⊢ gF (g i) !₂[x, -y, z] = gF (Mir 1 (g i)) !₂[x, y, z]
    simp only [gF_co _ _ 0 0 0]
    --> ⊢ g i 0 * rexp (-(g i 1 * ((0 - g i 2 + (![x, -y, z] 0 - 0)) ^ 2 + (0 - g i 3 + (![x, -y, z] 1 - 0)) ^ 2 + (0 - g i 4 + (![x, -y, z] 2 - 0)) ^ 2))) = Mir 1 (g i) 0 * rexp (-(Mir 1 (g i) 1 * ((0 - Mir 1 (g i) 2 + (![x, y, z] 0 - 0)) ^ 2 + (0 - Mir 1 (g i) 3 + (![x, y, z] 1 - 0)) ^ 2 + (0 - Mir 1 (g i) 4 + (![x, y, z] 2 - 0)) ^ 2)))
    congr 4; simp [Mir]; /-> ⊢ (-g i 3 + -y) ^ 2 = (g i 3 + y) ^ 2 -/ ring
  have e : p = !₂[p 0, p 1, p 2] := by ext i; /-> i : Fin 3  ⊢ p.ofLp i = !₂[p.ofLp 0, p.ofLp 1, p.ofLp 2].ofLp i -/ fin_cases i <;> rfl
  obtain ⟨a, b, c⟩ := hp
  --> a : |p.ofLp 0 - 0| ≤ 256;  b : |p.ofLp 1 - 0| ≤ 256;  c : |p.ofLp 2 - z| ≤ 256
  rw [e, ← e0, ← e1]
  --> ⊢ 0 ≤ GS n g !₂[|p.ofLp 0|, |p.ofLp 1|, p.ofLp 2]
  have k {x : ℝ} (a : |x - 0| ≤ 256) : |(|x|) - 128| ≤ 128 := by
    rw [sub_zero] at a; rw [abs_le]; /-> a : |x| ≤ 256  ⊢ -128 ≤ |x| - 128 ∧ |x| - 128 ≤ 128 -/ constructor <;> linarith [abs_nonneg x]
  rw [abs_le] at c
  --> c : -256 ≤ p.ofLp 2 - z ∧ p.ofLp 2 - z ≤ 256
  rcases le_total z (p 2) with r | r
  --> r : z ≤ p.ofLp 2
  · refine h1 0 (by omega) _ ⟨k a, k b, ?_⟩
    --> ⊢ |!₂[|p.ofLp 0|, |p.ofLp 1|, p.ofLp 2].ofLp 2 - (z + pmh 0 256)| ≤ 128
    show |p 2 - _| ≤ _
    --> ⊢ |p.ofLp 2 - (z + pmh 0 256)| ≤ 128
    rw [pmh, if_pos rfl, abs_le]; /-> ⊢ -128 ≤ p.ofLp 2 - (z + 256 / 2) ∧ p.ofLp 2 - (z + 256 / 2) ≤ 128 -/ constructor <;> linarith
  --> r : p.ofLp 2 ≤ z
  · refine h1 1 (by omega) _ ⟨k a, k b, ?_⟩
    --> ⊢ |!₂[|p.ofLp 0|, |p.ofLp 1|, p.ofLp 2].ofLp 2 - (z + pmh 1 256)| ≤ 128
    show |p 2 - _| ≤ _
    --> ⊢ |p.ofLp 2 - (z + pmh 1 256)| ≤ 128
    rw [pmh, if_neg (by omega), abs_le]; /-> ⊢ -128 ≤ p.ofLp 2 - (z + -(256 / 2)) ∧ p.ofLp 2 - (z + -(256 / 2)) ≤ 128 -/ constructor <;> linarith
end

noncomputable section
open MeasureTheory Real Filter Topology
open Finset (range)
open Function (update)
open scoped Nat

section HIsec
variable {α : Type*} [MeasureSpace α] {c u v : ℝ} {f g : α → ℝ}
def HI (c : ℝ) (f : α → ℝ) (v : ℝ) : Prop := Integrable f ∧ ∫ x, f x = c * v
lemma HI.add (h : HI c f u) (k : HI c g v) : HI c (fun x => f x + g x) (u + v) :=
  ⟨h.1.add k.1, by rw [integral_add h.1 k.1, h.2, k.2]; /-> ⊢ c * u + c * v = c * (u + v) -/ ring⟩
lemma HI.sub (h : HI c f u) (k : HI c g v) : HI c (fun x => f x - g x) (u - v) :=
  ⟨h.1.sub k.1, by rw [integral_sub h.1 k.1, h.2, k.2]; ring⟩
lemma HI.mul (a : ℝ) (h : HI c f u) : HI c (fun x => a * f x) (a * u) :=
  ⟨h.1.const_mul a, by rw [integral_const_mul, h.2]; /-> ⊢ a * (c * u) = c * (a * u) -/ ring⟩
lemma HI.sum {ι : Type*} (s : Finset ι) {f : ι → α → ℝ} {v : ι → ℝ} (h : ∀ i ∈ s, HI c (f i) (v i)) :
    HI c (fun x => ∑ i ∈ s, f i x) (∑ i ∈ s, v i) :=
  ⟨integrable_finset_sum _ fun i hi => (h i hi).1, by
    --> ⊢ ∫ (x : α), (fun x => ∑ i ∈ s, f i x) x = c * ∑ i ∈ s, v i
    rw [integral_finset_sum _ fun i hi => (h i hi).1, Finset.mul_sum]
    --> ⊢ ∑ i ∈ s, ∫ (a : α), f i a = ∑ i ∈ s, c * v i
    exact Finset.sum_congr rfl fun i hi => (h i hi).2⟩
lemma HI.le (h : HI c f u) (k : HI c g v) (hc : 0 < c) (l : ∀ x, f x ≤ g x) : u ≤ v := by
  have := integral_mono h.1 k.1 l
  --> this : ∫ (x : α), f x ≤ ∫ (x : α), g x
  rw [h.2, k.2] at this; /-> this : c * u ≤ c * v -/ exact le_of_mul_le_mul_left this hc
lemma HI.eq (h : HI c f u) (k : HI c g v) (hc : 0 < c) (l : ∀ x, f x = g x) : u = v :=
  le_antisymm (h.le k hc fun x => (l x).le) (k.le h hc fun x => (l x).ge)
lemma HI.cg (h : HI c f u) (l : ∀ x, g x = f x) (e : v = u) : HI c g v := by
  rwa [funext l, e]
lemma HI.of (h : Integrable f) (hc : 0 < c) : HI c f ((∫ x, f x) / c) := ⟨h, by field_simp⟩
lemma HI.one (h : Integrable f) : HI 1 f (∫ x, f x) := ⟨h, by simp⟩
lemma HI.val (h : HI 1 f u) : ∫ x, f x = u := by simpa using h.2
end HIsec

lemma fac_pos (n : ℕ) : (0 : ℝ) < n ! := by positivity
instance spinMS : MeasureSpace Bool := ⟨Measure.count⟩
instance spinFin : IsFiniteMeasure (volume : Measure Bool) := by
  change IsFiniteMeasure (Measure.count : Measure Bool); infer_instance
abbrev XS := Space × Bool
abbrev Cf (n : ℕ) := Fin n → XS
instance xsSF : SigmaFinite (volume : Measure XS) := by
  rw [Measure.volume_eq_prod]; infer_instance
variable {n : ℕ}
def cns (y : XS) (x : Cf n) : Cf (n + 1) := Fin.cons y x
def tl (z : Cf (n + 1)) : Cf n := fun i => z i.succ
@[simp] lemma cns_0 (y) (x : Cf n) : cns y x 0 = y := rfl
@[simp] lemma cns_s (y) (x : Cf n) (i : Fin n) : cns y x i.succ = x i := by simp [cns]
@[simp] lemma cns_1 (y) (x : Cf (n + 1)) : cns y x 1 = x 0 := cns_s y x 0
@[simp] lemma tl_cns (y) (x : Cf n) : tl (cns y x) = x := by funext i; /-> i : Fin n  ⊢ tl (cns y x) i = x i -/ simp [tl]
lemma cns_tl (z : Cf (n + 1)) : cns (z 0) (tl z) = z := Fin.cons_self_tail z
lemma ex_cns (z : Cf (n + 1)) : ∃ y x, z = cns y x := ⟨_, _, (cns_tl z).symm⟩
def cnE (n : ℕ) : XS × Cf n ≃ᵐ Cf (n + 1) := (MeasurableEquiv.piFinSuccAbove (fun _ => XS) 0).symm
lemma cnE_ap : ⇑(cnE n) = fun p => cns p.1 p.2 := by
  funext p; simp [cnE, cns, MeasurableEquiv.piFinSuccAbove, Fin.insertNthEquiv]
lemma cnE_mp : MeasurePreserving (cnE n) (volume.prod volume) volume := (volume_preserving_piFinSuccAbove (fun _ => XS) 0).symm
@[fun_prop] lemma cns_meas {β : Type*} [MeasurableSpace β] {f : β → XS} {g : β → Cf n} (hf : Measurable f) (hg : Measurable g) :
    Measurable fun b => cns (f b) (g b) := by
  have := (cnE n).measurable; rw [cnE_ap] at this; exact this.comp (hf.prodMk hg)
@[fun_prop] lemma tl_meas : Measurable (tl (n := n)) := by unfold tl; /-> ⊢ Measurable fun z i => z i.succ -/ fun_prop
lemma int_cns (F : Cf (n + 1) → ℝ) : Integrable F ↔ Integrable (fun p : XS × Cf n => F (cns p.1 p.2)) (volume.prod volume) := by
  rw [← cnE_mp.integrable_comp_emb (cnE n).measurableEmbedding, cnE_ap]; /-> ⊢ Integrable (F ∘ fun p => cns p.1 p.2) (volume.prod volume) ↔ … -/ rfl
lemma int_xs {F : XS → ℝ} (h : Integrable F) : ∫ y, F y = ∑ s, ∫ y, F (y, s) := by
  rw [Measure.volume_eq_prod, integral_prod_symm _ h]; exact integral_count _
lemma HI.fub {F : Cf (n + 1) → ℝ} {c v} (h : HI c F v) : HI c (fun x => ∑ s, ∫ y, F (cns (y, s) x)) v := by
  have h1 := (int_cns F).1 h.1
  --> h1 : Integrable (fun p => F (cns p.1 p.2)) (volume.prod volume)
  have h2 : (fun x : Cf n => ∫ y, F (cns y x)) =ᵐ[volume] fun x => ∑ s, ∫ y, F (cns (y, s) x) := by
    filter_upwards [h1.prod_left_ae] with x hx using int_xs hx
  refine ⟨h1.integral_prod_right.congr h2, ?_⟩
  --> ⊢ ∫ (x : Cf n), (fun x => ∑ s, ∫ (y : Space), F (cns (y, s) x)) x = c * v
  rw [← integral_congr_ae h2, ← h.2, ← cnE_mp.integral_comp' F, cnE_ap]
  --> ⊢ ∫ (a : Cf n) (y : XS), F (cns y a) = ∫ (x : XS × Cf n), F ((fun p => cns p.1 p.2) x) ∂volume.prod volume
  exact (integral_prod_symm _ h1).symm
lemma HI.perm {β : Type} [MeasureSpace β] [SigmaFinite (volume : Measure β)] {F : (Fin n → β) → ℝ} {c v} (h : HI c F v)
    (p : Equiv.Perm (Fin n)) : HI c (fun z : Fin n → β => F (z ∘ p)) v := by
  have m := (volume_measurePreserving_piCongrLeft (fun _ : Fin n => β) p).symm
  --> m : MeasurePreserving (⇑(MeasurableEquiv.piCongrLeft (fun x => β) p).symm) volume volume
  exact ⟨(m.integrable_comp_emb (MeasurableEquiv.measurableEmbedding _)).2 h.1, (m.integral_comp' F).trans h.2⟩

def wg (y : Space) : ℝ := ((1 + ‖y‖) ^ 4)⁻¹
lemma wg_pos (y) : 0 < wg y := by unfold wg; positivity
lemma wg_le (y) : wg y ≤ 1 := inv_le_one_of_one_le₀ (one_le_pow₀ (by simp))
lemma wg_int : Integrable wg := by
  refine (integrable_one_add_norm (E := Space) (μ := volume) (r := 4) (by simp; norm_num)).congr (ae_of_all _ fun x => ?_)
  simp only [wg]; rw [rpow_neg (by positivity)]; norm_cast
lemma wg_int' : Integrable fun y : XS => wg y.1 := wg_int.comp_fst _
lemma SS.wg (f : SS) : ∃ C, ∀ y, |f y| ≤ C * wg y := by
  refine ⟨2 ^ 4 * (Finset.Iic (4, 0)).sup (fun m => SchwartzMap.seminorm ℝ m.1 m.2) f, fun y => ?_⟩
  have := SchwartzMap.one_add_le_sup_seminorm_apply (𝕜 := ℝ) (m := (4, 0)) (k := 4) (n := 0) le_rfl le_rfl f y
  rw [_root_.wg, le_mul_inv_iff₀ (by positivity), mul_comm]; simpa using this
def WG (z : Cf n) : ℝ := ∏ i, wg (z i).1
lemma WG_pos (z : Cf n) : 0 < WG z := Finset.prod_pos fun i _ => wg_pos _
lemma WG_le (z : Cf n) : WG z ≤ 1 := Finset.prod_le_one (fun i _ => (wg_pos _).le) fun i _ => wg_le _
lemma WG_int : Integrable (WG (n := n)) := Integrable.fintype_prod (f := fun _ (y : XS) => wg y.1) fun _ => wg_int'
lemma WG_cns (y) (x : Cf n) : WG (cns y x) = wg y.1 * WG x := by simp [WG, Fin.prod_univ_succ]
def Nice (f : Cf n → ℝ) : Prop := Measurable f ∧ ∃ C, ∀ z, |f z| ≤ C * WG z
section NiceSec
variable {f g : Cf n → ℝ}
lemma Nice.zero : Nice (fun _ : Cf n => 0) := ⟨measurable_const, 0, by simp⟩
lemma Nice.add (h : Nice f) (k : Nice g) : Nice fun z => f z + g z := by
  obtain ⟨a, C, h⟩ := h; obtain ⟨b, D, k⟩ := k
  --> a : Measurable f;  C : ℝ;  h : ∀ (z : Cf n), |f z| ≤ C * WG z;  b : Measurable g;  D : ℝ
  --> k : ∀ (z : Cf n), |g z| ≤ D * WG z
  exact ⟨a.add b, C + D, fun z => (abs_add_le _ _).trans (by linarith [h z, k z])⟩
lemma Nice.bmul (h : Nice f) (b : Measurable g) (D) (k : ∀ z, |g z| ≤ D) : Nice fun z => g z * f z := by
  obtain ⟨a, C, h⟩ := h
  --> a : Measurable f;  C : ℝ;  h : ∀ (z : Cf n), |f z| ≤ C * WG z
  refine ⟨b.mul a, D * C, fun z => ?_⟩
  --> z : Cf n  ⊢ |(fun z => g z * f z) z| ≤ D * C * WG z
  rw [abs_mul, mul_assoc]; /-> ⊢ |g z| * |f z| ≤ D * (C * WG z) -/ exact mul_le_mul (k z) (h z) (abs_nonneg _) ((abs_nonneg _).trans (k z))
lemma Nice.smul (h : Nice f) (c : ℝ) : Nice fun z => c * f z := h.bmul measurable_const _ fun _ => le_rfl
lemma Nice.bd (h : Nice f) : ∃ C, ∀ z, |f z| ≤ C := by
  obtain ⟨a, C, h⟩ := h
  --> a : Measurable f;  C : ℝ;  h : ∀ (z : Cf n), |f z| ≤ C * WG z
  exact ⟨|C|, fun z => (h z).trans (by nlinarith [WG_pos z, WG_le z, le_abs_self C, abs_nonneg C])⟩
lemma Nice.mul (h : Nice f) (k : Nice g) : Nice fun z => f z * g z := by
  obtain ⟨C, b⟩ := h.bd; /-> C : ℝ;  b : ∀ (z : Cf n), |f z| ≤ C -/ exact k.bmul h.1 C b
lemma Nice.sum {ι : Type*} (s : Finset ι) {f : ι → Cf n → ℝ} (h : ∀ i, Nice (f i)) : Nice fun z => ∑ i ∈ s, f i z := by
  classical
  induction s using Finset.induction_on with
  --> ⊢ Nice fun z => ∑ i ∈ ∅, f i z
  | empty => simpa using Nice.zero
  --> a : ι;  ha : a ∉ s;  ih : Nice fun z => ∑ i ∈ s, f i z  ⊢ Nice fun z => ∑ i ∈ insert a s, f i z
  | insert a s ha ih => simpa [ha] using (h a).add ih
lemma Nice.int (h : Nice f) : Integrable f := by
  obtain ⟨a, C, h⟩ := h
  --> a : Measurable f;  C : ℝ;  h : ∀ (z : Cf n), |f z| ≤ C * WG z
  exact (WG_int.const_mul C).mono' a.aestronglyMeasurable (ae_of_all _ h)
lemma Nice.perm (h : Nice f) (p : Equiv.Perm (Fin n)) : Nice fun z : Cf n => f (z ∘ p) := by
  obtain ⟨a, C, h⟩ := h
  --> a : Measurable f;  C : ℝ;  h : ∀ (z : Cf n), |f z| ≤ C * WG z
  refine ⟨a.comp (by unfold Function.comp; fun_prop), C, fun z => (h _).trans (le_of_eq ?_)⟩
  --> z : Cf n  ⊢ C * WG (z ∘ ⇑p) = C * WG z
  congr 1; /-> ⊢ WG (z ∘ ⇑p) = WG z -/ exact Equiv.prod_comp p fun i => wg (z i).1
def sfn (s : Bool) (g : SS) (y : XS) : ℝ := if y.2 = s then g y.1 else 0
lemma Nice.ten (h : Nice f) (s) (g : SS) : Nice fun z : Cf (n + 1) => sfn s g (z 0) * f (tl z) := by
  obtain ⟨a, C, h⟩ := h; obtain ⟨D, k⟩ := g.wg
  --> a : Measurable f;  C : ℝ;  h : ∀ (z : Cf n), |f z| ≤ C * WG z;  D : ℝ
  --> k : ∀ (y : Space), |g y| ≤ D * wg y
  have m : Measurable (sfn s g) := Measurable.ite (measurable_snd (measurableSet_singleton s)) (g.continuous.measurable.comp measurable_fst) measurable_const
  refine ⟨by fun_prop, D * C, fun z => ?_⟩
  --> z : Cf (n + 1)  ⊢ |(fun z => sfn s g (z 0) * f (tl z)) z| ≤ D * C * WG z
  obtain ⟨y, x, rfl⟩ := ex_cns z
  --> y : XS;  x : Cf n  ⊢ |(fun z => sfn s g (z 0) * f (tl z)) (cns y x)| ≤ D * C * WG (cns y x)
  have k' : |sfn s g y| ≤ D * wg y.1 := le_trans (by unfold sfn; split_ifs <;> simp) (k y.1)
  simp only [cns_0, tl_cns, WG_cns, abs_mul]
  --> ⊢ |sfn s g y| * |f x| ≤ D * C * (wg y.1 * WG x)
  exact (mul_le_mul k' (h x) (abs_nonneg _) ((abs_nonneg _).trans k')).trans (le_of_eq (by ring))
lemma Nice.sl {f : Cf (n + 1) → ℝ} (h : Nice f) (s x) : Integrable fun y => f (cns (y, s) x) := by
  obtain ⟨a, C, h⟩ := h
  --> a : Measurable f;  C : ℝ;  h : ∀ (z : Cf (n + 1)), |f z| ≤ C * WG z
  refine ((wg_int.mul_const (WG x)).const_mul C).mono' (Measurable.aestronglyMeasurable (by fun_prop)) (ae_of_all _ fun y => ?_)
  --> y : Space  ⊢ ‖f (cns (y, s) x)‖ ≤ C * (wg y * WG x)
  simpa [WG_cns] using h (cns (y, s) x)
lemma Nice.marg {f : Cf (n + 1) → ℝ} (h : Nice f) (s) : Nice fun x => ∫ y, f (cns (y, s) x) := by
  obtain ⟨a, C, h⟩ := h
  --> a : Measurable f;  C : ℝ;  h : ∀ (z : Cf (n + 1)), |f z| ≤ C * WG z
  refine ⟨(StronglyMeasurable.integral_prod_left' (f := fun p : Space × Cf n => f (cns (p.1, s) p.2)) (Measurable.stronglyMeasurable (by fun_prop))).measurable, C * ∫ y, wg y, fun x => ?_⟩
  --> x : Cf n  ⊢ |(fun x => ∫ (y : Space), f (cns (y, s) x)) x| ≤ (C * ∫ (y : Space), wg y) * WG x
  refine (norm_integral_le_of_norm_le (f := fun y => f (cns (y, s) x)) ((wg_int.mul_const (WG x)).const_mul C) (ae_of_all _ fun y => ?_)).trans ?_
  --> y : Space  ⊢ ‖f (cns (y, s) x)‖ ≤ C * (wg y * WG x)
  · simpa [WG_cns] using h (cns (y, s) x)
  --> ⊢ ∫ (x_1 : Space), C * (wg x_1 * WG x) ≤ (C * ∫ (y : Space), wg y) * WG x
  · rw [integral_const_mul, integral_mul_const, mul_assoc]
lemma Nice.ss {f : Cf (n + 1) → ℝ} (h : Nice f) (g : SS) : Nice fun z => g (z 0).1 * f z :=
  h.bmul (g.continuous.measurable.comp (by fun_prop)) _ fun z => g.norm_le_seminorm ℝ _
end NiceSec

def sgp (p : Equiv.Perm (Fin n)) : ℝ := ((Equiv.Perm.sign p : ℤ) : ℝ)
lemma sgp_mul (p q : Equiv.Perm (Fin n)) : sgp (p * q) = sgp p * sgp q := by simp [sgp]
lemma sgp_sq (p : Equiv.Perm (Fin n)) : sgp p * sgp p = 1 := by
  unfold sgp; rcases Int.units_eq_one_or (Equiv.Perm.sign p) with h | h <;> simp [h]
lemma sgp_swap {i j : Fin n} (h : i ≠ j) : sgp (Equiv.swap i j) = -1 := by simp [sgp, h]
def Anti (f : Cf n → ℝ) : Prop := ∀ (p : Equiv.Perm (Fin n)) (z : Cf n), f (z ∘ p) = sgp p * f z
def FVs (n : ℕ) : Submodule ℝ (Cf n → ℝ) where
  carrier := {f | Nice f ∧ Anti f}
  zero_mem' := ⟨Nice.zero, fun p z => by simp⟩
  add_mem' := fun h k => ⟨h.1.add k.1, fun p z => by simp [h.2 p z, k.2 p z, mul_add]⟩
  smul_mem' := fun c f h => ⟨h.1.smul c, fun p z => by simp [h.2 p z]; /-> ⊢ c * (sgp p * f z) = sgp p * (c * f z) -/ ring⟩
def FV (n : ℕ) : Type := FVs n
instance : AddCommGroup (FV n) := inferInstanceAs (AddCommGroup (FVs n))
instance : Module ℝ (FV n) := inferInstanceAs (Module ℝ (FVs n))
def FV.f (u : FV n) : Cf n → ℝ := Subtype.val u
def FV.mk (f : Cf n → ℝ) (h : Nice f) (k : Anti f) : FV n := (⟨f, h, k⟩ : FVs n)
lemma FV.nice (u : FV n) : Nice u.f := (Subtype.prop u).1
lemma FV.anti (u : FV n) : Anti u.f := (Subtype.prop u).2
lemma FV.ext {u v : FV n} (h : ∀ z, u.f z = v.f z) : u = v := Subtype.ext (funext h)
@[simp] lemma FV.mk_f (f : Cf n → ℝ) (h k) : (FV.mk f h k).f = f := rfl
@[simp] lemma FV.add_f (u v : FV n) (z) : (u + v).f z = u.f z + v.f z := rfl
@[simp] lemma FV.sub_f (u v : FV n) (z) : (u - v).f z = u.f z - v.f z := rfl
@[simp] lemma FV.neg_f (u : FV n) (z) : (-u).f z = -u.f z := rfl
@[simp] lemma FV.zero_f (z) : (0 : FV n).f z = 0 := rfl
@[simp] lemma FV.smul_f (c : ℝ) (u : FV n) (z) : (c • u).f z = c * u.f z := rfl
@[simp] lemma FV.sum_f {ι : Type*} (s : Finset ι) (u : ι → FV n) (z) : (∑ i ∈ s, u i).f z = ∑ i ∈ s, (u i).f z :=
  map_sum (AddMonoidHom.mk' (fun u : FV n => u.f z) fun _ _ => rfl) u s
lemma FV.int2 (u v : FV n) : Integrable fun z => u.f z * v.f z := (u.nice.mul v.nice).int
def fb : FV n →ₗ[ℝ] FV n →ₗ[ℝ] ℝ := LinearMap.mk₂ ℝ (fun u v => (∫ z, u.f z * v.f z) / n !)
  (fun u v w => by simp only [FV.add_f, add_mul]; /-> ⊢ (∫ (z : Cf n), u.f z * w.f z + v.f z * w.f z) / ↑n ! = (∫ (z : Cf n), u.f z * w.f z) / ↑n ! + (∫ (z : Cf n), v.f z * w.f z) / ↑n ! -/ rw [integral_add (u.int2 w) (v.int2 w), add_div])
  (fun c u v => by simp only [FV.smul_f, mul_assoc, integral_const_mul, smul_eq_mul, mul_div_assoc])
  (fun u v w => by simp only [FV.add_f, mul_add]; /-> ⊢ (∫ (z : Cf n), u.f z * v.f z + u.f z * w.f z) / ↑n ! = (∫ (z : Cf n), u.f z * v.f z) / ↑n ! + (∫ (z : Cf n), u.f z * w.f z) / ↑n ! -/ rw [integral_add (u.int2 v) (u.int2 w), add_div])
  (fun c u v => by simp only [FV.smul_f, mul_left_comm _ c, integral_const_mul, smul_eq_mul, mul_div_assoc])
lemma fb_hi (u v : FV n) : HI (n !) (fun z => u.f z * v.f z) (fb u v) := HI.of (u.int2 v) (fac_pos n)
lemma fb_comm (u v : FV n) : fb u v = fb v u := (fb_hi u v).eq (fb_hi v u) (fac_pos n) fun _ => mul_comm _ _
lemma fb_nn (u : FV n) : 0 ≤ fb u u := div_nonneg (integral_nonneg fun _ => mul_self_nonneg _) (fac_pos n).le
lemma FV.sli (u : FV (n + 1)) (g : SS) (s x) : Integrable fun y => g y * u.f (cns (y, s) x) := (u.nice.ss g).sl s x
lemma FV.cns_perm (u : FV (n + 1)) (y) (x : Cf n) (p : Equiv.Perm (Fin n)) : u.f (cns y (x ∘ p)) = sgp p * u.f (cns y x) := by
  have := u.anti (Equiv.Perm.decomposeFin.symm (0, p)) (cns y x)
  --> this : u.f (cns y x ∘ ⇑(Equiv.Perm.decomposeFin.symm (0, p))) = sgp (Equiv.Perm.decomposeFin.symm (0, p)) * u.f (cns y x)
  convert this using 2
  --> ⊢ cns y (x ∘ ⇑p) = cns y x ∘ ⇑(Equiv.Perm.decomposeFin.symm (0, p))
  · funext i; /-> i : Fin (n + 1)  ⊢ cns y (x ∘ ⇑p) i = (cns y x ∘ ⇑(Equiv.Perm.decomposeFin.symm (0, p))) i -/ refine Fin.cases ?_ (fun j => ?_) i <;> simp
  --> ⊢ sgp p = sgp (Equiv.Perm.decomposeFin.symm (0, p))
  · simp [sgp]
lemma FV.cns_upd (u : FV (n + 1)) (y w) (x : Cf n) (j) : u.f (cns y (update x j w)) = -u.f (cns w (update x j y)) := by
  have := u.anti (Equiv.swap 0 j.succ) (cns w (update x j y))
  --> this : u.f (cns w (update x j y) ∘ ⇑(Equiv.swap 0 j.succ)) = sgp (Equiv.swap 0 j.succ) * u.f (cns w (update x j y))
  rw [sgp_swap (Fin.succ_ne_zero j).symm, neg_one_mul] at this
  --> this : u.f (cns w (update x j y) ∘ ⇑(Equiv.swap 0 j.succ)) = -u.f (cns w (update x j y))
  rw [← this]; congr 1; funext i
  --> i : Fin (n + 1)  ⊢ cns y (update x j w) i = (cns w (update x j y) ∘ ⇑(Equiv.swap 0 j.succ)) i
  refine Fin.cases (by simp) (fun k => ?_) i
  --> k : Fin n  ⊢ cns y (update x j w) k.succ = (cns w (update x j y) ∘ ⇑(Equiv.swap 0 j.succ)) k.succ
  by_cases h : k = j <;> simp [h, Equiv.swap_apply_def]
lemma upd_cns0 (y w) (x : Cf n) : update (cns y x) 0 w = cns w x := Fin.update_cons_zero _ _ _
lemma upd_cnss (y w) (x : Cf n) (j : Fin n) : update (cns y x) j.succ w = cns y (update x j w) := (Fin.cons_update _ _ _ _).symm
lemma FV.cns_sw (u : FV (n + 2)) (y w) (x : Cf n) : u.f (cns y (cns w x)) = -u.f (cns w (cns y x)) := by
  simpa only [upd_cns0] using u.cns_upd y w (cns y x) 0
def an' (s : Bool) (g : SS) (u : FV (n + 1)) : FV n :=
  FV.mk (fun x => ∫ y, g y * u.f (cns (y, s) x)) ((u.nice.ss g).marg s) fun p z => by
    --> ⊢ (fun x => ∫ (y : Space), g y * u.f (cns (y, s) x)) (z ∘ ⇑p) = sgp p * (fun x => ∫ (y : Space), g y * u.f (cns (y, s) x)) z
    simp only [u.cns_perm, mul_left_comm _ (sgp p), integral_const_mul]
@[simp] lemma an'_f (s : Bool) (g : SS) (u : FV (n + 1)) (x : Cf n) : (an' s g u).f x = ∫ y, g y * u.f (cns (y, s) x) := rfl
def an (s : Bool) : SS →ₗ[ℝ] FV (n + 1) →ₗ[ℝ] FV n := LinearMap.mk₂ ℝ (an' s)
  (fun f g u => FV.ext fun x => by simp [add_mul, integral_add (u.sli f s x) (u.sli g s x)])
  (fun c g u => FV.ext fun x => by simp [mul_assoc, integral_const_mul])
  (fun g u v => FV.ext fun x => by simp [mul_add, integral_add (u.sli g s x) (v.sli g s x)])
  (fun c g u => FV.ext fun x => by simp [mul_left_comm _ c, integral_const_mul])
lemma an_f (s g) (u : FV (n + 1)) (x) : (an s g u).f x = ∫ y, g y * u.f (cns (y, s) x) := rfl
lemma Nice.sl2 {f : Cf (n + 2) → ℝ} (h : Nice f) (s t x) : Integrable fun y : Space × Space => f (cns (y.1, s) (cns (y.2, t) x)) := by
  obtain ⟨a, C, h⟩ := h
  --> a : Measurable f;  C : ℝ;  h : ∀ (z : Cf (n + 2)), |f z| ≤ C * WG z
  refine ((wg_int.mul_prod (wg_int.mul_const (WG x))).const_mul C).mono' (Measurable.aestronglyMeasurable (by fun_prop)) (ae_of_all _ fun y => ?_)
  --> y : Space × Space  ⊢ ‖f (cns (y.1, s) (cns (y.2, t) x))‖ ≤ C * (wg y.1 * (wg y.2 * WG x))
  simpa [WG_cns] using h (cns (y.1, s) (cns (y.2, t) x))
lemma an2_hi (s t f g) (u : FV (n + 2)) (x) :
    HI 1 (fun y : Space × Space => f y.1 * g y.2 * u.f (cns (y.1, s) (cns (y.2, t) x))) ((an t g (an s f u)).f x) := by
  have h := ((u.nice.ss f).bmul (g := fun z => g (z 1).1) (g.continuous.measurable.comp (by fun_prop)) _ fun z => g.norm_le_seminorm ℝ _).sl2 s t x
  --> h : Integrable (fun y => g (cns (y.1, s) (cns (y.2, t) x) 1).1 * (f (cns (y.1, s) (cns (y.2, t) x) 0).1 * u.f (cns (y.1, s) (cns (y.2, t) x)))) volume
  simp only [cns_0, cns_1] at h
  --> h : Integrable (fun y => g y.2 * (f y.1 * u.f (cns (y.1, s) (cns (y.2, t) x)))) volume
  refine (HI.one h).cg (fun y => by ring) ?_
  --> ⊢ (((an t) g) (((an s) f) u)).f x = ∫ (x_1 : Space × Space), g x_1.2 * (f x_1.1 * u.f (cns (x_1.1, s) (cns (x_1.2, t) x)))
  rw [Measure.volume_eq_prod, integral_prod_symm _ h]; /-> ⊢ (((an t) g) (((an s) f) u)).f x = ∫ (y : Space) (x_1 : Space), g (x_1, y).2 * (f (x_1, y).1 * u.f (cns ((x_1, y).1, s) (cns ((x_1, y).2, t) x))) -/ simp only [an_f, integral_const_mul]
lemma an_an (s t f g) (u : FV (n + 2)) : an s f (an t g u) = -an t g (an s f u) := FV.ext fun x => by
  --> ⊢ (((an s) f) (((an t) g) u)).f x = (-((an t) g) (((an s) f) u)).f x
  rw [FV.neg_f, ← (an2_hi ..).val, ← (an2_hi ..).val, ← integral_neg, Measure.volume_eq_prod, ← integral_prod_swap]
  --> ⊢ ∫ (z : Space × Space), g z.swap.1 * f z.swap.2 * u.f (cns (z.swap.1, t) (cns (z.swap.2, s) x)) ∂volume.prod volume = ∫ (a : Space × Space), -(f a.1 * g a.2 * u.f (cns (a.1, s) (cns (a.2, t) x))) ∂volume.prod volume
  congr 1; funext y; rw [u.cns_sw]; simp only [Prod.fst_swap, Prod.snd_swap]; /-> y : Space × Space  ⊢ g y.2 * f y.1 * -u.f (cns (y.1, s) (cns (y.2, t) x)) = -(f y.1 * g y.2 * u.f (cns (y.1, s) (cns (y.2, t) x))) -/ ring
def Alt (f : Cf n → ℝ) (h : Nice f) : FV n := FV.mk (fun z => ∑ p : Equiv.Perm (Fin n), sgp p * f (z ∘ p))
  (Nice.sum _ fun p => (h.perm p).smul _) fun q z => by
    --> ⊢ (fun z => ∑ p, sgp p * f (z ∘ ⇑p)) (z ∘ ⇑q) = sgp q * (fun z => ∑ p, sgp p * f (z ∘ ⇑p)) z
    rw [Finset.mul_sum]; refine Fintype.sum_equiv (Equiv.mulLeft q) _ _ fun p => ?_
    --> p : Equiv.Perm (Fin n)
    --> ⊢ sgp p * f ((z ∘ ⇑q) ∘ ⇑p) = sgp q * (sgp ((Equiv.mulLeft q) p) * f (z ∘ ⇑((Equiv.mulLeft q) p)))
    simp only [Equiv.coe_mulLeft, sgp_mul, ← mul_assoc, sgp_sq, one_mul]; /-> ⊢ sgp p * f ((z ∘ ⇑q) ∘ ⇑p) = sgp p * f (z ∘ ⇑(q * p)) -/ rfl
lemma Alt_f (f : Cf n → ℝ) (h z) : (Alt f h).f z = ∑ p : Equiv.Perm (Fin n), sgp p * f (z ∘ p) := rfl
lemma fb_Alt (f : Cf n → ℝ) (h) (u : FV n) : fb (Alt f h) u = ∫ z, f z * u.f z := by
  have k := HI.sum Finset.univ fun p _ => (HI.of (h.mul u.nice).int (fac_pos n)).perm p
  --> k : HI (↑n !) (fun x => ∑ i, f (x ∘ ⇑i) * u.f (x ∘ ⇑i)) (∑ i, (∫ (x : Cf n), f x * u.f x) / ↑n !)
  rw [(fb_hi _ u).eq k (fac_pos n) fun z => by
    --> z : Cf n  ⊢ (Alt f h).f z * u.f z = ∑ i, f (z ∘ ⇑i) * u.f (z ∘ ⇑i)
    rw [Alt_f, Finset.sum_mul]; /-> ⊢ ∑ i, sgp i * f (z ∘ ⇑i) * u.f z = ∑ i, f (z ∘ ⇑i) * u.f (z ∘ ⇑i) -/ exact Finset.sum_congr rfl fun p _ => by rw [u.anti]; /-> p : Equiv.Perm (Fin n);  x✝ : p ∈ Finset.univ  ⊢ sgp p * f (z ∘ ⇑p) * u.f z = f (z ∘ ⇑p) * (sgp p * u.f z) -/ ring]
  --> ⊢ ∑ i, (∫ (x : Cf n), f x * u.f x) / ↑n ! = ∫ (z : Cf n), f z * u.f z
  simp [Fintype.card_perm]; /-> ⊢ ↑n ! * ((∫ (x : Cf n), f x * u.f x) / ↑n !) = ∫ (x : Cf n), f x * u.f x -/ field_simp
def cr (s : Bool) (g : SS) (u : FV n) : FV (n + 1) := (n ! : ℝ)⁻¹ • Alt _ (u.nice.ten s g)
lemma cr_f (s g) (u : FV n) (y x) : (cr s g u).f (cns y x) = sfn s g y * u.f x - ∑ j, sfn s g (x j) * u.f (update x j y) := by
  have k (i : Fin (n + 1)) (p : Equiv.Perm (Fin n)) : sgp (Equiv.Perm.decomposeFin.symm (i, p)) *
      (sfn s g ((cns y x ∘ Equiv.Perm.decomposeFin.symm (i, p)) 0) * u.f (tl (cns y x ∘ Equiv.Perm.decomposeFin.symm (i, p))))
      = (if i = 0 then 1 else -1) * (sfn s g (cns y x i) * u.f (tl (cns y x ∘ Equiv.swap 0 i))) := by
    have a : tl (cns y x ∘ Equiv.Perm.decomposeFin.symm (i, p)) = tl (cns y x ∘ Equiv.swap 0 i) ∘ p := by funext j; /-> j : Fin n  ⊢ tl (cns y x ∘ ⇑(Equiv.Perm.decomposeFin.symm (i, p))) j = (tl (cns y x ∘ ⇑(Equiv.swap 0 i)) ∘ ⇑p) j -/ simp [tl]
    have b : sgp (Equiv.Perm.decomposeFin.symm (i, p)) = (if i = 0 then 1 else -1) * sgp p := by
      by_cases h : i = 0 <;> simp [sgp, h]
    rw [a, b, u.anti]; simp only [Function.comp_apply, Equiv.Perm.decomposeFin_symm_apply_zero]
    --> ⊢ (if i = 0 then 1 else -1) * sgp p * (sfn s g (cns y x i) * (sgp p * …)) = (if i = 0 then 1 else -1) * (sfn s g (cns y x i) * u.f (tl (cns y x ∘ ⇑(Equiv.swap 0 i))))
    linear_combination ((if i = 0 then 1 else -1) * (sfn s g (cns y x i) * u.f (tl (cns y x ∘ Equiv.swap 0 i)))) * sgp_sq p
  have l (j : Fin n) : tl (cns y x ∘ Equiv.swap 0 j.succ) = update x j y := by
    funext k; /-> k : Fin n  ⊢ tl (cns y x ∘ ⇑(Equiv.swap 0 j.succ)) k = update x j y k -/ by_cases h : k = j <;> simp [tl, h, Equiv.swap_apply_def]
  rw [cr, FV.smul_f, Alt_f, ← Equiv.Perm.decomposeFin.symm.sum_comp, Fintype.sum_prod_type]
  --> ⊢ (↑n !)⁻¹ * ∑ x_1, ∑ y_1, sgp (Equiv.Perm.decomposeFin.symm (x_1, y_1)) * (sfn s g ((cns y x ∘ ⇑(Equiv.Perm.decomposeFin.symm (x_1, y_1))) 0) * u.f (tl (cns y x ∘ ⇑(Equiv.Perm.decomposeFin.symm (x_1, y_1))))) = …
  simp only [k, Finset.sum_const, Finset.card_univ, Fintype.card_perm, Fintype.card_fin, nsmul_eq_mul]
  --> ⊢ (↑n !)⁻¹ * ∑ x_1, ↑n ! * ((if x_1 = 0 then 1 else -1) * (sfn s g (cns y x x_1) * u.f (tl (cns y x ∘ ⇑(Equiv.swap 0 x_1))))) = …
  rw [← Finset.mul_sum, inv_mul_cancel_left₀ (fac_pos n).ne', Fin.sum_univ_succ]
  --> ⊢ (if 0 = 0 then 1 else -1) * (sfn s g (cns y x 0) * u.f (tl (cns y x ∘ ⇑(Equiv.swap 0 0)))) + ∑ i, (if i.succ = 0 then 1 else -1) * (sfn s g (cns y x i.succ) * u.f (tl (cns y x ∘ ⇑(Equiv.swap 0 i.succ)))) = …
  simp [l, sub_eq_add_neg]
lemma fb_cr (s g) (u : FV n) (v) : fb (cr s g u) v = fb u (an s g v) := by
  rw [cr, map_smul, LinearMap.smul_apply, fb_Alt, smul_eq_mul, inv_mul_eq_div]
  --> ⊢ (∫ (z : Cf (n + 1)), sfn s g (z 0) * u.f (tl z) * v.f z) / ↑n ! = (fb u) (((an s) g) v)
  refine (HI.of ((u.nice.ten s g).mul v.nice).int (fac_pos n)).fub.eq (fb_hi _ _) (fac_pos n) fun x => ?_
  --> x : Cf n
  --> ⊢ ∑ s_1, ∫ (y : Space), sfn s g (cns (y, s_1) x 0) * u.f (tl (cns (y, s_1) x)) * v.f (cns (y, s_1) x) = u.f x * (((an s) g) v).f x
  rw [Finset.sum_eq_single s (fun t _ h => by simp [sfn, h]) (by simp), an_f, ← integral_const_mul]
  --> ⊢ ∫ (y : Space), sfn s g (cns (y, s) x 0) * u.f (tl (cns (y, s) x)) * v.f (cns (y, s) x) = ∫ (a : Space), u.f x * (g a * v.f (cns (a, s) x))
  congr 1; funext y; simp [sfn]; /-> y : Space  ⊢ g y * u.f x * v.f (cns (y, s) x) = u.f x * (g y * v.f (cns (y, s) x)) -/ ring
lemma fb_cr' (s g) (u : FV n) (v) : fb v (cr s g u) = fb (an s g v) u := by rw [fb_comm, fb_cr, fb_comm]
lemma sf_hi (s t) (f g : SS) : HI 1 (fun y => f y * sfn t g (y, s)) (if s = t then ip f g else 0) := by
  by_cases h : s = t
  --> h : s = t
  · simpa [sfn, h, ip_apply] using HI.one (SS.int2 f g)
  --> h : ¬s = t
  · simp [sfn, h, HI]
lemma an_cr0 (s t f g) (u : FV 0) : an s f (cr t g u) = (if s = t then ip f g else 0) • u := FV.ext fun x => by
  --> ⊢ (((an s) f) (cr t g u)).f x = ((if s = t then (ip f) g else 0) • u).f x
  rw [an_f, FV.smul_f, ← (sf_hi s t f g).val, ← integral_mul_const]; /-> ⊢ ∫ (y : Space), f y * (cr t g u).f (cns (y, s) x) = ∫ (a : Space), f a * sfn t g (a, s) * u.f x -/ simp [cr_f, mul_assoc]
lemma an_cr (s t f g) (u : FV (n + 1)) : an s f (cr t g u) = (if s = t then ip f g else 0) • u - cr t g (an s f u) := FV.ext fun z => by
  --> ⊢ (((an s) f) (cr t g u)).f z = ((if s = t then (ip f) g else 0) • u - cr t g (((an s) f) u)).f z
  obtain ⟨w, x, rfl⟩ := ex_cns z
  --> w : XS;  x : Cf n  ⊢ (((an s) f) (cr t g u)).f (cns w x) = … (cns w x)
  have k := (((sf_hi s t f g).mul (u.f (cns w x))).sub ((HI.one (u.sli f s x)).mul (sfn t g w))).add
    (HI.sum Finset.univ fun j _ => (HI.one (u.sli f s (update x j w))).mul (sfn t g (x j)))
  --> k : HI 1 (fun x_1 => u.f (cns w x) * (f x_1 * sfn t g (x_1, s)) - sfn t g w * (f x_1 * u.f (cns (x_1, s) x)) + ∑ i, sfn t g (x i) * (f x_1 * u.f (cns (x_1, s) (update x i w)))) (((u.f (cns w x) * if s = t then (ip f) g else 0) - sfn t g w * ∫ (x_1 : Space), f x_1 * u.f (cns (x_1, s) x)) + ∑ i, sfn t g (x i) * ∫ (x_1 : Space), f x_1 * u.f (cns (x_1, s) (update x i w)))
  refine (k.cg (fun y => ?_) ?_).val
  --> y : Space
  --> ⊢ f y * (cr t g u).f (cns (y, s) (cns w x)) = u.f (cns w x) * (f y * sfn t g (y, s)) - sfn t g w * (f y * u.f (cns (y, s) x)) + ∑ i, sfn t g (x i) * (f y * u.f (cns (y, s) (update x i w)))
  · rw [cr_f, Fin.sum_univ_succ]
    --> ⊢ f y * (sfn t g (y, s) * u.f (cns w x) - (sfn t g (cns w x 0) * u.f (update (cns w x) 0 (y, s)) + ∑ i, sfn t g (cns w x i.succ) * u.f (update (cns w x) i.succ (y, s)))) = …
    simp only [upd_cns0, upd_cnss, cns_0, cns_s, u.cns_upd w, mul_neg, Finset.sum_neg_distrib, mul_left_comm _ (f y), ← Finset.mul_sum]; /-> ⊢ f y * (sfn t g (y, s) * u.f (cns w x) - (sfn t g w * u.f (cns (y, s) x) + -∑ x_1, sfn t g (x x_1) * u.f (cns (y, s) (update x x_1 w)))) = f y * (u.f (cns w x) * sfn t g (y, s)) - f y * (sfn t g w * u.f (cns (y, s) x)) + f y * ∑ i, sfn t g (x i) * u.f (cns (y, s) (update x i w)) -/ ring
  --> ⊢ … = ((u.f (cns w x) * if s = t then (ip f) g else 0) - sfn t g w * ∫ (x_1 : Space), f x_1 * u.f (cns (x_1, s) x)) + ∑ i, sfn t g (x i) * ∫ (x_1 : Space), f x_1 * u.f (cns (x_1, s) (update x i w))
  · simp only [FV.sub_f, FV.smul_f, cr_f, an_f]; /-> ⊢ (if s = t then (ip f) g else 0) * u.f (cns w x) - ((sfn t g w * ∫ (y : Space), f y * u.f (cns (y, s) x)) - ∑ j, sfn t g (x j) * ∫ (y : Space), f y * u.f (cns (y, s) (update x j w))) = (… - sfn t g w * ∫ (y : Space), f y * u.f (cns (y, s) x)) + ∑ j, sfn t g (x j) * ∫ (y : Space), f y * u.f (cns (y, s) (update x j w)) -/ ring
def crL (s : Bool) : SS →ₗ[ℝ] FV n →ₗ[ℝ] FV (n + 1) := LinearMap.mk₂ ℝ (cr s)
  (fun f g u => FV.ext fun z => by
    --> ⊢ (cr s (f + g) u).f z = (cr s f u + cr s g u).f z
    obtain ⟨w, x, rfl⟩ := ex_cns z
    --> w : XS;  x : Cf n  ⊢ (cr s (f + g) u).f (cns w x) = (cr s f u + cr s g u).f (cns w x)
    have (y : XS) : sfn s (f + g) y = sfn s f y + sfn s g y := by unfold sfn; /-> ⊢ (if y.2 = s then (f + g) y.1 else 0) = (if y.2 = s then f y.1 else 0) + if y.2 = s then g y.1 else 0 -/ split_ifs <;> simp
    simp only [FV.add_f, cr_f, this, add_mul, Finset.sum_add_distrib]; /-> ⊢ sfn s f w * u.f x + sfn s g w * u.f x - (∑ x_1, sfn s f (x x_1) * u.f (update x x_1 w) + ∑ x_1, sfn s g (x x_1) * u.f (update x x_1 w)) = sfn s f w * u.f x - ∑ x_1, sfn s f (x x_1) * u.f (update x x_1 w) + (sfn s g w * u.f x - ∑ x_1, sfn s g (x x_1) * u.f (update x x_1 w)) -/ ring)
  (fun c g u => FV.ext fun z => by
    --> ⊢ (cr s (c • g) u).f z = (c • cr s g u).f z
    obtain ⟨w, x, rfl⟩ := ex_cns z
    --> w : XS;  x : Cf n  ⊢ (cr s (c • g) u).f (cns w x) = (c • cr s g u).f (cns w x)
    have (y : XS) : sfn s (c • g) y = c * sfn s g y := by unfold sfn; /-> ⊢ (if y.2 = s then (c • g) y.1 else 0) = c * if y.2 = s then g y.1 else 0 -/ split_ifs <;> simp
    simp only [FV.smul_f, cr_f, this, mul_assoc, ← Finset.mul_sum]; /-> ⊢ c * (sfn s g w * u.f x) - c * ∑ i, sfn s g (x i) * u.f (update x i w) = c * (sfn s g w * u.f x - ∑ j, sfn s g (x j) * u.f (update x j w)) -/ ring)
  (fun g u v => FV.ext fun z => by
    --> ⊢ (cr s g (u + v)).f z = (cr s g u + cr s g v).f z
    obtain ⟨w, x, rfl⟩ := ex_cns z
    --> w : XS;  x : Cf n  ⊢ (cr s g (u + v)).f (cns w x) = (cr s g u + cr s g v).f (cns w x)
    simp only [FV.add_f, cr_f, mul_add, Finset.sum_add_distrib]; /-> ⊢ sfn s g w * u.f x + sfn s g w * v.f x - (∑ x_1, sfn s g (x x_1) * u.f (update x x_1 w) + ∑ x_1, sfn s g (x x_1) * v.f (update x x_1 w)) = sfn s g w * u.f x - ∑ x_1, sfn s g (x x_1) * u.f (update x x_1 w) + (sfn s g w * v.f x - ∑ x_1, sfn s g (x x_1) * v.f (update x x_1 w)) -/ ring)
  (fun c g u => FV.ext fun z => by
    --> ⊢ (cr s g (c • u)).f z = (c • cr s g u).f z
    obtain ⟨w, x, rfl⟩ := ex_cns z
    --> w : XS;  x : Cf n  ⊢ (cr s g (c • u)).f (cns w x) = (c • cr s g u).f (cns w x)
    simp only [FV.smul_f, cr_f, mul_left_comm _ c, ← Finset.mul_sum]; ring)
lemma crL_ap (s g) (u : FV n) : crL s g u = cr s g u := rfl
end

noncomputable section
open MeasureTheory Real Filter Topology
open Finset (range)
open Function (update)
open scoped Nat
variable {n : ℕ}

def kin (i : Fin n) (f : Cf n → ℝ) (z : Cf n) : ℝ :=
  1 / 2 * ∑ k, (fderiv ℝ (fun y => f (update z i (y, (z i).2))) (z i).1 (ee k)) ^ 2
lemma FV.sq_perm (u : FV n) (p : Equiv.Perm (Fin n)) (z : Cf n) : u.f (z ∘ p) * u.f (z ∘ p) = u.f z * u.f z := by
  rw [u.anti p z]; /-> ⊢ sgp p * u.f z * (sgp p * u.f z) = u.f z * u.f z -/ linear_combination (u.f z * u.f z) * sgp_sq p
lemma kin_perm (u : FV n) (p : Equiv.Perm (Fin n)) (i) (z : Cf n) : kin i u.f (z ∘ p) = kin (p i) u.f z := by
  have e (w : XS) : u.f (update (z ∘ p) i w) = sgp p * u.f (update z (p i) w) := by
    rw [← u.anti p, Function.update_comp_eq_of_injective _ p.injective]
  unfold kin; simp only [e, Function.comp_apply]
  --> ⊢ 1 / 2 * ∑ x, (fderiv ℝ (fun y => sgp p * u.f (update z (p i) (y, (z (p i)).2))) (z (p i)).1) (ee x) ^ 2 = 1 / 2 * ∑ k, (fderiv ℝ (fun y => u.f (update z (p i) (y, (z (p i)).2))) (z (p i)).1) (ee k) ^ 2
  rcases mul_self_eq_one_iff.1 (sgp_sq p) with h | h <;> simp [h]
lemma sym1 {F : Fin (n + 1) → Cf (n + 1) → ℝ} {v} (c : ∀ (p : Equiv.Perm (Fin (n + 1))) z, F 0 (z ∘ p) = F (p 0) z)
    (h : HI n ! (F 0) v) : HI (n + 1)! (fun z => ∑ i, F i z) v := by
  have k (i : Fin (n + 1)) : HI n ! (F i) v := (h.perm (Equiv.swap 0 i)).cg (fun z => by rw [c]; simp) rfl
  have := HI.sum Finset.univ fun i _ => k i
  --> this : HI (↑n !) (fun x => ∑ i, F i x) (∑ i, v)
  refine ⟨this.1, this.2.trans ?_⟩
  --> ⊢ ↑n ! * ∑ i, v = ↑(n + 1)! * v
  simp [Nat.factorial_succ]; /-> ⊢ ↑n ! * ((↑n + 1) * v) = (↑n + 1) * ↑n ! * v -/ ring
lemma sum_fin_id (m : ℕ) : ∑ i : Fin m, ((i : ℕ) : ℝ) = m * (m - 1) / 2 := by
  induction m with
  | zero => simp
  | succ m ih => rw [Fin.sum_univ_castSucc]; simp only [Fin.val_castSucc, ih, Fin.val_last]; push_cast; ring
lemma sym2 {F : Fin (n + 2) → Fin (n + 2) → Cf (n + 2) → ℝ} {v}
    (c : ∀ (p : Equiv.Perm (Fin (n + 2))) z, F 0 1 (z ∘ p) = F (p 0) (p 1) z)
    (h : HI n ! (F 0 1) v) : HI (n + 2)! (fun z => ∑ i, ∑ j ∈ Finset.Iio i, F i j z) (v / 2) := by
  have k (i j : Fin (n + 2)) (l : j ≠ i) : HI n ! (F i j) v := by
    refine (h.perm (Equiv.swap (Equiv.swap 0 i 1) j * Equiv.swap 0 i)).cg (fun z => ?_) rfl
    --> z : Fin (n + 2) → XS  ⊢ F i j z = F 0 1 (z ∘ ⇑(Equiv.swap ((Equiv.swap 0 i) 1) j * Equiv.swap 0 i))
    rw [c]; simp only [Equiv.Perm.mul_apply, Equiv.swap_apply_left]
    --> ⊢ F i j z = F ((Equiv.swap ((Equiv.swap 0 i) 1) j) i) j z
    rw [Equiv.swap_apply_of_ne_of_ne _ l.symm]
    --> ⊢ i ≠ (Equiv.swap 0 i) 1
    intro e
    --> e : i = (Equiv.swap 0 i) 1  ⊢ False
    have := congrArg (Equiv.swap 0 i) e
    --> this : (Equiv.swap 0 i) i = (Equiv.swap 0 i) ((Equiv.swap 0 i) 1)
    simp at this
  have := HI.sum Finset.univ fun i _ => HI.sum (Finset.Iio i) fun j hj => k i j (Finset.mem_Iio.1 hj).ne
  --> this : HI (↑n !) (fun x => ∑ i, ∑ i_1 < i, F i i_1 x) (∑ i, ∑ i < i, v)
  refine ⟨this.1, this.2.trans ?_⟩
  --> ⊢ ↑n ! * ∑ i, ∑ i < i, v = ↑(n + 2)! * (v / 2)
  simp only [Finset.sum_const, Fin.card_Iio, nsmul_eq_mul, ← Finset.sum_mul, sum_fin_id, Nat.factorial_succ]
  --> ⊢ ↑n ! * (↑(n + 2) * (↑(n + 2) - 1) / 2 * v) = ↑((n + 1 + 1) * ((n + 1) * n !)) * (v / 2)
  push_cast; /-> ⊢ ↑n ! * ((↑n + 2) * (↑n + 2 - 1) / 2 * v) = (↑n + 1 + 1) * ((↑n + 1) * ↑n !) * (v / 2) -/ ring
def EK (u : FV n) : ℝ := (∫ z, ∑ i, kin i u.f z) / n !
def EP (U : Space → ℝ) (u : FV n) : ℝ := (∫ z : Cf n, (∑ i, U (z i).1) * (u.f z * u.f z)) / n !
def prs (w : Space → Space → ℝ) (x : Fin n → Space) : ℝ := ∑ i, ∑ j ∈ Finset.Iio i, w (x i) (x j)
def E2 (w : Space → Space → ℝ) (u : FV n) : ℝ := (∫ z : Cf n, prs w (fun i => (z i).1) * (u.f z * u.f z)) / n !
lemma HI.dv {F : Cf n → ℝ} {v} (h : HI n ! F v) : (∫ z, F z) / n ! = v := by
  rw [h.2]; have := fac_pos n; /-> this : 0 < ↑n !  ⊢ ↑n ! * v / ↑n ! = v -/ field_simp
structure Reg (u : FV (n + 1)) (sl : Bool → Cf n → SS) : Prop where
  ap : ∀ s x y, u.f (cns (y, s) x) = sl s x y
  int : Integrable (kin 0 u.f)
lemma kin_cns {f : Cf (n + 1) → ℝ} {s x} {g : SS} (h : ∀ y, f (cns (y, s) x) = g y) (y) :
    kin 0 f (cns (y, s) x) = 1 / 2 * ∑ k, pd k g y * pd k g y := by
  simp only [kin, upd_cns0, cns_0, h, pd_apply, sq]
lemma Reg.ek {u : FV (n + 1)} {sl} (r : Reg u sl) : HI (n + 1)! (fun z => ∑ i, kin i u.f z) (EK u) ∧
    HI n ! (fun x => ∑ s, TT (sl s x) (sl s x)) (EK u) := by
  have h := HI.of r.int (fac_pos n)
  --> h : HI (↑n !) (kin 0 u.f) ((∫ (x : Cf (n + 1)), kin 0 u.f x) / ↑n !)
  have k := sym1 (F := fun i => kin i u.f) (fun p z => kin_perm u p 0 z) h
  --> k : HI (↑(n + 1)!) (fun z => ∑ i, kin i u.f z) ((∫ (x : Cf (n + 1)), kin 0 u.f x) / ↑n !)
  rw [EK, k.dv]
  --> ⊢ HI (↑(n + 1)!) (fun z => ∑ i, kin i u.f z) ((∫ (x : Cf (n + 1)), kin 0 u.f x) / ↑n !) ∧ HI (↑n !) … ((∫ (x : Cf (n + 1)), kin 0 u.f x) / ↑n !)
  refine ⟨k, h.fub.cg (fun x => Finset.sum_congr rfl fun s _ => ?_) rfl⟩
  --> x : Cf n;  s : Bool;  x✝ : s ∈ Finset.univ
  --> ⊢ (TT (sl s x)) (sl s x) = ∫ (y : Space), kin 0 u.f (cns (y, s) x)
  simp only [kin_cns (r.ap s x), TT_apply, ip_apply]
  --> ⊢ 1 / 2 * ∑ x_1, ∫ (x_2 : Space), ((pd x_1) (sl s x)) x_2 * ((pd x_1) (sl s x)) x_2 = ∫ (y : Space), 1 / 2 * ∑ k, ((pd k) (sl s x)) y * ((pd k) (sl s x)) y
  rw [integral_const_mul, integral_finset_sum _ fun k _ => SS.int2 _ _]
def Pot (U : Space → ℝ) := ∀ n (f : Cf (n + 1) → ℝ), Nice f → Integrable fun z : Cf (n + 1) => U (z 0).1 * f z
lemma Pot.add {U W} (h : Pot U) (k : Pot W) : Pot fun x => U x + W x := fun n f p => by
  --> ⊢ Integrable (fun z => (fun x => U x + W x) (z 0).1 * f z) volume
  simp only [add_mul]; /-> ⊢ Integrable (fun z => U (z 0).1 * f z + W (z 0).1 * f z) volume -/ exact (h n f p).add (k n f p)
lemma Pot.mul {U} (h : Pot U) (c : ℝ) : Pot fun x => c * U x := fun n f p => by
  --> ⊢ Integrable (fun z => (fun x => c * U x) (z 0).1 * f z) volume
  simp only [mul_assoc]; /-> ⊢ Integrable (fun z => c * (U (z 0).1 * f z)) volume -/ exact (h n f p).const_mul c
lemma Pot.neg {U} (h : Pot U) : Pot fun x => -U x := by simpa using h.mul (-1)
lemma Pot.sum {ι : Type} (s : Finset ι) {U : ι → Space → ℝ} (h : ∀ i, Pot (U i)) : Pot fun x => ∑ i ∈ s, U i x :=
  fun n f p => by simp only [Finset.sum_mul]; /-> ⊢ Integrable (fun z => ∑ i ∈ s, U i (z 0).1 * f z) volume -/ exact integrable_finset_sum _ fun i _ => h i n f p
lemma pot_bd {U : Space → ℝ} (m : Measurable U) (C) (h : ∀ x, |U x| ≤ C) : Pot U := fun n f p =>
  (p.bmul (g := fun z => U (z 0).1) (by fun_prop) C fun z => h _).int
lemma Nice.coul {f : Cf (n + 1) → ℝ} (h : Nice f) {A : Cf n → Space} (m : Measurable A) :
    Integrable fun z : Cf (n + 1) => 1 / ‖(z 0).1 - A (tl z)‖ * f z := by
  obtain ⟨fm, C, hC⟩ := h
  --> fm : Measurable f;  C : ℝ;  hC : ∀ (z : Cf (n + 1)), |f z| ≤ C * WG z
  rw [int_cns]; simp only [cns_0, tl_cns]
  --> ⊢ Integrable (fun p => 1 / ‖p.1.1 - A p.2‖ * f (cns p.1 p.2)) (volume.prod volume)
  have i0 (x : Cf n) : Integrable fun y : XS => gau 1 (A x) y.1 / ‖y.1 - A x‖ :=
    (coul1 one_pos (A x) (A x)).1.comp_fst (volume : Measure Bool)
  have wm : Measurable (WG (n := n)) := by unfold WG wg; /-> ⊢ Measurable fun z => ∏ i, ((1 + ‖(z i).1‖) ^ 4)⁻¹ -/ fun_prop
  have i1 : Integrable (fun p : XS × Cf n => gau 1 (A p.2) p.1.1 / ‖p.1.1 - A p.2‖ * WG p.2) (volume.prod volume) := by
    refine (integrable_prod_iff' (Measurable.aestronglyMeasurable (by unfold gau; fun_prop))).2
      ⟨.of_forall fun x => (i0 x).mul_const (WG x), ?_⟩
    --> ⊢ Integrable (fun y => ∫ (x : XS), ‖gau 1 (A (x, y).2) (x, y).1.1 / ‖(x, y).1.1 - A (x, y).2‖ * WG (x, y).2‖) volume
    refine (WG_int.const_mul (∑ s : Bool, Numerics.p32 (π / 1) * Numerics.cf (1 / 1) (‖(0 : Space)‖ ^ 2))).congr (.of_forall fun x => ?_)
    --> x : Cf n  ⊢ (fun x => (∑ s, Numerics.p32 (π / 1) * Numerics.cf (1 / 1) (‖0‖ ^ 2)) * WG x) x = … x
    have (y : XS) : ‖gau 1 (A x) y.1 / ‖y.1 - A x‖ * WG x‖ = gau 1 (A x) y.1 / ‖y.1 - A x‖ * WG x :=
      norm_of_nonneg (mul_nonneg (div_nonneg (gau_pos _ _ _).le (norm_nonneg _)) (WG_pos _).le)
    simp only [this]
    --> ⊢ … = ∫ (x_1 : XS), gau 1 (A x) x_1.1 / ‖x_1.1 - A x‖ * WG x
    rw [integral_mul_const, int_xs (i0 x)]; /-> ⊢ … = (∑ s, ∫ (y : Space), gau 1 (A x) (y, s).1 / ‖(y, s).1 - A x‖) * WG x -/ simp only [(coul1 one_pos (A x) (A x)).2, sub_self]
  have cm : Measurable fun p : XS × Cf n => f (cns p.1 p.2) := fm.comp (cns_meas measurable_fst measurable_snd)
  refine (((wg_int'.mul_prod WG_int).add (i1.const_mul (rexp 1))).const_mul |C|).mono'
    (Measurable.aestronglyMeasurable (Measurable.mul (by fun_prop) cm)) (.of_forall fun ⟨y, x⟩ => ?_)
  --> x✝ : XS × Cf n;  y : XS;  x : Cf n
  --> ⊢ ‖1 / ‖(y, x).1.1 - A (y, x).2‖ * f (cns (y, x).1 (y, x).2)‖ ≤ |C| * ((fun z => wg z.1.1 * WG z.2) + fun x => rexp 1 * (gau 1 (A x.2) x.1.1 / ‖x.1.1 - A x.2‖ * WG x.2)) (y, x)
  have w0 := wg_pos y.1; have W0 := WG_pos x; have g0 := gau_pos 1 (A x) y.1
  --> w0 : 0 < wg y.1;  W0 : 0 < WG x;  g0 : 0 < gau 1 (A x) y.1
  have a : |f (cns y x)| ≤ |C| * (wg y.1 * WG x) := by
    rw [← WG_cns]; /-> ⊢ |f (cns y x)| ≤ |C| * WG (cns y x) -/ exact (hC _).trans (mul_le_mul_of_nonneg_right (le_abs_self _) (WG_pos _).le)
  have b : wg y.1 / ‖y.1 - A x‖ ≤ wg y.1 + rexp 1 * (gau 1 (A x) y.1 / ‖y.1 - A x‖) := by
    rcases le_total 1 ‖y.1 - A x‖ with l | l
    --> l : 1 ≤ ‖y.1 - A x‖
    · exact le_add_of_le_of_nonneg (div_le_self w0.le l) (by positivity)
    --> l : ‖y.1 - A x‖ ≤ 1
    · refine le_add_of_nonneg_of_le w0.le ?_
      --> ⊢ wg y.1 / ‖y.1 - A x‖ ≤ rexp 1 * (gau 1 (A x) y.1 / ‖y.1 - A x‖)
      rw [← mul_div_assoc]; refine div_le_div_of_nonneg_right ((wg_le _).trans ?_) (norm_nonneg _)
      --> ⊢ 1 ≤ rexp 1 * gau 1 (A x) y.1
      rw [gau, ← exp_add]; apply one_le_exp; /-> ⊢ 0 ≤ 1 + -(1 * ‖y.1 - A x‖ ^ 2) -/ nlinarith [norm_nonneg (y.1 - A x)]
  simp only [Pi.add_apply, norm_mul, norm_div, norm_one, norm_norm]
  --> ⊢ 1 / ‖y.1 - A x‖ * ‖f (cns y x)‖ ≤ |C| * (wg y.1 * WG x + rexp 1 * (gau 1 (A x) y.1 / ‖y.1 - A x‖ * WG x))
  calc _ ≤ 1 / ‖y.1 - A x‖ * (|C| * (wg y.1 * WG x)) := mul_le_mul_of_nonneg_left a (by positivity)
    _ = |C| * WG x * (wg y.1 / ‖y.1 - A x‖) := by ring
    _ ≤ |C| * WG x * _ := mul_le_mul_of_nonneg_left b (by positivity)
    _ = _ := by ring
lemma pot_inv (A : Space) : Pot fun x => 1 / ‖x - A‖ := fun n f p => p.coul (A := fun _ => A) measurable_const
lemma Pot.ep {U} (p : Pot U) (u : FV (n + 1)) :
    HI (n + 1)! (fun z : Cf (n + 1) => (∑ i, U (z i).1) * (u.f z * u.f z)) (EP U u) ∧
    HI n ! (fun x => ∑ s, ∫ y, U y * (u.f (cns (y, s) x) * u.f (cns (y, s) x))) (EP U u) := by
  have h := HI.of (p n _ (u.nice.mul u.nice)) (fac_pos n)
  --> h : HI (↑n !) (fun z => U (z 0).1 * (u.f z * u.f z)) ((∫ (x : Cf (n + 1)), U (x 0).1 * (u.f x * u.f x)) / ↑n !)
  have k := sym1 (F := fun i z => U (z i).1 * (u.f z * u.f z)) (fun p z => by simp only [u.sq_perm]; rfl) h
  --> k : HI (↑(n + 1)!) (fun z => ∑ i, U (z i).1 * (u.f z * u.f z)) ((∫ (x : Cf (n + 1)), U (x 0).1 * (u.f x * u.f x)) / ↑n !)
  simp only [← Finset.sum_mul] at k
  --> k : HI (↑(n + 1)!) (fun z => (∑ i, U (z i).1) * (u.f z * u.f z)) …
  rw [EP, k.dv]
  --> ⊢ HI (↑(n + 1)!) … ((∫ (x : Cf (n + 1)), U (x 0).1 * (u.f x * u.f x)) / ↑n !) ∧ HI (↑n !) … ((∫ (x : Cf (n + 1)), U (x 0).1 * (u.f x * u.f x)) / ↑n !)
  exact ⟨k, h.fub⟩
lemma Reg.ep {u : FV (n + 1)} {sl U} (r : Reg u sl) (p : Pot U) : HI n ! (fun x => ∑ s, PW U (sl s x)) (EP U u) := by
  simpa only [r.ap, PW] using (p.ep u).2
def Pot2 (w : Space → Space → ℝ) := ∀ n (f : Cf (n + 2) → ℝ), Nice f → Integrable fun z : Cf (n + 2) => w (z 0).1 (z 1).1 * f z
def cw (x y : Space) : ℝ := 1 / ‖x - y‖
lemma pot2_cw : Pot2 cw := fun n f p => p.coul (A := fun x => (x 0).1) (by fun_prop)
lemma pot2_bd {w : Space → Space → ℝ} (m : Measurable fun p : Space × Space => w p.1 p.2) (C) (h : ∀ x y, |w x y| ≤ C) : Pot2 w :=
  fun n f p => (p.bmul (g := fun z => w (z 0).1 (z 1).1)
    (m.comp (f := fun z : Cf (n + 2) => ((z 0).1, (z 1).1)) (by fun_prop)) C fun z => h _ _).int
lemma Pot2.e2 {w} (p : Pot2 w) (u : FV (n + 2)) :
    HI (n + 2)! (fun z : Cf (n + 2) => prs w (fun i => (z i).1) * (u.f z * u.f z)) (E2 w u) ∧
    ∀ G : Bool → Bool → Cf n → ℝ, (∀ s t x, HI 1 (fun y : Space × Space => w y.1 y.2 *
      (u.f (cns (y.1, s) (cns (y.2, t) x)) * u.f (cns (y.1, s) (cns (y.2, t) x)))) (G s t x)) →
    HI n ! (fun x => ∑ s, ∑ t, G s t x) (2 * E2 w u) := by
  have h := HI.of (p n _ (u.nice.mul u.nice)) (fac_pos n)
  --> h : HI (↑n !) (fun z => w (z 0).1 (z 1).1 * (u.f z * u.f z)) ((∫ (x : Cf (n + 2)), w (x 0).1 (x 1).1 * (u.f x * u.f x)) / ↑n !)
  have k := sym2 (F := fun i j z => w (z i).1 (z j).1 * (u.f z * u.f z)) (fun p z => by simp only [u.sq_perm]; rfl) h
  --> k : HI (↑(n + 2)!) (fun z => ∑ i, ∑ j < i, w (z i).1 (z j).1 * (u.f z * u.f z)) ((∫ (x : Cf (n + 2)), w (x 0).1 (x 1).1 * (u.f x * u.f x)) / ↑n ! / 2)
  simp only [← Finset.sum_mul] at k
  --> k : HI (↑(n + 2)!) (fun z => (∑ i, ∑ i_1 < i, w (z i).1 (z i_1).1) * (u.f z * u.f z)) …
  simp only [E2, prs]; rw [k.dv]
  --> ⊢ HI (↑(n + 2)!) (fun z => (∑ x, ∑ x_1 < x, w (z x).1 (z x_1).1) * (u.f z * u.f z)) ((∫ (x : Cf (n + 2)), w (x 0).1 (x 1).1 * (u.f x * u.f x)) / ↑n ! / 2) ∧ ∀ (G : Bool → Bool → Cf n → ℝ), … → HI (↑n !) (fun x => ∑ s, ∑ t, G s t x) (2 * ((∫ (x : Cf (n + 2)), w (x 0).1 (x 1).1 * (u.f x * u.f x)) / ↑n ! / 2))
  refine ⟨k, fun G g => h.fub.fub.cg (fun x => ?_) (by ring)⟩
  --> G : Bool → Bool → Cf n → ℝ
  --> g : ∀ (s t : Bool) (x : Cf n), HI 1 (fun y => w y.1 y.2 * (u.f (cns (y.1, s) (cns (y.2, t) x)) * u.f (cns (y.1, s) (cns (y.2, t) x)))) (G s t x)
  --> x : Cf n
  --> ⊢ ∑ s, ∑ t, G s t x = ∑ s, ∫ (y : Space), ∑ s_1, ∫ (y_1 : Space), w (cns (y_1, s_1) (cns (y, s) x) 0).1 (cns (y_1, s_1) (cns (y, s) x) 1).1 * (u.f (cns (y_1, s_1) (cns (y, s) x)) * u.f (cns (y_1, s_1) (cns (y, s) x)))
  rw [Finset.sum_comm]; refine Finset.sum_congr rfl fun t _ => ?_
  --> t : Bool;  x✝ : t ∈ Finset.univ
  --> ⊢ ∑ x_1, G x_1 t x = ∫ (y : Space), ∑ s, ∫ (y_1 : Space), w (cns (y_1, s) (cns (y, t) x) 0).1 (cns (y_1, s) (cns (y, t) x) 1).1 * (u.f (cns (y_1, s) (cns (y, t) x)) * u.f (cns (y_1, s) (cns (y, t) x)))
  simp only [cns_0, cns_1]
  --> ⊢ ∑ x_1, G x_1 t x = ∫ (y : Space), ∑ x_1, ∫ (y_1 : Space), w y_1 y * (u.f (cns (y_1, x_1) (cns (y, t) x)) * u.f (cns (y_1, x_1) (cns (y, t) x)))
  rw [integral_finset_sum _ fun s _ => (g s t x).1.integral_prod_right]
  --> ⊢ ∑ x_1, G x_1 t x = ∑ i, ∫ (a : Space) (x_1 : Space), w (x_1, a).1 (x_1, a).2 * (u.f (cns ((x_1, a).1, i) (cns ((x_1, a).2, t) x)) * u.f (cns ((x_1, a).1, i) (cns ((x_1, a).2, t) x)))
  refine Finset.sum_congr rfl fun s _ => ?_
  --> s : Bool;  x✝ : s ∈ Finset.univ
  --> ⊢ G s t x = ∫ (a : Space) (x_1 : Space), w (x_1, a).1 (x_1, a).2 * (u.f (cns ((x_1, a).1, s) (cns ((x_1, a).2, t) x)) * u.f (cns ((x_1, a).1, s) (cns ((x_1, a).2, t) x)))
  rw [← (g s t x).val]; /-> ⊢ ∫ (x_1 : Space × Space), w x_1.1 x_1.2 * (u.f (cns (x_1.1, s) (cns (x_1.2, t) x)) * u.f (cns (x_1.1, s) (cns (x_1.2, t) x))) = … -/ exact integral_prod_symm _ (g s t x).1

def mulF (f : Space → ℝ) (b : BM f) (u : FV n) : FV n := FV.mk (fun z => (∑ i, f (z i).1) * u.f z) (by
    --> ⊢ Nice fun z => (∑ i, f (z i).1) * u.f z
    obtain ⟨m, C, h⟩ := b
    --> m : Measurable f;  C : ℝ;  h : ∀ (x : Space), |f x| ≤ C
    exact u.nice.bmul (by fun_prop) (∑ i : Fin n, C) fun z => (Finset.abs_sum_le_sum_abs _ _).trans (Finset.sum_le_sum fun i _ => h _))
  fun p z => by
    --> ⊢ (fun z => (∑ i, f (z i).1) * u.f z) (z ∘ ⇑p) = sgp p * (fun z => (∑ i, f (z i).1) * u.f z) z
    simp only [u.anti p z, Function.comp_apply, Equiv.sum_comp p fun i => f (z i).1]; /-> ⊢ (∑ i, f (z i).1) * (sgp p * u.f z) = sgp p * ((∑ i, f (z i).1) * u.f z) -/ ring
lemma mulF_f (f b) (u : FV n) (z) : (mulF f b u).f z = (∑ i, f (z i).1) * u.f z := rfl
lemma fb_mulF (f b) (u v : FV n) : fb (mulF f b u) v = fb (mulF f b v) u :=
  (fb_hi _ _).eq (fb_hi _ _) (fac_pos n) fun z => by simp only [mulF_f]; /-> ⊢ (∑ i, f (z i).1) * u.f z * v.f z = (∑ i, f (z i).1) * v.f z * u.f z -/ ring
lemma an_mulF {f} (b) (t : TG f) (s g) (u : FV (n + 1)) : an s g (mulF f b u) = an s (mulS f g) u + mulF f b (an s g u) :=
  FV.ext fun x => by
    --> ⊢ (((an s) g) (mulF f b u)).f x = (((an s) ((mulS f) g)) u + mulF f b (((an s) g) u)).f x
    simp only [FV.add_f, mulF_f, an_f]
    --> ⊢ ∫ (y : Space), g y * ((∑ i, f (cns (y, s) x i).1) * u.f (cns (y, s) x)) = (∫ (y : Space), ((mulS f) g) y * u.f (cns (y, s) x)) + (∑ i, f (x i).1) * ∫ (y : Space), g y * u.f (cns (y, s) x)
    rw [← integral_const_mul, ← integral_add (u.sli _ s x) ((u.sli g s x).const_mul _)]
    --> ⊢ … = ∫ (a : Space), ((mulS f) g) a * u.f (cns (a, s) x) + (∑ i, f (x i).1) * (g a * u.f (cns (a, s) x))
    congr 1; funext y
    --> y : Space  ⊢ … = ((mulS f) g) y * u.f (cns (y, s) x) + (∑ i, f (x i).1) * (g y * u.f (cns (y, s) x))
    simp only [Fin.sum_univ_succ, cns_0, cns_s, mulS_apply t]; /-> ⊢ g y * ((f y + ∑ x_1, f (x x_1).1) * u.f (cns (y, s) x)) = f y * g y * u.f (cns (y, s) x) + (∑ x_1, f (x x_1).1) * (g y * u.f (cns (y, s) x)) -/ ring
end

noncomputable section
open MeasureTheory Real Filter Topology
open Finset (range)
open Function (update)
open scoped Nat
variable {n : ℕ}

def emb (σ : Fin n → Bool) (x : Fin n → Space) : Cf n := fun i => (x i, σ i)

lemma vol_sing (σ : Fin n → Bool) : volume ({σ} : Set (Fin n → Bool)) = 1 := by
  rw [← Set.univ_pi_singleton, volume_pi_pi]
  --> ⊢ ∏ i, volume {σ i} = 1
  refine Finset.prod_eq_one fun i _ => ?_
  --> i : Fin n;  x✝ : i ∈ Finset.univ
  change Measure.count {σ i} = 1
  simp

lemma emb_mp : MeasurePreserving (MeasurableEquiv.arrowProdEquivProdArrow Space Bool (Fin n)).symm
    ((volume : Measure (Fin n → Space)).prod volume) (volume : Measure (Cf n)) :=
  (volume_measurePreserving_arrowProdEquivProdArrow Space Bool (Fin n)).symm

lemma int_emb (F : Cf n → ℝ) : Integrable F ↔ ∀ σ, Integrable fun x => F (emb σ x) := by
  rw [← emb_mp.integrable_comp_emb (MeasurableEquiv.measurableEmbedding _)]
  --> ⊢ Integrable (F ∘ ⇑(MeasurableEquiv.arrowProdEquivProdArrow Space Bool (Fin n)).symm) (volume.prod volume) ↔ …
  constructor
  --> ⊢ Integrable (F ∘ ⇑(MeasurableEquiv.arrowProdEquivProdArrow Space Bool (Fin n)).symm) (volume.prod volume) → ∀ (σ : Fin n → Bool), Integrable (fun x => F (emb σ x)) volume
  · intro h σ
    --> h : Integrable (F ∘ ⇑(MeasurableEquiv.arrowProdEquivProdArrow Space Bool (Fin n)).symm) (volume.prod volume)
    --> σ : Fin n → Bool
    exact ae_iff_of_countable.1 h.prod_left_ae σ (by simp [vol_sing])
  --> ⊢ (∀ (σ : Fin n → Bool), …) → Integrable (F ∘ ⇑(MeasurableEquiv.arrowProdEquivProdArrow Space Bool (Fin n)).symm) (volume.prod volume)
  · intro h
    --> h : ∀ (σ : Fin n → Bool), Integrable (fun x => F (emb σ x)) volume
    have : Integrable (fun z : (Fin n → Space) × (Fin n → Bool) => ∑ σ, F (emb σ z.1) * (if z.2 = σ then (1:ℝ) else 0)) (volume.prod volume) :=
      integrable_finset_sum _ fun σ _ => (h σ).mul_prod (g := fun τ => if τ = σ then (1:ℝ) else 0) Integrable.of_finite
    refine this.congr (ae_of_all _ fun z => ?_)
    --> z : (Fin n → Space) × (Fin n → Bool)
    --> ⊢ (fun z => ∑ σ, F (emb σ z.1) * if z.2 = σ then 1 else 0) z = … z
    simp only [mul_ite, mul_one, mul_zero, Finset.sum_ite_eq, Finset.mem_univ, if_true]
    --> ⊢ F (emb z.2 z.1) = (F ∘ ⇑(MeasurableEquiv.arrowProdEquivProdArrow Space Bool (Fin n)).symm) z
    rfl

lemma int_emb_eq {F : Cf n → ℝ} (h : Integrable F) : ∫ z, F z = ∑ σ, ∫ x, F (emb σ x) := by
  rw [← emb_mp.integrable_comp_emb (MeasurableEquiv.measurableEmbedding _)] at h
  --> h : Integrable (F ∘ ⇑(MeasurableEquiv.arrowProdEquivProdArrow Space Bool (Fin n)).symm) (volume.prod volume)
  rw [← emb_mp.integral_comp']
  --> ⊢ ∫ (x : (Fin n → Space) × (Fin n → Bool)), F ((MeasurableEquiv.arrowProdEquivProdArrow Space Bool (Fin n)).symm x) ∂volume.prod volume = …
  refine (integral_prod_symm _ h).trans ?_
  --> ⊢ ∫ (y : Fin n → Bool) (x : Fin n → Space), (F ∘ ⇑…) (x, y) = …
  rw [integral_fintype Integrable.of_finite]
  --> ⊢ ∑ x, volume.real {x} • ∫ (x_1 : Fin n → Space), … (x_1, x) = …
  refine Finset.sum_congr rfl fun σ _ => ?_
  --> σ : Fin n → Bool;  x✝ : σ ∈ Finset.univ
  --> ⊢ volume.real {σ} • ∫ (x : Fin n → Space), … (x, σ) = ∫ (x : Fin n → Space), F (emb σ x)
  rw [Measure.real, vol_sing]; simp only [ENNReal.toReal_one, one_smul]; /-> ⊢ … = ∫ (x : Fin n → Space), F (emb σ x) -/ rfl

def Orb (τ σ : Fin n → Bool) : Prop := ∃ p : Equiv.Perm (Fin n), σ ∘ p = τ
open Classical in
def KK (τ : Fin n → Bool) : ℝ := n ! / (Finset.univ.filter (Orb τ)).card

open Classical in
lemma orb_pos (τ : Fin n → Bool) : (0:ℝ) < (Finset.univ.filter (Orb τ)).card :=
  Nat.cast_pos.2 (Finset.card_pos.2 ⟨τ, Finset.mem_filter.2 ⟨Finset.mem_univ _, 1, rfl⟩⟩)
lemma KK_pos (τ : Fin n → Bool) : 0 < KK τ := div_pos (fac_pos n) (orb_pos τ)

lemma hi_orb {F : Cf n → ℝ} {v} (τ) (h : HI n ! F v) (s : ∀ (p : Equiv.Perm (Fin n)) (z : Cf n), F (z ∘ p) = F z)
    (o : ∀ σ x, ¬Orb τ σ → F (emb σ x) = 0) : HI (KK τ) (fun x => F (emb τ x)) v := by
  classical
  have I := (int_emb F).1 h.1
  --> I : ∀ (σ : Fin n → Bool), Integrable (fun x => F (emb σ x)) volume
  refine ⟨I τ, ?_⟩
  --> ⊢ ∫ (x : Fin n → Space), (fun x => F (emb τ x)) x = KK τ * v
  have e : ∀ σ, ∫ x, F (emb σ x) = if Orb τ σ then ∫ x, F (emb τ x) else 0 := by
    intro σ
    --> σ : Fin n → Bool
    split_ifs with k
    --> k : Orb τ σ  ⊢ ∫ (x : Fin n → Space), F (emb σ x) = ∫ (x : Fin n → Space), F (emb τ x)
    · obtain ⟨p, rfl⟩ := k
      --> p : Equiv.Perm (Fin n)
      --> o : ∀ (σ_1 : Fin n → Bool) (x : Fin n → Space), ¬Orb (σ ∘ ⇑p) σ_1 → F (emb σ_1 x) = 0
      --> ⊢ ∫ (x : Fin n → Space), F (emb σ x) = ∫ (x : Fin n → Space), F (emb (σ ∘ ⇑p) x)
      rw [← ((HI.one (I (σ ∘ p))).perm p).val]
      --> ⊢ ∫ (x : Fin n → Space), F (emb σ x) = ∫ (x : Fin n → Space), F (emb (σ ∘ ⇑p) (x ∘ ⇑p))
      exact integral_congr_ae (ae_of_all _ fun x => (s p (emb σ x)).symm)
    --> k : ¬Orb τ σ  ⊢ ∫ (x : Fin n → Space), F (emb σ x) = 0
    · simp [o σ _ k]
  have := h.2
  --> this : ∫ (x : Cf n), F x = ↑n ! * v
  rw [int_emb_eq h.1, Finset.sum_congr rfl fun σ _ => e σ, ← Finset.sum_filter, Finset.sum_const, nsmul_eq_mul] at this
  --> this : ↑{a | Orb τ a}.card * ∫ (x : Fin n → Space), F (emb τ x) = ↑n ! * v
  rw [KK, div_mul_eq_mul_div, ← this, mul_div_cancel_left₀ _ (orb_pos τ).ne']

lemma kin_emb (f : Cf n → ℝ) (σ) {g : (Fin n → Space) → ℝ} (e : ∀ x, f (emb σ x) = g x) (h : Differentiable ℝ g) (i x) :
    kin i f (emb σ x) = 1 / 2 * ∑ k, (fderiv ℝ g x (Pi.single i (ee k))) ^ 2 := by
  have e1 : (fun y => f (update (emb σ x) i (y, (emb σ x i).2))) = g ∘ update x i := by
    funext y
    --> y : Space  ⊢ f (update (emb σ x) i (y, (emb σ x i).2)) = (g ∘ update x i) y
    rw [Function.comp_apply, ← e]; congr 1; funext j
    --> j : Fin n  ⊢ update (emb σ x) i (y, (emb σ x i).2) j = emb σ (update x i y) j
    by_cases k : j = i
    --> k : j = i
    · subst k; /-> ⊢ update (emb σ x) j (y, (emb σ x j).2) j = emb σ (update x j y) j -/ simp [emb]
    --> k : ¬j = i
    · simp [emb, k]
  have d := (h (update x i (x i))).hasFDerivAt.comp (x i) (hasFDerivAt_update (𝕜 := ℝ) x (x i))
  --> d : HasFDerivAt (g ∘ update x i) (fderiv ℝ g (update x i (x i)) ∘SL ContinuousLinearMap.pi (Pi.single i (ContinuousLinearMap.id ℝ Space))) (x i)
  unfold kin
  --> ⊢ 1 / 2 * ∑ k, (fderiv ℝ (fun y => f (update (emb σ x) i (y, (emb σ x i).2))) (emb σ x i).1) (ee k) ^ 2 = …
  rw [e1]
  --> ⊢ 1 / 2 * ∑ k, (fderiv ℝ (g ∘ update x i) (emb σ x i).1) (ee k) ^ 2 = …
  congr 1; refine Finset.sum_congr rfl fun k _ => ?_
  --> k : Fin 3;  x✝ : k ∈ Finset.univ
  --> ⊢ (fderiv ℝ (g ∘ update x i) (emb σ x i).1) (ee k) ^ 2 = (fderiv ℝ g x) (Pi.single i (ee k)) ^ 2
  change (fderiv ℝ (g ∘ update x i) (x i) (ee k)) ^ 2 = _
  --> ⊢ (fderiv ℝ (g ∘ update x i) (x i)) (ee k) ^ 2 = (fderiv ℝ g x) (Pi.single i (ee k)) ^ 2
  rw [d.fderiv, Function.update_eq_self, ContinuousLinearMap.comp_apply]
  --> ⊢ (fderiv ℝ g x) ((ContinuousLinearMap.pi (Pi.single i (ContinuousLinearMap.id ℝ Space))) (ee k)) ^ 2 = …
  congr 2; funext j
  --> j : Fin n
  --> ⊢ (ContinuousLinearMap.pi (Pi.single i (ContinuousLinearMap.id ℝ Space))) (ee k) j = Pi.single i (ee k) j
  by_cases k : j = i
  --> x✝ : k✝ ∈ Finset.univ;  k : j = i
  --> ⊢ (ContinuousLinearMap.pi (Pi.single i (ContinuousLinearMap.id ℝ Space))) (ee k✝) j = Pi.single i (ee k✝) j
  · subst k; /-> k : Fin 3;  e1 : (fun y => f (update (emb σ x) j (y, (emb σ x j).2))) = g ∘ update x j;  d : HasFDerivAt (g ∘ update x j) (fderiv ℝ g (update x j (x j)) ∘SL ContinuousLinearMap.pi (Pi.single j (ContinuousLinearMap.id ℝ Space))) (x j)  ⊢ (ContinuousLinearMap.pi (Pi.single j (ContinuousLinearMap.id ℝ Space))) (ee k) j = Pi.single j (ee k) j -/ simp
  --> x✝ : k✝ ∈ Finset.univ;  k : ¬j = i
  --> ⊢ (ContinuousLinearMap.pi (Pi.single i (ContinuousLinearMap.id ℝ Space))) (ee k✝) j = Pi.single i (ee k✝) j
  · simp [k]

structure SRel (τ : Fin n → Bool) (u : FV n) (ψ : (Fin n → Space) → ℝ) : Prop where
  off : ∀ σ x, ¬Orb τ σ → u.f (emb σ x) = 0
  eq : ∀ x, u.f (emb τ x) = ψ x

lemma SRel.pot {τ} {u : FV n} {ψ} (r : SRel τ u ψ) (W : (Fin n → Space) → ℝ) (s : ∀ (p : Equiv.Perm (Fin n)) x, W (x ∘ p) = W x) {v}
    (h : HI n ! (fun z : Cf n => W (fun i => (z i).1) * (u.f z * u.f z)) v) : HI (KK τ) (fun x => W x * ψ x ^ 2) v := by
  refine (hi_orb τ h (fun p z => ?_) fun σ x k => ?_).cg (fun x => ?_) rfl
  --> p : Equiv.Perm (Fin n);  z : Cf n
  --> ⊢ (W fun i => ((z ∘ ⇑p) i).1) * (u.f (z ∘ ⇑p) * u.f (z ∘ ⇑p)) = (W fun i => (z i).1) * (u.f z * u.f z)
  · rw [u.sq_perm]; congr 1; /-> ⊢ (W fun i => ((z ∘ ⇑p) i).1) = W fun i => (z i).1 -/ exact s p fun i => (z i).1
  --> σ : Fin n → Bool;  x : Fin n → Space;  k : ¬Orb τ σ
  --> ⊢ (W fun i => (emb σ x i).1) * (u.f (emb σ x) * u.f (emb σ x)) = 0
  · simp [r.off σ x k]
  --> x : Fin n → Space  ⊢ W x * ψ x ^ 2 = (W fun i => (emb τ x i).1) * (u.f (emb τ x) * u.f (emb τ x))
  · rw [r.eq, sq]; /-> ⊢ W x * (ψ x * ψ x) = (W fun i => (emb τ x i).1) * (ψ x * ψ x) -/ rfl

lemma SRel.nrm {τ} {u : FV n} {ψ} (r : SRel τ u ψ) : HI (KK τ) (fun x => ψ x ^ 2) (fb u u) :=
  (r.pot (fun _ => 1) (fun _ _ => rfl) ((fb_hi u u).cg (fun _ => one_mul _) rfl)).cg (fun _ => (one_mul _).symm) rfl

lemma SRel.kine {τ} {u : FV n} {ψ} (r : SRel τ u ψ) (d : Differentiable ℝ ψ) {v}
    (h : HI n ! (fun z => ∑ i, kin i u.f z) v) : HI (KK τ) (kinetic (fun _ => 1) ψ) v := by
  refine (hi_orb τ h (fun p z => ?_) fun σ x k => ?_).cg (fun x => ?_) rfl
  --> p : Equiv.Perm (Fin n);  z : Cf n  ⊢ ∑ i, kin i u.f (z ∘ ⇑p) = ∑ i, kin i u.f z
  · simp only [kin_perm]; /-> ⊢ ∑ x, kin (p x) u.f z = ∑ i, kin i u.f z -/ exact Equiv.sum_comp p fun i => kin i u.f z
  --> σ : Fin n → Bool;  x : Fin n → Space;  k : ¬Orb τ σ  ⊢ ∑ i, kin i u.f (emb σ x) = 0
  · refine Finset.sum_eq_zero fun i _ => ?_
    --> i : Fin n;  x✝ : i ∈ Finset.univ
    rw [kin_emb u.f σ (fun x => r.off σ x k) (differentiable_const _)]; /-> ⊢ 1 / 2 * ∑ k, (fderiv ℝ (fun x => 0) x) (Pi.single i (ee k)) ^ 2 = 0 -/ simp
  --> x : Fin n → Space  ⊢ kinetic (fun x => 1) ψ x = ∑ i, kin i u.f (emb τ x)
  · refine Finset.sum_congr rfl fun i _ => ?_
    --> i : Fin n;  x✝ : i ∈ Finset.univ
    --> ⊢ ∑ k, (fderiv ℝ ψ x) (Pi.single i (EuclideanSpace.single k 1)) ^ 2 / (2 * (fun x => 1) i) = kin i u.f (emb τ x)
    rw [kin_emb u.f τ r.eq d, Finset.mul_sum]
    --> ⊢ … = ∑ i_1, 1 / 2 * (fderiv ℝ ψ x) (Pi.single i (ee i_1)) ^ 2
    refine Finset.sum_congr rfl fun k _ => ?_
    --> k : Fin 3;  x✝ : k ∈ Finset.univ  ⊢ … = 1 / 2 * (fderiv ℝ ψ x) (Pi.single i (ee k)) ^ 2
    unfold ee; /-> ⊢ … = 1 / 2 * (fderiv ℝ ψ x) (Pi.single i (EuclideanSpace.single k 1)) ^ 2 -/ ring

lemma prs_two {w : Space → Space → ℝ} (s : ∀ x y, w x y = w y x) (x : Fin n → Space) :
    2 * prs w x = ∑ i, ∑ j, w (x i) (x j) - ∑ i, w (x i) (x i) := by
  have a : prs w x = ∑ i, ∑ j, if j < i then w (x i) (x j) else 0 := by
    refine Finset.sum_congr rfl fun i _ => ?_
    --> i : Fin n;  x✝ : i ∈ Finset.univ  ⊢ ∑ j < i, w (x i) (x j) = ∑ j, if j < i then w (x i) (x j) else 0
    rw [← Finset.sum_filter]; congr 1; ext j; /-> j : Fin n  ⊢ j ∈ Finset.Iio i ↔ j ∈ {a | a < i} -/ simp
  have b := a.trans Finset.sum_comm
  --> b : prs w x = ∑ y, ∑ x_1, if y < x_1 then w (x x_1) (x y) else 0
  have c : ∑ i, w (x i) (x i) = ∑ i, ∑ j, if i = j then w (x i) (x j) else 0 := by simp
  rw [two_mul]; nth_rw 1 [a]; rw [b, c]
  --> ⊢ ((∑ i, ∑ j, if j < i then w (x i) (x j) else 0) + ∑ y, ∑ x_1, if y < x_1 then w (x x_1) (x y) else 0) = ∑ i, ∑ j, w (x i) (x j) - ∑ i, ∑ j, if i = j then w (x i) (x j) else 0
  simp only [← Finset.sum_add_distrib, ← Finset.sum_sub_distrib]
  --> ⊢ ∑ x_1, ∑ x_2, ((if x_2 < x_1 then w (x x_1) (x x_2) else 0) + if x_1 < x_2 then w (x x_2) (x x_1) else 0) = ∑ x_1, ∑ x_2, (w (x x_1) (x x_2) - if x_1 = x_2 then w (x x_1) (x x_2) else 0)
  refine Finset.sum_congr rfl fun i _ => Finset.sum_congr rfl fun j _ => ?_
  --> i : Fin n;  x✝¹ : i ∈ Finset.univ;  j : Fin n;  x✝ : j ∈ Finset.univ
  --> ⊢ ((if j < i then w (x i) (x j) else 0) + if i < j then w (x j) (x i) else 0) = w (x i) (x j) - if i = j then w (x i) (x j) else 0
  rcases lt_trichotomy i j with h | h | h
  --> h : i < j
  · simp [h, h.ne, h.not_gt, s (x j)]
  --> h : i = j
  · simp [h]
  --> h : j < i
  · simp [h, h.ne', h.not_gt]

lemma prs_perm {w : Space → Space → ℝ} (s : ∀ x y, w x y = w y x) (p : Equiv.Perm (Fin n)) (x : Fin n → Space) :
    prs w (x ∘ p) = prs w x := by
  refine mul_left_cancel₀ two_ne_zero ?_
  --> ⊢ 2 * prs w (x ∘ ⇑p) = 2 * prs w x
  rw [prs_two s, prs_two s]
  --> ⊢ ∑ i, ∑ j, w ((x ∘ ⇑p) i) ((x ∘ ⇑p) j) - ∑ i, w ((x ∘ ⇑p) i) ((x ∘ ⇑p) i) = ∑ i, ∑ j, w (x i) (x j) - ∑ i, w (x i) (x i)
  congr 1
  --> ⊢ ∑ i, ∑ j, w ((x ∘ ⇑p) i) ((x ∘ ⇑p) j) = ∑ i, ∑ j, w (x i) (x j)
  · rw [← Equiv.sum_comp p fun i => ∑ j, w (x i) (x j)]
    --> ⊢ ∑ i, ∑ j, w ((x ∘ ⇑p) i) ((x ∘ ⇑p) j) = ∑ i, ∑ j, w (x (p i)) (x j)
    exact Finset.sum_congr rfl fun i _ => Equiv.sum_comp p fun j => w (x (p i)) (x j)
  --> ⊢ ∑ i, w ((x ∘ ⇑p) i) ((x ∘ ⇑p) i) = ∑ i, w (x i) (x i)
  · exact Equiv.sum_comp p fun i => w (x i) (x i)

def sp0 (n up : ℕ) : Fin n → Bool := fun i => decide (i.val < up)

lemma pauli_perm {up} {ψ : (Fin n → Space) → ℝ} (h : Pauli up ψ) (p : Equiv.Perm (Fin n)) (e : sp0 n up ∘ p = sp0 n up) (x) :
    ψ (x ∘ p) = sgp p * ψ x := by
  induction' m : p.support.card using Nat.strong_induction_on with k ih generalizing p x
  --> k : ℕ
  --> ih : ∀ m < k, ∀ (p : Equiv.Perm (Fin n)), sp0 n up ∘ ⇑p = sp0 n up → ∀ (x : Fin n → Space), p.support.card = m → ψ (x ∘ ⇑p) = sgp p * ψ x
  --> m : p.support.card = k
  by_cases c : p = 1
  --> c : p = 1
  · subst c; /-> e : sp0 n up ∘ ⇑1 = sp0 n up;  m : (Equiv.Perm.support 1).card = k  ⊢ ψ (x ∘ ⇑1) = sgp 1 * ψ x -/ simp [sgp]
  --> c : ¬p = 1
  obtain ⟨i, hi⟩ : ∃ i, p i ≠ i := by
    by_contra! k; /-> ih : ∀ m < k✝, …;  m : p.support.card = k✝;  k : ∀ (i : Fin n), p i = i  ⊢ False -/ exact c (Equiv.ext k)
  have e1 : ∀ j, sp0 n up (p j) = sp0 n up j := fun j => congrFun e j
  have e2 : ∀ j, sp0 n up (Equiv.swap i (p i) j) = sp0 n up j := fun j => by
    --> j : Fin n  ⊢ sp0 n up ((Equiv.swap i (p i)) j) = sp0 n up j
    rw [Equiv.swap_apply_def]; split_ifs with a b
    --> a : j = i  ⊢ sp0 n up (p i) = sp0 n up j
    · rw [a, e1]
    --> a : ¬j = i;  b : j = p i  ⊢ sp0 n up i = sp0 n up j
    · rw [b, e1]
    --> a : ¬j = i;  b : ¬j = p i  ⊢ sp0 n up j = sp0 n up j
    · rfl
  have := ih _ (m ▸ Equiv.Perm.card_support_swap_mul hi) (Equiv.swap i (p i) * p)
    (funext fun j => (e2 _).trans (e1 j)) (x ∘ Equiv.swap i (p i)) rfl
  --> this : ψ ((x ∘ ⇑(Equiv.swap i (p i))) ∘ ⇑(Equiv.swap i (p i) * p)) = sgp (Equiv.swap i (p i) * p) * ψ (x ∘ ⇑(Equiv.swap i (p i)))
  rw [h i (p i) hi.symm (by simpa [sp0] using (e1 i).symm), sgp_mul, sgp_swap hi.symm] at this
  --> this : ψ ((x ∘ ⇑(Equiv.swap i (p i))) ∘ ⇑(Equiv.swap i (p i) * p)) = -1 * sgp p * -ψ x
  rw [show x ∘ p = (x ∘ Equiv.swap i (p i)) ∘ ⇑(Equiv.swap i (p i) * p) from funext fun j => by simp, this]; /-> ⊢ -1 * sgp p * -ψ x = sgp p * ψ x -/ ring

def TestF (g : (Fin n → Space) → ℝ) : Prop := ContDiff ℝ (⊤ : ℕ∞) g ∧ HasCompactSupport g

lemma TestF.mul {g : (Fin n → Space) → ℝ} (h : TestF g) (c : ℝ) : TestF fun x => c * g x :=
  ⟨contDiff_const.mul h.1, h.2.mul_left⟩

lemma TestF.sum {ι} (s : Finset ι) {g : ι → (Fin n → Space) → ℝ} (h : ∀ i, TestF (g i)) : TestF fun x => ∑ i ∈ s, g i x := by
  rw [← Finset.sum_fn]
  --> ⊢ TestF (∑ c ∈ s, g c)
  exact Finset.sum_induction g TestF (fun a b ha hb => ⟨ha.1.add hb.1, ha.2.add hb.2⟩) ⟨contDiff_const, HasCompactSupport.zero⟩ fun i _ => h i

lemma TestF.perm {g : (Fin n → Space) → ℝ} (h : TestF g) (p : Equiv.Perm (Fin n)) : TestF fun x : Fin n → Space => g (x ∘ p) := by
  refine ⟨h.1.comp (contDiff_pi.2 fun i => contDiff_apply ℝ Space (p i)), ?_⟩
  --> ⊢ HasCompactSupport fun x => g (x ∘ ⇑p)
  refine HasCompactSupport.intro (h.2.isCompact.image (f := fun x : Fin n → Space => x ∘ p.symm) (continuous_pi fun i => continuous_apply _)) fun x hx => ?_
  --> x : Fin n → Space;  hx : x ∉ (fun x => x ∘ ⇑(Equiv.symm p)) '' tsupport g  ⊢ g (x ∘ ⇑p) = 0
  by_contra k
  --> k : ¬g (x ∘ ⇑p) = 0  ⊢ False
  exact hx ⟨x ∘ p, subset_tsupport _ k, funext fun i => by simp⟩

lemma reg_test (u : FV (n + 1)) (h : ∀ σ, TestF fun x => u.f (emb σ x)) : ∃ sl, Reg u sl := by
  have a : ∀ s x, ∃ g : SS, ∀ y, u.f (cns (y, s) x) = g y := by
    intro s x
    --> s : Bool;  x : Cf n
    have k := h (Fin.cons s fun i => (x i).2)
    --> k : TestF fun x_1 => u.f (emb (Fin.cons s fun i => (x i).2) x_1)
    have c1 : ContDiff ℝ (⊤ : ℕ∞) fun y : Space => (Fin.cons y fun i => (x i).1 : Fin (n + 1) → Space) :=
      contDiff_pi.2 fun i => Fin.cases (by simpa using contDiff_fun_id) (fun j => by simpa using contDiff_const) i
    have c2 : HasCompactSupport fun y => u.f (emb (Fin.cons s fun i => (x i).2) (Fin.cons y fun i => (x i).1)) := by
      refine HasCompactSupport.intro (k.2.isCompact.image (continuous_apply 0)) fun y hy => ?_
      --> y : Space;  hy : y ∉ (fun p => p 0) '' tsupport fun x_1 => u.f (emb (Fin.cons s fun i => (x i).2) x_1)
      --> ⊢ u.f (emb (Fin.cons s fun i => (x i).2) (Fin.cons y fun i => (x i).1)) = 0
      by_contra k
      --> k : ¬u.f (emb (Fin.cons s fun i => (x i).2) (Fin.cons y fun i => (x i).1)) = 0  ⊢ False
      exact hy ⟨Fin.cons y fun i => (x i).1, subset_tsupport _ k, rfl⟩
    refine ⟨c2.toSchwartzMap (k.1.comp c1), fun y => ?_⟩
    --> y : Space  ⊢ u.f (cns (y, s) x) = (c2.toSchwartzMap ⋯) y
    change _ = u.f _
    --> ⊢ u.f (cns (y, s) x) = u.f (emb (Fin.cons s fun i => (x i).2) (Fin.cons y fun i => (x i).1))
    congr 1; funext i
    --> i : Fin (n + 1)  ⊢ cns (y, s) x i = emb (Fin.cons s fun i => (x i).2) (Fin.cons y fun i => (x i).1) i
    exact Fin.cases rfl (fun j => rfl) i
  choose sl e using a
  --> sl : Bool → Cf n → SS;  e : ∀ (s : Bool) (x : Cf n) (y : Space), u.f (cns (y, s) x) = (sl s x) y
  refine ⟨sl, e, (int_emb _).2 fun σ => ?_⟩
  --> σ : Fin (n + 1) → Bool  ⊢ Integrable (fun x => kin 0 u.f (emb σ x)) volume
  simp only [kin_emb u.f σ (fun _ => rfl) ((h σ).1.differentiable (by simp))]
  --> ⊢ Integrable (fun x => 1 / 2 * ∑ k, (fderiv ℝ (fun x => u.f (emb σ x)) x) (Pi.single 0 (ee k)) ^ 2) volume
  refine (integrable_finset_sum _ fun k _ => ?_).const_mul _
  --> k : Fin 3;  x✝ : k ∈ Finset.univ
  --> ⊢ Integrable (fun a => (fderiv ℝ (fun x => u.f (emb σ x)) a) (Pi.single 0 (ee k)) ^ 2) volume
  refine Continuous.integrable_of_hasCompactSupport ((((h σ).1.continuous_fderiv (by simp)).clm_apply continuous_const).pow 2) ?_
  --> ⊢ HasCompactSupport fun a => (fderiv ℝ (fun x => u.f (emb σ x)) a) (Pi.single 0 (ee k)) ^ 2
  exact ((h σ).2.fderiv_apply (𝕜 := ℝ) (Pi.single 0 (ee k))).comp_left (g := fun t : ℝ => t ^ 2) (by simp)

lemma spin_lift {up} {ψ : (Fin (n + 1) → Space) → ℝ} (h : TestF ψ) (P : Pauli up ψ) :
    ∃ u sl, SRel (sp0 (n + 1) up) u ψ ∧ Reg u sl := by
  classical
  set τ := sp0 (n + 1) up with hτ
  --> ⊢ ∃ u sl, SRel τ u ψ ∧ Reg u sl
  let f : Cf (n + 1) → ℝ := fun z => (if (fun i => (z i).2) = τ then 1 else 0) * ψ fun i => (z i).1
  have nf : Nice f := by
    constructor
    --> ⊢ Measurable f
    · refine Measurable.mul ?_ (h.1.continuous.measurable.comp (by fun_prop))
      --> ⊢ Measurable fun z => if (fun i => (z i).2) = τ then 1 else 0
      exact (measurable_of_countable fun σ : Fin (n + 1) → Bool => if σ = τ then (1:ℝ) else 0).comp (by fun_prop)
    --> ⊢ ∃ C, ∀ (z : Cf (n + 1)), |f z| ≤ C * WG z
    · have c : Continuous fun x : Fin (n + 1) → Space => WG (emb τ x) :=
        continuous_finset_prod _ fun i _ => Continuous.inv₀ (f := fun x : Fin (n + 1) → Space => (1 + ‖x i‖) ^ 4) (by fun_prop) fun x => by positivity
      obtain ⟨C, hC⟩ := (h.1.continuous.mul (c.inv₀ fun x => (WG_pos _).ne')).bounded_above_of_compact_support h.2.mul_right
      --> C : ℝ;  hC : ∀ (x : Fin (n + 1) → Space), ‖(ψ * (fun x => WG (emb τ x))⁻¹) x‖ ≤ C
      refine ⟨C, fun z => ?_⟩
      --> z : Cf (n + 1)
      have : |ψ (fun i => (z i).1) * (WG z)⁻¹| ≤ C := hC fun i => (z i).1
      rw [← div_eq_mul_inv, abs_div, abs_of_pos (WG_pos z), div_le_iff₀ (WG_pos z)] at this
      --> this : |ψ fun i => (z i).1| ≤ C * WG z
      refine le_trans ?_ this
      --> ⊢ |f z| ≤ |ψ fun i => (z i).1|
      simp only [f]; /-> ⊢ |(if (fun i => (z i).2) = τ then 1 else 0) * ψ fun i => (z i).1| ≤ |ψ fun i => (z i).1| -/ split_ifs <;> simp
  set c : ℝ := ∑ p : Equiv.Perm (Fin (n + 1)), if τ ∘ p = τ then 1 else 0 with hc
  have c0 : 0 < c := Finset.sum_pos' (fun p _ => by split_ifs <;> norm_num) ⟨1, Finset.mem_univ _, by simp⟩
  have e : ∀ σ x, (c⁻¹ • Alt f nf).f (emb σ x) = c⁻¹ * ∑ p : Equiv.Perm (Fin (n + 1)), sgp p * ((if σ ∘ p = τ then 1 else 0) * ψ (x ∘ p)) := by
    intro σ x; rw [FV.smul_f, Alt_f]; /-> σ : Fin (n + 1) → Bool;  x : Fin (n + 1) → Space  ⊢ c⁻¹ * ∑ p, sgp p * f (emb σ x ∘ ⇑p) = c⁻¹ * ∑ p, sgp p * ((if σ ∘ ⇑p = τ then 1 else 0) * ψ (x ∘ ⇑p)) -/ rfl
  obtain ⟨sl, r⟩ := reg_test (c⁻¹ • Alt f nf) fun σ => by
    --> σ : Fin (n + 1) → Bool  ⊢ TestF fun x => (c⁻¹ • Alt f nf).f (emb σ x)
    simp only [e]; /-> ⊢ TestF fun x => c⁻¹ * ∑ p, sgp p * ((if σ ∘ ⇑p = τ then 1 else 0) * ψ (x ∘ ⇑p)) -/ exact (TestF.sum _ fun p => ((h.perm p).mul _).mul _).mul _
  --> sl : Bool → Cf n → SS;  r : Reg (c⁻¹ • Alt f nf) sl
  refine ⟨_, sl, ⟨fun σ x k => ?_, fun x => ?_⟩, r⟩
  --> σ : Fin (n + 1) → Bool;  x : Fin (n + 1) → Space;  k : ¬Orb τ σ  ⊢ (c⁻¹ • Alt f nf).f (emb σ x) = 0
  · rw [e, Finset.sum_eq_zero, mul_zero]
    --> ⊢ ∀ x_1 ∈ Finset.univ, sgp x_1 * ((if σ ∘ ⇑x_1 = τ then 1 else 0) * ψ (x ∘ ⇑x_1)) = 0
    intro p _; rw [if_neg fun q => k ⟨p, q⟩]; /-> p : Equiv.Perm (Fin (n + 1));  a✝ : p ∈ Finset.univ  ⊢ sgp p * (0 * ψ (x ∘ ⇑p)) = 0 -/ simp
  --> x : Fin (n + 1) → Space  ⊢ (c⁻¹ • Alt f nf).f (emb τ x) = ψ x
  · rw [e, inv_mul_eq_iff_eq_mul₀ c0.ne', hc, Finset.sum_mul]
    --> ⊢ ∑ p, sgp p * ((if τ ∘ ⇑p = τ then 1 else 0) * ψ (x ∘ ⇑p)) = ∑ i, (if τ ∘ ⇑i = τ then 1 else 0) * ψ x
    refine Finset.sum_congr rfl fun p _ => ?_
    --> p : Equiv.Perm (Fin (n + 1));  x✝ : p ∈ Finset.univ
    --> ⊢ sgp p * ((if τ ∘ ⇑p = τ then 1 else 0) * ψ (x ∘ ⇑p)) = (if τ ∘ ⇑p = τ then 1 else 0) * ψ x
    split_ifs with k
    --> k : τ ∘ ⇑p = τ  ⊢ sgp p * (1 * ψ (x ∘ ⇑p)) = 1 * ψ x
    · rw [pauli_perm P p k]; /-> ⊢ sgp p * (1 * (sgp p * ψ x)) = 1 * ψ x -/ linear_combination ψ x * sgp_sq p
    --> k : ¬τ ∘ ⇑p = τ  ⊢ sgp p * (0 * ψ (x ∘ ⇑p)) = 0 * ψ x
    · simp

lemma SRel.pauli {up} {u : FV n} {ψ} (r : SRel (sp0 n up) u ψ) : Pauli up ψ := by
  intro i j h e x
  --> i j : Fin n;  h : i ≠ j;  e : ↑i < up ↔ ↑j < up;  x : Fin n → Space
  --> ⊢ ψ (x ∘ ⇑(Equiv.swap i j)) = -ψ x
  have e1 : sp0 n up i = sp0 n up j := by simpa [sp0] using e
  have : emb (sp0 n up) (x ∘ Equiv.swap i j) = emb (sp0 n up) x ∘ Equiv.swap i j := by
    funext k
    --> k : Fin n  ⊢ emb (sp0 n up) (x ∘ ⇑(Equiv.swap i j)) k = (emb (sp0 n up) x ∘ ⇑(Equiv.swap i j)) k
    refine Prod.ext rfl ?_
    --> ⊢ (emb (sp0 n up) (x ∘ ⇑(Equiv.swap i j)) k).2 = ((emb (sp0 n up) x ∘ ⇑(Equiv.swap i j)) k).2
    change sp0 n up k = sp0 n up (Equiv.swap i j k)
    rw [Equiv.swap_apply_def]; split_ifs with a b
    --> a : k = i  ⊢ sp0 n up k = sp0 n up j
    · rw [a, e1]
    --> a : ¬k = i;  b : k = j  ⊢ sp0 n up k = sp0 n up i
    · rw [b, e1]
    --> a : ¬k = i;  b : ¬k = j  ⊢ sp0 n up k = sp0 n up k
    · rfl
  rw [← r.eq, ← r.eq, this, u.anti, sgp_swap h]; /-> ⊢ -1 * u.f (emb (sp0 n up) x) = -u.f (emb (sp0 n up) x) -/ ring

def upc (σ : Fin n → Bool) : ℕ := ∑ i, if σ i then 1 else 0

lemma orb_upc {τ σ : Fin n → Bool} (h : upc σ = upc τ) : Orb τ σ := by
  classical
  have c : ∀ σ : Fin n → Bool, Fintype.card {i // σ i = true} = upc σ := fun σ => by
    --> h : upc σ✝ = upc τ  ⊢ Fintype.card { i // σ i = true } = upc σ
    rw [Fintype.card_subtype, Finset.card_filter]; /-> ⊢ (∑ i, if σ i = true then 1 else 0) = upc σ -/ rfl
  have e : {i // τ i = true} ≃ {i // σ i = true} := Fintype.equivOfCardEq (by rw [c, c, h])
  refine ⟨e.extendSubtype, funext fun i => ?_⟩
  --> i : Fin n  ⊢ (σ ∘ ⇑e.extendSubtype) i = τ i
  by_cases k : τ i = true
  --> k : τ i = true
  · rw [k]; /-> ⊢ (σ ∘ ⇑e.extendSubtype) i = true -/ exact e.extendSubtype_mem i k
  --> k : ¬τ i = true
  · have := e.extendSubtype_not_mem i k
    --> this : ¬σ (e.extendSubtype i) = true
    simp only [Bool.not_eq_true] at k this
    --> k : τ i = false;  this : σ (e.extendSubtype i) = false
    rw [k]; /-> ⊢ (σ ∘ ⇑e.extendSubtype) i = false -/ exact this

end

noncomputable section
open MeasureTheory Real Filter Topology
open Finset (range)
open scoped Nat
open Numerics (nuz nux nuw)

def NR0 : ℝ := nuclearRepulsion nuclei
lemma nrep_dil {t : ℝ} (ht : 0 < t) (l : List (ℝ × Space)) : nuclearRepulsion (dilated t l) = nuclearRepulsion l / t := by
  induction l with
  --> ⊢ nuclearRepulsion (dilated t []) = nuclearRepulsion [] / t
  | nil => simp [dilated, nuclearRepulsion]
  | cons a l ih =>
    --> a : ℝ × Space;  ih : nuclearRepulsion (dilated t l) = nuclearRepulsion l / t
    --> ⊢ nuclearRepulsion (dilated t (a :: l)) = nuclearRepulsion (a :: l) / t
    simp only [dilated, List.map_cons, nuclearRepulsion] at ih ⊢
    --> ih : nuclearRepulsion (List.map (fun n => (n.1, t • n.2)) l) = nuclearRepulsion l / t
    --> ⊢ (List.map (fun m => a.1 * m.1 / ‖t • a.2 - m.2‖) (List.map (fun n => (n.1, t • n.2)) l)).sum + nuclearRepulsion (List.map (fun n => (n.1, t • n.2)) l) = ((List.map (fun m => a.1 * m.1 / ‖a.2 - m.2‖) l).sum + nuclearRepulsion l) / t
    rw [ih, add_div, List.map_map, div_eq_mul_inv (List.sum _), ← List.sum_map_mul_right]
    --> ⊢ (List.map (… ∘ fun n => (n.1, t • n.2)) l).sum + nuclearRepulsion l / t = (List.map (fun b => a.1 * b.1 / ‖a.2 - b.2‖ * t⁻¹) l).sum + nuclearRepulsion l / t
    congr 3; ext m
    --> m : ℝ × Space
    --> ⊢ ((fun m => a.1 * m.1 / ‖t • a.2 - m.2‖) ∘ fun n => (n.1, t • n.2)) m = a.1 * m.1 / ‖a.2 - m.2‖ * t⁻¹
    simp only [Function.comp, ← smul_sub, norm_smul, Real.norm_of_nonneg ht.le]; /-> ⊢ a.1 * m.1 / (t * ‖a.2 - m.2‖) = a.1 * m.1 / ‖a.2 - m.2‖ * t⁻¹ -/ ring
lemma NR0_nn : 0 ≤ NR0 := by
  simp only [NR0, nuclei, nuclearRepulsion, List.map_cons, List.map_nil, List.sum_cons, List.sum_nil]
  positivity
abbrev CS := Fin 11 → Space
def MOL (t : ℝ) := molecule 11 6 (dilated t nuclei)
def VV (t : ℝ) (x : CS) : ℝ := prs cw x - ∑ i, VN t (x i) + NR0 / t
lemma smul_vec (t a b c : ℝ) : t • (!₂[a, b, c] : Space) = !₂[t * a, t * b, t * c] := by
  ext i; /-> i : Fin 3  ⊢ (t • !₂[a, b, c]).ofLp i = !₂[t * a, t * b, t * c].ofLp i -/ fin_cases i <;> simp
lemma pot_eq {t : ℝ} (ht : 0 < t) (x) : (MOL t).potential x = VV t x := by
  simp only [MOL, molecule, nrep_dil ht, VV, coulomb, Finset.sum_sub_distrib, NR0, prs, cw]
  --> ⊢ ∑ x_1, ∑ j < x_1, 1 / ‖x x_1 - x j‖ - ∑ x_1, (List.map (fun n => n.1 / ‖x x_1 - n.2‖) (dilated t nuclei)).sum + nuclearRepulsion nuclei / t = ∑ x_1, ∑ j < x_1, 1 / ‖x x_1 - x j‖ - ∑ i, VN t (x i) + nuclearRepulsion nuclei / t
  congr 3; ext i
  --> i : Fin 11  ⊢ (List.map (fun n => n.1 / ‖x i - n.2‖) (dilated t nuclei)).sum = VN t (x i)
  simp only [dilated, nuclei, List.map_cons, List.map_nil, List.sum_cons, List.sum_nil, smul_vec, VN, RN,
    Finset.sum_range_succ, Finset.sum_range_zero, nuz, nux, nuw]
  norm_num; ring
def HAM (t : ℝ) (u : FV 11) : ℝ := EK u + (E2 cw u - EP (VN t) u + NR0 / t * fb u u)
def LowH (t L : ℝ) : Prop := ∀ (u : FV 11) sl, Reg u sl → L * fb u u ≤ HAM t u
def UpH (t U : ℝ) : Prop := ∃ (u : FV 11) (sl : _) (ψ : _), Reg u sl ∧ SRel (sp0 11 6) u ψ ∧ ContDiff ℝ (⊤ : ℕ∞) ψ ∧ HAM t u < U * fb u u
lemma pot_VN (t) : Pot (VN t) := Pot.sum _ fun A => (pot_inv _).mul _
lemma pot_const (c : ℝ) : Pot fun _ => c := pot_bd measurable_const |c| fun _ => le_rfl
lemma EP_const {n} (c : ℝ) (u : FV (n + 1)) : EP (fun _ => c) u = (n + 1) * c * fb u u :=
  ((pot_const c).ep u).1.eq ((fb_hi u u).mul _) (fac_pos _) fun z => by simp
abbrev KN (ψ : CS → ℝ) := kinetic (fun _ => 1) ψ
lemma rel_pot (t : ℝ) {τ} {u : FV 11} {ψ} (r : SRel τ u ψ) :
    HI (KK τ) (fun x => VV t x * ψ x ^ 2) (E2 cw u - EP (VN t) u + NR0 / t * fb u u) := by
  refine r.pot _ (fun p x => ?_) (((((pot2_cw).e2 u).1.sub ((pot_VN t).ep u).1).add ((fb_hi u u).mul (NR0 / t))).cg
    (fun z => by simp only [VV]; ring) rfl)
  --> p : Equiv.Perm (Fin 11);  x : Fin 11 → Space  ⊢ VV t (x ∘ ⇑p) = VV t x
  simp only [VV]
  --> ⊢ prs cw (x ∘ ⇑p) - ∑ i, VN t ((x ∘ ⇑p) i) + NR0 / t = prs cw x - ∑ i, VN t (x i) + NR0 / t
  rw [prs_perm (fun x y => by simp [cw, norm_sub_rev]), ← Equiv.sum_comp p (fun i => VN t (x i))]; /-> ⊢ prs cw x - ∑ i, VN t ((x ∘ ⇑p) i) + NR0 / t = prs cw x - ∑ i, VN t (x (p i)) + NR0 / t -/ rfl
def Okf (ψ : CS → ℝ) : Prop := TestF ψ ∧ Pauli 6 ψ
def Nk (ψ : CS → ℝ) : ℝ := ∫ x, ψ x ^ 2
def Tk (ψ : CS → ℝ) : ℝ := ∫ x, KN ψ x
def Vk (t : ℝ) (ψ : CS → ℝ) : ℝ := ∫ x, VV t x * ψ x ^ 2
def LowP (t L : ℝ) : Prop := ∀ ψ, Okf ψ → L * Nk ψ ≤ Tk ψ + Vk t ψ
lemma Okf.diff {ψ} (h : Okf ψ) : Differentiable ℝ ψ := h.1.1.differentiable (by simp)
lemma LowH.p {t L} (h : LowH t L) : LowP t L := by
  intro ψ o
  --> ψ : CS → ℝ;  o : Okf ψ  ⊢ L * Nk ψ ≤ Tk ψ + Vk t ψ
  obtain ⟨u, sl, r, g⟩ := spin_lift o.1 o.2
  --> u : FV (10 + 1);  sl : Bool → Cf 10 → SS;  r : SRel (sp0 (10 + 1) 6) u ψ;  g : Reg u sl
  rw [Nk, Tk, Vk, r.nrm.2, (r.kine o.diff g.ek.1).2, (rel_pot t r).2]
  --> ⊢ L * (KK (sp0 (10 + 1) 6) * (fb u) u) ≤ KK (sp0 (10 + 1) 6) * EK u + KK (sp0 (10 + 1) 6) * (E2 cw u - EP (VN t) u + NR0 / t * (fb u) u)
  have := mul_le_mul_of_nonneg_left (h u sl g) (KK_pos (sp0 11 6)).le
  --> this : KK (sp0 11 6) * (L * (fb u) u) ≤ KK (sp0 11 6) * HAM t u
  unfold HAM at this; /-> this : KK (sp0 11 6) * (L * (fb u) u) ≤ KK (sp0 11 6) * (EK u + (E2 cw u - EP (VN t) u + NR0 / t * (fb u) u)) -/ linarith
lemma Okf.en {ψ} (o : Okf ψ) {t} (ht : 0 < t) : (MOL t).energy ψ = Tk ψ + Vk t ψ := by
  obtain ⟨u, sl, r, g⟩ := spin_lift o.1 o.2
  --> u : FV (10 + 1);  sl : Bool → Cf 10 → SS;  r : SRel (sp0 (10 + 1) 6) u ψ;  g : Reg u sl
  simp only [Particles.energy, pot_eq ht]
  --> ⊢ ∫ (x : Fin 11 → Space), kinetic (MOL t).mass ψ x + VV t x * ψ x ^ 2 = Tk ψ + Vk t ψ
  exact integral_add (r.kine o.diff g.ek.1).1 (rel_pot t r).1
lemma crude_one (t) (f : SS) : PW (VN t) f ≤ TT f f + PW (fun _ => 968) f := by
  have h (A) : ∫ x, 1 / ‖x - A‖ * (f x * f x) ≤ 1 / 11 * TT f f + 88 * ∫ x, f x * f x := by
    have := (HI.one (adm_inv A f f)).le (((HI.one (hardy f A).1).mul (1 / 88)).add ((HI.one (f.int2 f)).mul 88)) one_pos
      fun x => by nlinarith [mul_le_mul_of_nonneg_right (inv_le_sq ‖x - A‖ (show (0:ℝ) < 1 / 88 by norm_num)) (mul_self_nonneg (f x))]
    --> this : ∫ (x : Space), (fun x => 1 / ‖x - A‖) x * (f x * f x) ≤ (1 / 88 * ∫ (x : Space), 1 / ‖x - A‖ ^ 2 * (f x * f x)) + 88 * ∫ (x : Space), f x * f x
    linarith [(hardy f A).2]
  have := (HI.sum (range 5) fun A _ => (HI.one (adm_inv (RN t A) f f)).mul (nuz A)).2
  --> this : ∫ (x : Space), (fun x => ∑ i ∈ range 5, nuz i * ((fun x => 1 / ‖x - RN t i‖) x * (f x * f x))) x = 1 * ∑ i ∈ range 5, nuz i * ∫ (x : Space), (fun x => 1 / ‖x - RN t i‖) x * (f x * f x)
  simp only [PW, VN, Finset.sum_mul, mul_assoc]
  --> ⊢ ∫ (x : Space), ∑ x_1 ∈ range 5, nuz x_1 * (1 / ‖x - RN t x_1‖ * (f x * f x)) ≤ (TT f) f + ∫ (x : Space), 968 * (f x * f x)
  rw [this, integral_const_mul]
  --> ⊢ 1 * ∑ i ∈ range 5, nuz i * ∫ (x : Space), (fun x => 1 / ‖x - RN t i‖) x * (f x * f x) ≤ (TT f) f + 968 * ∫ (a : Space), f a * f a
  simp only [Finset.sum_range_succ, Finset.sum_range_zero, nuz]
  have h0 := h (RN t 0); have h1 := h (RN t 1); have h2 := h (RN t 2); have h3 := h (RN t 3); have h4 := h (RN t 4)
  --> h0 : ∫ (x : Space), 1 / ‖x - RN t 0‖ * (f x * f x) ≤ 1 / 11 * (TT f) f + 88 * ∫ (x : Space), f x * f x
  --> h1 : ∫ (x : Space), 1 / ‖x - RN t 1‖ * (f x * f x) ≤ 1 / 11 * (TT f) f + 88 * ∫ (x : Space), f x * f x
  --> h2 : ∫ (x : Space), 1 / ‖x - RN t 2‖ * (f x * f x) ≤ 1 / 11 * (TT f) f + 88 * ∫ (x : Space), f x * f x
  --> h3 : ∫ (x : Space), 1 / ‖x - RN t 3‖ * (f x * f x) ≤ 1 / 11 * (TT f) f + 88 * ∫ (x : Space), f x * f x
  --> h4 : ∫ (x : Space), 1 / ‖x - RN t 4‖ * (f x * f x) ≤ 1 / 11 * (TT f) f + 88 * ∫ (x : Space), f x * f x
  --> ⊢ (long)
  norm_num at h0 h1 h2 h3 h4 ⊢; linarith
lemma crude {t} (ht : 0 < t) : LowH t (-10648) := by
  intro u sl r
  --> u : FV 11;  sl : Bool → Cf 10 → SS;  r : Reg u sl  ⊢ -10648 * (fb u) u ≤ HAM t u
  have h1 := (r.ep (pot_VN t)).le (r.ek.2.add (r.ep (pot_const 968))) (fac_pos _) fun x => by
    --> x : Cf 10  ⊢ ∑ s, PW (VN t) (sl s x) ≤ ∑ s, (TT (sl s x)) (sl s x) + ∑ s, PW (fun x => 968) (sl s x)
    rw [← Finset.sum_add_distrib]; /-> ⊢ ∑ s, PW (VN t) (sl s x) ≤ ∑ x_1, ((TT (sl x_1 x)) (sl x_1 x) + PW (fun x => 968) (sl x_1 x)) -/ exact Finset.sum_le_sum fun s _ => crude_one _ _
  --> h1 : EP (VN t) u ≤ EK u + EP (fun x => 968) u
  have h2 : 0 ≤ E2 cw u := by
    have := ((fb_hi u u).mul 0).le (pot2_cw.e2 u).1 (fac_pos _) fun z =>
      mul_le_mul_of_nonneg_right (by unfold prs cw; positivity) (mul_self_nonneg _)
    --> this : 0 * (fb u) u ≤ E2 cw u
    linarith
  have h3 := mul_nonneg (div_nonneg NR0_nn ht.le) (fb_nn u)
  --> h3 : 0 ≤ NR0 / t * (fb u) u
  rw [EP_const] at h1; unfold HAM; norm_num at h1; /-> h1 : EP (VN t) u ≤ EK u + 10648 * (fb u) u  ⊢ -10648 * (fb u) u ≤ EK u + (E2 cw u - EP (VN t) u + NR0 / t * (fb u) u) -/ linarith
lemma Tk_nn (ψ) : 0 ≤ Tk ψ := integral_nonneg fun x => by simp only [KN, kinetic, Pi.zero_apply]; /-> ⊢ 0 ≤ ∑ x_1, ∑ x_2, (fderiv ℝ ψ x) (Pi.single x_1 (EuclideanSpace.single x_2 1)) ^ 2 / (2 * 1) -/ positivity
lemma norm_state {t L} (ht : 0 < t) (h : ¬LowP t L) : ∃ χ, (MOL t).IsState χ ∧ (MOL t).energy χ < L := by
  simp only [LowP, not_forall, not_le] at h
  --> h : ∃ x, ∃ (_ : Okf x), Tk x + Vk t x < L * Nk x
  obtain ⟨ψ, o, h⟩ := h
  --> ψ : CS → ℝ;  o : Okf ψ;  h : Tk ψ + Vk t ψ < L * Nk ψ
  obtain ⟨u, sl, r, g⟩ := spin_lift o.1 o.2
  --> u : FV (10 + 1);  sl : Bool → Cf 10 → SS;  r : SRel (sp0 (10 + 1) 6) u ψ;  g : Reg u sl
  have hN : 0 < Nk ψ := by
    refine lt_of_le_of_ne (integral_nonneg fun x => sq_nonneg _) fun e => ?_
    --> e : 0 = Nk ψ  ⊢ False
    have z := (integral_eq_zero_iff_of_nonneg (fun x => sq_nonneg (ψ x)) r.nrm.1).1 e.symm
    --> z : (fun x => ψ x ^ 2) =ᵐ[volume] 0
    have : Vk t ψ = 0 := integral_eq_zero_of_ae (z.mono fun x hx => by simp only [Pi.zero_apply] at hx ⊢; /-> x : CS;  hx : ψ x ^ 2 = 0  ⊢ VV t x * ψ x ^ 2 = 0 -/ rw [hx, mul_zero])
    rw [← e, this] at h; /-> h : Tk ψ + 0 < L * 0 -/ linarith [Tk_nn ψ]
  obtain ⟨c, hc⟩ : ∃ c : ℝ, c ^ 2 = (Nk ψ)⁻¹ := ⟨_, Real.sq_sqrt (by positivity)⟩
  have o' : Okf fun x => c * ψ x := ⟨o.1.mul c, fun i j a b x => by simp only [o.2 i j a b x]; /-> i j : Fin 11;  a : i ≠ j;  b : ↑i < 6 ↔ ↑j < 6;  x : Fin 11 → Space  ⊢ c * -ψ x = -(c * ψ x) -/ ring⟩
  refine ⟨_, ⟨o'.1.1, o'.1.2, o'.2, ?_⟩, ?_⟩
  --> ⊢ ∫ (x : Fin 11 → Space), (c * ψ x) ^ 2 = 1
  · simp only [mul_pow, integral_const_mul, hc]; /-> ⊢ (Nk ψ)⁻¹ * ∫ (a : Fin 11 → Space), ψ a ^ 2 = 1 -/ exact inv_mul_cancel₀ hN.ne'
  --> ⊢ ((MOL t).energy fun x => c * ψ x) < L
  have e1 : Tk (fun x => c * ψ x) = c ^ 2 * Tk ψ := by
    simp only [Tk, KN, kinetic, ← integral_const_mul, Finset.mul_sum, fderiv_const_mul (o.diff _)]
    --> ⊢ ∫ (x : Fin 11 → Space), ∑ x_1, ∑ x_2, (c • fderiv ℝ ψ x) (Pi.single x_1 (EuclideanSpace.single x_2 1)) ^ 2 / (2 * 1) = ∫ (a : Fin 11 → Space), ∑ x, ∑ i, c ^ 2 * ((fderiv ℝ ψ a) (Pi.single x (EuclideanSpace.single i 1)) ^ 2 / (2 * 1))
    simp [mul_pow, mul_div_assoc]
  have e2 : Vk t (fun x => c * ψ x) = c ^ 2 * Vk t ψ := by
    simp only [Vk, ← integral_const_mul]; congr 1; ext x; /-> x : CS  ⊢ VV t x * (c * ψ x) ^ 2 = c ^ 2 * (VV t x * ψ x ^ 2) -/ ring
  rw [o'.en ht, e1, e2, ← mul_add, hc, inv_mul_lt_iff₀ hN]; /-> ⊢ Tk ψ + Vk t ψ < Nk ψ * L -/ linarith
lemma st_ok {t ψ} (h : (MOL t).IsState ψ) : Okf ψ := ⟨⟨h.1, h.2.1⟩, h.2.2.1⟩
lemma LowP.st {t L ψ} (l : LowP t L) (ht : 0 < t) (h : (MOL t).IsState ψ) : L ≤ (MOL t).energy ψ := by
  have := l ψ (st_ok h)
  --> this : L * Nk ψ ≤ Tk ψ + Vk t ψ
  rwa [Nk, h.2.2.2, mul_one, ← (st_ok h).en ht] at this
lemma low_curve {t} (ht : 0 < t) : LowP t (curve t) := by
  by_contra h
  --> h : ¬LowP t (curve t)  ⊢ False
  obtain ⟨χ, s, l⟩ := norm_state ht h
  --> χ : (Fin 11 → Space) → ℝ;  s : (MOL t).IsState χ;  l : (MOL t).energy χ < curve t
  refine l.not_ge (csInf_le ⟨-10648, ?_⟩ ⟨χ, s, rfl⟩)
  --> ⊢ -10648 ∈ lowerBounds ((molecule 11 6 (dilated t nuclei)).energy '' {ψ | (molecule 11 6 (dilated t nuclei)).IsState ψ})
  rintro _ ⟨ψ, s, rfl⟩; /-> ψ : (Fin 11 → Space) → ℝ;  s : ψ ∈ {ψ | (molecule 11 6 (dilated t nuclei)).IsState ψ}  ⊢ -10648 ≤ (molecule 11 6 (dilated t nuclei)).energy ψ -/ exact (crude ht).p.st ht s
lemma fd_scale {ψ : CS → ℝ} (d : Differentiable ℝ ψ) (c : ℝ) (x v : CS) :
    fderiv ℝ (fun x => ψ (c • x)) x v = c * fderiv ℝ ψ (c • x) v := by
  rw [fderiv_comp_smul]; /-> ⊢ (c • fderiv ℝ ψ (c • x)) v = c * (fderiv ℝ ψ (c • x)) v -/ rfl
lemma LowP.scale {s L} (l : LowP s L) {c : ℝ} (hc : 0 < c) {ψ} (o : Okf ψ) : L * Nk ψ ≤ c ^ 2 * Tk ψ + c * Vk (c * s) ψ := by
  have := l (fun x => ψ (c • x)) ⟨⟨o.1.1.comp (contDiff_const_smul c), o.1.2.comp_smul hc.ne'⟩, fun i j a b x => o.2 i j a b (c • x)⟩
  --> this : (L * Nk fun x => ψ (c • x)) ≤ (Tk fun x => ψ (c • x)) + Vk s fun x => ψ (c • x)
  obtain ⟨J, hJ, k⟩ : ∃ J : ℝ, 0 < J ∧ ∀ f : CS → ℝ, ∫ x, f (c • x) = J * ∫ x, f x :=
    ⟨_, by positivity, fun f => Measure.integral_comp_smul_of_nonneg volume f c (hR := hc.le)⟩
  have e0 : Nk (fun x => ψ (c • x)) = J * Nk ψ := k fun x => ψ x ^ 2
  have e1 : Tk (fun x => ψ (c • x)) = J * (c ^ 2 * Tk ψ) := by
    rw [Tk, Tk, ← integral_const_mul, ← k]
    --> ⊢ ∫ (x : Fin 11 → Space), KN (fun x => ψ (c • x)) x = ∫ (x : CS), c ^ 2 * KN ψ (c • x)
    simp only [KN, kinetic, fd_scale o.diff, Finset.mul_sum, mul_pow, mul_div_assoc]
  have e2 : Vk s (fun x => ψ (c • x)) = J * (c * Vk (c * s) ψ) := by
    rw [Vk, Vk, ← integral_const_mul, ← k]; congr 1; ext x
    --> x : CS  ⊢ VV s x * ψ (c • x) ^ 2 = c * (VV (c * s) (c • x) * ψ (c • x) ^ 2)
    rw [← mul_assoc]; congr 1
    --> ⊢ VV s x = c * VV (c * s) (c • x)
    have a (x y : Space) : 1 / ‖c • x - c • y‖ = c⁻¹ * (1 / ‖x - y‖) := by
      rw [← smul_sub, norm_smul, Real.norm_of_nonneg hc.le]; /-> ⊢ 1 / (c * ‖x - y‖) = c⁻¹ * (1 / ‖x - y‖) -/ ring
    have b (A) : RN (c * s) A = c • RN s A := by simp only [RN, smul_vec, mul_assoc, mul_zero]
    simp only [VV, prs, cw, VN, Pi.smul_apply, b, a, mul_left_comm (nuz _) c⁻¹, ← Finset.mul_sum]
    --> ⊢ ∑ i, ∑ j < i, 1 / ‖x i - x j‖ - ∑ i, ∑ A ∈ range 5, nuz A * (1 / ‖x i - RN s A‖) + NR0 / s = c * (c⁻¹ * ∑ i, ∑ i_1 < i, 1 / ‖x i - x i_1‖ - c⁻¹ * ∑ i, ∑ i_1 ∈ range 5, nuz i_1 * (1 / ‖x i - RN s i_1‖) + NR0 / (c * s))
    rw [mul_add, mul_sub, mul_inv_cancel_left₀ hc.ne', mul_inv_cancel_left₀ hc.ne', ← mul_div_assoc, mul_div_mul_left _ _ hc.ne']
  rw [e0, e1, e2] at this
  --> this : L * (J * Nk ψ) ≤ J * (c ^ 2 * Tk ψ) + J * (c * Vk (c * s) ψ)
  exact le_of_mul_le_mul_left (by linarith) hJ
lemma ex_cut : ∃ χ : CS → ℝ, TestF χ ∧ χ 0 = 1 ∧ ∀ (p : Equiv.Perm (Fin 11)) x, χ (x ∘ p) = χ x := by
  let θ : ContDiffBump (0 : Space) := ⟨1, 2, one_pos, one_lt_two⟩
  refine ⟨fun x => ∏ i, θ (x i), ⟨contDiff_prod fun i _ => θ.contDiff.comp (contDiff_apply ℝ Space i), ?_⟩, ?_, fun p x => Equiv.prod_comp p fun i => θ (x i)⟩
  --> ⊢ HasCompactSupport fun x => ∏ i, ↑θ (x i)
  · refine HasCompactSupport.intro (isCompact_closedBall 0 2) fun x h => ?_
    --> x : Fin 11 → Space;  h : x ∉ Metric.closedBall 0 2  ⊢ ∏ i, ↑θ (x i) = 0
    rw [mem_closedBall_zero_iff, pi_norm_le_iff_of_nonneg zero_le_two, not_forall] at h
    --> h : ∃ x_1, ¬‖x x_1‖ ≤ 2
    obtain ⟨i, h⟩ := h
    --> i : Fin 11;  h : ¬‖x i‖ ≤ 2
    exact Finset.prod_eq_zero (Finset.mem_univ i) (θ.zero_of_le_dist (by simpa using (not_le.1 h).le))
  --> ⊢ (fun x => ∏ i, ↑θ (x i)) 0 = 1
  · exact Finset.prod_eq_one fun i _ => θ.one_of_mem_closedBall (by simp [θ])
lemma cut_lim {G : ℝ → CS → ℝ} (g : Continuous (Function.uncurry G)) (C) (b : ∀ c x, |G c x| ≤ C) {f : CS → ℝ} (i : Integrable f) :
    Continuous fun c => ∫ x, G c x * f x :=
  continuous_of_dominated (fun c => (g.uncurry_left c).aestronglyMeasurable.mul i.1)
    (fun c => ae_of_all _ fun x => by rw [norm_mul]; /-> ⊢ ‖G c x‖ * ‖f x‖ ≤ C * ‖f x‖ -/ exact mul_le_mul_of_nonneg_right (b c x) (norm_nonneg _))
    (i.norm.const_mul C) (ae_of_all _ fun x => (g.uncurry_right x).mul continuous_const)
end

noncomputable section
open MeasureTheory Real Filter Topology
open Finset (range)
open scoped Nat
open Numerics (nuz nux nuw)


lemma LowP.cut {t L} (l : LowP t L) {ψ : CS → ℝ} (s : ContDiff ℝ (⊤ : ℕ∞) ψ) (P : Pauli 6 ψ) (i0 : Integrable fun x => ψ x ^ 2)
    (i1 : Integrable (KN ψ)) (i2 : Integrable fun x => VV t x * ψ x ^ 2) : L * Nk ψ ≤ Tk ψ + Vk t ψ := by
  obtain ⟨χ, ⟨x1, x2⟩, x3, x4⟩ := ex_cut
  --> χ : CS → ℝ;  x1 : ContDiff ℝ (↑⊤) χ;  x2 : HasCompactSupport χ;  x3 : χ 0 = 1
  --> x4 : ∀ (p : Equiv.Perm (Fin 11)) (x : Fin 11 → Space), χ (x ∘ ⇑p) = χ x
  have xc := x1.continuous
  --> xc : Continuous χ
  have xd : Differentiable ℝ χ := x1.differentiable (by simp)
  have sd : Differentiable ℝ ψ := s.differentiable (by simp)
  have xf : Continuous (fderiv ℝ χ) := x1.continuous_fderiv (by simp)
  have sfd : Continuous (fderiv ℝ ψ) := s.continuous_fderiv (by simp)
  have sc := s.continuous
  --> sc : Continuous ψ
  obtain ⟨C, hC⟩ := x2.exists_bound_of_continuous xc
  --> C : ℝ;  hC : ∀ (x : Fin 11 → Space), ‖χ x‖ ≤ C
  obtain ⟨D, hD⟩ := (x2.fderiv ℝ).exists_bound_of_continuous xf
  --> D : ℝ;  hD : ∀ (x : Fin 11 → Space), ‖fderiv ℝ χ x‖ ≤ D
  have hC2 (x) : χ x ^ 2 ≤ C ^ 2 := by rw [← sq_abs]; /-> ⊢ |χ x| ^ 2 ≤ C ^ 2 -/ exact pow_le_pow_left₀ (abs_nonneg _) (hC x) 2
  let F (c : ℝ) (x : CS) := χ (c • x) * ψ x
  have k1 : Continuous (Function.uncurry fun (c : ℝ) (x : CS) => χ (c • x) ^ 2) := (xc.comp continuous_smul).pow 2
  have k2 (c : ℝ) (x : CS) : |χ (c • x) ^ 2| ≤ C ^ 2 := by rw [abs_of_nonneg (sq_nonneg _)]; /-> ⊢ χ (c • x) ^ 2 ≤ C ^ 2 -/ exact hC2 _
  have k {f : CS → ℝ} (i : Integrable f) : Continuous fun c : ℝ => ∫ x : CS, χ (c • x) ^ 2 * f x :=
    cut_lim (G := fun (c : ℝ) (x : CS) => χ (c • x) ^ 2) k1 (C ^ 2) k2 i
  have c0 : Continuous fun c => Nk (F c) := by simpa only [Nk, F, mul_pow] using k i0
  have c2 : Continuous fun c => Vk t (F c) := by simpa only [Vk, F, mul_pow, mul_left_comm (VV t _)] using k i2
  have fd (c : ℝ) (x v : CS) : fderiv ℝ (F c) x v = χ (c • x) * fderiv ℝ ψ x v + ψ x * (c * fderiv ℝ χ (c • x) v) := by
    rw [← fd_scale xd, fderiv_fun_mul (c := fun x => χ (c • x)) (by fun_prop) (sd x)]; /-> ⊢ (χ (c • x) • fderiv ℝ ψ x + ψ x • fderiv ℝ (fun x => χ (c • x)) x) v = χ (c • x) * (fderiv ℝ ψ x) v + ψ x * (fderiv ℝ (fun x => χ (c • x)) x) v -/ simp
  have c1 : ContinuousAt (fun c => Tk (F c)) 0 := by
    simp only [Tk, KN, kinetic, fd]
    --> ⊢ ContinuousAt (fun c => ∫ (x : Fin 11 → Space), ∑ x_1, ∑ x_2, (χ (c • x) * (fderiv ℝ ψ x) (Pi.single x_1 (EuclideanSpace.single x_2 1)) + ψ x * (c * (fderiv ℝ χ (c • x)) (Pi.single x_1 (EuclideanSpace.single x_2 1)))) ^ 2 / (2 * 1)) 0
    refine continuousAt_of_dominated (bound := fun x => 2 * C ^ 2 * KN ψ x + (∑ i : Fin 11, ∑ k : Fin 3, D ^ 2) * ψ x ^ 2)
      (.of_forall fun c => Continuous.aestronglyMeasurable (by fun_prop)) ?_ ((i1.const_mul _).add (i0.const_mul _))
      (ae_of_all _ fun x => Continuous.continuousAt (by fun_prop))
    --> ⊢ ∀ᶠ (x : ℝ) in 𝓝 0, ∀ᵐ (a : Fin 11 → Space), ‖∑ x_1, ∑ x_2, (χ (x • a) * (fderiv ℝ ψ a) … + ψ a * (x * (fderiv ℝ χ (x • a)) …)) ^ 2 / (2 * 1)‖ ≤ 2 * C ^ 2 * KN ψ a + (∑ i, ∑ k, D ^ 2) * ψ a ^ 2
    filter_upwards [Icc_mem_nhds neg_one_lt_zero one_pos] with c hc
    --> c : ℝ;  hc : c ∈ Set.Icc (-1) 1
    --> ⊢ ∀ᵐ (a : Fin 11 → Space), ‖∑ x, ∑ x_1, (χ (c • a) * (fderiv ℝ ψ a) (Pi.single x (EuclideanSpace.single x_1 1)) + ψ a * (c * (fderiv ℝ χ (c • a)) (Pi.single x (EuclideanSpace.single x_1 1)))) ^ 2 / (2 * 1)‖ ≤ …
    refine ae_of_all _ fun x => ?_
    --> x : Fin 11 → Space
    --> ⊢ ‖∑ x_1, ∑ x_2, (χ (c • x) * (fderiv ℝ ψ x) (Pi.single x_1 (EuclideanSpace.single x_2 1)) + ψ x * (c * (fderiv ℝ χ (c • x)) (Pi.single x_1 (EuclideanSpace.single x_2 1)))) ^ 2 / (2 * 1)‖ ≤ 2 * C ^ 2 * KN ψ x + (∑ i, ∑ k, D ^ 2) * ψ x ^ 2
    rw [Real.norm_of_nonneg (by positivity)]
    --> ⊢ ∑ x_1, ∑ x_2, (χ (c • x) * (fderiv ℝ ψ x) (Pi.single x_1 (EuclideanSpace.single x_2 1)) + ψ x * (c * (fderiv ℝ χ (c • x)) (Pi.single x_1 (EuclideanSpace.single x_2 1)))) ^ 2 / (2 * 1) ≤ 2 * C ^ 2 * KN ψ x + (∑ i, ∑ k, D ^ 2) * ψ x ^ 2
    simp only [KN, kinetic, Finset.mul_sum, Finset.sum_mul, ← Finset.sum_add_distrib]
    --> ⊢ … ≤ ∑ x_1, ∑ x_2, (2 * C ^ 2 * ((fderiv ℝ ψ x) (Pi.single x_1 (EuclideanSpace.single x_2 1)) ^ 2 / (2 * 1)) + D ^ 2 * ψ x ^ 2)
    refine Finset.sum_le_sum fun i _ => Finset.sum_le_sum fun j _ => ?_
    --> i : Fin 11;  x✝¹ : i ∈ Finset.univ;  j : Fin 3;  x✝ : j ∈ Finset.univ
    --> ⊢ (χ (c • x) * (fderiv ℝ ψ x) (Pi.single i (EuclideanSpace.single j 1)) + ψ x * (c * (fderiv ℝ χ (c • x)) (Pi.single i (EuclideanSpace.single j 1)))) ^ 2 / (2 * 1) ≤ 2 * C ^ 2 * ((fderiv ℝ ψ x) (Pi.single i (EuclideanSpace.single j 1)) ^ 2 / (2 * 1)) + D ^ 2 * ψ x ^ 2
    generalize hv : (Pi.single i (EuclideanSpace.single j 1) : CS) = v
    --> v : Fin 11 → Space;  hv : Pi.single i (EuclideanSpace.single j 1) = v
    --> ⊢ (χ (c • x) * (fderiv ℝ ψ x) v + ψ x * (c * (fderiv ℝ χ (c • x)) v)) ^ 2 / (2 * 1) ≤ 2 * C ^ 2 * ((fderiv ℝ ψ x) v ^ 2 / (2 * 1)) + D ^ 2 * ψ x ^ 2
    have n : ‖v‖ ≤ 1 := by rw [← hv, Pi.norm_single]; /-> ⊢ ‖EuclideanSpace.single j 1‖ ≤ 1 -/ simp
    have a : (c * fderiv ℝ χ (c • x) v) ^ 2 ≤ D ^ 2 := by
      rw [← sq_abs, abs_mul]
      --> ⊢ (|c| * |(fderiv ℝ χ (c • x)) v|) ^ 2 ≤ D ^ 2
      exact pow_le_pow_left₀ (by positivity) ((mul_le_of_le_one_left (abs_nonneg _) (abs_le.2 hc)).trans
        (((fderiv ℝ χ (c • x)).unit_le_opNorm v n).trans (hD _))) 2
    nlinarith [mul_le_mul_of_nonneg_right a (sq_nonneg (ψ x)), mul_le_mul_of_nonneg_right (hC2 (c • x)) (sq_nonneg (fderiv ℝ ψ x v)),
      sq_nonneg (χ (c • x) * fderiv ℝ ψ x v - ψ x * (c * fderiv ℝ χ (c • x) v))]
  have z : F 0 = ψ := by ext x; /-> x : CS  ⊢ F 0 x = ψ x -/ simp [F, x3]
  suffices L * Nk (F 0) ≤ Tk (F 0) + Vk t (F 0) by rwa [z] at this
  refine le_of_tendsto_of_tendsto (b := 𝓝[≠] (0:ℝ)) (((c0.tendsto 0).const_mul L).mono_left nhdsWithin_le_nhds)
    ((c1.tendsto.add (c2.tendsto 0)).mono_left nhdsWithin_le_nhds) (eventually_nhdsWithin_of_forall fun c hc => l _ ?_)
  --> c : ℝ;  hc : c ∈ {0}ᶜ  ⊢ Okf (F c)
  refine ⟨⟨(x1.comp (contDiff_const_smul c)).mul s, (x2.comp_smul hc).mul_right⟩, fun i j a b x => ?_⟩
  --> i j : Fin 11;  a : i ≠ j;  b : ↑i < 6 ↔ ↑j < 6;  x : Fin 11 → Space
  --> ⊢ F c (x ∘ ⇑(Equiv.swap i j)) = -F c x
  have := x4 (Equiv.swap i j) (c • x)
  --> this : χ ((c • x) ∘ ⇑(Equiv.swap i j)) = χ (c • x)
  simp only [F, P i j a b x]; rw [← this, mul_neg]; /-> ⊢ -(χ (c • x ∘ ⇑(Equiv.swap i j)) * ψ x) = -(χ ((c • x) ∘ ⇑(Equiv.swap i j)) * ψ x) -/ rfl
lemma UpH.not {t U} (h : UpH t U) : ¬LowP t U := fun l => by
  --> ⊢ False
  obtain ⟨u, sl, ψ, g, r, s, h⟩ := h
  --> u : FV 11;  sl : Bool → Cf 10 → SS;  ψ : (Fin 11 → Space) → ℝ;  g : Reg u sl;  r : SRel (sp0 11 6) u ψ
  --> s : ContDiff ℝ (↑⊤) ψ;  h : HAM t u < U * (fb u) u
  have k := r.kine (s.differentiable (by simp)) g.ek.1
  --> k : HI (KK (sp0 11 6)) (kinetic (fun x => 1) ψ) (EK u)
  have := l.cut s r.pauli r.nrm.1 k.1 (rel_pot t r).1
  --> this : U * Nk ψ ≤ Tk ψ + Vk t ψ
  rw [Nk, Tk, Vk, r.nrm.2, k.2, (rel_pot t r).2] at this
  --> this : U * (KK (sp0 11 6) * (fb u) u) ≤ KK (sp0 11 6) * EK u + KK (sp0 11 6) * (E2 cw u - EP (VN t) u + NR0 / t * (fb u) u)
  have := mul_lt_mul_of_pos_left h (KK_pos (sp0 11 6))
  --> this : KK (sp0 11 6) * HAM t u < KK (sp0 11 6) * (U * (fb u) u)
  unfold HAM at this; /-> this : KK (sp0 11 6) * (EK u + (E2 cw u - EP (VN t) u + NR0 / t * (fb u) u)) < KK (sp0 11 6) * (U * (fb u) u) -/ linarith
/-- the vertex of every nearly optimal scaling parabola lies to the right of `b` -/
def Excl (U b : ℝ) : Prop := ∀ s g : ℝ, (∃ t, 0.4 ≤ t ∧ (t - s) ^ 2 + g ≤ 1e-20) →
  (∀ t L, 0 < t → L < 0 → LowH t L → t ^ 2 * (1 - L / U) ≤ (t - s) ^ 2 + g) → b ≤ s
lemma excl_first {U t L} (l : LowH t L) (e : t = 0.4) (n : L < 0) (h : 1e-12 ≤ t ^ 2 * (1 - L / U)) : Excl U t := by
  rintro s g ⟨x, a, b⟩ k
  --> s g x : ℝ;  a : 0.4 ≤ x;  b : (x - s) ^ 2 + g ≤ 1e-20
  --> k : ∀ (t L : ℝ), 0 < t → L < 0 → LowH t L → t ^ 2 * (1 - L / U) ≤ (t - s) ^ 2 + g  ⊢ t ≤ s
  have := k t L (by linarith) n l
  --> this : t ^ 2 * (1 - L / U) ≤ (t - s) ^ 2 + g
  by_contra! c
  --> c : s < t  ⊢ False
  nlinarith [mul_nonneg (show 0 ≤ x - t by linarith) (show 0 ≤ x + t - 2 * s by linarith)]
lemma Excl.step {U a b t L} (e : Excl U a) (l : LowH t L) (p : 0 < t) (n : L < 0) (h1 : (t - a) ^ 2 + 1e-12 ≤ t ^ 2 * (1 - L / U))
    (h2 : (t - b) ^ 2 + 1e-12 ≤ t ^ 2 * (1 - L / U)) : Excl U b := by
  intro s g x k
  --> s g : ℝ;  x : ∃ t, 0.4 ≤ t ∧ (t - s) ^ 2 + g ≤ 1e-20
  --> k : ∀ (t L : ℝ), 0 < t → L < 0 → LowH t L → t ^ 2 * (1 - L / U) ≤ (t - s) ^ 2 + g  ⊢ b ≤ s
  have h := e s g x k
  --> h : a ≤ s
  obtain ⟨x, -, x2⟩ := x
  --> x : ℝ;  x2 : (x - s) ^ 2 + g ≤ 1e-20
  have := k t L p n l
  --> this : t ^ 2 * (1 - L / U) ≤ (t - s) ^ 2 + g
  by_contra! c
  --> c : s < b  ⊢ False
  rcases le_total s t with o | o
  --> o : s ≤ t
  · nlinarith [mul_nonneg (show 0 ≤ s - a by linarith) (show 0 ≤ 2 * t - s - a by linarith), sq_nonneg (x - s)]
  --> o : t ≤ s
  · nlinarith [mul_nonneg (show 0 ≤ b - s by linarith) (show 0 ≤ b + s - 2 * t by linarith), sq_nonneg (x - s)]
theorem final_abs {U w a b d : ℝ} (up : UpH w U) (hw : w ∈ Set.Icc (0.4:ℝ) 2.2) (hU : U ≤ -1) (e : Excl U a) (hb : b + 1e-10 ≤ a)
    (b2 : b ≤ 2) (hd : 2.2 < d) : Claim b ∧ ¬Claim d := by
  have pos {t} (h : t ∈ Set.Icc (0.4:ℝ) 2.2) : 0 < t := by linarith [h.1]
  obtain ⟨χ, hχ, -⟩ := norm_state (pos hw) up.not
  --> χ : (Fin 11 → Space) → ℝ;  hχ : (MOL w).IsState χ
  have ne (t) : ((MOL t).energy '' {ψ | (MOL t).IsState ψ}).Nonempty := ⟨_, χ, hχ, rfl⟩
  have bd : BddBelow (curve '' Set.Icc (0.4:ℝ) 2.2) := ⟨-10648, by
    --> ⊢ -10648 ∈ lowerBounds (curve '' Set.Icc 0.4 2.2)
    rintro _ ⟨t, h, rfl⟩
    --> t : ℝ;  h : t ∈ Set.Icc 0.4 2.2  ⊢ -10648 ≤ curve t
    refine le_csInf (ne t) ?_
    --> ⊢ ∀ b ∈ (molecule 11 6 (dilated t nuclei)).energy '' {ψ | (molecule 11 6 (dilated t nuclei)).IsState ψ}, -10648 ≤ b
    rintro _ ⟨ψ, s, rfl⟩; exact (crude (pos h)).p.st (pos h) s⟩
  simp only [Claim, quantity, minimiser]
  --> ⊢ b ≤ sSup {a | ∃ ε > 0, ∀ t ∈ Set.Icc 0.4 2.2, curve t ≤ sInf (curve '' Set.Icc 0.4 2.2) + ε → a ≤ t} ∧ ¬d ≤ sSup {a | ∃ ε > 0, ∀ t ∈ Set.Icc 0.4 2.2, curve t ≤ sInf (curve '' Set.Icc 0.4 2.2) + ε → a ≤ t}
  have lo {t} (h : t ∈ Set.Icc (0.4:ℝ) 2.2) := csInf_le bd ⟨t, h, rfl⟩
  --> lo : ∀ {t : ℝ}, t ∈ Set.Icc 0.4 2.2 → sInf (curve '' Set.Icc 0.4 2.2) ≤ curve t
  have ap {ε} (h : 0 < ε) := Real.lt_sInf_add_pos (s := curve '' Set.Icc (0.4:ℝ) 2.2) ⟨_, w, hw, rfl⟩ h
  --> ap : ∀ {ε : ℝ}, 0 < ε → ∃ a ∈ curve '' Set.Icc 0.4 2.2, a < sInf (curve '' Set.Icc 0.4 2.2) + ε
  generalize sInf (curve '' Set.Icc (0.4:ℝ) 2.2) = E at lo ap ⊢
  --> E : ℝ;  lo : ∀ {t : ℝ}, t ∈ Set.Icc 0.4 2.2 → E ≤ curve t
  --> ap : ∀ {ε : ℝ}, 0 < ε → ∃ a ∈ curve '' Set.Icc 0.4 2.2, a < E + ε
  --> ⊢ b ≤ sSup {a | ∃ ε > 0, ∀ t ∈ Set.Icc 0.4 2.2, curve t ≤ E + ε → a ≤ t} ∧ ¬d ≤ sSup {a | ∃ ε > 0, ∀ t ∈ Set.Icc 0.4 2.2, curve t ≤ E + ε → a ≤ t}
  have mono {t L M} (l : LowP t L) (h : M ≤ L) : LowP t M := fun ψ o =>
    (mul_le_mul_of_nonneg_right h (integral_nonneg fun x => sq_nonneg _)).trans (l ψ o)
  have EU : E ≤ U := by
    by_contra! c; /-> c : U < E  ⊢ False -/ exact up.not (mono (low_curve (pos hw)) (c.le.trans (lo hw)))
  have ub : ∀ a ∈ {a | ∃ ε > 0, ∀ t ∈ Set.Icc (0.4:ℝ) 2.2, curve t ≤ E + ε → a ≤ t}, a ≤ 2.2 := by
    rintro a ⟨ε, p, h⟩
    --> e : Excl U a✝;  hb : b + 1e-10 ≤ a✝;  ε : ℝ;  p : ε > 0
    --> h : ∀ t ∈ Set.Icc 0.4 2.2, curve t ≤ E + ε → a ≤ t
    obtain ⟨_, ⟨t, m, rfl⟩, l⟩ := ap p
    --> t : ℝ;  m : t ∈ Set.Icc 0.4 2.2;  l : curve t < E + ε
    exact (h t m l.le).trans m.2
  suffices m : b ∈ {a | ∃ ε > 0, ∀ t ∈ Set.Icc (0.4:ℝ) 2.2, curve t ≤ E + ε → a ≤ t} from
    ⟨le_csSup ⟨_, ub⟩ m, not_le.2 ((csSup_le ⟨_, m⟩ ub).trans_lt hd)⟩
  --> ⊢ b ∈ {a | ∃ ε > 0, ∀ t ∈ Set.Icc 0.4 2.2, curve t ≤ E + ε → a ≤ t}
  refine ⟨1e-21, by norm_num, fun t m h => ?_⟩
  --> t : ℝ;  m : t ∈ Set.Icc 0.4 2.2;  h : curve t ≤ E + 1e-21  ⊢ b ≤ t
  obtain ⟨_, ⟨ψ, st, rfl⟩, l⟩ := Real.lt_sInf_add_pos (ne t) (show (0:ℝ) < 1e-21 by norm_num)
  --> ψ : (Fin 11 → Space) → ℝ;  st : ψ ∈ {ψ | (MOL t).IsState ψ}
  --> l : (MOL t).energy ψ < sInf ((MOL t).energy '' {ψ | (MOL t).IsState ψ}) + 1e-21
  have tp := pos m
  --> tp : 0 < t
  replace l : Tk ψ + Vk t ψ < curve t + 1e-21 := by rw [← (st_ok st).en tp]; /-> ⊢ (MOL t).energy ψ < curve t + 1e-21 -/ exact l
  have En : E < 0 := by linarith
  obtain ⟨s, g, q⟩ : ∃ s g : ℝ, ∀ x, -E * ((x - s) ^ 2 + g) = t ^ 2 * Tk ψ + x * t * Vk t ψ - x ^ 2 * E :=
    ⟨t * Vk t ψ / (2 * E), -(t ^ 2 * Tk ψ) / E - (t * Vk t ψ / (2 * E)) ^ 2, fun x => by have := En.ne; field_simp; /-> x : ℝ;  this : E ≠ 0  ⊢ -((E * x * 2 - t * Vk t ψ) ^ 2 + t ^ 2 * (-(E * 2 ^ 2 * Tk ψ) - Vk t ψ ^ 2)) = E * 2 ^ 2 * (t * (t * Tk ψ + x * Vk t ψ) - E * x ^ 2) -/ ring⟩
  have key {x L} (p : 0 < x) (k : LowP x L) : x ^ 2 * (L - E) ≤ -E * ((x - s) ^ 2 + g) := by
    have := k.scale (div_pos tp p) (st_ok st)
    --> this : L * Nk ψ ≤ (t / x) ^ 2 * Tk ψ + t / x * Vk (t / x * x) ψ
    rw [div_mul_cancel₀ _ p.ne', Nk, st.2.2.2] at this
    --> this : L * 1 ≤ (t / x) ^ 2 * Tk ψ + t / x * Vk t ψ
    have e : x ^ 2 * ((t / x) ^ 2 * Tk ψ + t / x * Vk t ψ) = t ^ 2 * Tk ψ + x * t * Vk t ψ := by field_simp
    rw [q]; /-> ⊢ x ^ 2 * (L - E) ≤ t ^ 2 * Tk ψ + x * t * Vk t ψ - x ^ 2 * E -/ linarith [mul_le_mul_of_nonneg_left this (sq_nonneg x)]
  have Ep : 0 < -E := by linarith
  have sm : (t - s) ^ 2 + g ≤ 1e-20 := by
    refine le_of_mul_le_mul_left ?_ Ep
    --> ⊢ -E * ((t - s) ^ 2 + g) ≤ -E * 1e-20
    have t2 : t ^ 2 ≤ 5 := by nlinarith only [m.1, m.2]
    rw [q]; /-> ⊢ t ^ 2 * Tk ψ + t * t * Vk t ψ - t ^ 2 * E ≤ -E * 1e-20 -/ linarith [mul_le_mul_of_nonneg_left (show Tk ψ + Vk t ψ - E ≤ 2e-21 by linarith) (sq_nonneg t)]
  have nn {x} (p : x ∈ Set.Icc (0.4:ℝ) 2.2) : 0 ≤ (x - s) ^ 2 + g :=
    le_of_mul_le_mul_left (by linarith [key (pos p) (mono (low_curve (pos p)) (lo p))]) Ep
  have as := e s g ⟨t, m.1, sm⟩ fun x L p n k => by
    --> x L : ℝ;  p : 0 < x;  n : L < 0;  k : LowH x L  ⊢ x ^ 2 * (1 - L / U) ≤ (x - s) ^ 2 + g
    refine le_of_mul_le_mul_left (le_trans ?_ (key p k.p)) Ep
    --> ⊢ -E * (x ^ 2 * (1 - L / U)) ≤ x ^ 2 * (L - E)
    have Un : U < 0 := by linarith
    have h1 := mul_le_mul_of_nonneg_left EU (div_pos_of_neg_of_neg n Un).le
    --> h1 : L / U * E ≤ L / U * U
    rw [div_mul_cancel₀ _ Un.ne] at h1
    --> h1 : L / U * E ≤ L
    linarith [mul_le_mul_of_nonneg_left h1 (sq_nonneg x)]
  --> as : a ≤ s
  by_contra! c
  --> c : t < b  ⊢ False
  have := nn (x := t + 1e-10 + (b - t)) ⟨by linarith [m.1], by linarith⟩
  --> this : 0 ≤ (t + 1e-10 + (b - t) - s) ^ 2 + g
  nlinarith only [this, sm, c, mul_nonneg (show 0 ≤ s - b - 1e-10 by linarith) (show 0 ≤ b + 1e-10 - t by linarith)]
end

noncomputable section
open MeasureTheory Real Finset
open scoped Nat TensorProduct
open Numerics (p32 kf cf vec5)

theorem bessel {V : Type*} [AddCommGroup V] [Module ℝ V] (B : V →ₗ[ℝ] V →ₗ[ℝ] ℝ) (sy : ∀ f g, B f g = B g f) (nn : ∀ f, 0 ≤ B f f) (n) (v : ℕ → V)
    (h : ∀ y, QF n (fun k l => B (v k) (v l)) y ≤ ∑ k ∈ range n, y k ^ 2) (d) : ∑ k ∈ range n, B (v k) d ^ 2 ≤ B d d := by
  have h1 := nn (d - LC n (fun k => B (v k) d) v)
  --> h1 : 0 ≤ (B (d - LC n (fun k => (B (v k)) d) v)) (d - LC n (fun k => (B (v k)) d) v)
  have h2 := h fun k => B (v k) d
  --> h2 : (QF n (fun k l => (B (v k)) (v l)) fun k => (B (v k)) d) ≤ ∑ k ∈ range n, (B (v k)) d ^ 2
  have h3 : B (LC n (fun k => B (v k) d) v) d = ∑ k ∈ range n, B (v k) d ^ 2 := by simp only [LC_l, sq]
  simp only [map_sub, LinearMap.sub_apply] at h1
  --> h1 : 0 ≤ (B d) d - (B (LC n (fun k => (B (v k)) d) v)) d - ((B d) (LC n (fun k => (B (v k)) d) v) - (B (LC n (fun k => (B (v k)) d) v)) (LC n (fun k => (B (v k)) d) v))
  rw [sy d (LC _ _ _), h3, LC_QF] at h1
  --> h1 : 0 ≤ (B d) d - ∑ k ∈ range n, (B (v k)) d ^ 2 - (∑ k ∈ range n, (B (v k)) d ^ 2 - QF n (fun i j => (B (v i)) (v j)) fun k => (B (v k)) d)
  linarith

theorem ex_feat : ∃ G : ℝ → ℝ → Space → SS, ∀ b, 0 < b → ∀ v, 0 ≤ v → ∀ w, 0 ≤ w → ∀ A B,
    p32 (π / b) * ip (G b v A) (G b w B) = kf b (v + w) (‖A - B‖ ^ 2) := by
  have e : ∀ (c a : ℝ) (A : Space), 0 < a → ∀ x, gS (vec5 c a (A 0) (A 1) (A 2)) x = c * gau a A x := by
    intro c a A ha x
    --> c a : ℝ;  A : Space;  ha : 0 < a;  x : Space
    have : ctr (vec5 c a (A 0) (A 1) (A 2)) = A := by
      ext i; /-> i : Fin 3  ⊢ (ctr (vec5 c a (A.ofLp 0) (A.ofLp 1) (A.ofLp 2))).ofLp i = A.ofLp i -/ fin_cases i <;> simp [ctr, vec5]
    rw [gS_apply (by rwa [vec5_1]), gF, this, vec5_0, vec5_1]
  refine ⟨fun b v A => gS (vec5 (p32 (1 / (1 / (2 * b) + v) / π)) (1 / (1 / (2 * b) + v)) (A 0) (A 1) (A 2)), fun b hb v hv w hw A B => ?_⟩
  --> b : ℝ;  hb : 0 < b;  v : ℝ;  hv : 0 ≤ v;  w : ℝ;  hw : 0 ≤ w;  A B : Space
  --> ⊢ p32 (π / b) * (ip ((fun b v A => gS (vec5 (p32 (1 / (1 / (2 * b) + v) / π)) (1 / (1 / (2 * b) + v)) (A.ofLp 0) (A.ofLp 1) (A.ofLp 2))) b v A)) ((fun b v A => gS (vec5 (p32 (1 / (1 / (2 * b) + v) / π)) (1 / (1 / (2 * b) + v)) (A.ofLp 0) (A.ofLp 1) (A.ofLp 2))) b w B) = kf b (v + w) (‖A - B‖ ^ 2)
  have h1 : 0 < 1 / (1 / (2 * b) + v) := by positivity
  have h2 : 0 < 1 / (1 / (2 * b) + w) := by positivity
  have h3 : 1 / (1 / (2 * b) + v) * (1 / (1 / (2 * b) + w)) / (1 / (1 / (2 * b) + v) + 1 / (1 / (2 * b) + w)) = b / (1 + b * (v + w)) := by
    field_simp; /-> ⊢ 2 * (1 + b * (v + w)) = 1 + 2 * b * w + (1 + 2 * b * v) -/ ring
  simp only [ip_apply, e _ _ _ h1, e _ _ _ h2]
  --> ⊢ p32 (π / b) * ∫ (x : Space), p32 (1 / (1 / (2 * b) + v) / π) * gau (1 / (1 / (2 * b) + v)) A x * (p32 (1 / (1 / (2 * b) + w) / π) * gau (1 / (1 / (2 * b) + w)) B x) = kf b (v + w) (‖A - B‖ ^ 2)
  generalize 1 / (1 / (2 * b) + v) = a at *
  --> a : ℝ;  h1 : 0 < a
  --> h3 : a * (1 / (1 / (2 * b) + w)) / (a + 1 / (1 / (2 * b) + w)) = b / (1 + b * (v + w))
  --> ⊢ p32 (π / b) * ∫ (x : Space), p32 (a / π) * gau a A x * … = kf b (v + w) (‖A - B‖ ^ 2)
  generalize 1 / (1 / (2 * b) + w) = c at *
  --> c : ℝ;  h2 : 0 < c;  h3 : a * c / (a + c) = b / (1 + b * (v + w))
  --> ⊢ p32 (π / b) * ∫ (x : Space), p32 (a / π) * gau a A x * (p32 (c / π) * gau c B x) = kf b (v + w) (‖A - B‖ ^ 2)
  simp only [mul_mul_mul_comm (p32 _) (gau _ _ _)]
  --> ⊢ p32 (π / b) * ∫ (x : Space), p32 (a / π) * p32 (c / π) * (gau a A x * gau c B x) = kf b (v + w) (‖A - B‖ ^ 2)
  rw [integral_const_mul, int_gau2 (by positivity), kf_def, h3]
  --> ⊢ p32 (π / b) * (p32 (a / π) * p32 (c / π) * (rexp (-(b / (1 + b * (v + w)) * ‖A - B‖ ^ 2)) * p32 (π / (a + c)))) = p32 (1 / (1 + b * (v + w))) * rexp (-(b / (1 + b * (v + w)) * ‖A - B‖ ^ 2))
  have : p32 (1 / (1 + b * (v + w))) = p32 (π / b) * p32 (a / π) * p32 (c / π) * p32 (π / (a + c)) := by
    rw [p32_mul (by positivity), p32_mul (by positivity), p32_mul (by positivity)]
    --> ⊢ p32 (1 / (1 + b * (v + w))) = p32 (π / b * (a / π) * (c / π) * (π / (a + c)))
    congr 1
    --> ⊢ 1 / (1 + b * (v + w)) = π / b * (a / π) * (c / π) * (π / (a + c))
    have : π / b * (a / π) * (c / π) * (π / (a + c)) = a * c / (a + c) / b := by field_simp
    rw [this, h3]; /-> ⊢ 1 / (1 + b * (v + w)) = b / (1 + b * (v + w)) / b -/ field_simp
  rw [this]; /-> ⊢ … = p32 (π / b) * p32 (a / π) * p32 (c / π) * p32 (π / (a + c)) * … -/ ring

def Ker (n : ℕ) (c a : ℕ → ℝ) (y : Space × Space) : ℝ := ∑ m ∈ range n, c m * rexp (-(a m * ‖y.1 - y.2‖ ^ 2))

theorem lr_ineq (K J F : ℕ) (kc ka : ℕ → ℝ) (hc : ∀ m, 0 < kc m) (ha : ∀ m, 0 < ka m) (q : ℕ → ℕ → ℝ) (v : ℕ → ℝ) (hv : ∀ j, 0 ≤ v j)
    (R P : ℕ → Space) (fm : ℕ → ℕ) (hm : ∀ j < F, fm j < K) (nu : ℕ → ℕ → ℝ)
    (h : ∀ y, QF F (fun k l => ∑ i ∈ range F, nu i k * ∑ j ∈ range F, nu j l *
      (if fm i = fm j then kc (fm i) * rexp (-(ka (fm i) * ‖P i - P j‖ ^ 2)) else 0)) y ≤ ∑ k ∈ range F, y k ^ 2) :
    ∃ c : ℕ → ℝ, ∀ x : Fin 11 → Space, ∑ i, ∑ m ∈ range K, ∑ j ∈ range J, kc m * q m j * kf (ka m) (v j) (‖x i - R j‖ ^ 2)
      + 1 / 2 * ∑ k ∈ range F, (∑ i, ∑ j ∈ range F, nu j k * (kc (fm j) * gau (ka (fm j)) (P j) (x i)) - c k) ^ 2
      - (11 * ∑ m ∈ range K, kc m + ∑ m ∈ range K, ∑ i ∈ range J, ∑ j ∈ range J, kc m * q m i * q m j * kf (ka m) (v i + v j) (‖R i - R j‖ ^ 2)) / 2
      ≤ prs (fun a b => Ker K kc ka (a, b)) x := by
  obtain ⟨G, hG⟩ := ex_feat
  --> G : ℝ → ℝ → Space → SS
  --> hG : ∀ (b : ℝ), 0 < b → ∀ (v : ℝ), 0 ≤ v → ∀ (w : ℝ), 0 ≤ w → ∀ (A B : Space), p32 (π / b) * (ip (G b v A)) (G b w B) = kf b (v + w) (‖A - B‖ ^ 2)
  obtain ⟨B, hB⟩ : ∃ B : (ℕ → SS) →ₗ[ℝ] (ℕ → SS) →ₗ[ℝ] ℝ, ∀ f g, B f g = ∑ m ∈ range K, kc m * (p32 (π / ka m) * ip (f m) (g m)) :=
    ⟨∑ m ∈ range K, (kc m * p32 (π / ka m)) • ip.compl₁₂ (LinearMap.proj m) (LinearMap.proj m), fun f g => by simp [mul_assoc]⟩
  have sy : ∀ f g, B f g = B g f := fun f g => by simp only [hB, ip_comm (f _)]
  have nn : ∀ f, 0 ≤ B f f := fun f => by
    --> f : ℕ → SS  ⊢ 0 ≤ (B f) f
    rw [hB]; /-> ⊢ 0 ≤ ∑ m ∈ range K, kc m * (p32 (π / ka m) * (ip (f m)) (f m)) -/ exact sum_nonneg fun m _ => mul_nonneg (hc m).le (mul_nonneg (p32_pos (div_pos pi_pos (ha m))).le (ip_nn _))
  obtain ⟨E, hE⟩ : ∃ E : ℕ → ℝ → Space → ℕ → SS, ∀ m < K, ∀ l, ∀ v, 0 ≤ v → ∀ w, 0 ≤ w → ∀ A C,
      B (E m v A) (E l w C) = if m = l then kc m * kf (ka m) (v + w) (‖A - C‖ ^ 2) else 0 := by
    refine ⟨fun m v A k => if k = m then G (ka m) v A else 0, fun m h l v hv w hw A C => ?_⟩
    --> hv✝ : ∀ (j : ℕ), 0 ≤ v✝ j;  m : ℕ;  h : m < K;  l : ℕ;  v : ℝ;  hv : 0 ≤ v;  w : ℝ;  hw : 0 ≤ w
    --> A C : Space
    --> ⊢ (B ((fun m v A k => if k = m then G (ka m) v A else 0) m v A)) ((fun m v A k => if k = m then G (ka m) v A else 0) l w C) = …
    rw [hB, sum_eq_single m (fun k _ e => by simp [e]) (fun e => (e (mem_range.2 h)).elim)]
    --> ⊢ kc m * (p32 (π / ka m) * (ip (… m v A m)) (… l w C m)) = …
    by_cases e : m = l
    --> e : m = l
    · subst e; /-> ⊢ kc m * (p32 (π / ka m) * … (… m w C m)) = if m = m then … else 0 -/ simp only [if_true, hG _ (ha m) v hv w hw]
    --> e : ¬m = l
    · simp [e]
  have k0 : ∀ b r, kf b (0 + 0) r = rexp (-(b * r)) := fun b r => by simp [kf_def, p32]
  let σ := ∑ m ∈ range K, LC J (q m) fun j => E m (v j) (R j)
  let ν := fun k => LC F (fun j => nu j k) fun j => E (fm j) 0 (P j)
  refine ⟨fun k => B (ν k) σ, fun x => ?_⟩
  --> x : Fin 11 → Space  ⊢ … + 1 / 2 * ∑ k ∈ range F, (… - (fun k => (B (ν k)) σ) k) ^ 2 - … ≤ …
  let ρ := ∑ i, ∑ m ∈ range K, E m 0 (x i)
  have r1 : ∀ m < K, ∀ A, B (E m 0 A) ρ = ∑ i, kc m * rexp (-(ka m * ‖A - x i‖ ^ 2)) := fun m h A => by
    --> m : ℕ;  h : m < K;  A : Space  ⊢ (B (E m 0 A)) ρ = ∑ i, kc m * rexp (-(ka m * ‖A - x i‖ ^ 2))
    simp only [ρ, map_sum, hE m h _ 0 le_rfl 0 le_rfl, k0, sum_ite_eq, mem_range, h, if_true]
  have s1 : ∀ m < K, ∀ w, 0 ≤ w → ∀ A, B (E m w A) σ = ∑ j ∈ range J, kc m * q m j * kf (ka m) (w + v j) (‖A - R j‖ ^ 2) := fun m h w hw A => by
    --> m : ℕ;  h : m < K;  w : ℝ;  hw : 0 ≤ w;  A : Space
    --> ⊢ (B (E m w A)) σ = ∑ j ∈ range J, kc m * q m j * kf (ka m) (w + v j) (‖A - R j‖ ^ 2)
    simp only [σ, LC, map_sum, map_smul, hE m h _ w hw _ (hv _), smul_eq_mul]
    --> ⊢ (∑ x ∈ range K, ∑ x_1 ∈ range J, q x x_1 * if m = x then kc m * kf (ka m) (w + v x_1) (‖A - R x_1‖ ^ 2) else 0) = …
    rw [sum_comm]
    --> ⊢ (∑ y ∈ range J, ∑ x ∈ range K, q x y * if m = x then kc m * kf (ka m) (w + v y) (‖A - R y‖ ^ 2) else 0) = …
    refine sum_congr rfl fun j _ => ?_
    --> j : ℕ;  x✝ : j ∈ range J
    --> ⊢ (∑ x ∈ range K, q x j * if m = x then kc m * kf (ka m) (w + v j) (‖A - R j‖ ^ 2) else 0) = …
    simp only [mul_ite, mul_zero, sum_ite_eq, mem_range, h, if_true]; /-> ⊢ q m j * (kc m * kf (ka m) (w + v j) (‖A - R j‖ ^ 2)) = kc m * q m j * kf (ka m) (w + v j) (‖A - R j‖ ^ 2) -/ ring
  have b := bessel B sy nn F ν (fun y => by
    --> y : ℕ → ℝ  ⊢ QF F (fun k l => (B (ν k)) (ν l)) y ≤ ∑ k ∈ range F, y k ^ 2
    refine le_of_eq_of_le ?_ (h y)
    --> ⊢ QF F (fun k l => (B (ν k)) (ν l)) y = QF F (fun k l => ∑ i ∈ range F, nu i k * ∑ j ∈ range F, nu j l * if fm i = fm j then kc (fm i) * rexp (-(ka (fm i) * ‖P i - P j‖ ^ 2)) else 0) y
    congr 1; funext k l
    --> k l : ℕ  ⊢ (B (ν k)) (ν l) = …
    simp only [ν]; rw [LC_l]
    --> ⊢ ∑ i ∈ range F, nu i k * (B (E (fm i) 0 (P i))) (LC F (fun j => nu j l) fun j => E (fm j) 0 (P j)) = …
    refine sum_congr rfl fun i hi => ?_
    --> i : ℕ;  hi : i ∈ range F
    --> ⊢ nu i k * (B (E (fm i) 0 (P i))) (LC F (fun j => nu j l) fun j => E (fm j) 0 (P j)) = nu i k * ∑ j ∈ range F, nu j l * if fm i = fm j then kc (fm i) * rexp (-(ka (fm i) * ‖P i - P j‖ ^ 2)) else 0
    simp only [LC, map_sum, map_smul, smul_eq_mul, hE _ (hm i (mem_range.1 hi)) _ 0 le_rfl 0 le_rfl, k0]) (ρ - σ)
  --> b : ∑ k ∈ range F, (B (ν k)) (ρ - σ) ^ 2 ≤ (B (ρ - σ)) (ρ - σ)
  have e1 : ∀ k, B (ν k) ρ = ∑ i, ∑ j ∈ range F, nu j k * (kc (fm j) * gau (ka (fm j)) (P j) (x i)) := fun k => by
    --> k : ℕ  ⊢ (B (ν k)) ρ = ∑ i, ∑ j ∈ range F, nu j k * (kc (fm j) * gau (ka (fm j)) (P j) (x i))
    simp only [ν]; rw [LC_l, sum_comm]
    --> ⊢ ∑ i ∈ range F, nu i k * (B (E (fm i) 0 (P i))) ρ = ∑ y ∈ range F, ∑ x_1, nu y k * (kc (fm y) * gau (ka (fm y)) (P y) (x x_1))
    refine sum_congr rfl fun j hj => ?_
    --> j : ℕ;  hj : j ∈ range F
    --> ⊢ nu j k * (B (E (fm j) 0 (P j))) ρ = ∑ x_1, nu j k * (kc (fm j) * gau (ka (fm j)) (P j) (x x_1))
    rw [r1 _ (hm j (mem_range.1 hj)), mul_sum]
    --> ⊢ ∑ i, nu j k * (kc (fm j) * rexp (-(ka (fm j) * ‖P j - x i‖ ^ 2))) = …
    simp only [gau, norm_sub_rev (P j)]
  have e2 : B ρ σ = ∑ i, ∑ m ∈ range K, ∑ j ∈ range J, kc m * q m j * kf (ka m) (v j) (‖x i - R j‖ ^ 2) := by
    simp only [ρ, bil_sum]
    --> ⊢ ∑ x_1, ∑ i ∈ range K, (B (E i 0 (x x_1))) σ = …
    refine sum_congr rfl fun i _ => sum_congr rfl fun m hm => ?_
    --> i : Fin 11;  x✝ : i ∈ univ;  m : ℕ;  hm : m ∈ range K
    --> ⊢ (B (E m 0 (x i))) σ = ∑ j ∈ range J, kc m * q m j * kf (ka m) (v j) (‖x i - R j‖ ^ 2)
    simp only [s1 m (mem_range.1 hm) 0 le_rfl, zero_add]
  have e3 : B σ σ = ∑ m ∈ range K, ∑ i ∈ range J, ∑ j ∈ range J, kc m * q m i * q m j * kf (ka m) (v i + v j) (‖R i - R j‖ ^ 2) := by
    refine (bil_sum B _ _ σ).trans (sum_congr rfl fun m hm => ?_)
    --> m : ℕ;  hm : m ∈ range K  ⊢ (B (LC J (q m) fun j => E m (v j) (R j))) σ = …
    rw [LC_l]
    --> ⊢ ∑ i ∈ range J, q m i * (B (E m (v i) (R i))) σ = …
    refine sum_congr rfl fun i _ => ?_
    --> i : ℕ;  x✝ : i ∈ range J  ⊢ q m i * (B (E m (v i) (R i))) σ = …
    rw [s1 m (mem_range.1 hm) _ (hv i), mul_sum]
    --> ⊢ ∑ i_1 ∈ range J, q m i * (kc m * q m i_1 * kf (ka m) (v i + v i_1) (‖R i - R i_1‖ ^ 2)) = …
    exact sum_congr rfl fun j _ => by ring
  have e4 : B ρ ρ = ∑ i, ∑ j, Ker K kc ka (x i, x j) := by
    refine (bil_sum B _ _ ρ).trans (sum_congr rfl fun i _ => ?_)
    --> i : Fin 11;  x✝ : i ∈ univ  ⊢ (B (∑ m ∈ range K, E m 0 (x i))) ρ = ∑ j, Ker K kc ka (x i, x j)
    simp only [Ker]
    --> ⊢ (B (∑ m ∈ range K, E m 0 (x i))) ρ = ∑ j, ∑ x_1 ∈ range K, kc x_1 * rexp (-(ka x_1 * ‖x i - x j‖ ^ 2))
    rw [bil_sum, sum_comm]
    --> ⊢ ∑ i_1 ∈ range K, (B (E i_1 0 (x i))) ρ = ∑ y ∈ range K, ∑ x_1, kc y * rexp (-(ka y * ‖x i - x x_1‖ ^ 2))
    exact sum_congr rfl fun m hm => r1 m (mem_range.1 hm) _
  have e5 := prs_two (w := fun a b => Ker K kc ka (a, b)) (fun a b => by simp only [Ker, norm_sub_rev a]) x
  --> e5 : 2 * prs (fun a b => Ker K kc ka (a, b)) x = ∑ i, ∑ j, Ker K kc ka (x i, x j) - ∑ i, Ker K kc ka (x i, x i)
  have e6 : ∑ i, Ker K kc ka (x i, x i) = 11 * ∑ m ∈ range K, kc m := by simp [Ker]
  simp only [map_sub, LinearMap.sub_apply, sy σ ρ, e1, e2, e3, e4] at b
  linarith

variable {n : ℕ}
def GQ (k : ℕ) (m : ℕ → ℕ → ℝ) (v : ℕ → FV n) : ℝ := ∑ i ∈ range k, ∑ j ∈ range k, m i j * fb (v i) (v j)
theorem GQ_hi (k m) (v : ℕ → FV n) : HI (n !) (fun x => QF k m fun i => (v i).f x) (GQ k m v) :=
  (HI.sum _ fun i _ => HI.sum _ fun j _ => (fb_hi (v i) (v j)).mul (m i j)).cg
    (fun x => sum_congr rfl fun i _ => sum_congr rfl fun j _ => by ring) rfl
theorem GQ_nn {k m} (h : ∀ y, 0 ≤ QF k m y) (v : ℕ → FV n) : 0 ≤ GQ k m v :=
  HI.le (f := fun _ => 0) ⟨integrable_zero _ _ _, by simp⟩ (GQ_hi k m v) (fac_pos n) fun _ => h _
theorem LC_f (k c) (v : ℕ → FV n) (x) : (LC k c v).f x = ∑ i ∈ range k, c i * (v i).f x := by simp [LC]

def Eop (f g : SS) (u : FV (n + 1)) : FV (n + 1) := ∑ s, cr s f (an s g u)
def Gop (M : ℕ) (g : ℕ → ℕ → ℝ) (ph : ℕ → SS) (u : FV (n + 1)) : FV (n + 1) := ∑ p ∈ range M, ∑ q ∈ range M, g p q • Eop (ph p) (ph q) u

theorem gtrick {f} (b : BM f) (t : TG f) (c : ℝ) (M) {g : ℕ → ℕ → ℝ} (hg : ∀ p q, g q p = -g p q) (ph : ℕ → SS) (u : FV (n + 1)) :
    2 * ∑ p ∈ range M, ∑ q ∈ range M, g p q * ∑ s, fb (an s (mulS f (ph p)) u) (an s (ph q) u) - fb (Gop M g ph u) (Gop M g ph u)
      ≤ fb (mulF f b u - c • u) (mulF f b u - c • u) := by
  have z : ∀ h : ℕ → ℕ → ℝ, (∀ p q, h q p = h p q) → ∑ p ∈ range M, ∑ q ∈ range M, g p q * h p q = 0 := fun h e => by
    --> h : ℕ → ℕ → ℝ;  e : ∀ (p q : ℕ), h q p = h p q  ⊢ ∑ p ∈ range M, ∑ q ∈ range M, g p q * h p q = 0
    have : ∑ p ∈ range M, ∑ q ∈ range M, g p q * h p q = -∑ p ∈ range M, ∑ q ∈ range M, g p q * h p q := by
      conv_lhs => rw [sum_comm]
      --> ⊢ ∑ y ∈ range M, ∑ x ∈ range M, g x y * h x y = -∑ p ∈ range M, ∑ q ∈ range M, g p q * h p q
      simp only [← sum_neg_distrib]
      --> ⊢ ∑ y ∈ range M, ∑ x ∈ range M, g x y * h x y = ∑ x ∈ range M, ∑ x_1 ∈ range M, -(g x x_1 * h x x_1)
      exact sum_congr rfl fun p _ => sum_congr rfl fun q _ => by rw [hg p q, e p q]; /-> p : ℕ;  x✝¹ : p ∈ range M;  q : ℕ;  x✝ : q ∈ range M  ⊢ -g p q * h p q = -(g p q * h p q) -/ ring
    linarith
  have e : ∀ v, fb v (Gop M g ph u) = ∑ p ∈ range M, ∑ q ∈ range M, g p q * ∑ s, fb (an s (ph p) v) (an s (ph q) u) := fun v => by
    --> v : FV (n + 1)
    --> ⊢ (fb v) (Gop M g ph u) = ∑ p ∈ range M, ∑ q ∈ range M, g p q * ∑ s, (fb (((an s) (ph p)) v)) (((an s) (ph q)) u)
    simp only [Gop, Eop, map_sum, map_smul, smul_eq_mul, fb_cr']
  have e1 : fb u (Gop M g ph u) = 0 := by
    rw [e]; /-> ⊢ ∑ p ∈ range M, ∑ q ∈ range M, g p q * ∑ s, (fb (((an s) (ph p)) u)) (((an s) (ph q)) u) = 0 -/ exact z _ fun p q => sum_congr rfl fun s _ => fb_comm _ _
  have e2 := e (mulF f b u)
  --> e2 : (fb (mulF f b u)) (Gop M g ph u) = ∑ p ∈ range M, ∑ q ∈ range M, g p q * ∑ s, (fb (((an s) (ph p)) (mulF f b u))) (((an s) (ph q)) u)
  simp only [an_mulF b t, map_add, LinearMap.add_apply, sum_add_distrib, mul_add] at e2
  --> e2 : (fb (mulF f b u)) (Gop M g ph u) = ∑ x ∈ range M, ∑ x_1 ∈ range M, g x x_1 * ∑ x_2, (fb (((an x_2) ((mulS f) (ph x))) u)) (((an x_2) (ph x_1)) u) + ∑ x ∈ range M, ∑ x_1 ∈ range M, g x x_1 * ∑ x_2, (fb (mulF f b (((an x_2) (ph x)) u))) (((an x_2) (ph x_1)) u)
  rw [z (fun p q => ∑ s, fb (mulF f b (an s (ph p) u)) (an s (ph q) u)) fun p q => sum_congr rfl fun s _ => fb_mulF _ _ _ _, add_zero] at e2
  --> e2 : (fb (mulF f b u)) (Gop M g ph u) = …
  have e3 : fb (mulF f b u - c • u) (Gop M g ph u) = fb (mulF f b u) (Gop M g ph u) := by simp [e1]
  rw [← e2, ← e3]
  --> ⊢ 2 * (fb (mulF f b u - c • u)) (Gop M g ph u) - (fb (Gop M g ph u)) (Gop M g ph u) ≤ …
  generalize mulF f b u - c • u = v
  --> v : FV (n + 1)  ⊢ 2 * (fb v) (Gop M g ph u) - (fb (Gop M g ph u)) (Gop M g ph u) ≤ (fb v) v
  have := fb_nn (v - Gop M g ph u)
  --> this : 0 ≤ (fb (v - Gop M g ph u)) (v - Gop M g ph u)
  simp only [map_sub, LinearMap.sub_apply, fb_comm (Gop M g ph u) v] at this
  --> this : 0 ≤ (fb v) v - (fb v) (Gop M g ph u) - ((fb v) (Gop M g ph u) - (fb (Gop M g ph u)) (Gop M g ph u))
  linarith

abbrev PS := SS ⊗[ℝ] SS
def ev2 : PS →ₗ[ℝ] (Space × Space → ℝ) := TensorProduct.lift (LinearMap.mk₂ ℝ (fun (f g : SS) y => f y.1 * g y.2)
  (fun f g h => by funext y; simp [add_mul]) (fun c g h => by funext y; simp [mul_assoc])
  (fun f g h => by funext y; simp [mul_add]) (fun c g h => by funext y; simp [mul_left_comm]))
theorem ev2_t (f g : SS) : ev2 (f ⊗ₜ g) = fun y => f y.1 * g y.2 := rfl
def an2 (s t : Bool) (u : FV (n + 2)) : PS →ₗ[ℝ] FV n := TensorProduct.lift (LinearMap.mk₂ ℝ (fun f g => an t g (an s f u))
  (fun f g h => by simp) (fun f g h => by simp) (fun f g h => by simp) (fun f g h => by simp))
theorem an2_t (s t) (u : FV (n + 2)) (f g : SS) : an2 s t u (f ⊗ₜ g) = an t g (an s f u) := rfl

theorem bm_int {X : Type} [MeasureSpace X] {f g : X → ℝ} (b : BM f) (i : Integrable g) : Integrable fun x => f x * g x := by
  obtain ⟨m, C, h⟩ := b
  exact i.bdd_mul m.aestronglyMeasurable (Filter.Eventually.of_forall h)
theorem bm_add {X : Type} [MeasurableSpace X] {f g : X → ℝ} (a : BM f) (b : BM g) : BM fun x => f x + g x := by
  obtain ⟨m, C, h⟩ := a; obtain ⟨k, D, l⟩ := b
  exact ⟨m.add k, C + D, fun x => (abs_add_le _ _).trans (add_le_add (h x) (l x))⟩
theorem bm_mul {X : Type} [MeasurableSpace X] {f g : X → ℝ} (a : BM f) (b : BM g) : BM fun x => f x * g x := by
  obtain ⟨m, C, h⟩ := a; obtain ⟨k, D, l⟩ := b
  exact ⟨m.mul k, C * D, fun x => by rw [abs_mul]; exact mul_le_mul (h x) (l x) (abs_nonneg _) ((abs_nonneg _).trans (h x))⟩
theorem bm_const {X : Type} [MeasurableSpace X] (c : ℝ) : BM fun _ : X => c := ⟨measurable_const, |c|, fun _ => le_rfl⟩
theorem bm_sum {X : Type} [MeasurableSpace X] {f : ℕ → X → ℝ} (a : ∀ i, BM (f i)) (k) : BM fun x => ∑ i ∈ range k, f i x := by
  induction k with
  --> ⊢ BM fun x => ∑ i ∈ range 0, f i x
  | zero => simpa using bm_const 0
  --> h : BM fun x => ∑ i ∈ range k, f i x  ⊢ BM fun x => ∑ i ∈ range (k + 1), f i x
  | succ k h => simpa only [sum_range_succ] using bm_add h (a k)
theorem bm_exp {X : Type} [MeasurableSpace X] {f : X → ℝ} (m : Measurable f) (h : ∀ x, 0 ≤ f x) : BM fun x => rexp (-f x) :=
  ⟨m.neg.exp, 1, fun x => by rw [abs_of_pos (exp_pos _)]; exact exp_le_one_iff.2 (by linarith [h x])⟩
theorem Ker_bm (k c) {a : ℕ → ℝ} (h : ∀ m, 0 ≤ a m) : BM (Ker k c a) :=
  bm_sum (fun m => bm_mul (bm_const _) (bm_exp (by fun_prop) fun y => mul_nonneg (h m) (sq_nonneg _))) k
theorem bm_gF {g : ℕ → ℝ} (h : 0 ≤ g 1) : BM (gF g) :=
  bm_mul (bm_const _) (bm_exp (by fun_prop) fun y => mul_nonneg h (sq_nonneg _))

theorem ev2_ok (v : PS) : BM (ev2 v) ∧ Integrable (ev2 v) := by
  induction v using TensorProduct.induction_on with
  --> ⊢ BM (ev2 0) ∧ Integrable (ev2 0) volume
  | zero => rw [map_zero]; /-> ⊢ BM 0 ∧ Integrable 0 volume -/ exact ⟨bm_const 0, integrable_zero _ _ _⟩
  | tmul f g =>
    --> f g : SS  ⊢ BM (ev2 (f ⊗ₜ[ℝ] g)) ∧ Integrable (ev2 (f ⊗ₜ[ℝ] g)) volume
    obtain ⟨m, C, h⟩ := f.bm; obtain ⟨k, D, l⟩ := g.bm
    --> m : Measurable ⇑f;  C : ℝ;  h : ∀ (x : Space), |f x| ≤ C;  k : Measurable ⇑g;  D : ℝ
    --> l : ∀ (x : Space), |g x| ≤ D
    rw [ev2_t]
    --> ⊢ (BM fun y => f y.1 * g y.2) ∧ Integrable (fun y => f y.1 * g y.2) volume
    exact ⟨bm_mul ⟨m.comp measurable_fst, C, fun y => h y.1⟩ ⟨k.comp measurable_snd, D, fun y => l y.2⟩,
      (SchwartzMap.integrable f).mul_prod (SchwartzMap.integrable g)⟩
  --> v w : SS ⊗[ℝ] SS;  a : BM (ev2 v) ∧ Integrable (ev2 v) volume
  --> b : BM (ev2 w) ∧ Integrable (ev2 w) volume  ⊢ BM (ev2 (v + w)) ∧ Integrable (ev2 (v + w)) volume
  | add v w a b => rw [map_add]; /-> ⊢ BM (ev2 v + ev2 w) ∧ Integrable (ev2 v + ev2 w) volume -/ exact ⟨bm_add a.1 b.1, a.2.add b.2⟩

theorem RR_int {R} (b : BM R) (v w : PS) : Integrable fun y => R y * (ev2 v y * ev2 w y) := bm_int b (bm_int (ev2_ok v).1 (ev2_ok w).2)
def RR {R : Space × Space → ℝ} (b : BM R) : PS →ₗ[ℝ] PS →ₗ[ℝ] ℝ := LinearMap.mk₂ ℝ (fun v w => ∫ y, R y * (ev2 v y * ev2 w y))
  (fun f g h => by rw [← integral_add (RR_int b _ _) (RR_int b _ _)]; /-> ⊢ ∫ (y : Space × Space), R y * (ev2 (f + g) y * ev2 h y) = ∫ (a : Space × Space), R a * (ev2 f a * ev2 h a) + R a * (ev2 g a * ev2 h a) -/ simp [add_mul, mul_add])
  (fun c g h => by rw [← integral_smul]; congr 1; funext y; simp; /-> y : Space × Space  ⊢ R y * (c * ev2 g y * ev2 h y) = c * (R y * (ev2 g y * ev2 h y)) -/ ring)
  (fun f g h => by rw [← integral_add (RR_int b _ _) (RR_int b _ _)]; /-> ⊢ ∫ (y : Space × Space), R y * (ev2 f y * ev2 (g + h) y) = ∫ (a : Space × Space), R a * (ev2 f a * ev2 g a) + R a * (ev2 f a * ev2 h a) -/ simp [mul_add])
  (fun c g h => by rw [← integral_smul]; congr 1; funext y; simp; /-> y : Space × Space  ⊢ R y * (ev2 g y * (c * ev2 h y)) = c * (R y * (ev2 g y * ev2 h y)) -/ ring)
theorem RR_ap {R} (b : BM R) (v w) : RR b v w = ∫ y, R y * (ev2 v y * ev2 w y) := rfl
theorem RR_comm {R} (b : BM R) (v w) : RR b v w = RR b w v := by simp only [RR_ap, mul_comm (ev2 v _)]

theorem an2_ev (s t) (u : FV (n + 2)) (x) (v : PS) :
    HI 1 (fun y : Space × Space => ev2 v y * u.f (cns (y.1, s) (cns (y.2, t) x))) ((an2 s t u v).f x) := by
  induction v using TensorProduct.induction_on with
  --> ⊢ HI 1 (fun y => ev2 0 y * u.f (cns (y.1, s) (cns (y.2, t) x))) (((an2 s t u) 0).f x)
  | zero => simp [HI]
  --> f g : SS
  --> ⊢ HI 1 (fun y => ev2 (f ⊗ₜ[ℝ] g) y * u.f (cns (y.1, s) (cns (y.2, t) x))) (((an2 s t u) (f ⊗ₜ[ℝ] g)).f x)
  | tmul f g => exact an2_hi s t f g u x
  --> v w : SS ⊗[ℝ] SS
  --> a : HI 1 (fun y => ev2 v y * u.f (cns (y.1, s) (cns (y.2, t) x))) (((an2 s t u) v).f x)
  --> b : HI 1 (fun y => ev2 w y * u.f (cns (y.1, s) (cns (y.2, t) x))) (((an2 s t u) w).f x)
  --> ⊢ HI 1 (fun y => ev2 (v + w) y * u.f (cns (y.1, s) (cns (y.2, t) x))) (((an2 s t u) (v + w)).f x)
  | add v w a b => exact (a.add b).cg (fun y => by simp [add_mul]) (by simp)

theorem bazley {R} (b : BM R) {w : Space → Space → ℝ} (bw : BM fun y : Space × Space => w y.1 y.2) (pos : ∀ y, 0 < R y)
    (e : ∀ x y, x ≠ y → w x y = 1 / R (x, y)) (u : FV (n + 2)) (k) (v : ℕ → PS) (c : Bool → Bool → ℕ → FV n) :
    ∑ s, ∑ t, (2 * ∑ a ∈ range k, fb (c s t a) (an2 s t u (v a)) - GQ k (fun i j => RR b (v i) (v j)) (c s t)) ≤ 2 * E2 w u := by
  have p : Pot2 w := by obtain ⟨m, C, h⟩ := bw; /-> m : Measurable fun y => w y.1 y.2;  C : ℝ;  h : ∀ (x : Space × Space), |(fun y => w y.1 y.2) x| ≤ C -/ exact pot2_bd m C fun x y => h (x, y)
  have I : ∀ s t x, Integrable fun y : Space × Space => w y.1 y.2 * (u.f (cns (y.1, s) (cns (y.2, t) x)) * u.f (cns (y.1, s) (cns (y.2, t) x))) :=
    fun s t x => bm_int bw ((u.nice.mul u.nice).sl2 s t x)
  have h := (p.e2 u).2 _ fun s t x => HI.one (I s t x)
  --> h : HI (↑n !) (fun x => ∑ s, ∑ t, ∫ (x_1 : Space × Space), w x_1.1 x_1.2 * (u.f (cns (x_1.1, s) (cns (x_1.2, t) x)) * u.f (cns (x_1.1, s) (cns (x_1.2, t) x)))) (2 * E2 w u)
  refine HI.le (HI.sum _ fun s _ => HI.sum _ fun t _ => ((HI.sum _ fun a _ => fb_hi _ _).mul 2).sub (GQ_hi _ _ _)) h (fac_pos n) fun x =>
    sum_le_sum fun s _ => sum_le_sum fun t _ => ?_
  --> x : Cf n;  s : Bool;  x✝¹ : s ∈ univ;  t : Bool;  x✝ : t ∈ univ
  --> ⊢ (2 * ∑ i ∈ range k, (c s t i).f x * ((an2 s t u) (v i)).f x - QF k (fun i j => ((RR b) (v i)) (v j)) fun i => (c s t i).f x) ≤ ∫ (x_1 : Space × Space), w x_1.1 x_1.2 * (u.f (cns (x_1.1, s) (cns (x_1.2, t) x)) * u.f (cns (x_1.1, s) (cns (x_1.2, t) x)))
  rw [← LC_QF, ← LC_f k (fun a => (c s t a).f x) (fun a => an2 s t u (v a)), ← LC_map]
  --> ⊢ 2 * ((an2 s t u) (LC k (fun a => (c s t a).f x) v)).f x - ((RR b) (LC k (fun i => (c s t i).f x) v)) (LC k (fun i => (c s t i).f x) v) ≤ …
  generalize LC k (fun a => (c s t a).f x) v = V
  --> V : PS  ⊢ 2 * ((an2 s t u) V).f x - ((RR b) V) V ≤ …
  have h1 := ((an2_ev s t u x V).mul 2).sub (HI.one (RR_int b V V))
  --> h1 : HI 1 (fun x_1 => 2 * (ev2 V x_1 * u.f (cns (x_1.1, s) (cns (x_1.2, t) x))) - R x_1 * (ev2 V x_1 * ev2 V x_1)) (2 * ((an2 s t u) V).f x - ∫ (x : Space × Space), R x * (ev2 V x * ev2 V x))
  rw [RR_ap, ← one_mul (_ - _), ← h1.2]
  --> ⊢ ∫ (x_1 : Space × Space), (fun x_2 => 2 * (ev2 V x_2 * u.f (cns (x_2.1, s) (cns (x_2.2, t) x))) - R x_2 * (ev2 V x_2 * ev2 V x_2)) x_1 ≤ …
  refine integral_mono_ae h1.1 (I s t x) ?_
  --> ⊢ (fun x_1 => 2 * (ev2 V x_1 * …) - R x_1 * (ev2 V x_1 * ev2 V x_1)) ≤ᵐ[volume] fun x_1 => w x_1.1 x_1.2 * (… * u.f (cns (x_1.1, s) (cns (x_1.2, t) x)))
  have ae : ∀ᵐ y : Space × Space, y.1 ≠ y.2 := by
    refine (Measure.ae_prod_iff_ae_ae (measurableSet_eq_fun measurable_fst measurable_snd).compl).2 (Filter.Eventually.of_forall fun a => ?_)
    --> a : Space  ⊢ ∀ᵐ (y : Space), (a, y) ∉ {x | x.1 = x.2}
    filter_upwards [Measure.ae_ne volume a] with y hy using hy.symm
  filter_upwards [ae] with y hy
  --> y : Space × Space;  hy : y.1 ≠ y.2
  --> ⊢ 2 * (ev2 V y * u.f (cns (y.1, s) (cns (y.2, t) x))) - R y * (ev2 V y * ev2 V y) ≤ w y.1 y.2 * (u.f (cns (y.1, s) (cns (y.2, t) x)) * u.f (cns (y.1, s) (cns (y.2, t) x)))
  rw [e _ _ hy]
  --> ⊢ … ≤ 1 / R (y.1, y.2) * …
  generalize u.f _ = z
  --> z : ℝ  ⊢ 2 * (ev2 V y * z) - R y * (ev2 V y * ev2 V y) ≤ 1 / R (y.1, y.2) * (z * z)
  have := pos y
  --> this : 0 < R y
  have h2 : 1 / R y * (z * z) - (2 * (ev2 V y * z) - R y * (ev2 V y * ev2 V y)) = (z - R y * ev2 V y) ^ 2 / R y := by field_simp; /-> ⊢ z ^ 2 - R y * ev2 V y * (z * 2 - R y * ev2 V y) = (z - R y * ev2 V y) ^ 2 -/ ring
  exact sub_nonneg.1 (h2 ▸ by positivity)

theorem one_lift {u : FV (n + 1)} {sl U} (r : Reg u sl) (p : Pot U) {M Z ky bb} {ph xi qz : ℕ → SS}
    (one : ∀ (ψ : SS) (s : ℕ → ℝ), QF M ky (fun p => ip (ph p) ψ) + 2 * ∑ q ∈ range M, ip (ph q) ψ * ip (xi q) ψ
      + 2 * ∑ z ∈ range Z, s z * ip (qz z) ψ - QF Z bb s ≤ TT ψ ψ + PW U ψ) (v : Bool → ℕ → FV n) :
    ∑ s, (GQ M ky (fun p => an s (ph p) u) + 2 * ∑ q ∈ range M, fb (an s (ph q) u) (an s (xi q) u)
      + 2 * ∑ z ∈ range Z, fb (v s z) (an s (qz z) u) - GQ Z bb (v s)) ≤ EK u + EP U u := by
  have e : ∀ s g x, (an s g u).f x = ip g (sl s x) := fun s g x => by simp only [an_f, ip_apply, r.ap]
  refine HI.le (HI.sum _ fun s _ => (((GQ_hi _ _ _).add ((HI.sum _ fun a _ => fb_hi _ _).mul 2)).add
    ((HI.sum _ fun a _ => fb_hi _ _).mul 2)).sub (GQ_hi _ _ _)) (r.ek.2.add (r.ep p)) (fac_pos n) fun x => ?_
  --> x : Cf n
  --> ⊢ ∑ i, ((QF M ky fun i_1 => (((an i) (ph i_1)) u).f x) + 2 * ∑ i_1 ∈ range M, (((an i) (ph i_1)) u).f x * (((an i) (xi i_1)) u).f x + 2 * ∑ i_1 ∈ range Z, (v i i_1).f x * (((an i) (qz i_1)) u).f x - QF Z bb fun i_1 => (v i i_1).f x) ≤ ∑ s, (TT (sl s x)) (sl s x) + ∑ s, PW U (sl s x)
  rw [← sum_add_distrib]
  --> ⊢ … ≤ ∑ x_1, ((TT (sl x_1 x)) (sl x_1 x) + PW U (sl x_1 x))
  refine sum_le_sum fun s _ => ?_
  --> s : Bool;  x✝ : s ∈ univ
  --> ⊢ ((QF M ky fun i => (((an s) (ph i)) u).f x) + 2 * ∑ i ∈ range M, (((an s) (ph i)) u).f x * (((an s) (xi i)) u).f x + 2 * ∑ i ∈ range Z, (v s i).f x * (((an s) (qz i)) u).f x - QF Z bb fun i => (v s i).f x) ≤ (TT (sl s x)) (sl s x) + PW U (sl s x)
  simp only [e]
  --> ⊢ ((QF M ky fun i => (ip (ph i)) (sl s x)) + 2 * ∑ x_1 ∈ range M, (ip (ph x_1)) (sl s x) * (ip (xi x_1)) (sl s x) + 2 * ∑ x_1 ∈ range Z, (v s x_1).f x * (ip (qz x_1)) (sl s x) - QF Z bb fun i => (v s i).f x) ≤ …
  exact one _ _

theorem fb_cr_cr (s t f g) (u v : FV (n + 1)) : fb (cr s f u) (cr t g v) = (if s = t then ip f g else 0) * fb u v - fb (an t g u) (an s f v) := by
  rw [fb_cr, an_cr, map_sub, map_smul, fb_cr', smul_eq_mul]

theorem tail_cost {Z U : ℕ} {bb} (ps : ∀ y, 0 ≤ QF Z bb y) {zc : ℕ → ℕ} (bl : ∀ y z, zc y ≠ zc z → bb y z = 0) (hz : ∀ z < Z, zc z < U)
    (e : ℕ → SS) (s) (d : ℕ → FV (n + 1)) : GQ Z bb (fun z => cr s (e z) (d (zc z))) ≤
    ∑ m ∈ range U, (∑ y ∈ range Z, if zc y = m then ∑ z ∈ range Z, bb y z * ip (e y) (e z) else 0) * fb (d m) (d m) := by
  have h := GQ_nn ps fun z => an s (e z) (d (zc z))
  --> h : 0 ≤ GQ Z bb fun z => ((an s) (e z)) (d (zc z))
  refine (le_add_of_nonneg_right h).trans_eq ?_
  --> ⊢ (… + GQ Z bb fun z => ((an s) (e z)) (d (zc z))) = …
  simp only [GQ, ← sum_add_distrib, sum_mul (range Z)]
  --> ⊢ ∑ x ∈ range Z, ∑ x_1 ∈ range Z, (bb x x_1 * (fb (cr s (e x) (d (zc x)))) (cr s (e x_1) (d (zc x_1))) + bb x x_1 * (fb (((an s) (e x)) (d (zc x)))) (((an s) (e x_1)) (d (zc x_1)))) = ∑ x ∈ range U, ∑ i ∈ range Z, (if zc i = x then ∑ z ∈ range Z, bb i z * (ip (e i)) (e z) else 0) * (fb (d x)) (d x)
  rw [sum_comm (s := range U)]
  --> ⊢ … = ∑ y ∈ range Z, ∑ x ∈ range U, (if zc y = x then ∑ z ∈ range Z, bb y z * (ip (e y)) (e z) else 0) * (fb (d x)) (d x)
  refine sum_congr rfl fun y hy => ?_
  --> y : ℕ;  hy : y ∈ range Z
  --> ⊢ ∑ x ∈ range Z, (bb y x * (fb (cr s (e y) (d (zc y)))) (cr s (e x) (d (zc x))) + bb y x * (fb (((an s) (e y)) (d (zc y)))) (((an s) (e x)) (d (zc x)))) = …
  simp only [ite_mul, zero_mul, sum_ite_eq, mem_range, hz y (mem_range.1 hy), if_true, sum_mul]
  --> ⊢ … = ∑ i ∈ range Z, bb y i * (ip (e y)) (e i) * (fb (d (zc y))) (d (zc y))
  refine sum_congr rfl fun z _ => ?_
  --> z : ℕ;  x✝ : z ∈ range Z
  --> ⊢ bb y z * (fb (cr s (e y) (d (zc y)))) (cr s (e z) (d (zc z))) + bb y z * (fb (((an s) (e y)) (d (zc y)))) (((an s) (e z)) (d (zc z))) = bb y z * (ip (e y)) (e z) * (fb (d (zc y))) (d (zc y))
  by_cases c : zc y = zc z
  --> c : zc y = zc z
  · rw [fb_cr_cr, c, if_pos rfl, fb_comm (an s (e z) _)]; /-> ⊢ bb y z * ((ip (e y)) (e z) * (fb (d (zc z))) (d (zc z)) - (fb (((an s) (e y)) (d (zc z)))) (((an s) (e z)) (d (zc z)))) + bb y z * (fb (((an s) (e y)) (d (zc z)))) (((an s) (e z)) (d (zc z))) = bb y z * (ip (e y)) (e z) * (fb (d (zc z))) (d (zc z)) -/ ring
  --> c : ¬zc y = zc z
  · simp [bl y z c]

def TD (Z : ℕ) (zc : ℕ → ℕ) (k : ℕ → ℝ) (e : ℕ → SS) (m : ℕ) : PS := LC Z (fun z => if zc z = m then k z else 0) fun z => e z ⊗ₜ e z

theorem tails {Z U : ℕ} {bb} (ps : ∀ y, 0 ≤ QF Z bb y) {zc : ℕ → ℕ} (bl : ∀ y z, zc y ≠ zc z → bb y z = 0) (hz : ∀ z < Z, zc z < U)
    (k : ℕ → ℝ) (e p : ℕ → SS) {cs : ℕ → ℝ} (c0 : ∀ m, 0 ≤ cs m)
    (c1 : ∀ m, (∑ y ∈ range Z, if zc y = m then ∑ z ∈ range Z, bb y z * (k y * k z * ip (e y + p y) (e z + p z)) else 0) ≤ 2 * cs m)
    (u : FV (n + 3)) (w : Bool → Bool → ℕ → FV (n + 1)) : ∃ v : Bool → ℕ → FV (n + 2),
    0 ≤ ∑ s, (2 * ∑ z ∈ range Z, fb (v s z) (an s (e z - p z) u) - GQ Z bb (v s))
      + ∑ s, ∑ t, ∑ m ∈ range U, (fb (w s t m) (an2 s t u (TD Z zc k e m - TD Z zc k p m)) + cs m / 2 * fb (w s t m) (w s t m)) := by
  obtain ⟨d, hd⟩ : ∃ d : Bool → ℕ → FV (n + 1), ∀ s m, d s m = (1 / 4 : ℝ) • (w (!s) s m - w s (!s) m) := ⟨_, fun _ _ => rfl⟩
  refine ⟨fun s z => cr (!s) (k z • (e z + p z)) (d s (zc z)), ?_⟩
  --> ⊢ 0 ≤ ∑ s, (2 * ∑ z ∈ range Z, (fb ((fun s z => cr (!s) (k z • (e z + p z)) (d s (zc z))) s z)) (((an s) (e z - p z)) u) - GQ Z bb ((fun s z => cr (!s) (k z • (e z + p z)) (d s (zc z))) s)) + …
  have h1 : ∀ s, GQ Z bb (fun z => cr (!s) (k z • (e z + p z)) (d s (zc z))) ≤ ∑ m ∈ range U, 2 * cs m * fb (d s m) (d s m) := fun s =>
    (tail_cost ps bl hz _ _ _).trans (sum_le_sum fun m _ => mul_le_mul_of_nonneg_right (by
      --> s : Bool;  m : ℕ;  x✝ : m ∈ range U
      --> ⊢ (∑ y ∈ range Z, if zc y = m then ∑ z ∈ range Z, bb y z * (ip (k y • (e y + p y))) (k z • (e z + p z)) else 0) ≤ 2 * cs m
      have : ∀ y z, ip (k y • (e y + p y)) (k z • (e z + p z)) = k y * k z * ip (e y + p y) (e z + p z) := fun y z => by
        --> y z : ℕ  ⊢ (ip (k y • (e y + p y))) (k z • (e z + p z)) = k y * k z * (ip (e y + p y)) (e z + p z)
        simp only [map_smul, LinearMap.smul_apply, smul_eq_mul]; /-> ⊢ k z * (k y * (ip (e y + p y)) (e z + p z)) = k y * k z * (ip (e y + p y)) (e z + p z) -/ ring
      simp only [this]; exact c1 m) (fb_nn _))
  have h2 : ∑ s, ∑ m ∈ range U, 2 * cs m * fb (d s m) (d s m) ≤ ∑ s, ∑ t, ∑ m ∈ range U, cs m / 2 * fb (w s t m) (w s t m) := by
    simp only [Fintype.sum_bool, ← sum_add_distrib]
    --> ⊢ ∑ x ∈ range U, (2 * cs x * (fb (d true x)) (d true x) + 2 * cs x * (fb (d false x)) (d false x)) ≤ ∑ x ∈ range U, (cs x / 2 * (fb (w true true x)) (w true true x) + cs x / 2 * (fb (w true false x)) (w true false x) + (cs x / 2 * (fb (w false true x)) (w false true x) + cs x / 2 * (fb (w false false x)) (w false false x)))
    refine sum_le_sum fun m _ => ?_
    --> m : ℕ;  x✝ : m ∈ range U
    --> ⊢ 2 * cs m * (fb (d true m)) (d true m) + 2 * cs m * (fb (d false m)) (d false m) ≤ cs m / 2 * (fb (w true true m)) (w true true m) + cs m / 2 * (fb (w true false m)) (w true false m) + (cs m / 2 * (fb (w false true m)) (w false true m) + cs m / 2 * (fb (w false false m)) (w false false m))
    have a1 := mul_nonneg (c0 m) (fb_nn (w true true m))
    --> a1 : 0 ≤ cs m * (fb (w true true m)) (w true true m)
    have a2 := mul_nonneg (c0 m) (fb_nn (w false false m))
    --> a2 : 0 ≤ cs m * (fb (w false false m)) (w false false m)
    have a3 := mul_nonneg (c0 m) (fb_nn (w true false m + w false true m))
    --> a3 : 0 ≤ cs m * (fb (w true false m + w false true m)) (w true false m + w false true m)
    simp only [hd, Bool.not_true, Bool.not_false, map_smul, map_sub, map_add, LinearMap.smul_apply, LinearMap.sub_apply, LinearMap.add_apply, smul_eq_mul] at a3 ⊢
    --> a3 : 0 ≤ cs m * ((fb (w true false m)) (w true false m) + (fb (w false true m)) (w true false m) + ((fb (w true false m)) (w false true m) + (fb (w false true m)) (w false true m)))
    --> ⊢ (long)
    linarith
  have h3 : ∀ s t, ∑ m ∈ range U, fb (w s t m) (an2 s t u (TD Z zc k e m - TD Z zc k p m)) =
      ∑ z ∈ range Z, k z * fb (w s t (zc z)) (an t (e z) (an s (e z) u) - an t (p z) (an s (p z) u)) := fun s t => by
    --> s t : Bool
    --> ⊢ ∑ m ∈ range U, … = ∑ z ∈ range Z, k z * (fb (w s t (zc z))) (((an t) (e z)) (((an s) (e z)) u) - ((an t) (p z)) (((an s) (p z)) u))
    simp only [TD, LC, ← sum_sub_distrib, ← smul_sub, map_sum, map_smul, smul_eq_mul]
    --> ⊢ ∑ x ∈ range U, ∑ x_1 ∈ range Z, (if zc x_1 = x then k x_1 else 0) * (fb (w s t x)) ((an2 s t u) (e x_1 ⊗ₜ[ℝ] e x_1 - p x_1 ⊗ₜ[ℝ] p x_1)) = …
    rw [sum_comm]
    --> ⊢ ∑ y ∈ range Z, ∑ x ∈ range U, (if zc y = x then k y else 0) * (fb (w s t x)) ((an2 s t u) (e y ⊗ₜ[ℝ] e y - p y ⊗ₜ[ℝ] p y)) = …
    refine sum_congr rfl fun z h => ?_
    --> z : ℕ;  h : z ∈ range Z
    --> ⊢ ∑ x ∈ range U, (if zc z = x then k z else 0) * (fb (w s t x)) ((an2 s t u) (e z ⊗ₜ[ℝ] e z - p z ⊗ₜ[ℝ] p z)) = …
    simp only [ite_mul, zero_mul, sum_ite_eq, mem_range, hz z (mem_range.1 h), if_true, map_sub, an2_t]
  have h4 : ∑ s, 2 * ∑ z ∈ range Z, fb (cr (!s) (k z • (e z + p z)) (d s (zc z))) (an s (e z - p z) u)
      + ∑ s, ∑ t, ∑ m ∈ range U, fb (w s t m) (an2 s t u (TD Z zc k e m - TD Z zc k p m)) = 0 := by
    simp only [h3]
    --> ⊢ … + ∑ x, ∑ x_1, ∑ z ∈ range Z, k z * (fb (w x x_1 (zc z))) (((an x_1) (e z)) (((an x) (e z)) u) - ((an x_1) (p z)) (((an x) (p z)) u)) = 0
    simp only [Fintype.sum_bool, mul_sum, ← sum_add_distrib]
    refine sum_eq_zero fun z _ => ?_
    --> z : ℕ;  x✝ : z ∈ range Z  ⊢ (long)
    have z0 : ∀ s f v, fb v (an s f (an s f u)) = 0 := fun s f v => by
      --> s : Bool;  f : SS;  v : FV (n + 1)  ⊢ (fb v) (((an s) f) (((an s) f) u)) = 0
      have := congrArg (fb v) (an_an s s f f u)
      --> this : (fb v) (((an s) f) (((an s) f) u)) = (fb v) (-((an s) f) (((an s) f) u))
      rw [map_neg] at this; /-> this : (fb v) (((an s) f) (((an s) f) u)) = -(fb v) (((an s) f) (((an s) f) u)) -/ linarith
    simp only [fb_cr]
    simp only [hd, Bool.not_true, Bool.not_false, map_smul, map_sub, map_add, LinearMap.smul_apply, LinearMap.sub_apply, LinearMap.add_apply, smul_eq_mul,
      z0, an_an true false, map_neg]
    ring
  have h5 := sum_le_sum fun s (_ : s ∈ univ) => h1 s
  --> h5 : (∑ i, GQ Z bb fun z => cr (!i) (k z • (e z + p z)) (d i (zc z))) ≤ ∑ i, ∑ m ∈ range U, 2 * cs m * (fb (d i m)) (d i m)
  simp only [sum_add_distrib, sum_sub_distrib]
  --> ⊢ 0 ≤ (∑ x, 2 * ∑ x_1 ∈ range Z, (fb (cr (!x) (k x_1 • (e x_1 + p x_1)) (d x (zc x_1)))) (((an x) (e x_1 - p x_1)) u) - ∑ x, GQ Z bb fun z => cr (!x) (k z • (e z + p z)) (d x (zc z))) + (∑ x, ∑ x_1, ∑ x_2 ∈ range U, (fb (w x x_1 x_2)) ((an2 x x_1 u) (TD Z zc k e x_2 - TD Z zc k p x_2)) + ∑ x, ∑ x_1, ∑ x_2 ∈ range U, cs x_2 / 2 * (fb (w x x_1 x_2)) (w x x_1 x_2))
  linarith

def Inv2 (k : ℕ) (R Z : ℕ → ℕ → ℝ) : Prop := ∃ A : ℕ → ℕ → ℝ, ∀ y : ℕ → ℝ,
  QF k Z y ≤ 2 * ∑ a ∈ range k, (∑ b ∈ range k, A a b * y b) * y a - QF k R fun a => ∑ b ∈ range k, A a b * y b

theorem low_split {t kap C cst R0 : ℝ} {scr} (bs : BM scr) {wp R : Space × Space → ℝ} (bw : BM wp) (bR : BM R) (h0 : 0 < R0) (pos : ∀ y, R0 ≤ R y)
    (rad : ∀ x y, x ≠ y → 1 / R (x, y) ≤ cw x y - wp (x, y) + C) {F} {f : ℕ → Space → ℝ} (bf : ∀ k, BM (f k)) (c : ℕ → ℝ)
    (lr : ∀ x : Fin 11 → Space, ∑ i, scr (x i) + 1 / 2 * ∑ k ∈ range F, (∑ i, f k (x i) - c k) ^ 2 - cst ≤ prs (fun a b => wp (a, b)) x) :
    Pot (fun x => -1 * VN t x + scr x + kap) ∧
    ∃ w : Space → Space → ℝ, BM (fun y : Space × Space => w y.1 y.2) ∧ (∀ x y, x ≠ y → w x y = 1 / R (x, y)) ∧ ∀ u : FV 11,
      (NR0 / t - cst - 55 * C - 11 * kap) * fb u u + (EK u + EP (fun x => -1 * VN t x + scr x + kap) u) + E2 w u
      + 1 / 2 * ∑ k ∈ range F, fb (mulF (f k) (bf k) u - c k • u) (mulF (f k) (bf k) u - c k • u) ≤ HAM t u := by
  have pU : Pot (fun x => -1 * VN t x + scr x + kap) := by
    obtain ⟨m, D, h⟩ := bs
    --> m : Measurable scr;  D : ℝ;  h : ∀ (x : Space), |scr x| ≤ D
    exact (((pot_VN t).mul (-1)).add (pot_bd m D h)).add (pot_const kap)
  obtain ⟨w, hw⟩ : ∃ w : Space → Space → ℝ, w = fun x y => min (1 / R (x, y)) (cw x y - wp (x, y) + C) := ⟨_, rfl⟩
  have b : BM (fun y : Space × Space => w y.1 y.2) := by
    obtain ⟨m, D, h⟩ := bw
    --> m : Measurable wp;  D : ℝ;  h : ∀ (x : Space × Space), |wp x| ≤ D
    have mR := bR.1
    --> mR : Measurable R
    refine ⟨by simp only [hw, cw]; fun_prop, 1 / R0 + D + |C|, fun y => ?_⟩
    --> y : Space × Space  ⊢ |(fun y => w y.1 y.2) y| ≤ 1 / R0 + D + |C|
    have a1 : 1 / R y ≤ 1 / R0 := one_div_le_one_div_of_le h0 (pos y)
    have a2 : 0 < 1 / R y := one_div_pos.2 (h0.trans_le (pos y))
    have a3 : 0 ≤ cw y.1 y.2 := by unfold cw; /-> ⊢ 0 ≤ 1 / ‖y.1 - y.2‖ -/ positivity
    have a4 := abs_le.1 (h y)
    --> a4 : -D ≤ wp y ∧ wp y ≤ D
    have a5 := abs_nonneg C
    --> a5 : 0 ≤ |C|
    have a6 := neg_abs_le C
    --> a6 : -|C| ≤ C
    rw [hw]
    --> ⊢ |(fun y => (fun x y => min (1 / R (x, y)) (cw x y - wp (x, y) + C)) y.1 y.2) y| ≤ 1 / R0 + D + |C|
    exact abs_le.2 ⟨le_min (by linarith) (by linarith), (min_le_left _ _).trans (by linarith)⟩
  refine ⟨pU, w, b, fun x y h => hw ▸ min_eq_left (rad x y h), fun u => ?_⟩
  --> u : FV 11
  have p : Pot2 w := by obtain ⟨m, C, h⟩ := b; /-> rad : ∀ (x y : Space), x ≠ y → 1 / R (x, y) ≤ cw x y - wp (x, y) + C✝;  hw : w = fun x y => min (1 / R (x, y)) (cw x y - wp (x, y) + C✝);  m : Measurable fun y => w y.1 y.2;  h : ∀ (x : Space × Space), |(fun y => w y.1 y.2) x| ≤ C -/ exact pot2_bd m C fun x y => h (x, y)
  have := HI.le (((((fb_hi u u).mul (-cst - 55 * C - 11 * kap)).add (pU.ep u).1).add (p.e2 u).1).add
    ((HI.sum (range F) fun k _ => fb_hi (mulF (f k) (bf k) u - c k • u) (mulF (f k) (bf k) u - c k • u)).mul (1 / 2)))
    ((pot2_cw.e2 u).1.sub ((pot_VN t).ep u).1) (fac_pos 11) fun z => by
      --> z : Cf 11
      --> ⊢ (-cst - 55 * C - 11 * kap) * (u.f z * u.f z) + (∑ i, (-1 * VN t (z i).1 + scr (z i).1 + kap)) * (u.f z * u.f z) + (prs w fun i => (z i).1) * (u.f z * u.f z) + 1 / 2 * ∑ i ∈ range F, (mulF (f i) ⋯ u - c i • u).f z * (mulF (f i) ⋯ u - c i • u).f z ≤ (prs cw fun i => (z i).1) * (u.f z * u.f z) - (∑ i, VN t (z i).1) * (u.f z * u.f z)
      have a1 := lr fun i => (z i).1
      --> a1 : ∑ i, scr (z i).1 + 1 / 2 * ∑ k ∈ range F, (∑ i, f k (z i).1 - c k) ^ 2 - cst ≤ prs (fun a b => wp (a, b)) fun i => (z i).1
      have a2 : prs w (fun i => (z i).1) + prs (fun a b => wp (a, b)) (fun i => (z i).1) ≤ prs cw (fun i => (z i).1) + prs (fun _ _ => C) fun i => (z i).1 := by
        simp only [prs, ← sum_add_distrib]
        --> ⊢ ∑ x, ∑ x_1 < x, (w (z x).1 (z x_1).1 + wp ((z x).1, (z x_1).1)) ≤ ∑ x, ∑ x_1 < x, (cw (z x).1 (z x_1).1 + C)
        refine sum_le_sum fun i _ => sum_le_sum fun j _ => ?_
        --> i : Fin 11;  x✝¹ : i ∈ univ;  j : Fin 11;  x✝ : j ∈ Iio i
        --> ⊢ w (z i).1 (z j).1 + wp ((z i).1, (z j).1) ≤ cw (z i).1 (z j).1 + C
        have : w (z i).1 (z j).1 ≤ cw (z i).1 (z j).1 - wp ((z i).1, (z j).1) + C := by rw [hw]; /-> ⊢ (fun x y => min (1 / R (x, y)) (cw x y - wp (x, y) + C)) (z i).1 (z j).1 ≤ … -/ exact min_le_right _ _
        linarith
      --> a2 : ((prs w fun i => (z i).1) + prs (fun a b => wp (a, b)) fun i => (z i).1) ≤ (prs cw fun i => (z i).1) + prs (fun x x_1 => C) fun i => (z i).1
      have a3 := prs_two (w := fun _ _ => C) (fun _ _ => rfl) fun i => (z i).1
      --> a3 : (2 * prs (fun x x_1 => C) fun i => (z i).1) = ∑ i, ∑ j, C - ∑ i, C
      simp only [sum_const, card_univ, Fintype.card_fin, nsmul_eq_mul] at a3
      --> a3 : (2 * prs (fun x x_1 => C) fun i => (z i).1) = ↑11 * (↑11 * C) - ↑11 * C
      have a4 : ∑ k ∈ range F, (mulF (f k) (bf k) u - c k • u).f z * (mulF (f k) (bf k) u - c k • u).f z
          = (∑ k ∈ range F, (∑ i, f k (z i).1 - c k) ^ 2) * (u.f z * u.f z) := by
        rw [sum_mul]; refine sum_congr rfl fun k _ => ?_
        --> k : ℕ;  x✝ : k ∈ range F  ⊢ … = (∑ i, f k (z i).1 - c k) ^ 2 * (u.f z * u.f z)
        simp [mulF_f]; /-> ⊢ ((∑ i, f k (z i).1) * u.f z - c k * u.f z) * ((∑ i, f k (z i).1) * u.f z - c k * u.f z) = … -/ ring
      have a5 : ∑ i, (-1 * VN t (z i).1 + scr (z i).1 + kap) = -∑ i, VN t (z i).1 + ∑ i, scr (z i).1 + 11 * kap := by
        simp [sum_add_distrib]
      rw [a4, a5, ← mul_assoc (1 / 2), ← add_mul, ← add_mul, ← add_mul, ← sub_mul]
      --> ⊢ ((-cst - 55 * C - 11 * kap + (-∑ i, VN t (z i).1 + ∑ i, scr (z i).1 + 11 * kap) + prs w fun i => (z i).1) + 1 / 2 * ∑ k ∈ range F, (∑ i, f k (z i).1 - c k) ^ 2) * (u.f z * u.f z) ≤ ((prs cw fun i => (z i).1) - ∑ i, VN t (z i).1) * (u.f z * u.f z)
      push_cast at a3
      --> a3 : (2 * prs (fun x x_1 => C) fun i => (z i).1) = 11 * (11 * C) - 11 * C
      exact mul_le_mul_of_nonneg_right (by linarith) (mul_self_nonneg _)
  --> this : (-cst - 55 * C - 11 * kap) * (fb u) u + EP (fun x => -1 * VN t x + scr x + kap) u + E2 w u + 1 / 2 * ∑ i ∈ range F, (fb (mulF (f i) ⋯ u - c i • u)) (mulF (f i) ⋯ u - c i • u) ≤ E2 cw u - EP (VN t) u
  unfold HAM; /-> ⊢ … ≤ EK u + (E2 cw u - EP (VN t) u + NR0 / t * (fb u) u) -/ linarith

theorem low_main {t kap C cst R0 : ℝ} {scr} (bs : BM scr) {wp R : Space × Space → ℝ} (bw : BM wp) (bR : BM R) (h0 : 0 < R0) (pos : ∀ y, R0 ≤ R y)
    (rad : ∀ x y, x ≠ y → 1 / R (x, y) ≤ cw x y - wp (x, y) + C) {F} {f : ℕ → Space → ℝ} (bf : ∀ k, BM (f k)) (tf : ∀ k, TG (f k))
    (lr : ∃ c : ℕ → ℝ, ∀ x : Fin 11 → Space, ∑ i, scr (x i) + 1 / 2 * ∑ k ∈ range F, (∑ i, f k (x i) - c k) ^ 2 - cst ≤ prs (fun a b => wp (a, b)) x)
    {M Z ky bb} {ph xi e p : ℕ → SS}
    (one : ∀ (ψ : SS) (s : ℕ → ℝ), QF M ky (fun p => ip (ph p) ψ) + 2 * ∑ q ∈ range M, ip (ph q) ψ * ip (xi q) ψ
      + 2 * ∑ z ∈ range Z, s z * ip (e z - p z) ψ - QF Z bb s ≤ TT ψ ψ + PW (fun x => -1 * VN t x + scr x + kap) ψ)
    {g : ℕ → ℕ → ℕ → ℝ} (hg : ∀ k p q, g k q p = -g k p q)
    (hx : ∀ q < M, ∀ x, xi q x = -(1 / 2) * ∑ k ∈ range F, ∑ p ∈ range M, g k p q * (f k x * ph p x))
    {U} {zc : ℕ → ℕ} (bl : ∀ y z, zc y ≠ zc z → bb y z = 0) (hz : ∀ z < Z, zc z < U) (k : ℕ → ℝ) {cs : ℕ → ℝ} (c0 : ∀ m, 0 ≤ cs m)
    (c1 : ∀ m, (∑ y ∈ range Z, if zc y = m then ∑ z ∈ range Z, bb y z * (k y * k z * ip (e y + p y) (e z + p z)) else 0) ≤ 2 * cs m)
    {N} (v0 v : ℕ → PS) (W : ℕ → ℕ → ℝ) (hv : ∀ a, v a = v0 a + LC U (W a) fun m => TD Z zc k e m - TD Z zc k p m) {Y}
    (inv : Inv2 N (fun a b => RR bR (v a) (v b) + ∑ m ∈ range U, cs m * W a m * W b m) Y) (u : FV 11) {sl} (r : Reg u sl) :
    (NR0 / t - cst - 55 * C - 11 * kap) * fb u u + ∑ s, GQ M ky (fun p => an s (ph p) u) - 1 / 2 * ∑ k ∈ range F, fb (Gop M (g k) ph u) (Gop M (g k) ph u)
      + 1 / 2 * ∑ s, ∑ t, GQ N Y (fun a => an2 s t u (v0 a)) ≤ HAM t u := by
  obtain ⟨c, lr⟩ := lr
  --> c : ℕ → ℝ
  --> lr : ∀ (x : Fin 11 → Space), ∑ i, scr (x i) + 1 / 2 * ∑ k ∈ range F, (∑ i, f k (x i) - c k) ^ 2 - cst ≤ prs (fun a b => wp (a, b)) x
  obtain ⟨pU, w, b, we, h1⟩ := low_split (t := t) (kap := kap) bs bw bR h0 pos rad bf c lr
  --> pU : Pot fun x => -1 * VN t x + scr x + kap;  w : Space → Space → ℝ;  b : BM fun y => w y.1 y.2
  --> we : ∀ (x y : Space), x ≠ y → w x y = 1 / R (x, y)
  --> h1 : ∀ (u : FV 11), (NR0 / t - cst - 55 * C - 11 * kap) * (fb u) u + (EK u + EP (fun x => -1 * VN t x + scr x + kap) u) + E2 w u + 1 / 2 * ∑ k ∈ range F, (fb (mulF (f k) ⋯ u - c k • u)) (mulF (f k) ⋯ u - c k • u) ≤ HAM t u
  replace h1 := h1 u
  --> h1 : (NR0 / t - cst - 55 * C - 11 * kap) * (fb u) u + (EK u + EP (fun x => -1 * VN t x + scr x + kap) u) + E2 w u + 1 / 2 * ∑ k ∈ range F, (fb (mulF (f k) ⋯ u - c k • u)) (mulF (f k) ⋯ u - c k • u) ≤ HAM t u
  have ps : ∀ y, 0 ≤ QF Z bb y := fun y => by simpa [PW, QF] using one 0 y
  obtain ⟨x, h2⟩ : ∃ x : Bool → Bool → ℕ → FV 9, ∀ s t, GQ N Y (fun a => an2 s t u (v0 a)) ≤ 2 * ∑ a ∈ range N, fb (x s t a) (an2 s t u (v0 a))
      - GQ N (fun a b => RR bR (v a) (v b) + ∑ m ∈ range U, cs m * W a m * W b m) (x s t) := by
    obtain ⟨A, h⟩ := inv
    --> A : ℕ → ℕ → ℝ
    --> h : ∀ (y : ℕ → ℝ), QF N Y y ≤ 2 * ∑ a ∈ range N, (∑ b ∈ range N, A a b * y b) * y a - QF N (fun a b => ((RR bR) (v a)) (v b) + ∑ m ∈ range U, cs m * W a m * W b m) fun a => ∑ b ∈ range N, A a b * y b
    refine ⟨fun s t a => LC N (A a) fun b => an2 s t u (v0 b), fun s t =>
      HI.le (GQ_hi _ _ _) (((HI.sum _ fun a _ => fb_hi _ _).mul 2).sub (GQ_hi _ _ _)) (fac_pos 9) fun z => ?_⟩
    --> one : ∀ (ψ : SS) (s : ℕ → ℝ), … ≤ (TT ψ) ψ + PW (fun x => -1 * VN t✝ x + scr x + kap) ψ
    --> pU : Pot fun x => -1 * VN t✝ x + scr x + kap
    --> h1 : (NR0 / t✝ - cst - 55 * C - 11 * kap) * (fb u) u + (EK u + EP (fun x => -1 * VN t✝ x + scr x + kap) u) + E2 w u + … ≤ HAM t✝ u
    --> s t : Bool;  z : Cf 9
    --> ⊢ (QF N Y fun i => ((an2 s t u) (v0 i)).f z) ≤ 2 * ∑ i ∈ range N, ((fun s t a => LC N (A a) fun b => (an2 s t u) (v0 b)) s t i).f z * ((an2 s t u) (v0 i)).f z - QF N … fun i => ((fun s t a => LC N (A a) fun b => (an2 s t u) (v0 b)) s t i).f z
    simp only [LC_f]; /-> ⊢ … ≤ 2 * ∑ x ∈ range N, (∑ i ∈ range N, A x i * ((an2 s t u) (v0 i)).f z) * ((an2 s t u) (v0 x)).f z - QF N … fun i => ∑ i_1 ∈ range N, A i i_1 * ((an2 s t u) (v0 i_1)).f z -/ exact h _
  have h3 := bazley bR b (fun y => h0.trans_le (pos y)) we u N v x
  --> h3 : ∑ s, ∑ t, (2 * ∑ a ∈ range N, (fb (x s t a)) ((an2 s t u) (v a)) - GQ N (fun i j => ((RR bR) (v i)) (v j)) (x s t)) ≤ 2 * E2 w u
  obtain ⟨y, h4⟩ := tails ps bl hz k e p c0 c1 u fun s t m => LC N (fun a => W a m) (x s t)
  --> y : Bool → ℕ → FV (8 + 2)
  --> h4 : 0 ≤ ∑ s, (2 * ∑ z ∈ range Z, (fb (y s z)) (((an s) (e z - p z)) u) - GQ Z bb (y s)) + ∑ s, ∑ t, ∑ m ∈ range U, ((fb (LC N (fun a => W a m) (x s t))) ((an2 s t u) (TD Z zc k e m - TD Z zc k p m)) + cs m / 2 * (fb (LC N (fun a => W a m) (x s t))) (LC N (fun a => W a m) (x s t)))
  have h5 := one_lift r pU one y
  --> h5 : ∑ s, ((GQ M ky fun p => ((an s) (ph p)) u) + 2 * ∑ q ∈ range M, (fb (((an s) (ph q)) u)) (((an s) (xi q)) u) + 2 * ∑ z ∈ range Z, (fb (y s z)) (((an s) (e z - p z)) u) - GQ Z bb (y s)) ≤ EK u + EP (fun x => -1 * VN t x + scr x + kap) u
  have h6 := sum_le_sum fun k (_ : k ∈ range F) => gtrick (bf k) (tf k) (c k) M (hg k) ph u
  --> h6 : ∑ i ∈ range F, (2 * ∑ p ∈ range M, ∑ q ∈ range M, g i p q * ∑ s, (fb (((an s) ((mulS (f i)) (ph p))) u)) (((an s) (ph q)) u) - (fb (Gop M (g i) ph u)) (Gop M (g i) ph u)) ≤ ∑ i ∈ range F, (fb (mulF (f i) ⋯ u - c i • u)) (mulF (f i) ⋯ u - c i • u)
  have h7 : ∑ s, 2 * ∑ q ∈ range M, fb (an s (ph q) u) (an s (xi q) u) =
      -(1 / 2) * ∑ k ∈ range F, 2 * ∑ p ∈ range M, ∑ q ∈ range M, g k p q * ∑ s, fb (an s (mulS (f k) (ph p)) u) (an s (ph q) u) := by
    have : ∀ q < M, xi q = (-(1 / 2) : ℝ) • ∑ k ∈ range F, ∑ p ∈ range M, g k p q • mulS (f k) (ph p) := fun q h => by
      --> q : ℕ;  h : q < M  ⊢ xi q = -(1 / 2) • ∑ k ∈ range F, ∑ p ∈ range M, g k p q • (mulS (f k)) (ph p)
      ext x; simp [hx q h, mulS_apply (tf _)]
    simp only [mul_sum]
    --> ⊢ ∑ x, ∑ i ∈ range M, 2 * (fb (((an x) (ph i)) u)) (((an x) (xi i)) u) = ∑ x ∈ range F, ∑ x_1 ∈ range M, ∑ x_2 ∈ range M, ∑ i, -(1 / 2) * (2 * (g x x_1 x_2 * (fb (((an i) ((mulS (f x)) (ph x_1))) u)) (((an i) (ph x_2)) u)))
    simp only [sum_comm (t := (univ : Finset Bool))]
    --> ⊢ … = ∑ y, ∑ x ∈ range F, ∑ x_1 ∈ range M, ∑ x_2 ∈ range M, -(1 / 2) * (2 * (g x x_1 x_2 * (fb (((an y) ((mulS (f x)) (ph x_1))) u)) (((an y) (ph x_2)) u)))
    refine sum_congr rfl fun s _ => ?_
    --> s : Bool;  x✝ : s ∈ univ
    --> ⊢ ∑ i ∈ range M, 2 * (fb (((an s) (ph i)) u)) (((an s) (xi i)) u) = ∑ x ∈ range F, ∑ x_1 ∈ range M, ∑ x_2 ∈ range M, -(1 / 2) * (2 * (g x x_1 x_2 * (fb (((an s) ((mulS (f x)) (ph x_1))) u)) (((an s) (ph x_2)) u)))
    rw [sum_congr rfl fun q h => by rw [this q (mem_range.1 h)]]
    --> ⊢ ∑ q ∈ range M, 2 * (fb (((an s) (ph q)) u)) (((an s) (-(1 / 2) • ∑ k ∈ range F, ∑ p ∈ range M, g k p q • (mulS (f k)) (ph p))) u) = …
    simp only [map_smul, map_sum, LinearMap.smul_apply, LinearMap.sum_apply, smul_eq_mul, mul_sum]
    --> ⊢ ∑ x ∈ range M, ∑ x_1 ∈ range F, ∑ i ∈ range M, 2 * (-(1 / 2) * (g x_1 i x * (fb (((an s) (ph x)) u)) (((an s) ((mulS (f x_1)) (ph i))) u))) = …
    rw [sum_comm]; refine sum_congr rfl fun k _ => ?_
    --> c1 : ∀ (m : ℕ), (∑ y ∈ range Z, if zc y = m then ∑ z ∈ range Z, bb y z * (k✝ y * k✝ z * (ip (e y + p y)) (e z + p z)) else 0) ≤ 2 * cs m
    --> hv : ∀ (a : ℕ), v a = v0 a + LC U (W a) fun m => TD Z zc k✝ e m - TD Z zc k✝ p m
    --> h4 : 0 ≤ … + ∑ s, ∑ t, ∑ m ∈ range U, (… ((an2 s t u) (TD Z zc k✝ e m - TD Z zc k✝ p m)) + …);  k : ℕ
    --> x✝ : k ∈ range F
    --> ⊢ ∑ x ∈ range M, ∑ i ∈ range M, 2 * (-(1 / 2) * (g k i x * (fb (((an s) (ph x)) u)) (((an s) ((mulS (f k)) (ph i))) u))) = ∑ x ∈ range M, ∑ x_1 ∈ range M, -(1 / 2) * (2 * (g k x x_1 * (fb (((an s) ((mulS (f k)) (ph x))) u)) (((an s) (ph x_1)) u)))
    rw [sum_comm]; refine sum_congr rfl fun p _ => sum_congr rfl fun q _ => ?_
    --> one : ∀ (ψ : SS) (s : ℕ → ℝ), … + 2 * ∑ z ∈ range Z, s z * (ip (e z - p✝ z)) ψ - QF Z bb s ≤ …
    --> c1 : ∀ (m : ℕ), (∑ y ∈ range Z, if zc y = m then ∑ z ∈ range Z, bb y z * (k✝ y * k✝ z * (ip (e y + p✝ y)) (e z + p✝ z)) else 0) ≤ 2 * cs m
    --> hv : ∀ (a : ℕ), v a = v0 a + LC U (W a) fun m => TD Z zc k✝ e m - TD Z zc k✝ p✝ m
    --> h4 : 0 ≤ ∑ s, (2 * ∑ z ∈ range Z, (fb (y s z)) (((an s) (e z - p✝ z)) u) - GQ Z bb (y s)) + ∑ s, ∑ t, ∑ m ∈ range U, (… ((an2 s t u) (TD Z zc k✝ e m - TD Z zc k✝ p✝ m)) + …)
    --> h5 : ∑ s, (… + 2 * ∑ z ∈ range Z, (fb (y s z)) (((an s) (e z - p✝ z)) u) - GQ Z bb (y s)) ≤ …;  p : ℕ
    --> x✝¹ : p ∈ range M;  q : ℕ;  x✝ : q ∈ range M
    --> ⊢ 2 * (-(1 / 2) * (g k p q * (fb (((an s) (ph q)) u)) (((an s) ((mulS (f k)) (ph p))) u))) = -(1 / 2) * (2 * (g k p q * (fb (((an s) ((mulS (f k)) (ph p))) u)) (((an s) (ph q)) u)))
    rw [fb_comm]; /-> ⊢ 2 * (-(1 / 2) * …) = -(1 / 2) * (2 * (g k p q * (fb (((an s) ((mulS (f k)) (ph p))) u)) (((an s) (ph q)) u))) -/ ring
  have h8 : ∀ s t, GQ N Y (fun a => an2 s t u (v0 a)) + 2 * ∑ m ∈ range U, (fb (LC N (fun a => W a m) (x s t)) (an2 s t u (TD Z zc k e m - TD Z zc k p m))
      + cs m / 2 * fb (LC N (fun a => W a m) (x s t)) (LC N (fun a => W a m) (x s t)))
      ≤ 2 * ∑ a ∈ range N, fb (x s t a) (an2 s t u (v a)) - GQ N (fun i j => RR bR (v i) (v j)) (x s t) := fun s t => by
    --> one : ∀ (ψ : SS) (s : ℕ → ℝ), … ≤ (TT ψ) ψ + PW (fun x => -1 * VN t✝ x + scr x + kap) ψ
    --> pU : Pot fun x => -1 * VN t✝ x + scr x + kap
    --> h1 : (NR0 / t✝ - cst - 55 * C - 11 * kap) * (fb u) u + (EK u + EP (fun x => -1 * VN t✝ x + scr x + kap) u) + E2 w u + … ≤ HAM t✝ u
    --> h5 : … ≤ EK u + EP (fun x => -1 * VN t✝ x + scr x + kap) u;  s t : Bool
    --> ⊢ (GQ N Y fun a => (an2 s t u) (v0 a)) + 2 * ∑ m ∈ range U, ((fb (LC N (fun a => W a m) (x s t))) ((an2 s t u) (TD Z zc k e m - TD Z zc k p m)) + cs m / 2 * (fb (LC N (fun a => W a m) (x s t))) (LC N (fun a => W a m) (x s t))) ≤ 2 * ∑ a ∈ range N, (fb (x s t a)) ((an2 s t u) (v a)) - GQ N (fun i j => ((RR bR) (v i)) (v j)) (x s t)
    have a1 : GQ N (fun a b => RR bR (v a) (v b) + ∑ m ∈ range U, cs m * W a m * W b m) (x s t) = GQ N (fun i j => RR bR (v i) (v j)) (x s t)
        + 2 * ∑ m ∈ range U, cs m / 2 * fb (LC N (fun a => W a m) (x s t)) (LC N (fun a => W a m) (x s t)) := by
      simp only [GQ, add_mul, sum_add_distrib, add_right_inj, LC_l, sum_mul]
      --> ⊢ ∑ x_1 ∈ range N, ∑ x_2 ∈ range N, ∑ i ∈ range U, cs i * W x_1 i * W x_2 i * (fb (x s t x_1)) (x s t x_2) = 2 * ∑ x_1 ∈ range U, cs x_1 / 2 * ∑ i ∈ range N, W i x_1 * (fb (x s t i)) (LC N (fun a => W a x_1) (x s t))
      simp only [LC, map_sum, map_smul, smul_eq_mul, mul_sum, sum_comm (s := range U)]
      --> ⊢ … = ∑ x_1 ∈ range N, ∑ x_2 ∈ range N, ∑ i ∈ range U, 2 * (cs i / 2 * (W x_1 i * (W x_2 i * (fb (x s t x_1)) (x s t x_2))))
      exact sum_congr rfl fun a _ => sum_congr rfl fun b _ => sum_congr rfl fun m _ => by ring
    have a2 : ∑ a ∈ range N, fb (x s t a) (an2 s t u (v a)) = ∑ a ∈ range N, fb (x s t a) (an2 s t u (v0 a))
        + ∑ m ∈ range U, fb (LC N (fun a => W a m) (x s t)) (an2 s t u (TD Z zc k e m - TD Z zc k p m)) := by
      simp only [hv, map_add, sum_add_distrib, add_right_inj, LC_l]
      --> ⊢ ∑ x_1 ∈ range N, (fb (x s t x_1)) ((an2 s t u) (LC U (W x_1) fun m => TD Z zc k e m - TD Z zc k p m)) = ∑ x_1 ∈ range U, ∑ i ∈ range N, W i x_1 * (fb (x s t i)) ((an2 s t u) (TD Z zc k e x_1 - TD Z zc k p x_1))
      simp only [LC, map_sum, map_smul, smul_eq_mul, sum_comm (s := range U)]
    have := h2 s t
    --> this : (GQ N Y fun a => (an2 s t u) (v0 a)) ≤ 2 * ∑ a ∈ range N, (fb (x s t a)) ((an2 s t u) (v0 a)) - GQ N (fun a b => ((RR bR) (v a)) (v b) + ∑ m ∈ range U, cs m * W a m * W b m) (x s t)
    rw [sum_add_distrib]; /-> ⊢ … + 2 * (∑ x_1 ∈ range U, (fb (LC N (fun a => W a x_1) (x s t))) ((an2 s t u) (TD Z zc k e x_1 - TD Z zc k p x_1)) + ∑ x_1 ∈ range U, cs x_1 / 2 * (fb (LC N (fun a => W a x_1) (x s t))) (LC N (fun a => W a x_1) (x s t))) ≤ … -/ linarith
  have h9 := sum_le_sum fun s (_ : s ∈ univ) => sum_le_sum fun t (_ : t ∈ univ) => h8 s t
  --> h9 : ∑ i, ∑ i_1, ((GQ N Y fun a => (an2 i i_1 u) (v0 a)) + 2 * ∑ m ∈ range U, ((fb (LC N (fun a => W a m) (x i i_1))) ((an2 i i_1 u) (TD Z zc k e m - TD Z zc k p m)) + cs m / 2 * (fb (LC N (fun a => W a m) (x i i_1))) (LC N (fun a => W a m) (x i i_1)))) ≤ ∑ i, ∑ i_1, (2 * ∑ a ∈ range N, (fb (x i i_1 a)) ((an2 i i_1 u) (v a)) - GQ N (fun i j => ((RR bR) (v i)) (v j)) (x i i_1))
  rw [sum_sub_distrib] at h6
  --> h6 : ∑ x ∈ range F, 2 * ∑ p ∈ range M, ∑ q ∈ range M, g x p q * ∑ s, (fb (((an s) ((mulS (f x)) (ph p))) u)) (((an s) (ph q)) u) - ∑ x ∈ range F, (fb (Gop M (g x) ph u)) (Gop M (g x) ph u) ≤ …
  generalize ∑ k ∈ range F, 2 * ∑ p ∈ range M, ∑ q ∈ range M, g k p q * ∑ s, fb (an s (mulS (f k) (ph p)) u) (an s (ph q) u) = X at h6 h7
  --> X : ℝ
  --> h6 : X - ∑ x ∈ range F, (fb (Gop M (g x) ph u)) (Gop M (g x) ph u) ≤ ∑ i ∈ range F, (fb (mulF (f i) ⋯ u - c i • u)) (mulF (f i) ⋯ u - c i • u)
  --> h7 : ∑ s, 2 * ∑ q ∈ range M, (fb (((an s) (ph q)) u)) (((an s) (xi q)) u) = -(1 / 2) * X
  simp only [Fintype.sum_bool] at h3 h4 h5 h7 h9 ⊢
  --> h5 : (GQ M ky fun p => ((an true) (ph p)) u) + 2 * ∑ q ∈ range M, (fb (((an true) (ph q)) u)) (((an true) (xi q)) u) + 2 * ∑ z ∈ range Z, (fb (y true z)) (((an true) (e z - p z)) u) - GQ Z bb (y true) + ((GQ M ky fun p => ((an false) (ph p)) u) + 2 * ∑ q ∈ range M, (fb (((an false) (ph q)) u)) (((an false) (xi q)) u) + 2 * ∑ z ∈ range Z, (fb (y false z)) (((an false) (e z - p z)) u) - GQ Z bb (y false)) ≤ …
  --> h7 : 2 * ∑ q ∈ range M, (fb (((an true) (ph q)) u)) (((an true) (xi q)) u) + 2 * ∑ q ∈ range M, (fb (((an false) (ph q)) u)) (((an false) (xi q)) u) = -(1 / 2) * X
  --> ⊢ … + ((GQ M ky fun p => ((an true) (ph p)) u) + GQ M ky fun p => ((an false) (ph p)) u) - … + 1 / 2 * (((GQ N Y fun a => (an2 true true u) (v0 a)) + GQ N Y fun a => (an2 true false u) (v0 a)) + ((GQ N Y fun a => (an2 false true u) (v0 a)) + GQ N Y fun a => (an2 false false u) (v0 a))) ≤ HAM t u
  linarith
end

noncomputable section
open MeasureTheory Real Finset
open scoped TensorProduct
open Numerics (psd)

def Enum (N B : ℕ) (bk ps nb : ℕ → ℕ) (ix : ℕ → ℕ → ℕ) : Prop :=
  (∀ a < N, bk a < B ∧ ps a < nb (bk a) ∧ ix (bk a) (ps a) = a) ∧ ∀ c < B, ∀ i < nb c, ix c i < N ∧ bk (ix c i) = c ∧ ps (ix c i) = i
lemma Enum.row {N B bk ps nb ix} (e : Enum N B bk ps nb ix) {c} (hc : c < B) (f : ℕ → ℝ) :
    ∑ b ∈ range N, (if c = bk b then f b else 0) = ∑ j ∈ range (nb c), f (ix c j) := by
  rw [← sum_filter]
  --> ⊢ ∑ a ∈ range N with c = bk a, f a = ∑ j ∈ range (nb c), f (ix c j)
  refine sum_nbij' ps (ix c) ?_ ?_ ?_ ?_ ?_ <;> simp only [mem_filter, mem_range]
  --> ⊢ ∀ (a : ℕ), a < N ∧ c = bk a → ps a < nb c
  · rintro a ⟨h, rfl⟩; /-> a : ℕ;  h : a < N;  hc : bk a < B  ⊢ ps a < nb (bk a) -/ exact (e.1 a h).2.1
  --> ⊢ ∀ a < nb c, ix c a < N ∧ c = bk (ix c a)
  · intro a h; /-> a : ℕ;  h : a < nb c -/ exact ⟨(e.2 c hc a h).1, (e.2 c hc a h).2.1.symm⟩
  --> ⊢ ∀ (a : ℕ), a < N ∧ c = bk a → ix c (ps a) = a
  · rintro a ⟨h, rfl⟩; /-> a : ℕ;  h : a < N;  hc : bk a < B  ⊢ ix (bk a) (ps a) = a -/ exact (e.1 a h).2.2
  --> ⊢ ∀ a < nb c, ps (ix c a) = a
  · intro a h; exact (e.2 c hc a h).2.2
  --> ⊢ ∀ (a : ℕ), a < N ∧ c = bk a → f a = f (ix c (ps a))
  · rintro a ⟨h, rfl⟩; /-> a : ℕ;  h : a < N;  hc : bk a < B  ⊢ f a = f (ix (bk a) (ps a)) -/ rw [(e.1 a h).2.2]
lemma Enum.sum {N B bk ps nb ix} (e : Enum N B bk ps nb ix) (f : ℕ → ℝ) :
    ∑ b ∈ range N, f b = ∑ c ∈ range B, ∑ j ∈ range (nb c), f (ix c j) := by
  rw [← sum_cg fun c hc => e.row hc f, sum_comm]
  exact sum_cg fun a h => by simp [(e.1 a h).1]
lemma Enum.qf {N B bk ps nb ix} (e : Enum N B bk ps nb ix) (m : ℕ → ℕ → ℝ) (y : ℕ → ℝ) :
    QF N (fun a b => if bk a = bk b then m a b else 0) y = ∑ c ∈ range B, QF (nb c) (fun i j => m (ix c i) (ix c j)) fun i => y (ix c i) := by
  unfold QF
  --> ⊢ ∑ i ∈ range N, ∑ j ∈ range N, y i * … i j * y j = ∑ c ∈ range B, ∑ i ∈ range (nb c), ∑ j ∈ range (nb c), (fun i => y (ix c i)) i * (fun i j => m (ix c i) (ix c j)) i j * (fun i => y (ix c i)) j
  rw [e.sum]
  --> ⊢ ∑ c ∈ range B, ∑ j ∈ range (nb c), ∑ j_1 ∈ range N, y (ix c j) * … (ix c j) j_1 * y j_1 = …
  refine sum_cg fun c hc => sum_cg fun i hi => ?_
  --> c : ℕ;  hc : c < B;  i : ℕ;  hi : i < nb c  ⊢ ∑ j ∈ range N, y (ix c i) * … (ix c i) j * y j = …
  rw [← e.row hc fun b => y (ix c i) * m (ix c i) b * y b]
  --> ⊢ … = ∑ b ∈ range N, if c = bk b then y (ix c i) * m (ix c i) b * y b else 0
  simp [(e.2 c hc i hi).2.1]

lemma inv2_one {n} {R Y : ℕ → ℕ → ℝ} {d : ℝ} (hd : 0 < d) (sy : ∀ i j, R i j = R j i)
    (h : ∀ x, 0 ≤ QF n (fun i j => R i j - ∑ k ∈ range n, R i k * (∑ l ∈ range n, Y k l * R j l) - if i = j then d else 0) x) : Inv2 n R Y := by
  have q1 x : QF n R x = ∑ i ∈ range n, x i * ∑ j ∈ range n, R i j * x j := by simp only [QF, mul_sum, mul_assoc]
  have key x : QF n Y (fun i => ∑ j ∈ range n, R i j * x j) + ∑ i ∈ range n, d * x i ^ 2 ≤ QF n R x := by
    have a : QF n Y (fun i => ∑ j ∈ range n, R i j * x j) = QF n (fun i j => ∑ k ∈ range n, R i k * (∑ l ∈ range n, Y k l * R j l)) x := by
      simp only [QF, sum_mul, mul_sum]
      --> ⊢ ∑ x_1 ∈ range n, ∑ x_2 ∈ range n, ∑ x_3 ∈ range n, ∑ i ∈ range n, R x_1 i * x i * Y x_1 x_2 * (R x_2 x_3 * x x_3) = ∑ x_1 ∈ range n, ∑ x_2 ∈ range n, ∑ x_3 ∈ range n, ∑ i ∈ range n, x x_1 * (R x_1 x_3 * (Y x_3 i * R x_2 i)) * x x_2
      simp only [← sum_product']
      --> ⊢ ∑ x_1 ∈ range n ×ˢ range n ×ˢ range n ×ˢ range n, R x_1.1 x_1.2.2.2 * x x_1.2.2.2 * Y x_1.1 x_1.2.1 * (R x_1.2.1 x_1.2.2.1 * x x_1.2.2.1) = ∑ x_1 ∈ range n ×ˢ range n ×ˢ range n ×ˢ range n, x x_1.1 * (R x_1.1 x_1.2.2.1 * (Y x_1.2.2.1 x_1.2.2.2 * R x_1.2.1 x_1.2.2.2)) * x x_1.2.1
      refine sum_nbij' (fun a => (a.2.2.2, a.2.2.1, a.1, a.2.1)) (fun a => (a.2.2.1, a.2.2.2, a.2.1, a.1)) ?_ ?_ (fun _ _ => rfl) (fun _ _ => rfl) ?_
      --> ⊢ ∀ a ∈ …, (a.2.2.2, a.2.2.1, a.1, a.2.1) ∈ …
      · simp only [mem_product]; /-> ⊢ ∀ (a : ℕ × ℕ × ℕ × ℕ), a.1 ∈ range n ∧ a.2.1 ∈ range n ∧ a.2.2.1 ∈ range n ∧ a.2.2.2 ∈ range n → a.2.2.2 ∈ range n ∧ a.2.2.1 ∈ range n ∧ a.1 ∈ range n ∧ a.2.1 ∈ range n -/ tauto
      --> ⊢ ∀ a ∈ …, (a.2.2.1, a.2.2.2, a.2.1, a.1) ∈ …
      · simp only [mem_product]; /-> ⊢ ∀ (a : ℕ × ℕ × ℕ × ℕ), a.1 ∈ range n ∧ a.2.1 ∈ range n ∧ a.2.2.1 ∈ range n ∧ a.2.2.2 ∈ range n → a.2.2.1 ∈ range n ∧ a.2.2.2 ∈ range n ∧ a.2.1 ∈ range n ∧ a.1 ∈ range n -/ tauto
      --> ⊢ ∀ a ∈ …, R a.1 a.2.2.2 * x a.2.2.2 * Y a.1 a.2.1 * (R a.2.1 a.2.2.1 * x a.2.2.1) = x (a.2.2.2, a.2.2.1, a.1, a.2.1).1 * (R (a.2.2.2, a.2.2.1, a.1, a.2.1).1 (a.2.2.2, a.2.2.1, a.1, a.2.1).2.2.1 * (Y (a.2.2.2, a.2.2.1, a.1, a.2.1).2.2.1 (a.2.2.2, a.2.2.1, a.1, a.2.1).2.2.2 * R (a.2.2.2, a.2.2.1, a.1, a.2.1).2.1 (a.2.2.2, a.2.2.1, a.1, a.2.1).2.2.2)) * x (a.2.2.2, a.2.2.1, a.1, a.2.1).2.1
      · intro a _; simp only [sy a.2.2.2, sy a.2.2.1]; /-> a : ℕ × ℕ × ℕ × ℕ;  a✝ : a ∈ range n ×ˢ range n ×ˢ range n ×ˢ range n  ⊢ … = x a.2.2.2 * (R a.1 a.2.2.2 * (Y a.1 a.2.1 * R a.2.1 a.2.2.1)) * x a.2.2.1 -/ ring
    have b : QF n (fun i j => if i = j then d else 0) x = ∑ i ∈ range n, d * x i ^ 2 := sum_cg fun i hi => by simp [hi]; /-> i : ℕ;  hi : i < n  ⊢ x i * d * x i = d * x i ^ 2 -/ ring
    have := h x
    --> this : 0 ≤ QF n (fun i j => R i j - ∑ k ∈ range n, R i k * ∑ l ∈ range n, Y k l * R j l - if i = j then d else 0) x
    rw [QF_sub, QF_sub] at this
    --> this : 0 ≤ QF n R x - QF n (fun i j => …) x - QF n (fun i j => if i = j then d else 0) x
    linarith
  let m : Matrix (Fin n) (Fin n) ℝ := fun i j => R i j
  have dt : m.det ≠ 0 := by
    intro z
    --> z : m.det = 0  ⊢ False
    obtain ⟨v, v0, hv⟩ := Matrix.exists_mulVec_eq_zero_iff.2 z
    --> v : Fin n → ℝ;  v0 : v ≠ 0;  hv : m.mulVec v = 0
    let x : ℕ → ℝ := fun i => if h : i < n then v ⟨i, h⟩ else 0
    have z : ∀ i < n, ∑ j ∈ range n, R i j * x j = 0 := fun i hi => by
      --> i : ℕ;  hi : i < n  ⊢ ∑ j ∈ range n, R i j * x j = 0
      rw [Finset.sum_range]; /-> ⊢ ∑ i_1, R i ↑i_1 * x ↑i_1 = 0 -/ simpa [x, m, Matrix.mulVec, dotProduct] using congrFun hv ⟨i, hi⟩
    have k := key x
    --> k : (QF n Y fun i => ∑ j ∈ range n, R i j * x j) + ∑ i ∈ range n, d * x i ^ 2 ≤ QF n R x
    rw [QF_cg (fun _ _ _ _ => rfl) z, q1, sum_eq_zero (f := fun i => x i * _) (fun i hi => by rw [z i (mem_range.1 hi), mul_zero])] at k
    --> k : (QF n Y fun i => 0) + ∑ i ∈ range n, d * x i ^ 2 ≤ 0
    simp only [QF, mul_zero, sum_const_zero, zero_add] at k
    --> k : ∑ i ∈ range n, d * x i ^ 2 ≤ 0
    have nn : ∀ i ∈ range n, 0 ≤ d * x i ^ 2 := fun _ _ => by positivity
    have := (sum_eq_zero_iff_of_nonneg nn).1 (k.antisymm (sum_nonneg nn))
    --> this : ∀ i ∈ range n, d * x i ^ 2 = 0
    exact v0 (funext fun i => by simpa [x, hd.ne'] using this i (by simp))
  let A : ℕ → ℕ → ℝ := fun i j => if h : i < n ∧ j < n then m⁻¹ ⟨i, h.1⟩ ⟨j, h.2⟩ else 0
  refine ⟨A, fun y => ?_⟩
  --> y : ℕ → ℝ
  --> ⊢ QF n Y y ≤ 2 * ∑ a ∈ range n, (∑ b ∈ range n, A a b * y b) * y a - QF n R fun a => ∑ b ∈ range n, A a b * y b
  have z : ∀ i < n, ∑ j ∈ range n, R i j * ∑ b ∈ range n, A j b * y b = y i := fun i hi => by
    --> i : ℕ;  hi : i < n  ⊢ ∑ j ∈ range n, R i j * ∑ b ∈ range n, A j b * y b = y i
    have : m.mulVec (m⁻¹.mulVec fun i => y i) = fun i : Fin n => y i := by
      rw [Matrix.mulVec_mulVec, Matrix.mul_nonsing_inv _ dt.isUnit, Matrix.one_mulVec]
    have := congrFun this ⟨i, hi⟩
    --> this : m.mulVec (m⁻¹.mulVec fun i => y ↑i) ⟨i, hi⟩ = y ↑⟨i, hi⟩
    simp only [Finset.sum_range, A, Fin.is_lt, and_self, dite_true]
    --> ⊢ ∑ x, R i ↑x * ∑ x_1, m⁻¹ ⟨↑x, ⋯⟩ ⟨↑x_1, ⋯⟩ * y ↑x_1 = y i
    exact this
  have k := key fun j => ∑ b ∈ range n, A j b * y b
  --> k : (QF n Y fun i => ∑ j ∈ range n, R i j * (fun j => ∑ b ∈ range n, A j b * y b) j) + ∑ i ∈ range n, d * (fun j => ∑ b ∈ range n, A j b * y b) i ^ 2 ≤ QF n R fun j => ∑ b ∈ range n, A j b * y b
  rw [QF_cg (fun _ _ _ _ => rfl) z] at k
  --> k : QF n Y y + … ≤ …
  have e : QF n R (fun j => ∑ b ∈ range n, A j b * y b) = ∑ a ∈ range n, (∑ b ∈ range n, A a b * y b) * y a := by
    rw [q1]; /-> ⊢ ∑ i ∈ range n, (∑ b ∈ range n, A i b * y b) * ∑ j ∈ range n, R i j * ∑ b ∈ range n, A j b * y b = … -/ exact sum_cg fun i hi => by rw [z i hi]
  have : 0 ≤ ∑ i ∈ range n, d * (∑ b ∈ range n, A i b * y b) ^ 2 := by positivity
  linarith

lemma inv2_blk {N B bk ps nb ix} (e : Enum N B bk ps nb ix) {R Y : ℕ → ℕ → ℝ} {Rb Yb : ℕ → ℕ → ℕ → ℝ} {d : ℝ} (hd : 0 ≤ d)
    (off : ∀ a < N, ∀ b < N, bk a ≠ bk b → |R a b| ≤ d)
    (hR : ∀ c < B, ∀ i < nb c, ∀ j < nb c, Rb c i j = R (ix c i) (ix c j) + if i = j then N * d else 0)
    (hY : ∀ c < B, ∀ i < nb c, ∀ j < nb c, Yb c i j = Y (ix c i) (ix c j))
    (h : ∀ c < B, Inv2 (nb c) (Rb c) (Yb c)) : Inv2 N R fun a b => if bk a = bk b then Y a b else 0 := by
  choose! A hA using h
  --> A : ℕ → ℕ → ℕ → ℝ
  --> hA : ∀ c < B, ∀ (y : ℕ → ℝ), QF (nb c) (Yb c) y ≤ 2 * ∑ a ∈ range (nb c), (∑ b ∈ range (nb c), A c a b * y b) * y a - QF (nb c) (Rb c) fun a => ∑ b ∈ range (nb c), A c a b * y b
  refine ⟨fun a b => if bk a = bk b then A (bk a) (ps a) (ps b) else 0, fun y => ?_⟩
  --> y : ℕ → ℝ
  --> ⊢ QF N (fun a b => if bk a = bk b then Y a b else 0) y ≤ 2 * ∑ a ∈ range N, (∑ b ∈ range N, (fun a b => if bk a = bk b then A (bk a) (ps a) (ps b) else 0) a b * y b) * y a - QF N R fun a => ∑ b ∈ range N, (fun a b => if bk a = bk b then A (bk a) (ps a) (ps b) else 0) a b * y b
  have le x : QF N R x ≤ QF N (fun a b => if bk a = bk b then R a b + (if a = b then N * d else 0) else 0) x := by
    have a : QF N R x ≤ ∑ a ∈ range N, ∑ b ∈ range N, (x a * (if bk a = bk b then R a b else 0) * x b + (d / 2 * x a ^ 2 + d / 2 * x b ^ 2)) := by
      refine sum_le_sum fun a ha => sum_le_sum fun b hb => ?_
      --> a : ℕ;  ha : a ∈ range N;  b : ℕ;  hb : b ∈ range N
      --> ⊢ x a * R a b * x b ≤ (x a * if bk a = bk b then R a b else 0) * x b + (d / 2 * x a ^ 2 + d / 2 * x b ^ 2)
      split_ifs with k
      --> k : bk a = bk b  ⊢ x a * R a b * x b ≤ x a * R a b * x b + (d / 2 * x a ^ 2 + d / 2 * x b ^ 2)
      · exact le_add_of_nonneg_right (by positivity)
      --> k : ¬bk a = bk b  ⊢ x a * R a b * x b ≤ x a * 0 * x b + (d / 2 * x a ^ 2 + d / 2 * x b ^ 2)
      · have := abs_le.1 (off a (mem_range.1 ha) b (mem_range.1 hb) k)
        --> this : -d ≤ R a b ∧ R a b ≤ d
        nlinarith [mul_nonneg (sub_nonneg.2 this.1) (sq_nonneg (x a - x b)), mul_nonneg (sub_nonneg.2 this.2) (sq_nonneg (x a + x b))]
    have b : QF N (fun i j => if i = j then N * d else 0) x = ∑ i ∈ range N, N * d * x i ^ 2 := sum_cg fun i hi => by simp [hi]; /-> i : ℕ;  hi : i < N  ⊢ x i * (↑N * d) * x i = ↑N * d * x i ^ 2 -/ ring
    have c : QF N (fun a b => if bk a = bk b then R a b + (if a = b then N * d else 0) else 0) x = QF N (fun a b => (if bk a = bk b then R a b else 0) + (if a = b then N * d else 0)) x :=
      QF_cg (fun a _ b _ => by by_cases k : a = b <;> simp [k]) fun _ _ => rfl
    rw [c, QF_add, b]
    --> ⊢ QF N R x ≤ QF N (fun a b => if bk a = bk b then R a b else 0) x + ∑ i ∈ range N, ↑N * d * x i ^ 2
    refine a.trans_eq ?_
    --> ⊢ ∑ a ∈ range N, ∑ b ∈ range N, ((x a * if bk a = bk b then R a b else 0) * x b + (d / 2 * x a ^ 2 + d / 2 * x b ^ 2)) = …
    simp only [sum_add_distrib, QF, sum_const, card_range, nsmul_eq_mul, ← mul_sum]
    --> ⊢ ∑ x_1 ∈ range N, ∑ x_2 ∈ range N, (x x_1 * if bk x_1 = bk x_2 then R x_1 x_2 else 0) * x x_2 + (↑N * (d / 2 * ∑ i ∈ range N, x i ^ 2) + ↑N * (d / 2 * ∑ i ∈ range N, x i ^ 2)) = ∑ x_1 ∈ range N, ∑ x_2 ∈ range N, (x x_1 * if bk x_1 = bk x_2 then R x_1 x_2 else 0) * x x_2 + ↑N * d * ∑ i ∈ range N, x i ^ 2
    ring
  refine le_trans ?_ (sub_le_sub_left (le _) _)
  --> ⊢ … ≤ … - QF N (fun a b => if bk a = bk b then R a b + if a = b then ↑N * d else 0 else 0) …
  rw [e.qf, e.qf, e.sum, mul_sum, ← sum_sub_distrib]
  --> ⊢ (∑ c ∈ range B, QF (nb c) (fun i j => Y (ix c i) (ix c j)) fun i => y (ix c i)) ≤ ∑ x ∈ range B, (2 * ∑ j ∈ range (nb x), (∑ b ∈ range N, … (ix x j) b * y b) * y (ix x j) - QF (nb x) (fun i j => R (ix x i) (ix x j) + if ix x i = ix x j then ↑N * d else 0) fun i => ∑ b ∈ range N, … (ix x i) b * y b)
  refine sum_le_sum fun c hc => ?_
  --> c : ℕ;  hc : c ∈ range B
  --> ⊢ (QF (nb c) (fun i j => Y (ix c i) (ix c j)) fun i => y (ix c i)) ≤ 2 * ∑ j ∈ range (nb c), (∑ b ∈ range N, … (ix c j) b * y b) * y (ix c j) - QF (nb c) (fun i j => R (ix c i) (ix c j) + if ix c i = ix c j then ↑N * d else 0) fun i => ∑ b ∈ range N, … (ix c i) b * y b
  rw [mem_range] at hc
  --> hc : c < B
  have E := e.2 c hc
  --> E : ∀ i < nb c, ix c i < N ∧ bk (ix c i) = c ∧ ps (ix c i) = i
  have z : ∀ i < nb c, ∑ b ∈ range N, (if bk (ix c i) = bk b then A (bk (ix c i)) (ps (ix c i)) (ps b) else 0) * y b = ∑ j ∈ range (nb c), A c i j * y (ix c j) := fun i hi => by
    --> i : ℕ;  hi : i < nb c
    --> ⊢ ∑ b ∈ range N, (if bk (ix c i) = bk b then A (bk (ix c i)) (ps (ix c i)) (ps b) else 0) * y b = ∑ j ∈ range (nb c), A c i j * y (ix c j)
    simp only [(E i hi).2.1, (E i hi).2.2, ite_mul, zero_mul]
    --> ⊢ (∑ x ∈ range N, if c = bk x then A c i (ps x) * y x else 0) = ∑ j ∈ range (nb c), A c i j * y (ix c j)
    rw [e.row hc]; /-> ⊢ ∑ j ∈ range (nb c), A c i (ps (ix c j)) * y (ix c j) = ∑ j ∈ range (nb c), A c i j * y (ix c j) -/ exact sum_cg fun j hj => by rw [(E j hj).2.2]
  refine le_of_eq_of_le (QF_cg (hY c hc) fun _ _ => rfl).symm ((hA c hc fun i => y (ix c i)).trans_eq ?_)
  --> ⊢ (2 * ∑ a ∈ range (nb c), (∑ b ∈ range (nb c), A c a b * y (ix c b)) * y (ix c a) - QF (nb c) (Rb c) fun a => ∑ b ∈ range (nb c), A c a b * y (ix c b)) = …
  congr 1
  --> ⊢ 2 * ∑ a ∈ range (nb c), (∑ b ∈ range (nb c), A c a b * y (ix c b)) * y (ix c a) = 2 * ∑ j ∈ range (nb c), (∑ b ∈ range N, (fun a b => if bk a = bk b then A (bk a) (ps a) (ps b) else 0) (ix c j) b * y b) * y (ix c j)
  · congr 1; /-> ⊢ ∑ a ∈ range (nb c), (∑ b ∈ range (nb c), A c a b * y (ix c b)) * y (ix c a) = ∑ j ∈ range (nb c), (∑ b ∈ range N, (fun a b => if bk a = bk b then A (bk a) (ps a) (ps b) else 0) (ix c j) b * y b) * y (ix c j) -/ exact sum_cg fun i hi => by rw [z i hi]
  --> ⊢ (QF (nb c) (Rb c) …) = …
  · refine QF_cg (fun i hi j hj => ?_) fun i hi => (z i hi).symm
    --> i : ℕ;  hi : i < nb c;  j : ℕ;  hj : j < nb c
    --> ⊢ Rb c i j = R (ix c i) (ix c j) + if ix c i = ix c j then ↑N * d else 0
    have : ix c i = ix c j ↔ i = j := ⟨fun k => by rw [← (E i hi).2.2, k, (E j hj).2.2], congrArg _⟩
    simp only [this, hR c hc i hi j hj]

abbrev M4 := ℕ → ℕ → ℕ → ℕ → ℝ
def S2 (M : ℕ) (f : ℕ → ℕ → ℝ) : ℝ := ∑ p ∈ range M, ∑ q ∈ range M, f p q
def S4 (M : ℕ) (f : M4) : ℝ := S2 M fun p q => S2 M (f p q)
section
variable {M n : ℕ}
lemma S2_sw (f) : S2 M f = S2 M fun p q => f q p := sum_comm
lemma S2_cg {f g : ℕ → ℕ → ℝ} (h : ∀ p < M, ∀ q < M, f p q = g p q) : S2 M f = S2 M g := sum_cg fun p hp => sum_cg (h p hp)
lemma S4_cg {f g : M4} (h : ∀ p q r s, f p q r s = g p q r s) : S4 M f = S4 M g := by congr; funext p q r s; /-> p q r s : ℕ  ⊢ f p q r s = g p q r s -/ exact h ..
lemma S2_add (f g : ℕ → ℕ → ℝ) : S2 M (fun p q => f p q + g p q) = S2 M f + S2 M g := by simp only [S2, sum_add_distrib]
lemma S2_mul (c : ℝ) (f : ℕ → ℕ → ℝ) : S2 M f * c = S2 M fun p q => f p q * c := by simp only [S2, sum_mul]
lemma S4_add (f g : M4) : S4 M (fun p q r s => f p q r s + g p q r s) = S4 M f + S4 M g := by simp only [S4, S2, sum_add_distrib]
lemma S4_mul (c : ℝ) (f : M4) : S4 M (fun p q r s => c * f p q r s) = c * S4 M f := by simp only [S4, S2, mul_sum]
lemma S4_sum (K : ℕ) (f : ℕ → M4) : S4 M (fun p q r s => ∑ k ∈ range K, f k p q r s) = ∑ k ∈ range K, S4 M (f k) := by
  induction K with
  --> ⊢ (S4 M fun p q r s => ∑ k ∈ range 0, f k p q r s) = ∑ k ∈ range 0, S4 M (f k)
  | zero => simp [S4, S2]
  --> h : (S4 M fun p q r s => ∑ k ∈ range K, f k p q r s) = ∑ k ∈ range K, S4 M (f k)
  --> ⊢ (S4 M fun p q r s => ∑ k ∈ range (K + 1), f k p q r s) = ∑ k ∈ range (K + 1), S4 M (f k)
  | succ K h => simp only [sum_range_succ, S4_add, h]
lemma sw12 (f) : S4 M f = S4 M fun p q r s => f q p r s := by unfold S4 S2; exact Finset.sum_comm
lemma sw23 (f) : S4 M f = S4 M fun p q r s => f p r q s := sum_cg fun _ _ => sum_comm
lemma sw34 (f) : S4 M f = S4 M fun p q r s => f p q s r := S2_cg fun _ _ _ _ => sum_comm
lemma swp4 (f) : S4 M f = S4 M fun p q r s => f r s p q := by rw [sw23, sw12, sw34, sw23]
def PSD4 (M : ℕ) (G : M4) : Prop := ∀ x : ℕ → ℕ → ℝ, 0 ≤ S4 M fun p q r s => x p q * x r s * G p q r s
lemma fb_S4 (x : ℕ → ℕ → ℝ) (v : ℕ → ℕ → FV n) : fb (∑ p ∈ range M, ∑ q ∈ range M, x p q • v p q) (∑ p ∈ range M, ∑ q ∈ range M, x p q • v p q) = S4 M fun p q r s => x p q * x r s * fb (v p q) (v r s) := by
  rw [swp4]
  --> ⊢ … = S4 M fun p q r s => x r s * x p q * (fb (v r s)) (v p q)
  simp only [map_sum, map_smul, LinearMap.sum_apply, LinearMap.smul_apply, smul_eq_mul, mul_sum]
  --> ⊢ ∑ x_1 ∈ range M, ∑ x_2 ∈ range M, ∑ x_3 ∈ range M, ∑ i ∈ range M, x x_1 x_2 * (x x_3 i * (fb (v x_3 i)) (v x_1 x_2)) = …
  exact S4_cg (M := M) fun p q r s => by ring
lemma psd4_fb (v : ℕ → ℕ → FV n) : PSD4 M fun p q r s => fb (v p q) (v r s) := fun x => by rw [← fb_S4]; /-> ⊢ 0 ≤ (fb (∑ p ∈ range M, ∑ q ∈ range M, x p q • v p q)) (∑ p ∈ range M, ∑ q ∈ range M, x p q • v p q) -/ apply fb_nn
lemma PSD4.add {G H} (g : PSD4 M G) (h : PSD4 M H) : PSD4 M fun p q r s => G p q r s + H p q r s := fun x => by
  --> ⊢ 0 ≤ S4 M fun p q r s => x p q * x r s * (fun p q r s => G p q r s + H p q r s) p q r s
  simp only [mul_add, S4_add]; /-> ⊢ 0 ≤ (S4 M fun p q r s => x p q * x r s * G p q r s) + S4 M fun p q r s => x p q * x r s * H p q r s -/ exact add_nonneg (g x) (h x)
lemma PSD4.cg {G H : M4} (g : PSD4 M G) (c : ℝ) (hc : 0 ≤ c) (h : ∀ p q r s, H p q r s = c * G p q r s) : PSD4 M H := fun x => by
  --> ⊢ 0 ≤ S4 M fun p q r s => x p q * x r s * H p q r s
  refine (mul_nonneg hc (g x)).trans_eq ?_
  --> ⊢ (c * S4 M fun p q r s => x p q * x r s * G p q r s) = S4 M fun p q r s => x p q * x r s * H p q r s
  rw [← S4_mul]; /-> ⊢ (S4 M fun p q r s => c * (x p q * x r s * G p q r s)) = S4 M fun p q r s => x p q * x r s * H p q r s -/ exact S4_cg fun p q r s => by rw [h]; /-> p q r s : ℕ  ⊢ c * (x p q * x r s * G p q r s) = x p q * x r s * (c * G p q r s) -/ ring
def MG (cl rk : ℕ → ℕ → ℕ) (c : ℕ → ℕ → ℕ → ℝ) : M4 := fun p q r s => if cl p q = cl r s then ∑ k ∈ range (min (rk p q) (rk r s)), c p q k * c r s k else 0
lemma MG_sy (cl rk c p q r s) : MG cl rk c p q r s = MG cl rk c r s p q := by simp only [MG, eq_comm, min_comm, mul_comm]
lemma bnd2 (M : ℕ) (f : ℕ → ℕ → ℕ) : ∃ B, ∀ p < M, ∀ q < M, f p q < B :=
  ⟨(range M ×ˢ range M).sup (fun a => f a.1 a.2) + 1, fun p hp q hq => Nat.lt_succ_of_le (le_sup (f := fun a : ℕ × ℕ => f a.1 a.2) (b := (p, q)) (by simp [hp, hq]))⟩
lemma PSD4.mg {G} (g : PSD4 M G) (cl rk c) : 0 ≤ S4 M fun p q r s => MG cl rk c p q r s * G p q r s := by
  obtain ⟨B, hB⟩ := bnd2 M cl
  --> B : ℕ;  hB : ∀ p < M, ∀ q < M, cl p q < B
  obtain ⟨K, hK⟩ := bnd2 M rk
  --> K : ℕ;  hK : ∀ p < M, ∀ q < M, rk p q < K
  refine (sum_nonneg (s := range K) fun k _ => sum_nonneg (s := range B) fun b _ => g fun p q => if cl p q = b then (if k < rk p q then c p q k else 0) else 0).trans_eq ?_
  --> ⊢ (∑ i ∈ range K, ∑ i_1 ∈ range B, S4 M fun p q r s => ((if cl p q = i_1 then if i < rk p q then c p q i else 0 else 0) * if cl r s = i_1 then if i < rk r s then c r s i else 0 else 0) * G p q r s) = …
  simp only [← S4_sum, ← sum_mul]
  --> ⊢ (S4 M fun p q r s => (∑ i ∈ range K, ∑ i_1 ∈ range B, … * …) * G p q r s) = …
  refine S2_cg fun p hp q hq => S2_cg fun r hr s hs => ?_
  --> p : ℕ;  hp : p < M;  q : ℕ;  hq : q < M;  r : ℕ;  hr : r < M;  s : ℕ;  hs : s < M
  --> ⊢ (fun p q r s => …) p q r s = (fun p q r s => MG cl rk c p q r s * G p q r s) p q r s
  beta_reduce; congr 1
  --> ⊢ … = MG cl rk c p q r s
  have e (x y : ℝ) : ∑ b ∈ range B, (if cl p q = b then x else 0) * (if cl r s = b then y else 0) = if cl p q = cl r s then x * y else 0 := by simp [hB r hr s hs]
  simp only [e, MG]
  --> ⊢ (∑ x ∈ range K, if cl p q = cl r s then (if x < rk p q then c p q x else 0) * if x < rk r s then c r s x else 0 else 0) = if cl p q = cl r s then ∑ k ∈ range (min (rk p q) (rk r s)), c p q k * c r s k else 0
  by_cases h : cl p q = cl r s
  --> h : cl p q = cl r s
  · simp only [h, if_true, ite_zero_mul_ite_zero, ← sum_filter]
    --> ⊢ ∑ a ∈ range K with a < rk p q ∧ a < rk r s, c p q a * c r s a = …
    congr 1; ext k; have := hK p hp q hq; simp only [mem_filter, mem_range]; /-> k : ℕ;  this : rk p q < K  ⊢ k < K ∧ k < rk p q ∧ k < rk r s ↔ k < min (rk p q) (rk r s) -/ omega
  --> h : ¬cl p q = cl r s
  · simp [h]

variable (ph : ℕ → SS) (u : FV (n + 2))
def D1 (p q : ℕ) : ℝ := ∑ s, fb (an s (ph p) u) (an s (ph q) u)
def D2 (p q r s : ℕ) : ℝ := ∑ a, ∑ b, fb (an b (ph q) (an a (ph p) u)) (an b (ph s) (an a (ph r) u))
lemma D1_sy (p q) : D1 ph u p q = D1 ph u q p := sum_congr rfl fun _ _ => fb_comm ..
lemma D2_sw (p q r s) : D2 ph u p q r s = D2 ph u q p s r := by
  unfold D2; rw [sum_comm]
  --> ⊢ ∑ y, ∑ x, (fb (((an y) (ph q)) (((an x) (ph p)) u))) (((an y) (ph s)) (((an x) (ph r)) u)) = ∑ a, ∑ b, (fb (((an b) (ph p)) (((an a) (ph q)) u))) (((an b) (ph r)) (((an a) (ph s)) u))
  refine sum_congr rfl fun a _ => sum_congr rfl fun b _ => ?_
  --> a : Bool;  x✝¹ : a ∈ univ;  b : Bool;  x✝ : b ∈ univ
  --> ⊢ (fb (((an a) (ph q)) (((an b) (ph p)) u))) (((an a) (ph s)) (((an b) (ph r)) u)) = …
  rw [an_an _ _ (ph q) (ph p), an_an _ _ (ph s) (ph r)]; /-> ⊢ (fb (-((an b) (ph p)) (((an a) (ph q)) u))) (-((an b) (ph r)) (((an a) (ph s)) u)) = … -/ simp
lemma Gs_eq (p q r s) : fb (Eop (ph p) (ph q) u) (Eop (ph r) (ph s) u) = ip (ph p) (ph r) * D1 ph u q s + D2 ph u q r p s := by
  simp only [Eop, Fintype.sum_bool, map_add, LinearMap.add_apply, fb_cr_cr, D1, D2, an_an _ _ (ph p) (ph s), map_neg]
  simp; ring
lemma Gt_psd : PSD4 M fun p q r s => ip (ph p) (ph r) * D1 ph u q s + (-2 / 3 * D2 ph u q r s p + -1 / 3 * D2 ph u q r p s) := by
  let X a b p q := cr a (ph p) (an b (ph q) u)
  have h := (psd4_fb (M := M) (X true false)).add (psd4_fb (X false true))
  --> h : PSD4 M fun p q r s => (fb (X true false p q)) (X true false r s) + (fb (X false true p q)) (X false true r s)
  refine ((psd4_fb fun p q => X true true p q - X false false p q).add (h.add h)).cg (1 / 3) (by norm_num) fun p q r s => ?_
  --> p q r s : ℕ
  --> ⊢ … = 1 / 3 * ((fb (X true true p q - X false false p q)) (X true true r s - X false false r s) + ((fb (X true false p q)) (X true false r s) + (fb (X false true p q)) (X false true r s) + ((fb (X true false p q)) (X true false r s) + (fb (X false true p q)) (X false true r s))))
  simp only [X, Fintype.sum_bool, map_sub, LinearMap.sub_apply, fb_cr_cr, D1, D2, an_an _ _ (ph p) (ph s), map_neg]
  simp; ring
def H1 (p q : ℕ) : ℝ := ip (ph p) (ph q) * fb u u - D1 ph u p q
lemma Q_psd : PSD4 M fun p q r s => D2 ph u p q r s + (2 * ip (ph p) (ph r) * H1 ph u q s + 2 * ip (ph q) (ph s) * H1 ph u p r + -ip (ph p) (ph s) * H1 ph u q r + -ip (ph q) (ph r) * H1 ph u p s) := by
  have h a b := psd4_fb (M := M) fun p q => cr a (ph p) (cr b (ph q) u)
  --> h : ∀ (a b : Bool), PSD4 M fun p q r s => (fb (cr a (ph p) (cr b (ph q) u))) (cr a (ph r) (cr b (ph s) u))
  refine (((h true true).add (h true false)).add ((h false true).add (h false false))).cg 1 zero_le_one fun p q r s => ?_
  --> p q r s : ℕ
  --> ⊢ … = 1 * ((fb (cr true (ph p) (cr true (ph q) u))) (cr true (ph r) (cr true (ph s) u)) + (fb (cr true (ph p) (cr false (ph q) u))) (cr true (ph r) (cr false (ph s) u)) + ((fb (cr false (ph p) (cr true (ph q) u))) (cr false (ph r) (cr true (ph s) u)) + (fb (cr false (ph p) (cr false (ph q) u))) (cr false (ph r) (cr false (ph s) u))))
  simp only [fb_cr_cr, an_cr, map_sub, LinearMap.sub_apply, map_smul, LinearMap.smul_apply]
  simp only [fb_cr, fb_cr', H1, D1, D2, Fintype.sum_bool, ip_comm (ph r) (ph q), fb_comm (an _ (ph s) _), fb_comm (an _ (ph r) _)]
  simp; ring
lemma h_eq (p q) : ∑ s, fb (cr s (ph p) u) (cr s (ph q) u) = 2 * ip (ph p) (ph q) * fb u u - D1 ph u p q := by
  rw [D1_sy]; simp only [fb_cr_cr, D1, Fintype.sum_bool]; simp; /-> ⊢ (ip (ph p)) (ph q) * (fb u) u - (fb (((an true) (ph q)) u)) (((an true) (ph p)) u) + ((ip (ph p)) (ph q) * (fb u) u - (fb (((an false) (ph q)) u)) (((an false) (ph p)) u)) = 2 * (ip (ph p)) (ph q) * (fb u) u - ((fb (((an true) (ph q)) u)) (((an true) (ph p)) u) + (fb (((an false) (ph q)) u)) (((an false) (ph p)) u)) -/ ring
lemma GQ_S2 (m : ℕ → ℕ → ℝ) (v : Bool → ℕ → FV n) : ∑ s, GQ M m (v s) = S2 M fun p q => m p q * ∑ s, fb (v s p) (v s q) := by
  simp only [Fintype.sum_bool, mul_add, S2_add]; /-> ⊢ GQ M m (v true) + GQ M m (v false) = (S2 M fun p q => m p q * (fb (v true p)) (v true q)) + S2 M fun p q => m p q * (fb (v false p)) (v false q) -/ rfl

def sgn2 (p q : ℕ) : ℝ := if p ≤ q then 1 else -1
def wt2 (p q : ℕ) : ℝ := if p = q then 1 / 4 else 1 / 2
def bk2 (cl : ℕ → ℕ → ℕ) (p q : ℕ) : ℕ := 2 * cl p q + if p ≤ q then 0 else 1
def T4 (Y1 Yt Yq : M4) (e : ℝ) : M4 := fun p q r s => Y1 r p q s - (1 + 2 * e) / 3 * Yt r p q s + Yq p q r s
def Y4 (Y1 Yt Yq : M4) : M4 := fun p q r s => 2 * wt2 p q * wt2 r s * (T4 Y1 Yt Yq (sgn2 p q) p q r s + T4 Y1 Yt Yq (sgn2 p q) q p s r + sgn2 p q * (T4 Y1 Yt Yq (sgn2 p q) q p r s + T4 Y1 Yt Yq (sgn2 p q) p q s r))
def V0 (p q : ℕ) : PS := ph p ⊗ₜ ph q + sgn2 p q • ph q ⊗ₜ ph p
def JJ (f : ℕ → ℕ → ℝ) (p q : ℕ) : ℝ := f p q + sgn2 p q * f q p
lemma bk2_eq {cl p q r s} : bk2 cl p q = bk2 cl r s ↔ cl p q = cl r s ∧ sgn2 p q = sgn2 r s := by
  unfold bk2 sgn2; /-> ⊢ ((2 * cl p q + if p ≤ q then 0 else 1) = 2 * cl r s + if r ≤ s then 0 else 1) ↔ cl p q = cl r s ∧ (if p ≤ q then 1 else -1) = if r ≤ s then 1 else -1 -/ split_ifs <;> norm_num <;> omega
lemma sgn2_or (p q) : sgn2 p q = 1 ∨ sgn2 p q = -1 := by unfold sgn2; /-> ⊢ (if p ≤ q then 1 else -1) = 1 ∨ (if p ≤ q then 1 else -1) = -1 -/ split_ifs <;> simp
lemma Y4_sy {Y1 Yt Yq : M4} (a : ∀ p q r s, Y1 p q r s = Y1 r s p q) (b : ∀ p q r s, Yt p q r s = Yt r s p q) (c : ∀ p q r s, Yq p q r s = Yq r s p q) {cl p q r s} (h : bk2 cl p q = bk2 cl r s) : Y4 Y1 Yt Yq p q r s = Y4 Y1 Yt Yq r s p q := by
  simp only [Y4, T4, (bk2_eq.1 h).2, a p, a q, b p, b q, c p, c q]; ring
lemma JJ_sum (f x : ℕ → ℕ → ℝ) : S2 M (fun p q => f p q * x p q) = S2 M fun p q => wt2 p q * JJ f p q * JJ x p q := by
  have k (F : ℕ → ℕ → ℝ) : S2 M F = S2 M (fun p q => F p q + F q p) / 2 := by rw [S2_add, ← S2_sw F]; /-> ⊢ S2 M F = (S2 M F + S2 M F) / 2 -/ ring
  rw [k, k fun p q => wt2 p q * _ * _]
  --> ⊢ (S2 M fun p q => f p q * x p q + f q p * x q p) / 2 = (S2 M fun p q => wt2 p q * JJ f p q * JJ x p q + wt2 q p * JJ f q p * JJ x q p) / 2
  congr 1
  --> ⊢ (S2 M fun p q => f p q * x p q + f q p * x q p) = S2 M fun p q => wt2 p q * JJ f p q * JJ x p q + wt2 q p * JJ f q p * JJ x q p
  refine S2_cg fun p _ q _ => ?_
  --> p : ℕ;  x✝¹ : p < M;  q : ℕ;  x✝ : q < M
  --> ⊢ f p q * x p q + f q p * x q p = wt2 p q * JJ f p q * JJ x p q + wt2 q p * JJ f q p * JJ x q p
  rcases lt_trichotomy p q with h | rfl | h
  --> h : p < q
  · simp [wt2, JJ, sgn2, h.ne, h.ne', h.le, h.not_ge]; /-> ⊢ f p q * x p q + f q p * x q p = 2⁻¹ * (f p q + f q p) * (x p q + x q p) + 2⁻¹ * (f q p + -f p q) * (x q p + -x p q) -/ ring
  --> ⊢ f p p * x p p + f p p * x p p = wt2 p p * JJ f p p * JJ x p p + wt2 p p * JJ f p p * JJ x p p
  · simp [wt2, JJ, sgn2]; /-> ⊢ f p p * x p p + f p p * x p p = 4⁻¹ * (f p p + f p p) * (x p p + x p p) + 4⁻¹ * (f p p + f p p) * (x p p + x p p) -/ ring
  --> h : q < p
  · simp [wt2, JJ, sgn2, h.ne, h.ne', h.le, h.not_ge]; /-> ⊢ f p q * x p q + f q p * x q p = 2⁻¹ * (f p q + -f q p) * (x p q + -x q p) + 2⁻¹ * (f q p + f p q) * (x q p + x p q) -/ ring
lemma JJ_sum4 (f x : M4) : S4 M (fun p q r s => f p q r s * x p q r s) = S4 M fun p q r s => wt2 p q * JJ (fun p q => wt2 r s * JJ (f p q) r s) p q * JJ (fun p q => JJ (x p q) r s) p q := by
  refine Eq.trans (b := S4 M fun p q r s => wt2 r s * JJ (f p q) r s * JJ (x p q) r s) (S2_cg fun _ _ _ _ => JJ_sum ..) ?_
  --> ⊢ (S4 M fun p q r s => wt2 r s * JJ (f p q) r s * JJ (x p q) r s) = …
  rw [swp4]; symm; rw [swp4]; symm
  --> ⊢ (S4 M fun p q r s => wt2 p q * JJ (f r s) p q * JJ (x r s) p q) = S4 M fun p q r s => wt2 r s * JJ (fun p_1 q_1 => wt2 p q * JJ (f p_1 q_1) p q) r s * JJ (fun p_1 q_1 => JJ (x p_1 q_1) p q) r s
  exact S2_cg fun _ _ _ _ => JJ_sum ..
def ClOK (cl : ℕ → ℕ → ℕ) : Prop := (∀ p q, cl p q = cl q p) ∧ ∀ p q r s, cl r p = cl q s → cl p q = cl r s
def Msk (cl : ℕ → ℕ → ℕ) (Y : M4) : Prop := ∀ p q r s, cl p q ≠ cl r s → Y p q r s = 0
lemma two_eq {cl Y1 Yt Yq} (hc : ClOK cl) (m1 : Msk cl Y1) (m2 : Msk cl Yt) (m3 : Msk cl Yq) :
    1 / 2 * ∑ s, ∑ t, GQ (M * M) (fun a b => if bk2 cl (a / M) (a % M) = bk2 cl (b / M) (b % M) then Y4 Y1 Yt Yq (a / M) (a % M) (b / M) (b % M) else 0) (fun a => an2 s t u (V0 ph (a / M) (a % M))) =
    S4 M fun p q r s => (Y1 r p q s + -1 / 3 * Yt r p q s + -2 / 3 * Yt s p q r + Yq p q r s) * D2 ph u p q r s := by
  have fl (Y : M4) (v : ℕ → ℕ → FV n) : GQ (M * M) (fun a b => Y (a / M) (a % M) (b / M) (b % M)) (fun a => v (a / M) (a % M)) = S4 M fun p q r s => Y p q r s * fb (v p q) (v r s) := by
    unfold S4 S2; rw [← sum_dm]; /-> ⊢ … = ∑ i ∈ range (M * M), ∑ p ∈ range M, ∑ q ∈ range M, (fun p q r s => Y p q r s * (fb (v p q)) (v r s)) (i / M) (i % M) p q -/ exact sum_cg fun a _ => by rw [← sum_dm]
  have fl2 s t := fl (fun p q r s => if bk2 cl p q = bk2 cl r s then Y4 Y1 Yt Yq p q r s else 0) fun p q => an2 s t u (V0 ph p q)
  --> fl2 : ∀ (s t : Bool), (GQ (M * M) (fun a b => if bk2 cl (a / M) (a % M) = bk2 cl (b / M) (b % M) then Y4 Y1 Yt Yq (a / M) (a % M) (b / M) (b % M) else 0) fun a => (an2 s t u) (V0 ph (a / M) (a % M))) = S4 M fun p q r s_1 => (if bk2 cl p q = bk2 cl r s_1 then Y4 Y1 Yt Yq p q r s_1 else 0) * (fb ((an2 s t u) (V0 ph p q))) ((an2 s t u) (V0 ph r s_1))
  simp only [fl2, Fintype.sum_bool, ← S4_add, ← S4_mul]
  symm; rw [JJ_sum4]
  refine S4_cg fun p q r s => ?_
  --> p q r s : ℕ  ⊢ (long)
  have e : ∑ a, ∑ b, fb (an2 a b u (V0 ph p q)) (an2 a b u (V0 ph r s)) = JJ (fun p q => JJ (D2 ph u p q) r s) p q := by
    simp only [V0, JJ, D2, map_add, map_smul, an2_t, Fintype.sum_bool, LinearMap.add_apply, LinearMap.smul_apply, smul_eq_mul]; ring
  simp only [Fintype.sum_bool] at e
  --> e : (fb ((an2 true true u) (V0 ph p q))) ((an2 true true u) (V0 ph r s)) + (fb ((an2 true false u) (V0 ph p q))) ((an2 true false u) (V0 ph r s)) + ((fb ((an2 false true u) (V0 ph p q))) ((an2 false true u) (V0 ph r s)) + (fb ((an2 false false u) (V0 ph p q))) ((an2 false false u) (V0 ph r s))) = …
  --> ⊢ (long)
  simp only [← mul_add, e, bk2_eq]
  --> ⊢ wt2 p q * JJ (fun p q => wt2 r s * JJ (fun r s => … + Yq p q r s) r s) p q * JJ (fun p q => JJ (D2 ph u p q) r s) p q = 1 / 2 * ((if cl p q = cl r s ∧ sgn2 p q = sgn2 r s then Y4 Y1 Yt Yq p q r s else 0) * JJ (fun p q => JJ (D2 ph u p q) r s) p q)
  by_cases h : cl p q = cl r s
  --> h : cl p q = cl r s
  · simp only [h, true_and, JJ, Y4, T4, D2_sw ph u q p]
    rcases sgn2_or p q with a | a <;> rcases sgn2_or r s with b | b <;> rw [a, b]
    --> a : sgn2 p q = 1;  b : sgn2 r s = 1  ⊢ (long)
    · rw [if_pos rfl]; ring
    --> a : sgn2 p q = 1;  b : sgn2 r s = -1  ⊢ (long)
    · ring
    --> a : sgn2 p q = -1;  b : sgn2 r s = 1  ⊢ (long)
    · ring
    --> a : sgn2 p q = -1;  b : sgn2 r s = -1  ⊢ (long)
    · rw [if_pos rfl]; ring
  --> h : ¬cl p q = cl r s
  · have z p q r s (h : cl p q ≠ cl r s) : Y1 r p q s + -1 / 3 * Yt r p q s + -2 / 3 * Yt s p q r + Yq p q r s = 0 := by
      rw [m3 _ _ _ _ h, m1 _ _ _ _ (mt (hc.2 _ _ _ _) h), m2 _ _ _ _ (mt (hc.2 _ _ _ _) h), m2 s p q r (mt (hc.2 _ _ _ _) (by rwa [hc.1 s]))]; /-> ⊢ 0 + -1 / 3 * 0 + -2 / 3 * 0 + 0 = 0 -/ simp
    simp only [h, false_and, if_false, JJ]
    rw [z p q r s h, z p q s r (by rwa [hc.1 s]), z q p r s (by rwa [hc.1 q]), z q p s r (by rwa [hc.1 s, hc.1 q])]; /-> ⊢ wt2 p q * (wt2 r s * (0 + sgn2 r s * 0) + sgn2 p q * (wt2 r s * (0 + sgn2 r s * 0))) * (D2 ph u p q r s + sgn2 r s * D2 ph u p q s r + sgn2 p q * (D2 ph u q p r s + sgn2 r s * D2 ph u q p s r)) = 1 / 2 * (0 * (D2 ph u p q r s + sgn2 r s * D2 ph u p q s r + sgn2 p q * (D2 ph u q p r s + sgn2 r s * D2 ph u q p s r))) -/ simp

def Ct (M : ℕ) (cl : ℕ → ℕ → ℕ) (S : ℕ → ℕ → ℝ) (Y : ℕ → ℕ → ℝ) : ℝ := ∑ p ∈ range M, ∑ r ∈ range M, if cl p r = 0 then S p r * Y p r else 0
lemma sdp_ineq {cl} (hc : ClOK cl) {S ky d K1 Kq Kd Yh : ℕ → ℕ → ℝ} {rk : ℕ → ℕ → ℕ → ℕ} {c : ℕ → ℕ → ℕ → ℕ → ℝ} {Y : ℕ → M4} {Y1 : M4} {F} {g : ℕ → ℕ → ℕ → ℝ} {gc : ℕ → ℕ}
    (hg : ∀ k p q, cl p q ≠ gc k → g k p q = 0)
    (hS : ∀ p < M, ∀ q < M, ip (ph p) (ph q) = if cl p q = 0 then S p q else 0)
    (hY : ∀ t, Y t = MG cl (rk t) (c t))
    (h1 : ∀ p q r s, Y1 p q r s = if cl p q = cl r s then Y 0 p q r s + (∑ k ∈ range F, g k p q * g k r s) / 2 else 0)
    (k1 : ∀ q s, K1 q s = Ct M cl S fun p r => Y1 p q r s + Y 1 p q r s)
    (kq : ∀ q s, Kq q s = Ct M cl S fun p r => 2 * (Y 2 p q r s + Y 2 q p s r) - Y 2 p q s r - Y 2 q p r s)
    (kd : ∀ q s, Kd q s = Ct M cl d fun p r => Y 0 q s p r)
    (yh : ∀ y, 0 ≤ QF M Yh y) (ps : ∀ y, 0 ≤ QF M (fun p q => ky p q - K1 p q + 2 * Kd p q + Kq p q + Yh p q) y) :
    -(Ct M cl d Kd + Ct M cl S fun p q => Kq p q + 2 * Yh p q) * fb u u ≤ ∑ s, GQ M ky (fun p => an s (ph p) u) - 1 / 2 * ∑ k ∈ range F, fb (Gop M (g k) ph u) (Gop M (g k) ph u) +
    1 / 2 * ∑ s, ∑ t, GQ (M * M) (fun a b => if bk2 cl (a / M) (a % M) = bk2 cl (b / M) (b % M) then Y4 Y1 (Y 1) (Y 2) (a / M) (a % M) (b / M) (b % M) else 0) (fun a => an2 s t u (V0 ph (a / M) (a % M))) := by
  have ms t : Msk cl (Y t) := fun p q r s h => by rw [hY]; /-> t p q r s : ℕ;  h : cl p q ≠ cl r s  ⊢ MG cl (rk t) (c t) p q r s = 0 -/ exact if_neg h
  rw [two_eq ph u hc (fun p q r s h => by rw [h1, if_neg h]) (ms 1) (ms 2), GQ_S2]
  --> ⊢ … ≤ (S2 M fun p q => ky p q * ∑ s, (fb (((an s) (ph p)) u)) (((an s) (ph q)) u)) - … + S4 M fun p q r s => (Y1 r p q s + -1 / 3 * Y 1 r p q s + -2 / 3 * Y 1 s p q r + Y 2 p q r s) * D2 ph u p q r s
  have ct X : Ct M cl S X = S2 M fun p r => ip (ph p) (ph r) * X p r := S2_cg fun p hp q hq => by rw [hS p hp q hq]; /-> X : ℕ → ℕ → ℝ;  p : ℕ;  hp : p < M;  q : ℕ;  hq : q < M  ⊢ (if cl p q = 0 then S p q * X p q else 0) = (if cl p q = 0 then S p q else 0) * X p q -/ simp
  obtain ⟨e, cd⟩ : ∃ e : ℕ → ℕ → ℝ, ∀ X, Ct M cl d X = S2 M fun p r => e p r * X p r := ⟨fun p q => if cl p q = 0 then d p q else 0, fun X => S2_cg fun p hp q hq => by simp⟩
  have c4 (X : M4) (x : ℕ → ℕ → ℝ) : S2 M (fun q s => Ct M cl S (fun p r => X p q r s) * x q s) = S4 M fun p q r s => X p q r s * (ip (ph p) (ph r) * x q s) := by
    simp only [ct, S2_mul]; rw [sw12, sw34, sw23]; /-> ⊢ (S2 M fun q s => S2 M fun p q_1 => (ip (ph p)) (ph q_1) * X p q q_1 s * x q s) = S4 M fun p q r s => X r p s q * ((ip (ph r)) (ph s) * x p q) -/ exact S4_cg (M := M) fun p q r s => by ring
  have y1 p q r s : Y1 p q r s = Y 0 p q r s + 1 / 2 * ∑ k ∈ range F, g k p q * g k r s := by
    rw [h1]; split_ifs with h
    --> h : cl p q = cl r s
    --> ⊢ Y 0 p q r s + (∑ k ∈ range F, g k p q * g k r s) / 2 = Y 0 p q r s + 1 / 2 * ∑ k ∈ range F, g k p q * g k r s
    · ring
    --> h : ¬cl p q = cl r s  ⊢ 0 = Y 0 p q r s + 1 / 2 * ∑ k ∈ range F, g k p q * g k r s
    · rw [ms 0 _ _ _ _ h, sum_eq_zero]; /-> ⊢ 0 = 0 + 1 / 2 * 0 -/ simp
      --> ⊢ ∀ x ∈ range F, g x p q * g x r s = 0
      intro k _
      --> k : ℕ;  a✝ : k ∈ range F  ⊢ g k p q * g k r s = 0
      by_cases a : cl p q = gc k
      --> a : cl p q = gc k
      · rw [hg k r s (by omega), mul_zero]
      --> a : ¬cl p q = gc k
      · rw [hg k p q a, zero_mul]
  have a0 : S4 M (fun p q r s => Y1 p q r s * (ip (ph p) (ph r) * D1 ph u q s)) + S4 M (fun p q r s => Y1 p q r s * D2 ph u q r p s) = S4 M (fun p q r s => Y 0 p q r s * fb (Eop (ph p) (ph q) u) (Eop (ph r) (ph s) u)) + 1 / 2 * ∑ k ∈ range F, fb (Gop M (g k) ph u) (Gop M (g k) ph u) := by
    simp only [Gop, fb_S4, ← S4_sum, ← S4_mul, ← S4_add, ← sum_mul, Gs_eq, y1]; /-> ⊢ (S4 M fun p q r s => (Y 0 p q r s + 1 / 2 * ∑ k ∈ range F, g k p q * g k r s) * ((ip (ph p)) (ph r) * D1 ph u q s) + (Y 0 p q r s + 1 / 2 * ∑ k ∈ range F, g k p q * g k r s) * D2 ph u q r p s) = S4 M fun p q r s => Y 0 p q r s * ((ip (ph p)) (ph r) * D1 ph u q s + D2 ph u q r p s) + 1 / 2 * ((∑ i ∈ range F, g i p q * g i r s) * ((ip (ph p)) (ph r) * D1 ph u q s + D2 ph u q r p s)) -/ exact S4_cg fun p q r s => by ring
  have a1 : 0 ≤ S4 M (fun p q r s => Y 0 p q r s * fb (Eop (ph p) (ph q) u) (Eop (ph r) (ph s) u)) + -1 * S2 M (fun p q => Kd p q * D1 ph u p q) + -1 * S4 M (fun p q r s => e p q * Y 0 r s p q * D1 ph u r s) + Ct M cl d Kd * fb u u := by
    refine ((psd4_fb (M := M) fun p q => Eop (ph p) (ph q) u - e p q • u).mg cl (rk 0) (c 0)).trans_eq ?_
    --> ⊢ (S4 M fun p q r s => MG cl (rk 0) (c 0) p q r s * (fb (Eop (ph p) (ph q) u - e p q • u)) (Eop (ph r) (ph s) u - e r s • u)) = …
    have b1 : S2 M (fun p q => Kd p q * D1 ph u p q) = S4 M fun p q r s => e r s * Y 0 p q r s * D1 ph u p q := by simp only [kd, cd, S2_mul]; /-> ⊢ (S2 M fun p q => S2 M fun p_1 q_1 => e p_1 q_1 * Y 0 p q p_1 q_1 * D1 ph u p q) = … -/ rfl
    have b2 : Ct M cl d Kd * fb u u = S4 M fun p q r s => e r s * Y 0 p q r s * (e p q * fb u u) := by
      rw [cd, S2_mul]; /-> ⊢ (S2 M fun p q => e p q * Kd p q * (fb u) u) = S4 M fun p q r s => e r s * Y 0 p q r s * (e p q * (fb u) u) -/ exact S2_cg fun p _ q _ => by rw [← S2_mul, kd, cd]; /-> p : ℕ;  x✝¹ : p < M;  q : ℕ;  x✝ : q < M  ⊢ (e p q * S2 M fun p_1 r => e p_1 r * Y 0 p q p_1 r) * (fb u) u = (S2 M fun r s => e r s * Y 0 p q r s) * (e p q * (fb u) u) -/ ring
    have b3 p q : fb u (Eop (ph p) (ph q) u) = D1 ph u p q := by simp only [Eop, map_sum, fb_cr', D1]
    simp only [b1, b2, ← S4_mul, ← S4_add]
    --> ⊢ … = S4 M fun p q r s => … + -1 * (e r s * Y 0 p q r s * D1 ph u p q) + -1 * (e p q * Y 0 r s p q * D1 ph u r s) + e r s * Y 0 p q r s * (e p q * (fb u) u)
    refine S4_cg fun p q r s => ?_
    --> p q r s : ℕ
    --> ⊢ MG cl (rk 0) (c 0) p q r s * (fb (Eop (ph p) (ph q) u - e p q • u)) (Eop (ph r) (ph s) u - e r s • u) = Y 0 p q r s * (fb (Eop (ph p) (ph q) u)) (Eop (ph r) (ph s) u) + -1 * (e r s * Y 0 p q r s * D1 ph u p q) + -1 * (e p q * Y 0 r s p q * D1 ph u r s) + e r s * Y 0 p q r s * (e p q * (fb u) u)
    simp only [hY, MG_sy _ _ _ r s, map_sub, map_smul, LinearMap.sub_apply, LinearMap.smul_apply, smul_eq_mul, fb_comm (Eop _ _ _) u, b3]; /-> ⊢ MG cl (rk 0) (c 0) p q r s * (… - e p q * D1 ph u r s - e r s * (D1 ph u p q - e p q * (fb u) u)) = MG cl (rk 0) (c 0) p q r s * (fb (Eop (ph p) (ph q) u)) (Eop (ph r) (ph s) u) + -1 * (e r s * MG cl (rk 0) (c 0) p q r s * D1 ph u p q) + -1 * (e p q * MG cl (rk 0) (c 0) p q r s * D1 ph u r s) + e r s * MG cl (rk 0) (c 0) p q r s * (e p q * (fb u) u) -/ ring
  have a2 : S4 M (fun p q r s => e p q * Y 0 r s p q * D1 ph u r s) = S2 M (fun p q => Kd p q * D1 ph u p q) := by rw [swp4]; simp only [kd, cd, S2_mul]; /-> ⊢ (S4 M fun p q r s => e r s * Y 0 p q r s * D1 ph u p q) = S2 M fun p q => S2 M fun p_1 q_1 => e p_1 q_1 * Y 0 p q p_1 q_1 * D1 ph u p q -/ rfl
  have a3 := (Gt_psd (M := M) ph u).mg cl (rk 1) (c 1)
  --> a3 : 0 ≤ S4 M fun p q r s => MG cl (rk 1) (c 1) p q r s * ((ip (ph p)) (ph r) * D1 ph u q s + (-2 / 3 * D2 ph u q r s p + -1 / 3 * D2 ph u q r p s))
  have a4 := (Q_psd (M := M) ph u).mg cl (rk 2) (c 2)
  --> a4 : 0 ≤ S4 M fun p q r s => MG cl (rk 2) (c 2) p q r s * (D2 ph u p q r s + (2 * (ip (ph p)) (ph r) * H1 ph u q s + 2 * (ip (ph q)) (ph s) * H1 ph u p r + -(ip (ph p)) (ph s) * H1 ph u q r + -(ip (ph q)) (ph r) * H1 ph u p s))
  simp only [← hY, mul_add, S4_add] at a3 a4
  --> a3 : 0 ≤ (S4 M fun p q r s => Y 1 p q r s * ((ip (ph p)) (ph r) * D1 ph u q s)) + ((S4 M fun p q r s => Y 1 p q r s * (-2 / 3 * D2 ph u q r s p)) + S4 M fun p q r s => Y 1 p q r s * (-1 / 3 * D2 ph u q r p s))
  --> a4 : 0 ≤ (S4 M fun p q r s => Y 2 p q r s * D2 ph u p q r s) + ((((S4 M fun p q r s => Y 2 p q r s * (2 * (ip (ph p)) (ph r) * H1 ph u q s)) + S4 M fun p q r s => Y 2 p q r s * (2 * (ip (ph q)) (ph s) * H1 ph u p r)) + S4 M fun p q r s => Y 2 p q r s * (-(ip (ph p)) (ph s) * H1 ph u q r)) + S4 M fun p q r s => Y 2 p q r s * (-(ip (ph q)) (ph r) * H1 ph u p s))
  have a5 : S2 M (fun q s => K1 q s * D1 ph u q s) = S4 M (fun p q r s => Y1 p q r s * (ip (ph p) (ph r) * D1 ph u q s)) + S4 M (fun p q r s => Y 1 p q r s * (ip (ph p) (ph r) * D1 ph u q s)) := by
    simp only [k1]; rw [c4]; /-> ⊢ (S4 M fun p q r s => (Y1 p q r s + Y 1 p q r s) * ((ip (ph p)) (ph r) * D1 ph u q s)) = … -/ simp only [add_mul, S4_add]
  have a6 : 0 ≤ S4 M (fun p q r s => Y 2 p q r s * D2 ph u p q r s) + S2 M (fun q s => Kq q s * H1 ph u q s) := by
    refine a4.trans_eq ?_
    --> ⊢ … + ((((S4 M fun p q r s => Y 2 p q r s * (2 * (ip (ph p)) (ph r) * H1 ph u q s)) + S4 M fun p q r s => Y 2 p q r s * (2 * (ip (ph q)) (ph s) * H1 ph u p r)) + S4 M fun p q r s => Y 2 p q r s * (-(ip (ph p)) (ph s) * H1 ph u q r)) + S4 M fun p q r s => Y 2 p q r s * (-(ip (ph q)) (ph r) * H1 ph u p s)) = (S4 M fun p q r s => Y 2 p q r s * D2 ph u p q r s) + …
    congr 1
    --> ⊢ ((((S4 M fun p q r s => Y 2 p q r s * (2 * (ip (ph p)) (ph r) * H1 ph u q s)) + S4 M fun p q r s => Y 2 p q r s * (2 * (ip (ph q)) (ph s) * H1 ph u p r)) + S4 M fun p q r s => Y 2 p q r s * (-(ip (ph p)) (ph s) * H1 ph u q r)) + S4 M fun p q r s => Y 2 p q r s * (-(ip (ph q)) (ph r) * H1 ph u p s)) = S2 M fun q s => Kq q s * H1 ph u q s
    simp only [kq]
    --> ⊢ … = S2 M fun q s => (Ct M cl S fun p r => 2 * (Y 2 p q r s + Y 2 q p s r) - Y 2 p q s r - Y 2 q p r s) * H1 ph u q s
    rw [c4, sw12 fun p q r s => _ * (2 * ip (ph q) _ * _), sw34 fun p q r s => Y 2 q p r s * _, sw34 fun p q r s => _ * (-ip (ph p) (ph s) * _), sw12 fun p q r s => _ * (-ip (ph q) _ * _)]
    --> ⊢ (((… + S4 M fun p q r s => Y 2 q p s r * (2 * (ip (ph p)) (ph r) * H1 ph u q s)) + S4 M fun p q r s => Y 2 p q s r * (-(ip (ph p)) (ph r) * H1 ph u q s)) + S4 M fun p q r s => Y 2 q p r s * (-(ip (ph p)) (ph r) * H1 ph u q s)) = S4 M fun p q r s => (… - Y 2 q p r s) * ((ip (ph p)) (ph r) * H1 ph u q s)
    simp only [← S4_add]; /-> ⊢ (S4 M fun p q r s => … + … + … + …) = … -/ exact S4_cg fun p q r s => by ring
  have a7 := sum_nonneg (s := univ) fun s _ => GQ_nn yh fun p => cr s (ph p) u
  --> a7 : 0 ≤ ∑ i, GQ M Yh fun p => cr i (ph p) u
  have a8 := sum_nonneg (s := univ) fun s _ => GQ_nn ps fun p => an s (ph p) u
  --> a8 : 0 ≤ ∑ i, GQ M (fun p q => ky p q - K1 p q + 2 * Kd p q + Kq p q + Yh p q) fun p => ((an i) (ph p)) u
  rw [GQ_S2] at a7 a8
  --> a7 : 0 ≤ S2 M fun p q => Yh p q * ∑ s, (fb (cr s (ph p) u)) (cr s (ph q) u)
  --> a8 : 0 ≤ S2 M fun p q => (… + Yh p q) * ∑ s, (fb (((an s) (ph p)) u)) (((an s) (ph q)) u)
  simp only [h_eq] at a7
  --> a7 : 0 ≤ S2 M fun p q => Yh p q * (2 * (ip (ph p)) (ph q) * (fb u) u - D1 ph u p q)
  have a9 : S4 M (fun p q r s => (Y1 r p q s + -1 / 3 * Y 1 r p q s + -2 / 3 * Y 1 s p q r + Y 2 p q r s) * D2 ph u p q r s) = S4 M (fun p q r s => Y1 p q r s * D2 ph u q r p s) + S4 M (fun p q r s => Y 1 p q r s * (-1 / 3 * D2 ph u q r p s)) + S4 M (fun p q r s => Y 1 p q r s * (-2 / 3 * D2 ph u q r s p)) + S4 M (fun p q r s => Y 2 p q r s * D2 ph u p q r s) := by
    simp only [add_mul, S4_add]
    --> ⊢ ((((S4 M fun p q r s => Y1 r p q s * D2 ph u p q r s) + S4 M fun p q r s => -1 / 3 * Y 1 r p q s * D2 ph u p q r s) + S4 M fun p q r s => -2 / 3 * Y 1 s p q r * D2 ph u p q r s) + …) = (((S4 M fun p q r s => Y1 p q r s * D2 ph u q r p s) + S4 M fun p q r s => Y 1 p q r s * (-1 / 3 * D2 ph u q r p s)) + S4 M fun p q r s => Y 1 p q r s * (-2 / 3 * D2 ph u q r s p)) + S4 M fun p q r s => Y 2 p q r s * D2 ph u p q r s
    refine congrArg (· + _) (congrArg₂ _ (congrArg₂ _ ?_ ?_) ?_)
    --> ⊢ (S4 M fun p q r s => Y1 r p q s * D2 ph u p q r s) = S4 M fun p q r s => Y1 p q r s * D2 ph u q r p s
    · rw [sw23, sw12]
    --> ⊢ (S4 M fun p q r s => -1 / 3 * Y 1 r p q s * D2 ph u p q r s) = S4 M fun p q r s => Y 1 p q r s * (-1 / 3 * D2 ph u q r p s)
    · rw [sw23, sw12]; /-> ⊢ (S4 M fun p q r s => -1 / 3 * Y 1 p q r s * D2 ph u q r p s) = … -/ exact S4_cg fun p q r s => by ring
    --> ⊢ (S4 M fun p q r s => -2 / 3 * Y 1 s p q r * D2 ph u p q r s) = S4 M fun p q r s => Y 1 p q r s * (-2 / 3 * D2 ph u q r s p)
    · rw [sw34, sw23, sw12]; /-> ⊢ (S4 M fun p q r s => -2 / 3 * Y 1 p q r s * D2 ph u q r s p) = … -/ exact S4_cg fun p q r s => by ring
  have b : S2 M (fun p q => ky p q * D1 ph u p q) + S2 M (fun p q => Kd p q * D1 ph u p q) * 2 + (Ct M cl S fun p q => Kq p q + 2 * Yh p q) * fb u u = S2 M (fun p q => (ky p q - K1 p q + 2 * Kd p q + Kq p q + Yh p q) * D1 ph u p q) + S2 M (fun q s => K1 q s * D1 ph u q s) + S2 M (fun q s => Kq q s * H1 ph u q s) + S2 M (fun p q => Yh p q * (2 * ip (ph p) (ph q) * fb u u - D1 ph u p q)) := by
    simp only [ct, S2_mul, ← S2_add, H1]; /-> ⊢ (S2 M fun p q => ky p q * D1 ph u p q + Kd p q * D1 ph u p q * 2 + (ip (ph p)) (ph q) * (Kq p q + 2 * Yh p q) * (fb u) u) = S2 M fun p q => … + K1 p q * D1 ph u p q + Kq p q * ((ip (ph p)) (ph q) * (fb u) u - D1 ph u p q) + … -/ exact S2_cg fun _ _ _ _ => by ring
  have dd p q : ∑ s, fb (an s (ph p) u) (an s (ph q) u) = D1 ph u p q := rfl
  simp only [dd] at a8 ⊢
  --> a8 : 0 ≤ S2 M fun p q => (ky p q - K1 p q + 2 * Kd p q + Kq p q + Yh p q) * D1 ph u p q
  --> ⊢ … ≤ (S2 M fun p q => ky p q * D1 ph u p q) - … + …
  linarith
end
end

noncomputable section
open MeasureTheory Real Filter Topology
open Numerics (p32 kf cf chr xr nrg)
open Finset (range)
open scoped TensorProduct

structure KerOK (W : ℝ → ℝ) (K : ℝ → ℝ → ℝ) : Prop where
  int : ∀ f g : SS, Integrable fun y : Space × Space => W ‖y.1 - y.2‖ * (f y.1 * g y.2)
  val : ∀ a b : ℝ, 0 < a → 0 < b → ∀ A B, ∫ y : Space × Space, W ‖y.1 - y.2‖ * (gau a A y.1 * gau b B y.2)
    = p32 (π / a) * p32 (π / b) * K (1 / a + 1 / b) (‖A - B‖ ^ 2)

lemma ss_int2 (f g : SS) : Integrable fun y : Space × Space => f y.1 * g y.2 :=
  (f.integrable (μ := volume)).mul_prod (g.integrable (μ := volume))

lemma kerOK_ker (n : ℕ) (c a : ℕ → ℝ) (ha : ∀ m, 0 ≤ a m) :
    KerOK (fun r => ∑ m ∈ range n, c m * rexp (-(a m * r ^ 2))) (fun v r => ∑ m ∈ range n, c m * kf (a m) v r) := by
  have I : ∀ m (F : Space × Space → ℝ), Integrable F → Integrable fun y : Space × Space => c m * rexp (-(a m * ‖y.1 - y.2‖ ^ 2)) * F y := by
    intro m F hF
    --> m : ℕ;  F : Space × Space → ℝ;  hF : Integrable F volume
    refine hF.bdd_mul (c := |c m|) (Continuous.aestronglyMeasurable (by fun_prop)) (ae_of_all _ fun y => ?_)
    --> y : Space × Space  ⊢ ‖c m * rexp (-(a m * ‖y.1 - y.2‖ ^ 2))‖ ≤ |c m|
    rw [Real.norm_eq_abs, abs_mul, abs_exp]
    --> ⊢ |c m| * rexp (-(a m * ‖y.1 - y.2‖ ^ 2)) ≤ |c m|
    exact mul_le_of_le_one_right (abs_nonneg _) (exp_le_one_iff.2 (neg_nonpos.2 (mul_nonneg (ha m) (sq_nonneg _))))
  constructor
  --> ⊢ ∀ (f g : SS), Integrable (fun y => (∑ m ∈ range n, c m * rexp (-(a m * ‖y.1 - y.2‖ ^ 2))) * (f y.1 * g y.2)) volume
  · intro f g
    --> f g : SS
    simp only [Finset.sum_mul]
    --> ⊢ Integrable (fun y => ∑ i ∈ range n, c i * rexp (-(a i * ‖y.1 - y.2‖ ^ 2)) * (f y.1 * g y.2)) volume
    exact integrable_finset_sum _ fun m _ => I m _ (ss_int2 f g)
  --> ⊢ ∀ (a_1 b : ℝ), 0 < a_1 → 0 < b → ∀ (A B : Space), ∫ (y : Space × Space), (∑ m ∈ range n, c m * rexp (-(a m * ‖y.1 - y.2‖ ^ 2))) * (gau a_1 A y.1 * gau b B y.2) = p32 (π / a_1) * p32 (π / b) * ∑ m ∈ range n, c m * kf (a m) (1 / a_1 + 1 / b) (‖A - B‖ ^ 2)
  · intro p q hp hq A B
    --> p q : ℝ;  hp : 0 < p;  hq : 0 < q;  A B : Space
    --> ⊢ ∫ (y : Space × Space), … * (gau p A y.1 * gau q B y.2) = p32 (π / p) * p32 (π / q) * ∑ m ∈ range n, c m * kf (a m) (1 / p + 1 / q) (‖A - B‖ ^ 2)
    simp only [Finset.sum_mul]
    --> ⊢ ∫ (y : Space × Space), ∑ i ∈ range n, c i * rexp (-(a i * ‖y.1 - y.2‖ ^ 2)) * (gau p A y.1 * gau q B y.2) = …
    rw [integral_finset_sum _ fun m _ => I m _ ((gau_int hp A).mul_prod (gau_int hq B)), Finset.mul_sum]
    --> ⊢ ∑ i ∈ range n, ∫ (a_1 : Space × Space), c i * rexp (-(a i * ‖a_1.1 - a_1.2‖ ^ 2)) * (gau p A a_1.1 * gau q B a_1.2) ∂volume = ∑ i ∈ range n, p32 (π / p) * p32 (π / q) * (c i * kf (a i) (1 / p + 1 / q) (‖A - B‖ ^ 2))
    refine sum_cg fun m _ => ?_
    --> m : ℕ;  x✝ : m < n
    --> ⊢ ∫ (a_1 : Space × Space), c m * rexp (-(a m * ‖a_1.1 - a_1.2‖ ^ 2)) * (gau p A a_1.1 * gau q B a_1.2) ∂volume = p32 (π / p) * p32 (π / q) * (c m * kf (a m) (1 / p + 1 / q) (‖A - B‖ ^ 2))
    rw [mul_left_comm, ← int2_gau hp hq A B (ha m), ← integral_const_mul]
    --> ⊢ … = ∫ (a_1 : Space × Space), c m * (gau p A a_1.1 * gau q B a_1.2 * rexp (-(a m * ‖a_1.1 - a_1.2‖ ^ 2)))
    congr 1; funext y; /-> y : Space × Space  ⊢ c m * rexp (-(a m * ‖y.1 - y.2‖ ^ 2)) * (gau p A y.1 * gau q B y.2) = c m * (gau p A y.1 * gau q B y.2 * rexp (-(a m * ‖y.1 - y.2‖ ^ 2))) -/ ring

lemma kerOK_cw : KerOK (fun r => 1 / r) cf := by
  constructor
  --> ⊢ ∀ (f g : SS), Integrable (fun y => 1 / ‖y.1 - y.2‖ * (f y.1 * g y.2)) volume
  · intro f g
    --> f g : SS
    obtain ⟨_, C, hC⟩ := f.bm
    --> left✝ : Measurable ⇑f;  C : ℝ;  hC : ∀ (x : Space), |f x| ≤ C
    have h1 : Integrable fun x : Space => gau 1 0 x / ‖x - 0‖ := (coul1 one_pos 0 0).1
    have h2 := (g.integrable (μ := volume)).abs.convolution_integrand (ContinuousLinearMap.mul ℝ ℝ) h1
    --> h2 : Integrable (fun p => ((ContinuousLinearMap.mul ℝ ℝ) |g p.2|) (gau 1 0 (p.1 - p.2) / ‖p.1 - p.2 - 0‖)) (volume.prod volume)
    refine ((ss_int2 f g).abs.add (h2.const_mul (C * rexp 1))).mono' (Measurable.aestronglyMeasurable ?_) (ae_of_all _ fun y => ?_)
    --> ⊢ Measurable fun y => 1 / ‖y.1 - y.2‖ * (f y.1 * g y.2)
    · have := f.continuous.measurable; have := g.continuous.measurable; /-> this : Measurable ⇑g -/ fun_prop
    --> y : Space × Space
    --> ⊢ ‖1 / ‖y.1 - y.2‖ * (f y.1 * g y.2)‖ ≤ ((fun a => |f a.1 * g a.2|) + fun x => C * rexp 1 * ((ContinuousLinearMap.mul ℝ ℝ) |g x.2|) (gau 1 0 (x.1 - x.2) / ‖x.1 - x.2 - 0‖)) y
    · have n0 := norm_nonneg (y.1 - y.2)
      --> n0 : 0 ≤ ‖y.1 - y.2‖
      simp only [Real.norm_eq_abs, Pi.add_apply, ContinuousLinearMap.mul_apply', gau, sub_zero, one_mul, abs_mul, abs_div, abs_one, abs_norm]
      --> ⊢ 1 / ‖y.1 - y.2‖ * (|f y.1| * |g y.2|) ≤ |f y.1| * |g y.2| + C * rexp 1 * (|g y.2| * (rexp (-‖y.1 - y.2‖ ^ 2) / ‖y.1 - y.2‖))
      generalize ‖y.1 - y.2‖ = r at *
      --> r : ℝ;  n0 : 0 ≤ r
      --> ⊢ 1 / r * (|f y.1| * |g y.2|) ≤ |f y.1| * |g y.2| + C * rexp 1 * (|g y.2| * (rexp (-r ^ 2) / r))
      have c0 : 0 ≤ C := (abs_nonneg _).trans (hC 0)
      rcases le_total r 1 with h | h
      --> h : r ≤ 1
      · have e : 1 ≤ rexp 1 * rexp (-r ^ 2) := by rw [← exp_add]; /-> ⊢ 1 ≤ rexp (1 + -r ^ 2) -/ exact one_le_exp (by nlinarith)
        refine le_add_of_nonneg_of_le (by positivity) ?_
        --> ⊢ 1 / r * (|f y.1| * |g y.2|) ≤ C * rexp 1 * (|g y.2| * (rexp (-r ^ 2) / r))
        calc _ = |f y.1| * 1 * (|g y.2| / r) := by ring
          _ ≤ C * (rexp 1 * rexp (-r ^ 2)) * (|g y.2| / r) := by gcongr; /-> ⊢ |f y.1| ≤ C -/ exact hC _
          _ = _ := by ring
      --> h : 1 ≤ r
      · exact le_add_of_le_of_nonneg (mul_le_of_le_one_left (by positivity) (div_le_one_of_le₀ h n0)) (by positivity)
  --> ⊢ ∀ (a b : ℝ), 0 < a → 0 < b → ∀ (A B : Space), ∫ (y : Space × Space), 1 / ‖y.1 - y.2‖ * (gau a A y.1 * gau b B y.2) = p32 (π / a) * p32 (π / b) * cf (1 / a + 1 / b) (‖A - B‖ ^ 2)
  · intro p q hp hq A B
    --> p q : ℝ;  hp : 0 < p;  hq : 0 < q;  A B : Space
    --> ⊢ ∫ (y : Space × Space), 1 / ‖y.1 - y.2‖ * (gau p A y.1 * gau q B y.2) = p32 (π / p) * p32 (π / q) * cf (1 / p + 1 / q) (‖A - B‖ ^ 2)
    rw [← (coul2 hp hq A B).2]; congr 1; funext y; /-> y : Space × Space  ⊢ 1 / ‖y.1 - y.2‖ * (gau p A y.1 * gau q B y.2) = gau p A y.1 * gau q B y.2 / ‖y.1 - y.2‖ -/ ring

def Eri {W K} (k : KerOK W K) : SS →ₗ[ℝ] SS →ₗ[ℝ] ℝ :=
  LinearMap.mk₂ ℝ (fun f g : SS => ∫ y : Space × Space, W ‖y.1 - y.2‖ * (f y.1 * g y.2))
  (fun f g h => by rw [← integral_add (k.int _ _) (k.int _ _)]; /-> ⊢ ∫ (y : Space × Space), W ‖y.1 - y.2‖ * ((f + g) y.1 * h y.2) = ∫ (a : Space × Space), W ‖a.1 - a.2‖ * (f a.1 * h a.2) + W ‖a.1 - a.2‖ * (g a.1 * h a.2) ∂volume -/ simp [add_mul, mul_add])
  (fun c g h => by rw [← integral_smul]; congr 1; funext y; simp; /-> y : Space × Space  ⊢ W ‖y.1 - y.2‖ * (c * g y.1 * h y.2) = c * (W ‖y.1 - y.2‖ * (g y.1 * h y.2)) -/ ring)
  (fun f g h => by rw [← integral_add (k.int _ _) (k.int _ _)]; /-> ⊢ ∫ (y : Space × Space), W ‖y.1 - y.2‖ * (f y.1 * (g + h) y.2) = ∫ (a : Space × Space), W ‖a.1 - a.2‖ * (f a.1 * g a.2) + W ‖a.1 - a.2‖ * (f a.1 * h a.2) ∂volume -/ simp [mul_add])
  (fun c g h => by rw [← integral_smul]; congr 1; funext y; simp; /-> y : Space × Space  ⊢ W ‖y.1 - y.2‖ * (g y.1 * (c * h y.2)) = c * (W ‖y.1 - y.2‖ * (g y.1 * h y.2)) -/ ring)
lemma Eri_ap {W K} (k : KerOK W K) (f g : SS) : Eri k f g = ∫ y : Space × Space, W ‖y.1 - y.2‖ * (f y.1 * g y.2) := rfl
lemma Eri_comm {W K} (k : KerOK W K) (f g : SS) : Eri k f g = Eri k g f := by
  rw [Eri_ap, Eri_ap, Measure.volume_eq_prod, ← integral_prod_swap]
  --> ⊢ ∫ (z : Space × Space), W ‖z.swap.1 - z.swap.2‖ * (f z.swap.1 * g z.swap.2) ∂volume.prod volume = ∫ (y : Space × Space), W ‖y.1 - y.2‖ * (g y.1 * f y.2) ∂volume.prod volume
  congr 1; funext y; simp only [Prod.fst_swap, Prod.snd_swap]; rw [norm_sub_rev]; /-> y : Space × Space  ⊢ W ‖y.1 - y.2‖ * (f y.2 * g y.1) = W ‖y.1 - y.2‖ * (g y.1 * f y.2) -/ ring
lemma Eri_gS {W K} (k : KerOK W K) {g h : ℕ → ℝ} (p : 0 < g 1) (q : 0 < h 1) :
    Eri k (gS g) (gS h) = Tch g 0 * Tch h 0 * K (Tch g 1 + Tch h 1) (Numerics.dd (Tch g 2) (Tch g 3) (Tch g 4) (Tch h 2) (Tch h 3) (Tch h 4)) := by
  rw [dd_eq, Tch_0, Tch_0, Tch_1, Tch_1, Tch_ctr, Tch_ctr, Eri_ap]
  --> ⊢ ∫ (y : Space × Space), W ‖y.1 - y.2‖ * ((gS g) y.1 * (gS h) y.2) = g 0 * p32 (π / g 1) * (h 0 * p32 (π / h 1)) * K (1 / g 1 + 1 / h 1) (‖ctr g - ctr h‖ ^ 2)
  trans g 0 * h 0 * (p32 (π / g 1) * p32 (π / h 1) * K (1 / g 1 + 1 / h 1) (‖ctr g - ctr h‖ ^ 2))
  --> ⊢ … = g 0 * h 0 * (p32 (π / g 1) * p32 (π / h 1) * …)
  · rw [← k.val _ _ p q, ← integral_const_mul]; congr 1; funext y
    --> y : Space × Space
    --> ⊢ … = g 0 * h 0 * (W ‖y.1 - y.2‖ * (gau (g 1) (ctr g) y.1 * gau (h 1) (ctr h) y.2))
    rw [gS_apply p, gS_apply q, gF, gF]; /-> ⊢ W ‖y.1 - y.2‖ * (g 0 * gau (g 1) (ctr g) y.1 * (h 0 * gau (h 1) (ctr h) y.2)) = … -/ ring
  --> ⊢ g 0 * h 0 * (p32 (π / g 1) * p32 (π / h 1) * …) = g 0 * p32 (π / g 1) * (h 0 * p32 (π / h 1)) * K (1 / g 1 + 1 / h 1) (‖ctr g - ctr h‖ ^ 2)
  · ring

lemma mulS_ss (f g : SS) (x) : mulS f g x = f x * g x := mulS_apply f.hasTemperateGrowth g x
def Mu : SS →ₗ[ℝ] SS →ₗ[ℝ] SS := LinearMap.mk₂ ℝ (fun f g : SS => mulS f g)
  (fun f g h => by ext x; simp only [SchwartzMap.add_apply, mulS_ss]; ring)
  (fun c g h => by ext x; simp only [SchwartzMap.smul_apply, mulS_ss, smul_eq_mul]; ring)
  (fun f g h => map_add _ _ _) (fun c g h => map_smul _ _ _)
lemma Mu_ap (f g : SS) (x) : Mu f g x = f x * g x := mulS_ss f g x
lemma Mu_comm (f g : SS) : Mu f g = Mu g f := by ext x; rw [Mu_ap, Mu_ap, mul_comm]
lemma Gpr_pos' {g h : ℕ → ℝ} (p : 0 < g 1) (q : 0 < h 1) : 0 < Gpr g h 1 := by rw [Gpr_1]; /-> ⊢ 0 < g 1 + h 1 -/ linarith
lemma Mu_gS {g h : ℕ → ℝ} (p : 0 < g 1) (q : 0 < h 1) : Mu (gS g) (gS h) = gS (Gpr g h) := by
  ext x; /-> x : Space  ⊢ ((Mu (gS g)) (gS h)) x = (gS (Gpr g h)) x -/ rw [Mu_ap, gS_apply p, gS_apply q, gS_apply (Gpr_pos' p q), gF_mul (by linarith)]
lemma RR_Eri {n c a} (b : BM (Ker n c a)) (ha) (f g f' g' : SS) :
    RR b (f ⊗ₜ g) (f' ⊗ₜ g') = Eri (kerOK_ker n c a ha) (Mu f f') (Mu g g') := by
  rw [RR_ap, Eri_ap, ev2_t, ev2_t]; congr 1; funext y; simp only [Mu_ap, Ker]; /-> y : Space × Space  ⊢ (∑ m ∈ range n, c m * rexp (-(a m * ‖y.1 - y.2‖ ^ 2))) * (f y.1 * g y.2 * (f' y.1 * g' y.2)) = (∑ m ∈ range n, c m * rexp (-(a m * ‖y.1 - y.2‖ ^ 2))) * (f y.1 * f' y.1 * (g y.2 * g' y.2)) -/ ring

lemma chr_sq (g c) : chr g c * chr g c = 1 := by unfold chr; /-> ⊢ ((if (g % 2 * (c % 2) + g / 2 % 2 * (c / 2 % 2)) % 2 = 0 then 1 else -1) * if (g % 2 * (c % 2) + g / 2 % 2 * (c / 2 % 2)) % 2 = 0 then 1 else -1) = 1 -/ split_ifs <;> norm_num
lemma chr_xr (g a b) : chr g (xr a b) = chr g a * chr g b := by
  have h1 : xr a b % 2 = (a % 2 + b % 2) % 2 := by unfold xr; /-> ⊢ ((a + b) % 2 + 2 * ((a / 2 + b / 2) % 2)) % 2 = (a % 2 + b % 2) % 2 -/ omega
  have h2 : xr a b / 2 % 2 = (a / 2 % 2 + b / 2 % 2) % 2 := by unfold xr; /-> ⊢ ((a + b) % 2 + 2 * ((a / 2 + b / 2) % 2)) / 2 % 2 = (a / 2 % 2 + b / 2 % 2) % 2 -/ omega
  unfold chr; rw [h1, h2]
  --> ⊢ (if (g % 2 * ((a % 2 + b % 2) % 2) + g / 2 % 2 * ((a / 2 % 2 + b / 2 % 2) % 2)) % 2 = 0 then 1 else -1) = (if (g % 2 * (a % 2) + g / 2 % 2 * (a / 2 % 2)) % 2 = 0 then 1 else -1) * if (g % 2 * (b % 2) + g / 2 % 2 * (b / 2 % 2)) % 2 = 0 then 1 else -1
  rcases Nat.mod_two_eq_zero_or_one g with h | h <;> rw [h] <;>
  rcases Nat.mod_two_eq_zero_or_one (g / 2) with h | h <;> rw [h] <;>
  rcases Nat.mod_two_eq_zero_or_one a with h | h <;> rw [h] <;>
  rcases Nat.mod_two_eq_zero_or_one (a / 2) with h | h <;> rw [h] <;>
  rcases Nat.mod_two_eq_zero_or_one b with h | h <;> rw [h] <;>
  rcases Nat.mod_two_eq_zero_or_one (b / 2) with h | h <;> rw [h] <;> norm_num
def rf0 (g : ℕ) (x : Space) : Space := !₂[chr g 1 * x 0, chr g 2 * x 1, x 2]
lemma rf0_inv (g x) : rf0 g (rf0 g x) = x := by
  ext i; /-> i : Fin 3  ⊢ (rf0 g (rf0 g x)).ofLp i = x.ofLp i -/ fin_cases i <;> simp [rf0, ← mul_assoc, chr_sq]
def rfI (g : ℕ) : Space ≃ₗᵢ[ℝ] Space where
  toFun := rf0 g
  invFun := rf0 g
  left_inv := rf0_inv g
  right_inv := rf0_inv g
  map_add' x y := by ext i; /-> i : Fin 3  ⊢ (rf0 g (x + y)).ofLp i = (rf0 g x + rf0 g y).ofLp i -/ fin_cases i <;> simp [rf0, mul_add]
  map_smul' c x := by ext i; /-> i : Fin 3  ⊢ (rf0 g (c • x)).ofLp i = ((RingHom.id ℝ) c • rf0 g x).ofLp i -/ fin_cases i <;> simp [rf0, mul_left_comm]
  norm_map' x := by
    --> ⊢ ‖{ toFun := rf0 g, map_add' := ⋯, map_smul' := ⋯, invFun := rf0 g, left_inv := ⋯, right_inv := ⋯ } x‖ = ‖x‖
    show ‖rf0 g x‖ = ‖x‖
    simp [EuclideanSpace.norm_eq, Fin.sum_univ_three, rf0, mul_pow, sq (chr _ _), chr_sq]
def Rf (g : ℕ) : SS →ₗ[ℝ] SS := (SchwartzMap.compCLMOfContinuousLinearEquiv ℝ (rfI g).toContinuousLinearEquiv).toLinearMap
lemma Rf_ap (g) (f : SS) (x) : Rf g f x = f (rfI g x) := rfl
lemma rfI_inv (g x) : rfI g (rfI g x) = x := rf0_inv g x
lemma Rf_Rf (g f) : Rf g (Rf g f) = f := by ext x; /-> x : Space  ⊢ ((Rf g) ((Rf g) f)) x = f x -/ simp only [Rf_ap, rfI_inv]
lemma Rf_Mu (g f h) : Rf g (Mu f h) = Mu (Rf g f) (Rf g h) := by ext x; /-> x : Space  ⊢ ((Rf g) ((Mu f) h)) x = ((Mu ((Rf g) f)) ((Rf g) h)) x -/ simp only [Rf_ap, Mu_ap]
lemma ip_Rf (g f h) : ip (Rf g f) (Rf g h) = ip f h := by
  simp only [ip_apply, Rf_ap]
  --> ⊢ ∫ (x : Space), f ((rfI g) x) * h ((rfI g) x) = ∫ (x : Space), f x * h x
  exact (rfI g).measurePreserving.integral_comp (rfI g).toHomeomorph.measurableEmbedding fun x => f x * h x
lemma Eri_Rf {W K} (k : KerOK W K) (g f h) : Eri k (Rf g f) (Rf g h) = Eri k f h := by
  have e := (rfI g).toHomeomorph.measurableEmbedding
  --> e : MeasurableEmbedding ⇑(rfI g).toHomeomorph
  have := ((rfI g).measurePreserving.prod (rfI g).measurePreserving).integral_comp (e.prodMap e) fun y : Space × Space => W ‖y.1 - y.2‖ * (f y.1 * h y.2)
  --> this : ∫ (x : Space × Space), W ‖(Prod.map (⇑(rfI g)) (⇑(rfI g)) x).1 - (Prod.map (⇑(rfI g)) (⇑(rfI g)) x).2‖ * (f (Prod.map (⇑(rfI g)) (⇑(rfI g)) x).1 * h (Prod.map (⇑(rfI g)) (⇑(rfI g)) x).2) ∂volume.prod volume = ∫ (y : Space × Space), W ‖y.1 - y.2‖ * (f y.1 * h y.2) ∂volume.prod volume
  simp only [Prod.map_fst, Prod.map_snd, ← map_sub, LinearIsometryEquiv.norm_map] at this
  --> this : ∫ (x : Space × Space), W ‖x.1 - x.2‖ * (f ((rfI g) x.1) * h ((rfI g) x.2)) ∂volume.prod volume = …
  exact this
lemma Rf_nrg (g l x y z) : Rf g (gS (nrg l x y z)) = gS (nrg l (chr g 1 * x) (chr g 2 * y) z) := by
  ext w
  --> w : Space  ⊢ ((Rf g) (gS (nrg l x y z))) w = (gS (nrg l (chr g 1 * x) (chr g 2 * y) z)) w
  rw [Rf_ap, gS_apply (nrg_1 ..), gS_apply (nrg_1 ..), gF, gF, gau, gau, ← (rfI g).norm_map (rfI g w - _), map_sub, rfI_inv]
  --> ⊢ nrg l x y z 0 * rexp (-(nrg l x y z 1 * ‖w - (rfI g) (ctr (nrg l x y z))‖ ^ 2)) = nrg l (chr g 1 * x) (chr g 2 * y) z 0 * rexp (-(nrg l (chr g 1 * x) (chr g 2 * y) z 1 * ‖w - ctr …‖ ^ 2))
  rfl

def Par (c : ℕ) (f : SS) : Prop := ∀ g < 4, Rf g f = chr g c • f
lemma Par.mu {a b f h} (p : Par a f) (q : Par b h) : Par (xr a b) (Mu f h) := fun g hg => by
  --> ⊢ (Rf g) ((Mu f) h) = chr g (xr a b) • (Mu f) h
  rw [Rf_Mu, p g hg, q g hg, chr_xr]; /-> ⊢ (Mu (chr g a • f)) (chr g b • h) = (chr g a * chr g b) • (Mu f) h -/ simp [smul_smul, mul_comm]
lemma Par.lc {a n c} {f : ℕ → SS} (p : ∀ i < n, Par a (f i)) : Par a (LC n c f) := fun g hg => by
  --> ⊢ (Rf g) (LC n c f) = chr g a • LC n c f
  rw [LC_map, LC, LC, Finset.smul_sum]; /-> ⊢ ∑ i ∈ range n, c i • (Rf g) (f i) = ∑ x ∈ range n, chr g a • c x • f x -/ exact sum_cg fun i hi => by rw [p i hi g hg, smul_comm]
lemma Par.zero {a b f h} (B : SS →ₗ[ℝ] SS →ₗ[ℝ] ℝ) (hB : ∀ g f h, B (Rf g f) (Rf g h) = B f h)
    (p : Par a f) (q : Par b h) (ha : a < 4) (hb : b < 4) (n : a ≠ b) : B f h = 0 := by
  have h1 := hB 1 f h
  --> h1 : (B ((Rf 1) f)) ((Rf 1) h) = (B f) h
  have h2 := hB 2 f h
  --> h2 : (B ((Rf 2) f)) ((Rf 2) h) = (B f) h
  rw [p _ (by omega), q _ (by omega)] at h1 h2
  --> h1 : (B (chr 1 a • f)) (chr 1 b • h) = (B f) h;  h2 : (B (chr 2 a • f)) (chr 2 b • h) = (B f) h
  simp only [map_smul, LinearMap.smul_apply, smul_eq_mul] at h1 h2
  --> h1 : chr 1 b * (chr 1 a * (B f) h) = (B f) h;  h2 : chr 2 b * (chr 2 a * (B f) h) = (B f) h
  generalize B f h = v at *
  --> v : ℝ;  h1 : chr 1 b * (chr 1 a * v) = v;  h2 : chr 2 b * (chr 2 a * v) = v  ⊢ v = 0
  interval_cases a <;> interval_cases b <;> first | exact absurd rfl n | (norm_num [chr] at h1 h2; linarith)
lemma xr_lt (a b) : xr a b < 4 := by unfold xr; omega
lemma xr_comm (a b) : xr a b = xr b a := by unfold xr; omega
lemma xr_self (a) : xr a a = 0 := by unfold xr; omega
lemma xr_mod (a b) : xr a b = xr (a % 4) (b % 4) := by
  have h1 : (a + b) % 2 = (a % 4 + b % 4) % 2 := by omega
  have h2 : ∀ a : ℕ, a % 4 / 2 % 2 = a / 2 % 2 := fun a => by omega
  unfold xr; rw [h1, Nat.add_mod (a % 4 / 2), h2, h2, ← Nat.add_mod]
lemma xr_ok (f : ℕ → ℕ) : ClOK fun p q => xr (f p) (f q) := by
  have h : ∀ a < 4, ∀ b < 4, ∀ c < 4, ∀ d < 4, xr c a = xr b d → xr a b = xr c d := by decide
  refine ⟨fun p q => xr_comm _ _, fun p q r s e => ?_⟩
  --> p q r s : ℕ;  e : (fun p q => xr (f p) (f q)) r p = (fun p q => xr (f p) (f q)) q s
  --> ⊢ (fun p q => xr (f p) (f q)) p q = (fun p q => xr (f p) (f q)) r s
  dsimp only at e ⊢
  --> e : xr (f r) (f p) = xr (f q) (f s)  ⊢ xr (f p) (f q) = xr (f r) (f s)
  rw [xr_mod, xr_mod (f q)] at e
  --> e : xr (f r % 4) (f p % 4) = xr (f q % 4) (f s % 4)
  rw [xr_mod, xr_mod (f r)]
  --> ⊢ xr (f p % 4) (f q % 4) = xr (f r % 4) (f s % 4)
  exact h _ (Nat.mod_lt _ four_pos) _ (Nat.mod_lt _ four_pos) _ (Nat.mod_lt _ four_pos) _ (Nat.mod_lt _ four_pos) e
lemma LC_LC' {V : Type*} [AddCommGroup V] [Module ℝ V] (n m : ℕ) (c : ℕ → ℝ) (d : ℕ → ℕ → ℝ) (f : ℕ → V) :
    LC m (fun u => ∑ k ∈ range n, c k * d k u) f = LC n c fun k => LC m (d k) f := by
  simp only [LC, Finset.sum_smul, Finset.smul_sum, mul_smul]; /-> ⊢ ∑ x ∈ range m, ∑ x_1 ∈ range n, c x_1 • d x_1 x • f x = ∑ i ∈ range n, ∑ x ∈ range m, c i • d i x • f x -/ exact Finset.sum_comm
lemma eq_of_abs {a b : ℝ} (h : |a - b| ≤ 0) : a = b := sub_eq_zero.1 (abs_nonpos_iff.1 h)
end

noncomputable section
open MeasureTheory Real Finset
open scoped Nat

def dlB (a b : Bool) : ℝ := if a = b then 1 else 0
def dlN (a b : ℕ) : ℝ := if a = b then 1 else 0
def sbZ (s : Bool) : ℤ := if s then 1 else 0
lemma sfn_dl (s g y) : sfn s g y = dlB y.2 s * g y.1 := by
  unfold sfn dlB; /-> ⊢ (if y.2 = s then g y.1 else 0) = (if y.2 = s then 1 else 0) * g y.1 -/ split_ifs <;> simp
lemma dlB_sum (a b) : dlB a b = dlB true a * dlB true b + dlB false a * dlB false b := by
  cases a <;> cases b <;> simp [dlB]

lemma FV.upd_sw {n} (v : FV (n + 1)) (y z x j) :
    v.f (cns z (Function.update x j y)) = -v.f (cns y (Function.update x j z)) := by
  have h := v.anti (Equiv.swap 0 j.succ) (cns y (Function.update x j z))
  --> h : v.f (cns y (Function.update x j z) ∘ ⇑(Equiv.swap 0 j.succ)) = sgp (Equiv.swap 0 j.succ) * v.f (cns y (Function.update x j z))
  rw [sgp_swap (Fin.succ_ne_zero j).symm, neg_one_mul] at h
  --> h : v.f (cns y (Function.update x j z) ∘ ⇑(Equiv.swap 0 j.succ)) = -v.f (cns y (Function.update x j z))
  rw [← h]; congr 1; funext i
  --> i : Fin (n + 1)
  --> ⊢ cns z (Function.update x j y) i = (cns y (Function.update x j z) ∘ ⇑(Equiv.swap 0 j.succ)) i
  refine Fin.cases ?_ (fun i => ?_) i
  --> ⊢ cns z (Function.update x j y) 0 = (cns y (Function.update x j z) ∘ ⇑(Equiv.swap 0 j.succ)) 0
  · simp
  --> i : Fin n
  --> ⊢ cns z (Function.update x j y) i.succ = (cns y (Function.update x j z) ∘ ⇑(Equiv.swap 0 j.succ)) i.succ
  · by_cases e : i = j
    --> e : i = j
    · subst e; /-> h : v.f (cns y (Function.update x i z) ∘ ⇑(Equiv.swap 0 i.succ)) = -v.f (cns y (Function.update x i z))  ⊢ cns z (Function.update x i y) i.succ = (cns y (Function.update x i z) ∘ ⇑(Equiv.swap 0 i.succ)) i.succ -/ simp
    --> e : ¬i = j
    · rw [Function.comp_apply, Equiv.swap_apply_of_ne_of_ne (Fin.succ_ne_zero i) (by simpa using e)]
      --> ⊢ cns z (Function.update x j y) i.succ = cns y (Function.update x j z) i.succ
      simp [e]

structure OB where
  N : ℕ
  sp : ℕ → Bool
  ph : ℕ → SS
  orth : ∀ P < N, ∀ Q < N, dlB (sp P) (sp Q) * ip (ph P) (ph Q) = dlN P Q

namespace OB
variable (o : OB) {n : ℕ}
def A (P : ℕ) : FV (n + 1) →ₗ[ℝ] FV n := an (o.sp P) (o.ph P)
def C (P : ℕ) : FV n →ₗ[ℝ] FV (n + 1) := crL (o.sp P) (o.ph P)
lemma orth' {P Q} (p : P < o.N) (q : Q < o.N) :
    (if o.sp P = o.sp Q then ip (o.ph P) (o.ph Q) else 0) = dlN P Q := by
  rw [← o.orth P p Q q, dlB]; /-> ⊢ … = (if o.sp P = o.sp Q then 1 else 0) * (ip (o.ph P)) (o.ph Q) -/ split_ifs <;> simp
lemma AC0 {P Q} (p : P < o.N) (q : Q < o.N) (u : FV 0) : o.A P (o.C Q u) = dlN P Q • u := by
  rw [← o.orth' p q]; /-> ⊢ (o.A P) ((o.C Q) u) = (if o.sp P = o.sp Q then (ip (o.ph P)) (o.ph Q) else 0) • u -/ exact an_cr0 ..
lemma AC {P Q} (p : P < o.N) (q : Q < o.N) (u : FV (n + 1)) :
    o.A P (o.C Q u) = dlN P Q • u - o.C Q (o.A P u) := by
  rw [← o.orth' p q]; /-> ⊢ (o.A P) ((o.C Q) u) = (if o.sp P = o.sp Q then (ip (o.ph P)) (o.ph Q) else 0) • u - (o.C Q) ((o.A P) u) -/ exact an_cr ..
lemma AA (P Q) (u : FV (n + 2)) : o.A P (o.A Q u) = -o.A Q (o.A P u) := an_an ..
lemma fbC (P) (u : FV n) (v) : fb (o.C P u) v = fb u (o.A P v) := fb_cr ..
lemma fbC' (P) (u : FV n) (v) : fb v (o.C P u) = fb (o.A P v) u := by
  rw [fb_comm, fbC, fb_comm]

def G : (n : ℕ) → ℤ → Submodule ℝ (FV n)
  | 0, k => if k = 0 then ⊤ else ⊥
  | n + 1, k => Submodule.span ℝ {u | ∃ P < o.N, ∃ v ∈ G n (k - sbZ (o.sp P)), u = o.C P v}

lemma C_mem {P k l} (p : P < o.N) {v} (h : v ∈ o.G n k) (e : k = l - sbZ (o.sp P)) :
    o.C P v ∈ o.G (n + 1) l := Submodule.subset_span ⟨P, p, v, e ▸ h, rfl⟩

lemma A_mem {P} (p : P < o.N) : ∀ {n k u}, u ∈ o.G (n + 1) k → o.A P u ∈ o.G n (k - sbZ (o.sp P)) := by
  have d : ∀ {n k Q v}, v ∈ o.G n (k - sbZ (o.sp Q)) → dlN P Q • v ∈ o.G n (k - sbZ (o.sp P)) := by
    intro n k Q v h; unfold dlN; split_ifs with e
    --> n : ℕ;  k : ℤ;  Q : ℕ;  v : FV n;  h : v ∈ o.G n (k - sbZ (o.sp Q));  e : P = Q
    --> ⊢ 1 • v ∈ o.G n (k - sbZ (o.sp P))
    · rwa [one_smul, e]
    --> n : ℕ;  k : ℤ;  Q : ℕ;  v : FV n;  h : v ∈ o.G n (k - sbZ (o.sp Q));  e : ¬P = Q
    --> ⊢ 0 • v ∈ o.G n (k - sbZ (o.sp P))
    · simp
  intro n
  --> n : ℕ  ⊢ ∀ {k : ℤ} {u : FV (n + 1)}, u ∈ o.G (n + 1) k → (o.A P) u ∈ o.G n (k - sbZ (o.sp P))
  induction n with
  | zero =>
    --> ⊢ ∀ {k : ℤ} {u : FV (0 + 1)}, u ∈ o.G (0 + 1) k → (o.A P) u ∈ o.G 0 (k - sbZ (o.sp P))
    intro k u h
    --> k : ℤ;  u : FV (0 + 1);  h : u ∈ o.G (0 + 1) k
    refine (Submodule.span_le (p := (o.G _ _).comap (o.A P))).2 ?_ h
    --> ⊢ {u | ∃ P < o.N, ∃ v ∈ o.G 0 (k - sbZ (o.sp P)), u = (o.C P) v} ⊆ ↑(Submodule.comap (o.A P) (o.G 0 (k - sbZ (o.sp P))))
    rintro _ ⟨Q, q, v, hv, rfl⟩
    --> Q : ℕ;  q : Q < o.N;  v : FV 0;  hv : v ∈ o.G 0 (k - sbZ (o.sp Q))
    --> ⊢ (o.C Q) v ∈ ↑(Submodule.comap (o.A P) (o.G 0 (k - sbZ (o.sp P))))
    show o.A P _ ∈ o.G _ _
    --> ⊢ (o.A P) ((o.C Q) v) ∈ o.G 0 (k - sbZ (o.sp P))
    rw [o.AC0 p q]; /-> ⊢ dlN P Q • v ∈ o.G 0 (k - sbZ (o.sp P)) -/ exact d hv
  | succ n ih =>
    --> ih : ∀ {k : ℤ} {u : FV (n + 1)}, u ∈ o.G (n + 1) k → (o.A P) u ∈ o.G n (k - sbZ (o.sp P))
    --> ⊢ ∀ {k : ℤ} {u : FV (n + 1 + 1)}, u ∈ o.G (n + 1 + 1) k → (o.A P) u ∈ o.G (n + 1) (k - sbZ (o.sp P))
    intro k u h
    --> k : ℤ;  u : FV (n + 1 + 1);  h : u ∈ o.G (n + 1 + 1) k
    refine (Submodule.span_le (p := (o.G _ _).comap (o.A P))).2 ?_ h
    --> ⊢ {u | ∃ P < o.N, ∃ v ∈ o.G (n + 1) (k - sbZ (o.sp P)), u = (o.C P) v} ⊆ ↑(Submodule.comap (o.A P) (o.G (n + 1) (k - sbZ (o.sp P))))
    rintro _ ⟨Q, q, v, hv, rfl⟩
    --> Q : ℕ;  q : Q < o.N;  v : FV (n + 1);  hv : v ∈ o.G (n + 1) (k - sbZ (o.sp Q))
    --> ⊢ (o.C Q) v ∈ ↑(Submodule.comap (o.A P) (o.G (n + 1) (k - sbZ (o.sp P))))
    rw [SetLike.mem_coe, Submodule.mem_comap, o.AC p q]; /-> ⊢ dlN P Q • v - (o.C Q) ((o.A P) v) ∈ o.G (n + 1) (k - sbZ (o.sp P)) -/ exact sub_mem (d hv) (o.C_mem q (ih hv) (by ring))

lemma G_ind {k} {p : FV (n + 1) → Prop} {u} (h : u ∈ o.G (n + 1) k)
    (c : ∀ Q < o.N, ∀ l, ∀ v ∈ o.G n l, p (o.C Q v)) (z : p 0) (a : ∀ x y, p x → p y → p (x + y))
    (s : ∀ (r : ℝ) x, p x → p (r • x)) : p u := by
  refine Submodule.span_induction (p := fun x _ => p x) ?_ z (fun x y _ _ => a x y) (fun r x _ => s r x) h
  --> ⊢ ∀ x ∈ {u | ∃ P < o.N, ∃ v ∈ o.G n (k - sbZ (o.sp P)), u = (o.C P) v}, p x
  rintro _ ⟨Q, q, v, hv, rfl⟩; /-> Q : ℕ;  q : Q < o.N;  v : FV n;  hv : v ∈ o.G n (k - sbZ (o.sp Q))  ⊢ p ((o.C Q) v) -/ exact c Q q _ v hv

lemma sum_dl {N Q} (q : Q < N) (f : ℕ → ℝ) : ∑ P ∈ range N, dlN P Q * f P = f Q := by
  simp [dlN, q]

def Ky (y : XS) : FV (n + 1) →ₗ[ℝ] FV n := ∑ P ∈ range o.N, sfn (o.sp P) (o.ph P) y • o.A P
lemma Ky_ap (y) (u : FV (n + 1)) : o.Ky y u = ∑ P ∈ range o.N, sfn (o.sp P) (o.ph P) y • o.A P u := by
  simp [Ky]

lemma expK (y) : ∀ {n k u}, u ∈ o.G (n + 1) k → ∀ x, u.f (cns y x) = (o.Ky y u).f x := by
  intro n
  --> n : ℕ
  --> ⊢ ∀ {k : ℤ} {u : FV (n + 1)}, u ∈ o.G (n + 1) k → ∀ (x : Cf n), u.f (cns y x) = ((o.Ky y) u).f x
  induction n with
  | zero =>
    --> ⊢ ∀ {k : ℤ} {u : FV (0 + 1)}, u ∈ o.G (0 + 1) k → ∀ (x : Cf 0), u.f (cns y x) = ((o.Ky y) u).f x
    intro k u h x
    --> k : ℤ;  u : FV (0 + 1);  h : u ∈ o.G (0 + 1) k;  x : Cf 0
    refine o.G_ind (p := fun u => u.f (cns y x) = (o.Ky y u).f x) h ?_ (by simp)
      (fun a b h k => by simp [h, k]) (fun a b h => by simp [h])
    --> ⊢ ∀ Q < o.N, ∀ (l : ℤ), ∀ v ∈ o.G 0 l, ((o.C Q) v).f (cns y x) = ((o.Ky y) ((o.C Q) v)).f x
    intro Q q l v hv
    --> Q : ℕ;  q : Q < o.N;  l : ℤ;  v : FV 0;  hv : v ∈ o.G 0 l
    have e : o.Ky y (o.C Q v) = sfn (o.sp Q) (o.ph Q) y • v := by
      rw [Ky_ap, sum_congr rfl fun P p => by rw [o.AC0 (mem_range.1 p) q]]
      --> ⊢ ∑ P ∈ range o.N, sfn (o.sp P) (o.ph P) y • dlN P Q • v = sfn (o.sp Q) (o.ph Q) y • v
      simp [dlN, q]
    rw [e, C, crL_ap, cr_f]; /-> ⊢ sfn (o.sp Q) (o.ph Q) y * v.f x - ∑ j, sfn (o.sp Q) (o.ph Q) (x j) * v.f (Function.update x j y) = (sfn (o.sp Q) (o.ph Q) y • v).f x -/ simp
  | succ n ih =>
    --> ih : ∀ {k : ℤ} {u : FV (n + 1)}, u ∈ o.G (n + 1) k → ∀ (x : Cf n), u.f (cns y x) = ((o.Ky y) u).f x
    --> ⊢ ∀ {k : ℤ} {u : FV (n + 1 + 1)}, u ∈ o.G (n + 1 + 1) k → ∀ (x : Cf (n + 1)), u.f (cns y x) = ((o.Ky y) u).f x
    intro k u h x
    --> k : ℤ;  u : FV (n + 1 + 1);  h : u ∈ o.G (n + 1 + 1) k;  x : Cf (n + 1)
    refine o.G_ind (p := fun u => u.f (cns y x) = (o.Ky y u).f x) h ?_ (by simp)
      (fun a b h k => by simp [h, k]) (fun a b h => by simp [h])
    --> ⊢ ∀ Q < o.N, ∀ (l : ℤ), ∀ v ∈ o.G (n + 1) l, ((o.C Q) v).f (cns y x) = ((o.Ky y) ((o.C Q) v)).f x
    intro Q q l v hv
    --> Q : ℕ;  q : Q < o.N;  l : ℤ;  v : FV (n + 1);  hv : v ∈ o.G (n + 1) l
    have e : o.Ky y (o.C Q v) = sfn (o.sp Q) (o.ph Q) y • v - o.C Q (o.Ky y v) := by
      rw [Ky_ap, sum_congr rfl fun P p => by rw [o.AC (mem_range.1 p) q]]
      --> ⊢ ∑ P ∈ range o.N, sfn (o.sp P) (o.ph P) y • (dlN P Q • v - (o.C Q) ((o.A P) v)) = …
      simp [dlN, q, smul_sub, Ky_ap]
    obtain ⟨z, x, rfl⟩ := ex_cns x
    --> z : XS;  x : Cf n  ⊢ ((o.C Q) v).f (cns y (cns z x)) = ((o.Ky y) ((o.C Q) v)).f (cns z x)
    rw [e]
    --> ⊢ ((o.C Q) v).f (cns y (cns z x)) = (sfn (o.sp Q) (o.ph Q) y • v - (o.C Q) ((o.Ky y) v)).f (cns z x)
    simp only [C, crL_ap, FV.sub_f, FV.smul_f, cr_f, Fin.sum_univ_succ, upd_cns0, upd_cnss, cns_0, cns_s,
      ← ih hv, v.upd_sw y z, mul_neg, sum_neg_distrib]
    --> ⊢ sfn (o.sp Q) (o.ph Q) y * v.f (cns z x) - (sfn (o.sp Q) (o.ph Q) z * v.f (cns y x) + -∑ x_1, sfn (o.sp Q) (o.ph Q) (x x_1) * v.f (cns y (Function.update x x_1 z))) = sfn (o.sp Q) (o.ph Q) y * v.f (cns z x) - (sfn (o.sp Q) (o.ph Q) z * v.f (cns y x) - ∑ x_1, sfn (o.sp Q) (o.ph Q) (x x_1) * v.f (cns y (Function.update x x_1 z)))
    ring

variable {o}
lemma expd {k u} (h : u ∈ o.G (n + 1) k) (y x) :
    u.f (cns y x) = ∑ P ∈ range o.N, dlB y.2 (o.sp P) * o.ph P y.1 * (o.A P u).f x := by
  rw [o.expK y h, Ky_ap]; /-> ⊢ (∑ P ∈ range o.N, sfn (o.sp P) (o.ph P) y • (o.A P) u).f x = … -/ simp [sfn_dl]

lemma numb : ∀ {n k u}, u ∈ o.G (n + 1) k → ∀ w, ∑ P ∈ range o.N, fb (o.A P u) (o.A P w) = (n + 1) * fb u w := by
  intro n
  --> n : ℕ  ⊢ ∀ {k : ℤ} {u : FV (n + 1)}, …
  induction n using Nat.strong_induction_on with
  | _ n ih =>
  --> ih : ∀ m < n, ∀ {k : ℤ} {u : FV (m + 1)}, u ∈ o.G (m + 1) k → ∀ (w : FV (m + 1)), ∑ P ∈ range o.N, (fb ((o.A P) u)) ((o.A P) w) = (↑m + 1) * (fb u) w
  intro k u h w
  --> k : ℤ;  u : FV (n + 1);  h : u ∈ o.G (n + 1) k;  w : FV (n + 1)
  refine o.G_ind (p := fun u => ∑ P ∈ range o.N, fb (o.A P u) (o.A P w) = (n + 1) * fb u w) h ?_ (by simp)
      (fun a b h k => by simp [sum_add_distrib, h, k, mul_add]) (fun a b h => by simp [← mul_sum, h]; /-> a : ℝ;  b : FV (n + 1);  h : ∑ P ∈ range o.N, (fb ((o.A P) b)) ((o.A P) w) = (↑n + 1) * (fb b) w  ⊢ a * ((↑n + 1) * (fb b) w) = (↑n + 1) * (a * (fb b) w) -/ ring)
  --> ⊢ ∀ Q < o.N, ∀ (l : ℤ), ∀ v ∈ o.G n l, ∑ P ∈ range o.N, (fb ((o.A P) ((o.C Q) v))) ((o.A P) w) = (↑n + 1) * (fb ((o.C Q) v)) w
  intro Q q l v hv
  --> Q : ℕ;  q : Q < o.N;  l : ℤ;  v : FV n;  hv : v ∈ o.G n l
  cases n with
  | zero =>
    --> ih : ∀ m < 0, ∀ {k : ℤ} {u : FV (m + 1)}, u ∈ o.G (m + 1) k → ∀ (w : FV (m + 1)), ∑ P ∈ range o.N, (fb ((o.A P) u)) ((o.A P) w) = (↑m + 1) * (fb u) w
    --> u : FV (0 + 1);  h : u ∈ o.G (0 + 1) k;  w : FV (0 + 1);  v : FV 0;  hv : v ∈ o.G 0 l
    --> ⊢ ∑ P ∈ range o.N, (fb ((o.A P) ((o.C Q) v))) ((o.A P) w) = (↑0 + 1) * (fb ((o.C Q) v)) w
    rw [sum_congr rfl fun P p => by rw [o.AC0 (mem_range.1 p) q]]
    --> ⊢ ∑ P ∈ range o.N, (fb (dlN P Q • v)) ((o.A P) w) = (↑0 + 1) * (fb ((o.C Q) v)) w
    simp [sum_dl q, fbC]
  | succ n =>
    --> ih : ∀ m < n + 1, …;  u : FV (n + 1 + 1);  h : u ∈ o.G (n + 1 + 1) k;  w : FV (n + 1 + 1)
    --> v : FV (n + 1);  hv : v ∈ o.G (n + 1) l
    --> ⊢ ∑ P ∈ range o.N, (fb ((o.A P) ((o.C Q) v))) ((o.A P) w) = (↑(n + 1) + 1) * (fb ((o.C Q) v)) w
    rw [sum_congr rfl fun P p => by rw [o.AC (mem_range.1 p) q, map_sub, LinearMap.sub_apply, fbC, o.AA Q P]]
    --> ⊢ ∑ P ∈ range o.N, ((fb (dlN P Q • v)) ((o.A P) w) - (fb ((o.A P) v)) (-(o.A P) ((o.A Q) w))) = (↑(n + 1) + 1) * (fb ((o.C Q) v)) w
    simp [sum_add_distrib, sum_dl q, fbC, ih n (by omega) hv]; /-> ⊢ (fb v) ((o.A Q) w) + (↑n + 1) * (fb v) ((o.A Q) w) = (↑n + 1 + 1) * (fb v) ((o.A Q) w) -/ ring

lemma emb_cns (σ : Fin (n + 1) → Bool) (x) :
    emb σ x = cns (x 0, σ 0) (emb (fun i => σ i.succ) fun i => x i.succ) := by
  funext i; /-> i : Fin (n + 1)  ⊢ emb σ x i = cns (x 0, σ 0) (emb (fun i => σ i.succ) fun i => x i.succ) i -/ refine Fin.cases ?_ (fun i => ?_) i <;> simp [emb]

lemma smooth : ∀ {n k u}, u ∈ o.G n k → ∀ σ, ContDiff ℝ (⊤ : ℕ∞) fun x => u.f (emb σ x) := by
  intro n
  --> n : ℕ
  --> ⊢ ∀ {k : ℤ} {u : FV n}, u ∈ o.G n k → ∀ (σ : Fin n → Bool), ContDiff ℝ ↑⊤ fun x => u.f (emb σ x)
  induction n with
  | zero =>
    --> ⊢ ∀ {k : ℤ} {u : FV 0}, u ∈ o.G 0 k → ∀ (σ : Fin 0 → Bool), ContDiff ℝ ↑⊤ fun x => u.f (emb σ x)
    intro k u h σ
    --> k : ℤ;  u : FV 0;  h : u ∈ o.G 0 k;  σ : Fin 0 → Bool
    convert contDiff_const (c := u.f (emb σ 0)) using 4
  | succ n ih =>
    --> ih : ∀ {k : ℤ} {u : FV n}, u ∈ o.G n k → ∀ (σ : Fin n → Bool), ContDiff ℝ ↑⊤ fun x => u.f (emb σ x)
    --> ⊢ ∀ {k : ℤ} {u : FV (n + 1)}, u ∈ o.G (n + 1) k → ∀ (σ : Fin (n + 1) → Bool), …
    intro k u h σ
    --> k : ℤ;  u : FV (n + 1);  h : u ∈ o.G (n + 1) k;  σ : Fin (n + 1) → Bool
    simp only [emb_cns σ, expd h]
    --> ⊢ ContDiff ℝ ↑⊤ fun x => ∑ x_1 ∈ range o.N, dlB (σ 0) (o.sp x_1) * (o.ph x_1) (x 0) * ((o.A x_1) u).f (emb (fun i => σ i.succ) fun i => x i.succ)
    refine ContDiff.sum fun P p => (contDiff_const.mul (((o.ph P).smooth _).comp (contDiff_apply ..))).mul ?_
    --> P : ℕ;  p : P ∈ range o.N
    --> ⊢ ContDiff ℝ ↑⊤ fun x => ((o.A P) u).f (emb (fun i => σ i.succ) fun i => x i.succ)
    exact (ih (o.A_mem (mem_range.1 p) h) _).comp (contDiff_pi.2 fun i => contDiff_apply ..)

lemma off : ∀ {n k u}, u ∈ o.G n k → ∀ σ x, k ≠ upc σ → u.f (emb σ x) = 0 := by
  intro n
  --> n : ℕ
  --> ⊢ ∀ {k : ℤ} {u : FV n}, u ∈ o.G n k → ∀ (σ : Fin n → Bool) (x : Fin n → Space), k ≠ ↑(upc σ) → u.f (emb σ x) = 0
  induction n with
  | zero =>
    --> ⊢ ∀ {k : ℤ} {u : FV 0}, u ∈ o.G 0 k → ∀ (σ : Fin 0 → Bool) (x : Fin 0 → Space), k ≠ ↑(upc σ) → u.f (emb σ x) = 0
    intro k u h σ x e
    --> k : ℤ;  u : FV 0;  h : u ∈ o.G 0 k;  σ : Fin 0 → Bool;  x : Fin 0 → Space;  e : k ≠ ↑(upc σ)
    rw [G, if_neg (by simpa [upc] using e), Submodule.mem_bot] at h
    --> h : u = 0
    simp [h]
  | succ n ih =>
    --> ih : ∀ {k : ℤ} {u : FV n}, u ∈ o.G n k → ∀ (σ : Fin n → Bool) (x : Fin n → Space), k ≠ ↑(upc σ) → u.f (emb σ x) = 0
    --> ⊢ ∀ {k : ℤ} {u : FV (n + 1)}, u ∈ o.G (n + 1) k → ∀ (σ : Fin (n + 1) → Bool) (x : Fin (n + 1) → Space), k ≠ ↑(upc σ) → u.f (emb σ x) = 0
    intro k u h σ x e
    --> k : ℤ;  u : FV (n + 1);  h : u ∈ o.G (n + 1) k;  σ : Fin (n + 1) → Bool;  x : Fin (n + 1) → Space
    --> e : k ≠ ↑(upc σ)
    rw [emb_cns σ, expd h]
    --> ⊢ ∑ P ∈ range o.N, dlB (x 0, σ 0).2 (o.sp P) * (o.ph P) (x 0, σ 0).1 * ((o.A P) u).f (emb (fun i => σ i.succ) fun i => x i.succ) = 0
    refine sum_eq_zero fun P p => ?_
    --> P : ℕ;  p : P ∈ range o.N
    by_cases s : σ 0 = o.sp P
    --> s : σ 0 = o.sp P
    · rw [ih (o.A_mem (mem_range.1 p) h), mul_zero]
      --> ⊢ k - sbZ (o.sp P) ≠ ↑(upc fun i => σ i.succ)
      have : upc σ = (if σ 0 then 1 else 0) + upc fun i => σ i.succ := Fin.sum_univ_succ _
      rw [← s, sbZ]; /-> ⊢ (k - if σ 0 = true then 1 else 0) ≠ ↑(upc fun i => σ i.succ) -/ split_ifs at this ⊢ <;> omega
    --> s : ¬σ 0 = o.sp P
    · simp [dlB, s]

def sl (o : OB) (u : FV (n + 1)) (s : Bool) (x : Cf n) : SS :=
  LC o.N (fun P => dlB s (o.sp P) * (o.A P u).f x) o.ph

lemma reg {k u} (h : u ∈ o.G (n + 1) k) : Reg u (o.sl u) := by
  have a : ∀ s x y, u.f (cns (y, s) x) = o.sl u s x y := fun s x y => by
    --> s : Bool;  x : Cf n;  y : Space  ⊢ u.f (cns (y, s) x) = (o.sl u s x) y
    rw [expd h, sl, LC_ap]; /-> ⊢ ∑ P ∈ range o.N, dlB (y, s).2 (o.sp P) * (o.ph P) (y, s).1 * ((o.A P) u).f x = ∑ i ∈ range o.N, dlB s (o.sp i) * ((o.A i) u).f x * (o.ph i) y -/ exact sum_congr rfl fun _ _ => by ring
  refine ⟨a, ?_⟩
  --> ⊢ Integrable (kin 0 u.f) volume
  let F (k) (z : Cf (n + 1)) := ∑ P ∈ range o.N, sfn (o.sp P) (pd k (o.ph P)) (z 0) * (o.A P u).f (tl z)
  have f : ∀ k, Nice (F k) := fun k => Nice.sum _ fun P => (FV.nice _).ten _ _
  have e : kin 0 u.f = fun z => 1 / 2 * ∑ k, F k z * F k z := by
    funext z
    --> z : Cf (n + 1)  ⊢ kin 0 u.f z = 1 / 2 * ∑ k, F k z * F k z
    obtain ⟨⟨y, s⟩, x, rfl⟩ := ex_cns z
    --> y : Space;  s : Bool;  x : Cf n
    --> ⊢ kin 0 u.f (cns (y, s) x) = 1 / 2 * ∑ k, F k (cns (y, s) x) * F k (cns (y, s) x)
    have : ∀ k, pd k (o.sl u s x) y = F k (cns (y, s) x) := fun k => by
      --> h : u ∈ o.G (n + 1) k✝;  k : Fin 3  ⊢ ((pd k) (o.sl u s x)) y = F k (cns (y, s) x)
      rw [sl, LC_map, LC_ap]; /-> ⊢ ∑ i ∈ range o.N, dlB s (o.sp i) * ((o.A i) u).f x * ((pd k) (o.ph i)) y = F k (cns (y, s) x) -/ exact sum_congr rfl fun _ _ => by simp [sfn_dl]; /-> x✝ : x✝¹ ∈ range o.N  ⊢ dlB s (o.sp x✝¹) * ((o.A x✝¹) u).f x * ((pd k) (o.ph x✝¹)) y = dlB s (o.sp x✝¹) * ((pd k) (o.ph x✝¹)) y * ((o.A x✝¹) u).f x -/ ring
    simp only [kin_cns (a s x), this]
  rw [e]
  --> ⊢ Integrable (fun z => 1 / 2 * ∑ k, F k z * F k z) volume
  exact (integrable_finsetSum _ fun k _ => ((f k).mul (f k)).int).const_mul _

lemma oneB (u : FV (n + 1)) (B : SS →ₗ[ℝ] SS →ₗ[ℝ] ℝ) {v}
    (h : HI n ! (fun x => ∑ s, B (o.sl u s x) (o.sl u s x)) v) :
    v = GQ o.N (fun P R => dlB (o.sp P) (o.sp R) * B (o.ph P) (o.ph R)) fun P => o.A P u := by
  refine h.eq (GQ_hi ..) (fac_pos _) fun x => ?_
  --> x : Cf n  ⊢ ∑ s, (B (o.sl u s x)) (o.sl u s x) = QF o.N … fun i => ((o.A i) u).f x
  simp only [sl, LC_QF, Fintype.sum_bool, QF, ← sum_add_distrib]
  --> ⊢ ∑ x_1 ∈ range o.N, ∑ x_2 ∈ range o.N, (dlB true (o.sp x_1) * ((o.A x_1) u).f x * (B (o.ph x_1)) (o.ph x_2) * (dlB true (o.sp x_2) * ((o.A x_2) u).f x) + dlB false (o.sp x_1) * ((o.A x_1) u).f x * (B (o.ph x_1)) (o.ph x_2) * (dlB false (o.sp x_2) * ((o.A x_2) u).f x)) = ∑ x_1 ∈ range o.N, ∑ x_2 ∈ range o.N, ((o.A x_1) u).f x * (dlB (o.sp x_1) (o.sp x_2) * (B (o.ph x_1)) (o.ph x_2)) * ((o.A x_2) u).f x
  refine sum_congr rfl fun P _ => sum_congr rfl fun R _ => ?_
  --> P : ℕ;  x✝¹ : P ∈ range o.N;  R : ℕ;  x✝ : R ∈ range o.N
  --> ⊢ dlB true (o.sp P) * ((o.A P) u).f x * (B (o.ph P)) (o.ph R) * (dlB true (o.sp R) * ((o.A R) u).f x) + dlB false (o.sp P) * ((o.A P) u).f x * (B (o.ph P)) (o.ph R) * (dlB false (o.sp R) * ((o.A R) u).f x) = ((o.A P) u).f x * (dlB (o.sp P) (o.sp R) * (B (o.ph P)) (o.ph R)) * ((o.A R) u).f x
  rw [dlB_sum (o.sp P)]; /-> ⊢ … = ((o.A P) u).f x * ((dlB true (o.sp P) * dlB true (o.sp R) + dlB false (o.sp P) * dlB false (o.sp R)) * (B (o.ph P)) (o.ph R)) * ((o.A R) u).f x -/ ring

def V (o : OB) (P Q R S : ℕ) : ℝ := Eri kerOK_cw (Mu (o.ph P) (o.ph R)) (Mu (o.ph Q) (o.ph S))
def F4 (N : ℕ) (W : ℕ → ℕ → ℕ → ℕ → ℝ) (x y : ℕ → ℕ → FV n) : ℝ :=
  ∑ P ∈ range N, ∑ Q ∈ range N, ∑ R ∈ range N, ∑ S ∈ range N, W P Q R S * fb (x P Q) (y R S)
def A2 (o : OB) (u : FV (n + 2)) (P Q : ℕ) : FV n := o.A Q (o.A P u)

lemma twoB {k u} (h : u ∈ o.G (n + 2) k) : 2 * E2 cw u =
    F4 o.N (fun P Q R S => dlB (o.sp P) (o.sp R) * dlB (o.sp Q) (o.sp S) * o.V P Q R S) (o.A2 u) (o.A2 u) := by
  let c (s t x P Q) := dlB s (o.sp P) * dlB t (o.sp Q) * (o.A2 u P Q).f x
  have e : ∀ s t x y z, u.f (cns (y, s) (cns (z, t) x)) =
      ∑ P ∈ range o.N, ∑ Q ∈ range o.N, c s t x P Q * (o.ph P y * o.ph Q z) := fun s t x y z => by
    --> s t : Bool;  x : Cf n;  y z : Space
    --> ⊢ u.f (cns (y, s) (cns (z, t) x)) = ∑ P ∈ range o.N, ∑ Q ∈ range o.N, c s t x P Q * ((o.ph P) y * (o.ph Q) z)
    rw [expd h]; refine sum_congr rfl fun P p => ?_
    --> P : ℕ;  p : P ∈ range o.N
    --> ⊢ dlB (y, s).2 (o.sp P) * (o.ph P) (y, s).1 * ((o.A P) u).f (cns (z, t) x) = …
    rw [expd (o.A_mem (mem_range.1 p) h), mul_sum]
    --> ⊢ ∑ i ∈ range o.N, … * (dlB (z, t).2 (o.sp i) * (o.ph i) (z, t).1 * ((o.A i) ((o.A P) u)).f x) = …
    exact sum_congr rfl fun _ _ => by simp only [c, A2]; /-> x✝ : x✝¹ ∈ range o.N  ⊢ dlB s (o.sp P) * (o.ph P) y * (dlB t (o.sp x✝¹) * (o.ph x✝¹) z * ((o.A x✝¹) ((o.A P) u)).f x) = dlB s (o.sp P) * dlB t (o.sp x✝¹) * ((o.A x✝¹) ((o.A P) u)).f x * ((o.ph P) y * (o.ph x✝¹) z) -/ ring
  have v : ∀ P Q R S, HI 1 _ (o.V P Q R S) := fun P Q R S =>
    HI.one (kerOK_cw.int (Mu (o.ph P) (o.ph R)) (Mu (o.ph Q) (o.ph S)))
  --> v : ∀ (P Q R S : ℕ), HI 1 (fun y => (fun r => 1 / r) ‖y.1 - y.2‖ * (((Mu (o.ph P)) (o.ph R)) y.1 * ((Mu (o.ph Q)) (o.ph S)) y.2)) (o.V P Q R S)
  have := (pot2_cw.e2 u).2 (fun s t x => ∑ P ∈ range o.N, ∑ Q ∈ range o.N, ∑ R ∈ range o.N, ∑ S ∈ range o.N,
      c s t x P Q * c s t x R S * o.V P Q R S) fun s t x => by
    --> s t : Bool;  x : Cf n
    --> ⊢ HI 1 (fun y => cw y.1 y.2 * (u.f (cns (y.1, s) (cns (y.2, t) x)) * u.f (cns (y.1, s) (cns (y.2, t) x)))) (∑ P ∈ range o.N, ∑ Q ∈ range o.N, ∑ R ∈ range o.N, ∑ S ∈ range o.N, c s t x P Q * c s t x R S * o.V P Q R S)
    refine (HI.sum _ fun P _ => HI.sum _ fun Q _ => HI.sum _ fun R _ => HI.sum _ fun S _ =>
      (v P Q R S).mul (c s t x P Q * c s t x R S)).cg (fun y => ?_) rfl
    --> y : Space × Space
    --> ⊢ … = ∑ i ∈ range o.N, ∑ i_1 ∈ range o.N, ∑ i_2 ∈ range o.N, ∑ i_3 ∈ range o.N, c s t x i i_1 * c s t x i_2 i_3 * ((fun r => 1 / r) ‖y.1 - y.2‖ * (((Mu (o.ph i)) (o.ph i_2)) y.1 * ((Mu (o.ph i_1)) (o.ph i_3)) y.2))
    rw [e]; simp only [sum_mul]; simp only [mul_sum, Mu_ap, cw]
    --> ⊢ ∑ x_1 ∈ range o.N, ∑ x_2 ∈ range o.N, ∑ x_3 ∈ range o.N, ∑ i ∈ range o.N, 1 / ‖y.1 - y.2‖ * (c s t x x_1 x_2 * ((o.ph x_1) y.1 * (o.ph x_2) y.2) * (c s t x x_3 i * ((o.ph x_3) y.1 * (o.ph i) y.2))) = ∑ x_1 ∈ range o.N, ∑ x_2 ∈ range o.N, ∑ x_3 ∈ range o.N, ∑ x_4 ∈ range o.N, c s t x x_1 x_2 * c s t x x_3 x_4 * (1 / ‖y.1 - y.2‖ * ((o.ph x_1) y.1 * (o.ph x_3) y.1 * ((o.ph x_2) y.2 * (o.ph x_4) y.2)))
    iterate 4 refine sum_congr rfl fun _ _ => ?_
    --> x✝⁶ : x✝⁷ ∈ range o.N;  x✝⁴ : x✝⁵ ∈ range o.N;  x✝² : x✝³ ∈ range o.N;  x✝ : x✝¹ ∈ range o.N
    --> ⊢ 1 / ‖y.1 - y.2‖ * (c s t x x✝⁷ x✝⁵ * ((o.ph x✝⁷) y.1 * (o.ph x✝⁵) y.2) * (c s t x x✝³ x✝¹ * ((o.ph x✝³) y.1 * (o.ph x✝¹) y.2))) = c s t x x✝⁷ x✝⁵ * c s t x x✝³ x✝¹ * (1 / ‖y.1 - y.2‖ * ((o.ph x✝⁷) y.1 * (o.ph x✝³) y.1 * ((o.ph x✝⁵) y.2 * (o.ph x✝¹) y.2)))
    ring
  --> this : HI (↑n !) (fun x => ∑ s, ∑ t, ∑ P ∈ range o.N, ∑ Q ∈ range o.N, ∑ R ∈ range o.N, ∑ S ∈ range o.N, c s t x P Q * c s t x R S * o.V P Q R S) (2 * E2 cw u)
  refine this.eq (HI.sum _ fun P _ => HI.sum _ fun Q _ => HI.sum _ fun R _ => HI.sum _ fun S _ =>
    (fb_hi _ _).mul _) (fac_pos _) fun x => ?_
  --> x : Cf n
  --> ⊢ ∑ s, ∑ t, ∑ P ∈ range o.N, ∑ Q ∈ range o.N, ∑ R ∈ range o.N, ∑ S ∈ range o.N, c s t x P Q * c s t x R S * o.V P Q R S = ∑ i ∈ range o.N, ∑ i_1 ∈ range o.N, ∑ i_2 ∈ range o.N, ∑ i_3 ∈ range o.N, dlB (o.sp i) (o.sp i_2) * dlB (o.sp i_1) (o.sp i_3) * o.V i i_1 i_2 i_3 * ((o.A2 u i i_1).f x * (o.A2 u i_2 i_3).f x)
  simp only [Fintype.sum_bool, ← sum_add_distrib]
  --> ⊢ ∑ x_1 ∈ range o.N, ∑ x_2 ∈ range o.N, ∑ x_3 ∈ range o.N, ∑ x_4 ∈ range o.N, (c true true x x_1 x_2 * c true true x x_3 x_4 * o.V x_1 x_2 x_3 x_4 + c true false x x_1 x_2 * c true false x x_3 x_4 * o.V x_1 x_2 x_3 x_4 + (c false true x x_1 x_2 * c false true x x_3 x_4 * o.V x_1 x_2 x_3 x_4 + c false false x x_1 x_2 * c false false x x_3 x_4 * o.V x_1 x_2 x_3 x_4)) = …
  refine sum_congr rfl fun P _ => sum_congr rfl fun Q _ => sum_congr rfl fun R _ => sum_congr rfl fun S _ => ?_
  --> P : ℕ;  x✝³ : P ∈ range o.N;  Q : ℕ;  x✝² : Q ∈ range o.N;  R : ℕ;  x✝¹ : R ∈ range o.N;  S : ℕ
  --> x✝ : S ∈ range o.N
  --> ⊢ c true true x P Q * c true true x R S * o.V P Q R S + c true false x P Q * c true false x R S * o.V P Q R S + (c false true x P Q * c false true x R S * o.V P Q R S + c false false x P Q * c false false x R S * o.V P Q R S) = dlB (o.sp P) (o.sp R) * dlB (o.sp Q) (o.sp S) * o.V P Q R S * ((o.A2 u P Q).f x * (o.A2 u R S).f x)
  rw [dlB_sum (o.sp P), dlB_sum (o.sp Q)]; simp only [c]; ring

def H (o : OB) (t U : ℝ) (P R : ℕ) : ℝ := dlB (o.sp P) (o.sp R) *
  (TT (o.ph P) (o.ph R) - ipw (VN_adm t) (o.ph P) (o.ph R)) + dlN R P * ((NR0 / t - U) / 11)
def W (o : OB) (t U : ℝ) (P Q R S : ℕ) : ℝ :=
  dlB (o.sp P) (o.sp R) * dlB (o.sp Q) (o.sp S) * o.V P Q R S + dlN S Q * (o.H t U P R / 5)

theorem up_of {t U u} (h : u ∈ o.G 11 6) (e : F4 o.N (o.W t U) (o.A2 u) (o.A2 u) < 0) : UpH t U := by
  refine ⟨u, _, _, reg h, ⟨fun σ x k => off h σ x fun e => k (orb_upc ?_), fun _ => rfl⟩, smooth h _, ?_⟩
  --> σ : Fin 11 → Bool;  x : Fin 11 → Space;  k : ¬Orb (sp0 11 6) σ;  e : 6 = ↑(upc σ)
  --> ⊢ upc σ = upc (sp0 11 6)
  · have : upc (sp0 11 6) = 6 := by decide
    omega
  --> ⊢ HAM t u < U * (fb u) u
  have e1 := oneB u TT (reg h).ek.2
  --> e1 : EK u = GQ o.N (fun P R => dlB (o.sp P) (o.sp R) * (TT (o.ph P)) (o.ph R)) fun P => (o.A P) u
  have e2 := oneB u (ipw (VN_adm t)) ((reg h).ep (pot_VN t))
  --> e2 : EP (VN t) u = GQ o.N (fun P R => dlB (o.sp P) (o.sp R) * ((ipw ⋯) (o.ph P)) (o.ph R)) fun P => (o.A P) u
  have e3 := twoB h
  --> e3 : 2 * E2 cw u = F4 o.N (fun P Q R S => dlB (o.sp P) (o.sp R) * dlB (o.sp Q) (o.sp S) * o.V P Q R S) (o.A2 u) (o.A2 u)
  have e4 : F4 o.N (o.W t U) (o.A2 u) (o.A2 u) = 2 * E2 cw u + 2 * GQ o.N (o.H t U) fun P => o.A P u := by
    rw [e3]; simp only [F4, W, add_mul, sum_add_distrib, GQ, mul_sum]
    congr 1; refine sum_congr rfl fun P p => ?_
    --> P : ℕ;  p : P ∈ range o.N
    --> ⊢ ∑ x ∈ range o.N, ∑ x_1 ∈ range o.N, ∑ x_2 ∈ range o.N, dlN x_2 x * (o.H t U P x_1 / 5) * (fb (o.A2 u P x)) (o.A2 u x_1 x_2) = ∑ i ∈ range o.N, 2 * (o.H t U P i * (fb ((o.A P) u)) ((o.A i) u))
    rw [sum_comm]; refine sum_congr rfl fun R _ => ?_
    --> R : ℕ;  x✝ : R ∈ range o.N
    --> ⊢ ∑ x ∈ range o.N, ∑ x_1 ∈ range o.N, dlN x_1 x * (o.H t U P R / 5) * (fb (o.A2 u P x)) (o.A2 u R x_1) = 2 * (o.H t U P R * (fb ((o.A P) u)) ((o.A R) u))
    simp only [mul_assoc]
    --> ⊢ ∑ x ∈ range o.N, ∑ x_1 ∈ range o.N, dlN x_1 x * (o.H t U P R / 5 * (fb (o.A2 u P x)) (o.A2 u R x_1)) = …
    rw [sum_congr rfl fun Q q => sum_dl (mem_range.1 q) _, ← mul_sum]
    --> ⊢ o.H t U P R / 5 * ∑ i ∈ range o.N, (fb (o.A2 u P i)) (o.A2 u R i) = …
    simp only [A2]; rw [numb (o.A_mem (mem_range.1 p) h)]; push_cast; /-> ⊢ o.H t U P R / 5 * ((9 + 1) * (fb ((o.A P) u)) ((o.A R) u)) = 2 * (o.H t U P R * (fb ((o.A P) u)) ((o.A R) u)) -/ ring
  have e5 : GQ o.N (o.H t U) (fun P => o.A P u) = EK u - EP (VN t) u + (NR0 / t - U) * fb u u := by
    rw [e1, e2]; simp only [GQ, H, add_mul, sum_add_distrib, ← sum_sub_distrib]
    congr 1
    --> ⊢ ∑ x ∈ range o.N, ∑ x_1 ∈ range o.N, dlB (o.sp x) (o.sp x_1) * ((TT (o.ph x)) (o.ph x_1) - ((ipw ⋯) (o.ph x)) (o.ph x_1)) * (fb ((o.A x) u)) ((o.A x_1) u) = ∑ x ∈ range o.N, ∑ x_1 ∈ range o.N, (dlB (o.sp x) (o.sp x_1) * (TT (o.ph x)) (o.ph x_1) * (fb ((o.A x) u)) ((o.A x_1) u) - dlB (o.sp x) (o.sp x_1) * ((ipw ⋯) (o.ph x)) (o.ph x_1) * (fb ((o.A x) u)) ((o.A x_1) u))
    · exact sum_congr rfl fun _ _ => sum_congr rfl fun _ _ => by ring
    --> ⊢ ∑ x ∈ range o.N, ∑ x_1 ∈ range o.N, dlN x_1 x * ((NR0 / t - U) / 11) * (fb ((o.A x) u)) ((o.A x_1) u) = (NR0 / t - U) * (fb u) u
    simp only [mul_assoc]
    --> ⊢ ∑ x ∈ range o.N, ∑ x_1 ∈ range o.N, dlN x_1 x * ((NR0 / t - U) / 11 * (fb ((o.A x) u)) ((o.A x_1) u)) = (NR0 / t - U) * (fb u) u
    rw [sum_congr rfl fun Q q => sum_dl (mem_range.1 q) _, ← mul_sum, numb h]; push_cast; /-> ⊢ (NR0 / t - U) / 11 * ((10 + 1) * (fb u) u) = (NR0 / t - U) * (fb u) u -/ ring
  unfold HAM; /-> ⊢ EK u + (E2 cw u - EP (VN t) u + NR0 / t * (fb u) u) < U * (fb u) u -/ linarith
end OB
end

noncomputable section
open MeasureTheory Real Finset

def dD2 (a b c d : ℕ) : ℝ := dlN a c * dlN b d - dlN a d * dlN b c
def dD3 (a b c d e f : ℕ) : ℝ := dlN a d * dD2 b c e f - dlN a e * dD2 b c d f + dlN a f * dD2 b c d e
def dD4 (a b c d e f g h : ℕ) : ℝ :=
  dlN a e * dD3 b c d f g h - dlN a f * dD3 b c d e g h + dlN a g * dD3 b c d e f h - dlN a h * dD3 b c d e f g

def vac0 : FV 0 := FV.mk (fun _ => 1) ⟨measurable_const, 1, fun z => by simp [WG]⟩
  (fun p z => by rw [Subsingleton.elim p 1]; /-> ⊢ (fun x => 1) (z ∘ ⇑1) = sgp 1 * (fun x => 1) z -/ simp [sgp])
lemma vac0_fb : fb vac0 vac0 = 1 := by
  show (∫ z : Cf 0, (1:ℝ) * 1) / (Nat.factorial 0 : ℕ) = 1
  simp [Measure.real, volume_pi]

namespace OB
variable (o : OB) {n : ℕ}
def Ph : (n : ℕ) → FV n
  | 0 => vac0
  | n + 1 => o.C n (Ph n)
def X1 (y : ℕ → FV n) : FV (n + 1) := ∑ b ∈ range o.N, o.C b (y b)
def X2 (z : ℕ → ℕ → FV n) : FV (n + 2) := o.X1 fun a => o.X1 fun b => (1 / 2 : ℝ) • z a b
def In (x : FV (n + 1)) : Prop := ∀ a, 11 ≤ a → a < o.N → o.A a x = 0
variable {o}

lemma Ph_vir {P} (p : P < o.N) : ∀ n, n < P → o.A P (o.Ph (n + 1)) = 0
  | 0, h => by rw [Ph, o.AC0 p (by omega)]; /-> ⊢ dlN P 0 • o.Ph 0 = 0 -/ simp [dlN, h.ne']
  | n + 1, h => by rw [Ph, o.AC p (by omega), Ph_vir p n (by omega)]; /-> ⊢ dlN P (n + 1) • o.Ph (n + 1) - (o.C (n + 1)) 0 = 0 -/ simp [dlN, h.ne']
lemma Ph_occ {P} : ∀ n, P < n → ∀ v, fb (o.A P v) (o.Ph n) = 0
  | 0, h, _ => by omega
  | n + 1, h, v => by
    --> ⊢ (fb ((o.A P) v)) (o.Ph (n + 1)) = 0
    rw [Ph, o.fbC']
    --> ⊢ (fb ((o.A n) ((o.A P) v))) (o.Ph n) = 0
    have e := congrArg (fun x => fb x (o.Ph n)) (o.AA n P v)
    --> e : (fb ((o.A n) ((o.A P) v))) (o.Ph n) = (fb (-(o.A P) ((o.A n) v))) (o.Ph n)
    simp only [map_neg, LinearMap.neg_apply] at e
    --> e : (fb ((o.A n) ((o.A P) v))) (o.Ph n) = -(fb ((o.A P) ((o.A n) v))) (o.Ph n)
    by_cases k : P = n
    --> k : P = n
    · subst k; /-> h : P < P + 1;  v : FV (P + 1 + 1);  e : (fb ((o.A P) ((o.A P) v))) (o.Ph P) = -(fb ((o.A P) ((o.A P) v))) (o.Ph P)  ⊢ (fb ((o.A P) ((o.A P) v))) (o.Ph P) = 0 -/ linarith
    --> k : ¬P = n
    · rw [e, Ph_occ n (by omega), neg_zero]
lemma Ph_fb : ∀ n, n ≤ o.N → fb (o.Ph n) (o.Ph n) = 1
  | 0, _ => vac0_fb
  | 1, h => by rw [Ph, o.fbC, o.AC0 h h]; /-> ⊢ (fb (o.Ph 0)) (dlN 0 0 • o.Ph 0) = 1 -/ simp [dlN, Ph, vac0_fb]
  | n + 2, h => by
    --> ⊢ (fb (o.Ph (n + 2))) (o.Ph (n + 2)) = 1
    rw [Ph, o.fbC, o.AC h h, Ph_vir h n (by omega)]; /-> ⊢ (fb (o.Ph (n + 1))) (dlN (n + 1) (n + 1) • o.Ph (n + 1) - (o.C (n + 1)) 0) = 1 -/ simp [dlN, Ph_fb (n + 1) (by omega)]

lemma CA {P Q} (p : P < o.N) (q : Q < o.N) (u : FV (n + 1)) : o.C P (o.A Q u) = dlN P Q • u - o.A Q (o.C P u) := by
  rw [o.AC q p]; /-> ⊢ (o.C P) ((o.A Q) u) = dlN P Q • u - (dlN Q P • u - (o.C P) ((o.A Q) u)) -/ simp [dlN, eq_comm]

section
variable (hN : 11 ≤ o.N) {a b c d e f g h : ℕ}
include hN
lemma CA' {P Q} (p : P < 11) (q : Q < 11) (u : FV (n + 1)) : o.C P (o.A Q u) = dlN P Q • u - o.A Q (o.C P u) :=
  CA (by omega) (by omega) u
lemma gr1 (ha : a < 11) (hb : b < 11) : fb (o.A a (o.Ph 11)) (o.A b (o.Ph 11)) = dlN a b := by
  have z : ∀ x, fb x (o.A b (o.C a (o.Ph 11))) = 0 := fun x => by rw [← o.fbC, o.fbC', Ph_occ 11 ha]
  rw [← o.fbC', CA' hN ha hb]
  --> ⊢ (fb (o.Ph 11)) (dlN a b • o.Ph 11 - (o.A b) ((o.C a) (o.Ph 11))) = dlN a b
  simp only [map_sub, map_smul, z, Ph_fb 11 hN, smul_eq_mul]; /-> ⊢ dlN a b * 1 - 0 = dlN a b -/ ring
lemma gr2 (ha : a < 11) (hb : b < 11) (hc : c < 11) (hd : d < 11) :
    fb (o.A a (o.A b (o.Ph 11))) (o.A c (o.A d (o.Ph 11))) = dD2 a b c d := by
  have z : ∀ x, fb x (o.A c (o.A d (o.C a (o.Ph 11)))) = 0 := fun x => by rw [← o.fbC, ← o.fbC, o.fbC', Ph_occ 11 ha]
  rw [← o.fbC', CA' hN ha hc, CA' hN ha hd]
  --> ⊢ (fb ((o.A b) (o.Ph 11))) (dlN a c • (o.A d) (o.Ph 11) - (o.A c) (dlN a d • o.Ph 11 - (o.A d) ((o.C a) (o.Ph 11)))) = dD2 a b c d
  simp only [map_sub, map_smul, z, gr1 hN hb hc, gr1 hN hb hd, smul_eq_mul, dD2]; /-> ⊢ dlN a c * dlN b d - (dlN a d * dlN b c - 0) = dlN a c * dlN b d - dlN a d * dlN b c -/ ring
lemma gr3 (ha : a < 11) (hb : b < 11) (hc : c < 11) (hd : d < 11) (he : e < 11) (hf : f < 11) :
    fb (o.A a (o.A b (o.A c (o.Ph 11)))) (o.A d (o.A e (o.A f (o.Ph 11)))) = dD3 a b c d e f := by
  have z : ∀ x, fb x (o.A d (o.A e (o.A f (o.C a (o.Ph 11))))) = 0 := fun x => by
    --> x : FV 9  ⊢ (fb x) ((o.A d) ((o.A e) ((o.A f) ((o.C a) (o.Ph 11))))) = 0
    rw [← o.fbC, ← o.fbC, ← o.fbC, o.fbC', Ph_occ 11 ha]
  rw [← o.fbC', CA' hN ha hd, CA' hN ha he, CA' hN ha hf]
  --> ⊢ (fb ((o.A b) ((o.A c) (o.Ph 11)))) (dlN a d • (o.A e) ((o.A f) (o.Ph 11)) - (o.A d) (dlN a e • (o.A f) (o.Ph 11) - (o.A e) (dlN a f • o.Ph 11 - (o.A f) ((o.C a) (o.Ph 11))))) = dD3 a b c d e f
  simp only [map_sub, map_smul, z, gr2 hN hb hc he hf, gr2 hN hb hc hd hf, gr2 hN hb hc hd he, smul_eq_mul, dD3]; /-> ⊢ dlN a d * dD2 b c e f - (dlN a e * dD2 b c d f - (dlN a f * dD2 b c d e - 0)) = dlN a d * dD2 b c e f - dlN a e * dD2 b c d f + dlN a f * dD2 b c d e -/ ring
lemma gr4 (ha : a < 11) (hb : b < 11) (hc : c < 11) (hd : d < 11) (he : e < 11) (hf : f < 11) (hg : g < 11) (hh : h < 11) :
    fb (o.A a (o.A b (o.A c (o.A d (o.Ph 11))))) (o.A e (o.A f (o.A g (o.A h (o.Ph 11))))) = dD4 a b c d e f g h := by
  have z : ∀ x, fb x (o.A e (o.A f (o.A g (o.A h (o.C a (o.Ph 11)))))) = 0 := fun x => by
    --> x : FV 8  ⊢ (fb x) ((o.A e) ((o.A f) ((o.A g) ((o.A h) ((o.C a) (o.Ph 11)))))) = 0
    rw [← o.fbC, ← o.fbC, ← o.fbC, ← o.fbC, o.fbC', Ph_occ 11 ha]
  rw [← o.fbC', CA' hN ha he, CA' hN ha hf, CA' hN ha hg, CA' hN ha hh]
  --> ⊢ (fb …) (dlN a e • (o.A f) ((o.A g) ((o.A h) (o.Ph 11))) - (o.A e) (dlN a f • (o.A g) ((o.A h) (o.Ph 11)) - (o.A f) (dlN a g • (o.A h) (o.Ph 11) - (o.A g) (dlN a h • o.Ph 11 - (o.A h) ((o.C a) (o.Ph 11)))))) = dD4 a b c d e f g h
  simp only [map_sub, map_smul, z, gr3 hN hb hc hd hf hg hh, gr3 hN hb hc hd he hg hh, gr3 hN hb hc hd he hf hh,
    gr3 hN hb hc hd he hf hg, smul_eq_mul, dD4]; /-> ⊢ dlN a e * dD3 b c d f g h - (dlN a f * dD3 b c d e g h - (dlN a g * dD3 b c d e f h - (dlN a h * dD3 b c d e f g - 0))) = dlN a e * dD3 b c d f g h - dlN a f * dD3 b c d e g h + dlN a g * dD3 b c d e f h - dlN a h * dD3 b c d e f g -/ ring
end

lemma In.A {x : FV (n + 2)} (h : o.In x) (P) : o.In (o.A P x) := fun a k l => by rw [o.AA, h a k l]; /-> ⊢ -(o.A P) 0 = 0 -/ simp
lemma In.add {x y : FV (n + 1)} (h : o.In x) (g : o.In y) : o.In (x + y) := fun a k l => by simp [h a k l, g a k l]
lemma In.sub {x y : FV (n + 1)} (h : o.In x) (g : o.In y) : o.In (x - y) := fun a k l => by simp [h a k l, g a k l]
lemma In_Ph : o.In (o.Ph 11) := fun _ k l => Ph_vir l 10 k

lemma A_X1 {P} (p : P < o.N) (y : ℕ → FV (n + 1)) : o.A P (o.X1 y) = y P - o.X1 fun b => o.A P (y b) := by
  rw [X1, map_sum, sum_congr rfl fun b hb => o.AC p (mem_range.1 hb) (y b), sum_sub_distrib]
  --> ⊢ ∑ x ∈ range o.N, dlN P x • y x - ∑ x ∈ range o.N, (o.C x) ((o.A P) (y x)) = y P - o.X1 fun b => (o.A P) (y b)
  simp [dlN, X1, p]
lemma A_X2 {P} (p : P < o.N) (z : ℕ → ℕ → FV (n + 1)) (s : ∀ a b, z a b = -z b a) :
    o.A P (o.X2 z) = o.X1 (z P) + o.X2 fun a b => o.A P (z a b) := by
  simp only [X2, A_X1 p, s _ P]
  --> ⊢ ((o.X1 fun b => (1 / 2) • z P b) - o.X1 fun b => (1 / 2) • -z P b - o.X1 fun b_1 => (o.A P) ((1 / 2) • z b b_1)) = o.X1 (z P) + o.X1 fun a => o.X1 fun b => (1 / 2) • (o.A P) (z a b)
  simp only [X1, map_sub, map_smul, map_neg, sum_sub_distrib, ← smul_sum, sum_neg_distrib]
  --> ⊢ (1 / 2) • ∑ x ∈ range o.N, (o.C x) (z P x) - ((1 / 2) • -∑ x ∈ range o.N, (o.C x) (z P x) - (1 / 2) • ∑ x ∈ range o.N, (o.C x) (∑ x_1 ∈ range o.N, (o.C x_1) ((o.A P) (z x x_1)))) = ∑ x ∈ range o.N, (o.C x) (z P x) + (1 / 2) • ∑ x ∈ range o.N, (o.C x) (∑ x_1 ∈ range o.N, (o.C x_1) ((o.A P) (z x x_1)))
  module
lemma fb_X1 (y v' : ℕ → FV n) (v) (z : ∀ b < 11, y b = 0) (h : ∀ b, 11 ≤ b → b < o.N → o.A b v = v' b) :
    fb (o.X1 y) v = ∑ b ∈ range o.N, fb (y b) (v' b) := by
  rw [X1, map_sum, LinearMap.sum_apply]
  --> ⊢ ∑ d ∈ range o.N, (fb ((o.C d) (y d))) v = ∑ b ∈ range o.N, (fb (y b)) (v' b)
  refine sum_congr rfl fun b hb => ?_
  --> b : ℕ;  hb : b ∈ range o.N  ⊢ (fb ((o.C b) (y b))) v = (fb (y b)) (v' b)
  by_cases k : b < 11
  --> k : b < 11
  · simp [z b k]
  --> k : ¬b < 11
  · rw [o.fbC, h b (by omega) (mem_range.1 hb)]
lemma fb_X0 (y : ℕ → FV n) {x} (i : o.In x) (z : ∀ b < 11, y b = 0) : fb x (o.X1 y) = 0 := by
  rw [fb_comm, fb_X1 y (fun _ => 0) x z i]; /-> ⊢ ∑ b ∈ range o.N, (fb (y b)) 0 = 0 -/ simp
lemma A_X1' {a} (k : 11 ≤ a) (l : a < o.N) {y : ℕ → FV (n + 1)} (i : ∀ b, o.In (y b)) : o.A a (o.X1 y) = y a := by
  rw [A_X1 l]; /-> ⊢ (y a - o.X1 fun b => (o.A a) (y b)) = y a -/ simp [X1, i _ a k l]

structure Tri (o : OB) (x : FV (n + 3)) (y : ℕ → FV (n + 2)) (z : ℕ → ℕ → FV (n + 1)) : Prop where
  ix : o.In x
  iy : ∀ b, o.In (y b)
  iz : ∀ a b, o.In (z a b)
  zy : ∀ b < 11, y b = 0
  zz : ∀ a, ∀ b < 11, z a b = 0
  sz : ∀ a b, z a b = -z b a

lemma fb_tri {x x' : FV (n + 3)} {y y' z z'} (h : o.Tri x y z) (g : o.Tri x' y' z') :
    fb (x + o.X1 y + o.X2 z) (x' + o.X1 y' + o.X2 z') = fb x x' + ∑ b ∈ range o.N, fb (y b) (y' b) +
      1 / 2 * ∑ a ∈ range o.N, ∑ b ∈ range o.N, fb (z a b) (z' a b) := by
  have e : ∀ a, 11 ≤ a → a < o.N → o.A a (x' + o.X1 y' + o.X2 z') = y' a + o.X1 (z' a) := fun a k l => by
    --> a : ℕ;  k : 11 ≤ a;  l : a < o.N  ⊢ (o.A a) (x' + o.X1 y' + o.X2 z') = y' a + o.X1 (z' a)
    rw [map_add, map_add, g.ix a k l, A_X1' k l g.iy, A_X2 l _ g.sz]; /-> ⊢ 0 + y' a + (o.X1 (z' a) + o.X2 fun a_1 b => (o.A a) (z' a_1 b)) = y' a + o.X1 (z' a) -/ simp [X2, X1, g.iz _ _ a k l]
  have f : ∀ a b, 11 ≤ b → b < o.N → o.A b (y' a + o.X1 (z' a)) = z' a b := fun a b k l => by
    --> a b : ℕ;  k : 11 ≤ b;  l : b < o.N  ⊢ (o.A b) (y' a + o.X1 (z' a)) = z' a b
    rw [map_add, g.iy a b k l, A_X1' k l (g.iz a), zero_add]
  rw [LinearMap.map_add₂, LinearMap.map_add₂]
  --> ⊢ (fb x) (x' + o.X1 y' + o.X2 z') + (fb (o.X1 y)) (x' + o.X1 y' + o.X2 z') + (fb (o.X2 z)) (x' + o.X1 y' + o.X2 z') = …
  refine congrArg₂ _ (congrArg₂ _ ?_ ?_) ?_
  --> ⊢ (fb x) (x' + o.X1 y' + o.X2 z') = (fb x) x'
  · rw [map_add, map_add, fb_X0 _ h.ix g.zy, X2, fb_X0 _ h.ix fun b k => by simp [X1, g.sz b, g.zz _ b k]]; /-> ⊢ (fb x) x' + 0 + 0 = (fb x) x' -/ ring
  --> ⊢ (fb (o.X1 y)) (x' + o.X1 y' + o.X2 z') = ∑ b ∈ range o.N, (fb (y b)) (y' b)
  · rw [fb_X1 _ _ _ h.zy e]; /-> ⊢ ∑ b ∈ range o.N, (fb (y b)) (y' b + o.X1 (z' b)) = ∑ b ∈ range o.N, (fb (y b)) (y' b) -/ simp only [map_add, fb_X0 _ (h.iy _) (g.zz _), add_zero]
  --> ⊢ (fb (o.X2 z)) (x' + o.X1 y' + o.X2 z') = 1 / 2 * ∑ a ∈ range o.N, ∑ b ∈ range o.N, (fb (z a b)) (z' a b)
  · refine (fb_X1 _ _ _ (fun b k => by simp [X1, h.sz b, h.zz _ b k]) e).trans ?_
    --> ⊢ ∑ b ∈ range o.N, (fb (o.X1 fun b_1 => (1 / 2) • z b b_1)) (y' b + o.X1 (z' b)) = …
    rw [mul_sum]; refine sum_congr rfl fun a _ => ?_
    --> a : ℕ;  x✝ : a ∈ range o.N
    --> ⊢ (fb (o.X1 fun b => (1 / 2) • z a b)) (y' a + o.X1 (z' a)) = 1 / 2 * ∑ b ∈ range o.N, (fb (z a b)) (z' a b)
    rw [fb_X1 _ _ _ (fun b k => by simp [h.zz _ b k]) (f a)]
    --> ⊢ ∑ b ∈ range o.N, (fb ((1 / 2) • z a b)) (z' a b) = 1 / 2 * ∑ b ∈ range o.N, (fb (z a b)) (z' a b)
    simp only [map_smul, LinearMap.smul_apply, smul_eq_mul, mul_sum]

lemma A2_X2 {P Q} (p : P < o.N) (q : Q < o.N) (v : FV (n + 5)) (w : ℕ → ℕ → FV (n + 3)) (s : ∀ a b, w a b = -w b a) :
    o.A2 (v + o.X2 w) P Q = (o.A Q (o.A P v) + w P Q) + (o.X1 fun b => o.A P (w Q b) - o.A Q (w P b)) +
      o.X2 fun a b => o.A Q (o.A P (w a b)) := by
  rw [A2, map_add, A_X2 p w s, map_add, map_add, A_X1 q, A_X2 q _ fun a b => by rw [s a b, map_neg]]
  --> ⊢ (o.A Q) ((o.A P) v) + ((w P Q - o.X1 fun b => (o.A Q) (w P b)) + ((o.X1 fun b => (o.A P) (w Q b)) + …)) = ((o.A Q) ((o.A P) v) + w P Q + o.X1 fun b => (o.A P) (w Q b) - (o.A Q) (w P b)) + o.X2 fun a b => (o.A Q) ((o.A P) (w a b))
  simp only [X1, map_sub, sum_sub_distrib]; /-> ⊢ (o.A Q) ((o.A P) v) + (w P Q - ∑ x ∈ range o.N, (o.C x) ((o.A Q) (w P x)) + (∑ x ∈ range o.N, (o.C x) ((o.A P) (w Q x)) + …)) = (o.A Q) ((o.A P) v) + w P Q + (∑ x ∈ range o.N, (o.C x) ((o.A P) (w Q x)) - ∑ x ∈ range o.N, (o.C x) ((o.A Q) (w P x))) + … -/ abel
end OB
end

noncomputable section
open MeasureTheory Real Finset

def kI (K : ℕ) : ℕ := K % 11
def kJ (K : ℕ) : ℕ := (K % 11 + K / 11 + 1) % 11
lemma kI_lt (K) : kI K < 11 := Nat.mod_lt _ (by norm_num)
lemma kJ_lt (K) : kJ K < 11 := Nat.mod_lt _ (by norm_num)
def eK (K P Q : ℕ) : ℕ := if P = kI K ∧ Q = kJ K then 1 else 0
lemma eK_sum : ∀ P < 11, ∀ Q < 11, P ≠ Q → ∑ K ∈ range 55, (eK K P Q + eK K Q P) = 1 := by decide +kernel
def tP (t : ℕ → ℕ → ℕ → ℝ) (K P Q : ℕ) : ℝ := ((eK K P Q : ℝ) - eK K Q P) + t K P Q
def cE0 (N : ℕ) (W : ℕ → ℕ → ℕ → ℕ → ℝ) (t : ℕ → ℕ → ℕ → ℝ) : ℝ :=
  ∑ K ∈ range 55, ∑ L ∈ range 55, dD2 (kJ K) (kI K) (kJ L) (kI L) *
    ∑ P ∈ range N, ∑ Q ∈ range N, t K P Q * ∑ R ∈ range N, ∑ S ∈ range N, t L R S * W P Q R S
def cE1 (N : ℕ) (W : ℕ → ℕ → ℕ → ℕ → ℝ) (t : ℕ → ℕ → ℕ → ℝ) : ℝ :=
  ∑ K ∈ range 55, ∑ L ∈ range 55, ∑ P ∈ range 11, ∑ R ∈ range 11, dD3 P (kJ K) (kI K) R (kJ L) (kI L) *
    ∑ Q ∈ range N, ∑ b ∈ range N, t K Q b * ∑ S ∈ range N, t L S b * (W P Q R S - W Q P R S - W P Q S R + W Q P S R)
def cE2 (N : ℕ) (W : ℕ → ℕ → ℕ → ℕ → ℝ) (t : ℕ → ℕ → ℕ → ℝ) : ℝ :=
  ∑ K ∈ range 55, ∑ L ∈ range 55, (∑ a ∈ range N, ∑ b ∈ range N, t K a b * t L a b) *
    ∑ P ∈ range 11, ∑ Q ∈ range 11, ∑ R ∈ range 11, ∑ S ∈ range 11, dD4 Q P (kJ K) (kI K) S R (kJ L) (kI L) * W P Q R S

def iO (P : ℕ) : ℝ := if P < 11 then 1 else 0
lemma sum_iO {N} (h : 11 ≤ N) (f : ℕ → ℝ) : ∑ P ∈ range 11, f P = ∑ P ∈ range N, iO P * f P := by
  rw [← sum_subset (range_subset_range.2 h) fun P _ k => by rw [iO, if_neg (mt mem_range.2 k), zero_mul]]
  --> ⊢ ∑ P ∈ range 11, f P = ∑ x ∈ range 11, iO x * f x
  exact sum_congr rfl fun P k => by rw [iO, if_pos (mem_range.1 k), one_mul]
lemma sum_c55 (N : ℕ) (f : ℕ → ℕ → ℝ) : ∑ P ∈ range N, ∑ K ∈ range 55, f P K = ∑ K ∈ range 55, ∑ P ∈ range N, f P K := sum_comm
lemma fb_ss {n} (s : Finset ℕ) (a b : ℕ → ℝ) (x y : ℕ → FV n) :
    fb (∑ K ∈ s, a K • x K) (∑ K ∈ s, b K • y K) = ∑ K ∈ s, ∑ L ∈ s, a K * (b L * fb (x K) (y L)) := by
  rw [LinearMap.map_sum₂]; refine sum_congr rfl fun K _ => ?_
  --> K : ℕ;  x✝ : K ∈ s  ⊢ (fb (a K • x K)) (∑ K ∈ s, b K • y K) = ∑ L ∈ s, a K * (b L * (fb (x K)) (y L))
  rw [LinearMap.map_smul₂]; /-> ⊢ a K • (fb (x K)) (∑ K ∈ s, b K • y K) = ∑ L ∈ s, a K * (b L * (fb (x K)) (y L)) -/ simp only [map_sum, map_smul, smul_eq_mul, mul_sum]
lemma sum4_anti (s : Finset ℕ) (W g : ℕ → ℕ → ℕ → ℕ → ℝ) :
    ∑ P ∈ s, ∑ Q ∈ s, ∑ R ∈ s, ∑ S ∈ s, W P Q R S * (g P Q R S - g Q P R S - g P Q S R + g Q P S R) =
    ∑ P ∈ s, ∑ Q ∈ s, ∑ R ∈ s, ∑ S ∈ s, (W P Q R S - W Q P R S - W P Q S R + W Q P S R) * g P Q R S := by
  simp only [mul_add, mul_sub, add_mul, sub_mul, sum_add_distrib, sum_sub_distrib]
  refine congrArg₂ _ (congrArg₂ _ (congrArg₂ _ rfl sum_comm) ?_) (sum_comm.trans ?_) <;>
    exact sum_congr rfl fun _ _ => sum_congr rfl fun _ _ => sum_comm

namespace OB
def hK (o : OB) (K : ℕ) : FV 9 := o.A (kJ K) (o.A (kI K) (o.Ph 11))
def wK (o : OB) (t : ℕ → ℕ → ℕ → ℝ) (a b : ℕ) : FV 9 := ∑ K ∈ range 55, t K a b • o.hK K
variable {o : OB} (W : ℕ → ℕ → ℕ → ℕ → ℝ) (t : ℕ → ℕ → ℕ → ℝ)
lemma In_h (K) : o.In (o.hK K) := (In_Ph.A _).A _
lemma In_w (a b) : o.In (o.wK t a b) := fun c k l => by
  --> ⊢ (o.A c) (o.wK t a b) = 0
  simp only [wK, map_sum, map_smul, In_h _ c k l, smul_zero, sum_const_zero]
lemma w_tP {P Q} (p : P < o.N) (q : Q < o.N) : o.A Q (o.A P (o.Ph 11)) + o.wK t P Q = o.wK (tP t) P Q := by
  simp only [wK, tP, add_smul, sum_add_distrib, add_left_inj]
  --> ⊢ (o.A Q) ((o.A P) (o.Ph 11)) = ∑ x ∈ range 55, (↑(eK x P Q) - ↑(eK x Q P)) • o.hK x
  have a : ∀ K P Q, (eK K P Q : ℝ) • o.hK K = (eK K P Q : ℝ) • o.A Q (o.A P (o.Ph 11)) := fun K P Q => by
    --> p : P✝ < o.N;  q : Q✝ < o.N;  K : ℕ
    --> ⊢ ↑(eK K P Q) • o.hK K = ↑(eK K P Q) • (o.A Q) ((o.A P) (o.Ph 11))
    unfold eK; split_ifs with h
    --> h : P = kI K ∧ Q = kJ K  ⊢ ↑1 • o.hK K = ↑1 • (o.A Q) ((o.A P) (o.Ph 11))
    · rw [h.1, h.2, hK]
    --> h : ¬(P = kI K ∧ Q = kJ K)  ⊢ ↑0 • o.hK K = ↑0 • (o.A Q) ((o.A P) (o.Ph 11))
    · simp
  have b : ∀ K, ((eK K P Q : ℝ) - eK K Q P) • o.hK K = ((eK K P Q + eK K Q P : ℕ) : ℝ) • o.A Q (o.A P (o.Ph 11)) := fun K => by
    --> K : ℕ  ⊢ (↑(eK K P Q) - ↑(eK K Q P)) • o.hK K = ↑(eK K P Q + eK K Q P) • (o.A Q) ((o.A P) (o.Ph 11))
    rw [sub_smul, a, a, o.AA P Q]; push_cast; /-> ⊢ ↑(eK K P Q) • (o.A Q) ((o.A P) (o.Ph 11)) - ↑(eK K Q P) • -(o.A Q) ((o.A P) (o.Ph 11)) = (↑(eK K P Q) + ↑(eK K Q P)) • (o.A Q) ((o.A P) (o.Ph 11)) -/ module
  simp only [b, ← sum_smul, ← Nat.cast_sum]
  --> ⊢ (o.A Q) ((o.A P) (o.Ph 11)) = ↑(∑ x ∈ range 55, (eK x P Q + eK x Q P)) • (o.A Q) ((o.A P) (o.Ph 11))
  by_cases h : 11 ≤ P
  --> h : 11 ≤ P
  · rw [In_Ph P h p, map_zero, smul_zero]
  --> h : ¬11 ≤ P
  by_cases k : 11 ≤ Q
  --> k : 11 ≤ Q
  · rw [In_Ph.A P Q k q, smul_zero]
  --> k : ¬11 ≤ Q
  by_cases e : P = Q
  --> e : P = Q
  · have : o.A Q (o.A Q (o.Ph 11)) = 0 := by linear_combination (norm := module) (1 / 2 : ℝ) • o.AA Q Q (o.Ph 11)
    rw [e, this, smul_zero]
  --> e : ¬P = Q
  rw [eK_sum P (by omega) Q (by omega) e, Nat.cast_one, one_smul]
lemma e0_eq (hN : 11 ≤ o.N) : F4 o.N W (o.wK t) (o.wK t) = cE0 o.N W t := by
  simp only [F4, wK, fb_ss, hK, gr2 hN (kJ_lt _) (kI_lt _) (kJ_lt _) (kI_lt _), cE0, mul_sum, sum_c55 o.N]
  --> ⊢ ∑ x ∈ range 55, ∑ K ∈ range 55, ∑ P ∈ range o.N, ∑ P_1 ∈ range o.N, ∑ P_2 ∈ range o.N, ∑ P_3 ∈ range o.N, W P P_1 P_2 P_3 * (t x P P_1 * (t K P_2 P_3 * dD2 (kJ x) (kI x) (kJ K) (kI K))) = ∑ x ∈ range 55, ∑ x_1 ∈ range 55, ∑ x_2 ∈ range o.N, ∑ x_3 ∈ range o.N, ∑ x_4 ∈ range o.N, ∑ i ∈ range o.N, dD2 (kJ x) (kI x) (kJ x_1) (kI x_1) * (t x x_2 x_3 * (t x_1 x_4 i * W x_2 x_3 x_4 i))
  iterate 6 refine sum_congr rfl fun _ _ => ?_
  --> x✝¹¹ : ℕ;  x✝¹⁰ : x✝¹¹ ∈ range 55;  x✝⁹ : ℕ;  x✝⁸ : x✝⁹ ∈ range 55;  x✝⁷ : ℕ;  x✝⁶ : x✝⁷ ∈ range o.N
  --> x✝⁵ : ℕ;  x✝⁴ : x✝⁵ ∈ range o.N;  x✝³ : ℕ;  x✝² : x✝³ ∈ range o.N;  x✝¹ : ℕ;  x✝ : x✝¹ ∈ range o.N
  --> ⊢ W x✝⁷ x✝⁵ x✝³ x✝¹ * (t x✝¹¹ x✝⁷ x✝⁵ * (t x✝⁹ x✝³ x✝¹ * dD2 (kJ x✝¹¹) (kI x✝¹¹) (kJ x✝⁹) (kI x✝⁹))) = dD2 (kJ x✝¹¹) (kI x✝¹¹) (kJ x✝⁹) (kI x✝⁹) * (t x✝¹¹ x✝⁷ x✝⁵ * (t x✝⁹ x✝³ x✝¹ * W x✝⁷ x✝⁵ x✝³ x✝¹))
  ring
lemma g3_eq (hN : 11 ≤ o.N) {P R} (p : P ∈ range o.N) (r : R ∈ range o.N) (K L) :
    fb (o.A P (o.hK K)) (o.A R (o.hK L)) = iO P * iO R * dD3 P (kJ K) (kI K) R (kJ L) (kI L) := by
  rw [mem_range] at p r
  --> p : P < o.N;  r : R < o.N
  rcases le_or_gt 11 P with h | h; /-> h : 11 ≤ P -/ · simp [In_h K P h p, iO, not_lt.2 h]
  --> h : P < 11
  rcases le_or_gt 11 R with k | k; /-> k : 11 ≤ R -/ · simp [In_h L R k r, iO, not_lt.2 k]
  --> k : R < 11
  simp only [iO, h, k, if_true, one_mul]; /-> ⊢ (fb ((o.A P) (o.hK K))) ((o.A R) (o.hK L)) = dD3 P (kJ K) (kI K) R (kJ L) (kI L) -/ exact gr3 hN h (kJ_lt _) (kI_lt _) k (kJ_lt _) (kI_lt _)
lemma g4_eq (hN : 11 ≤ o.N) {P Q R S} (p : P ∈ range o.N) (q : Q ∈ range o.N) (r : R ∈ range o.N) (s : S ∈ range o.N) (K L) :
    fb (o.A Q (o.A P (o.hK K))) (o.A S (o.A R (o.hK L))) = iO P * iO Q * iO R * iO S * dD4 Q P (kJ K) (kI K) S R (kJ L) (kI L) := by
  rw [mem_range] at p q r s
  --> p : P < o.N;  q : Q < o.N;  r : R < o.N;  s : S < o.N
  rcases le_or_gt 11 P with h | h; · simp [In_h K P h p, iO, not_lt.2 h]
  --> h : P < 11
  rcases le_or_gt 11 R with k | k; · simp [In_h L R k r, iO, not_lt.2 k]
  --> k : R < 11
  rcases le_or_gt 11 Q with i | i; /-> i : 11 ≤ Q -/ · simp [(In_h K).A P Q i q, iO, not_lt.2 i]
  --> i : Q < 11
  rcases le_or_gt 11 S with j | j; /-> j : 11 ≤ S -/ · simp [(In_h L).A R S j s, iO, not_lt.2 j]
  --> j : S < 11
  simp only [iO, h, k, i, j, if_true, one_mul]; /-> ⊢ (fb ((o.A Q) ((o.A P) (o.hK K)))) ((o.A S) ((o.A R) (o.hK L))) = dD4 Q P (kJ K) (kI K) S R (kJ L) (kI L) -/ exact gr4 hN i h (kJ_lt _) (kI_lt _) j k (kJ_lt _) (kI_lt _)
def g1 (o : OB) (t : ℕ → ℕ → ℕ → ℝ) (P Q R S : ℕ) : ℝ := ∑ b ∈ range o.N, fb (o.A P (o.wK t Q b)) (o.A R (o.wK t S b))
def g2 (o : OB) (t : ℕ → ℕ → ℕ → ℝ) (P Q R S : ℕ) : ℝ :=
  ∑ a ∈ range o.N, ∑ b ∈ range o.N, fb (o.A Q (o.A P (o.wK t a b))) (o.A S (o.A R (o.wK t a b)))
lemma A_ss {n} (P) (s : Finset ℕ) (a : ℕ → ℝ) (x : ℕ → FV (n + 1)) : o.A P (∑ K ∈ s, a K • x K) = ∑ K ∈ s, a K • o.A P (x K) := by
  simp only [map_sum, map_smul]
lemma e1_eq (hN : 11 ≤ o.N) : ∑ P ∈ range o.N, ∑ Q ∈ range o.N, ∑ R ∈ range o.N, ∑ S ∈ range o.N,
    (W P Q R S - W Q P R S - W P Q S R + W Q P S R) * o.g1 t P Q R S = cE1 o.N W t := by
  simp only [g1, wK, A_ss, fb_ss, cE1, sum_iO hN]
  simp only [mul_sum, sum_c55 o.N]
  refine sum_congr rfl fun K _ => sum_congr rfl fun L _ => sum_congr rfl fun P p => sum_comm.trans ?_
  --> K : ℕ;  x✝¹ : K ∈ range 55;  L : ℕ;  x✝ : L ∈ range 55;  P : ℕ;  p : P ∈ range o.N
  --> ⊢ ∑ y ∈ range o.N, ∑ x ∈ range o.N, ∑ P_1 ∈ range o.N, ∑ i ∈ range o.N, (W P x y P_1 - W x P y P_1 - W P x P_1 y + W x P P_1 y) * (t K x i * (t L P_1 i * (fb ((o.A P) (o.hK K))) ((o.A y) (o.hK L)))) = ∑ x ∈ range o.N, ∑ x_1 ∈ range o.N, ∑ x_2 ∈ range o.N, ∑ i ∈ range o.N, iO P * (iO x * (dD3 P (kJ K) (kI K) x (kJ L) (kI L) * (t K x_1 x_2 * (t L i x_2 * (W P x_1 x i - W x_1 P x i - W P x_1 i x + W x_1 P i x)))))
  refine sum_congr rfl fun R r => sum_congr rfl fun Q _ => sum_comm.trans ?_
  --> R : ℕ;  r : R ∈ range o.N;  Q : ℕ;  x✝ : Q ∈ range o.N
  --> ⊢ ∑ y ∈ range o.N, ∑ x ∈ range o.N, (W P Q R x - W Q P R x - W P Q x R + W Q P x R) * (t K Q y * (t L x y * (fb ((o.A P) (o.hK K))) ((o.A R) (o.hK L)))) = ∑ x ∈ range o.N, ∑ i ∈ range o.N, iO P * (iO R * (dD3 P (kJ K) (kI K) R (kJ L) (kI L) * (t K Q x * (t L i x * (W P Q R i - W Q P R i - W P Q i R + W Q P i R)))))
  refine sum_congr rfl fun _ _ => sum_congr rfl fun _ _ => ?_
  --> x✝² : x✝³ ∈ range o.N;  x✝ : x✝¹ ∈ range o.N
  --> ⊢ (W P Q R x✝¹ - W Q P R x✝¹ - W P Q x✝¹ R + W Q P x✝¹ R) * (t K Q x✝³ * (t L x✝¹ x✝³ * …)) = iO P * (iO R * (dD3 P (kJ K) (kI K) R (kJ L) (kI L) * (t K Q x✝³ * (t L x✝¹ x✝³ * (W P Q R x✝¹ - W Q P R x✝¹ - W P Q x✝¹ R + W Q P x✝¹ R)))))
  rw [g3_eq hN p r]; /-> ⊢ … * (t K Q x✝³ * (t L x✝¹ x✝³ * (iO P * iO R * dD3 P (kJ K) (kI K) R (kJ L) (kI L)))) = … -/ ring
lemma e2_eq (hN : 11 ≤ o.N) : ∑ P ∈ range o.N, ∑ Q ∈ range o.N, ∑ R ∈ range o.N, ∑ S ∈ range o.N,
    W P Q R S * o.g2 t P Q R S = cE2 o.N W t := by
  simp only [g2, wK, A_ss, fb_ss, cE2, sum_iO hN]
  simp only [mul_sum, sum_c55 o.N]
  refine sum_congr rfl fun K _ => sum_congr rfl fun L _ => sum_congr rfl fun P p => sum_congr rfl fun Q q =>
    sum_congr rfl fun R r => sum_congr rfl fun S s => ?_
  --> K : ℕ;  x✝¹ : K ∈ range 55;  L : ℕ;  x✝ : L ∈ range 55;  P : ℕ;  p : P ∈ range o.N;  Q : ℕ
  --> q : Q ∈ range o.N;  R : ℕ;  r : R ∈ range o.N;  S : ℕ;  s : S ∈ range o.N
  --> ⊢ ∑ x ∈ range o.N, ∑ i ∈ range o.N, W P Q R S * (t K x i * (t L x i * (fb ((o.A Q) ((o.A P) (o.hK K)))) ((o.A S) ((o.A R) (o.hK L))))) = (∑ a ∈ range o.N, ∑ b ∈ range o.N, t K a b * t L a b) * (iO P * (iO Q * (iO R * (iO S * (dD4 Q P (kJ K) (kI K) S R (kJ L) (kI L) * W P Q R S)))))
  simp only [sum_mul]
  --> ⊢ … = ∑ x ∈ range o.N, ∑ i ∈ range o.N, t K x i * t L x i * …
  refine sum_congr rfl fun _ _ => sum_congr rfl fun _ _ => ?_
  --> x✝² : x✝³ ∈ range o.N;  x✝ : x✝¹ ∈ range o.N
  --> ⊢ W P Q R S * (t K x✝³ x✝¹ * (t L x✝³ x✝¹ * …)) = t K x✝³ x✝¹ * t L x✝³ x✝¹ * …
  rw [g4_eq hN p q r s]; /-> ⊢ W P Q R S * (t K x✝³ x✝¹ * (t L x✝³ x✝¹ * (iO P * iO Q * iO R * iO S * …))) = t K x✝³ x✝¹ * t L x✝³ x✝¹ * (iO P * (iO Q * (iO R * (iO S * (dD4 Q P (kJ K) (kI K) S R (kJ L) (kI L) * W P Q R S))))) -/ ring

lemma sb_ev (sp : ∀ P, o.sp P = decide (P % 2 = 0)) (P : ℕ) : sbZ (o.sp P) = 1 - (P % 2 : ℕ) := by
  rcases Nat.mod_two_eq_zero_or_one P with h | h <;> simp only [sp, h] <;> rfl
lemma Ph_mem (sp : ∀ P, o.sp P = decide (P % 2 = 0)) : ∀ n ≤ o.N, o.Ph n ∈ o.G n ((n + 1) / 2 : ℕ)
  | 0, _ => by simp [G]
  | n + 1, h => o.C_mem h (Ph_mem sp n (by omega)) (by rw [sb_ev sp]; /-> ⊢ ↑((n + 1) / 2) = ↑((n + 1 + 1) / 2) - (1 - ↑(n % 2)) -/ omega)

theorem cid_ok (hN : 11 ≤ o.N) (sp : ∀ P, o.sp P = decide (P % 2 = 0)) (an : ∀ K a b, t K a b = -t K b a)
    (vi : ∀ K a b, b < 11 → t K a b = 0) (ms : ∀ K a b, a % 2 + b % 2 ≠ kI K % 2 + kJ K % 2 → t K a b = 0) {s U}
    (e : cE0 o.N (o.W s U) (tP t) + cE1 o.N (o.W s U) t + cE2 o.N (o.W s U) t / 2 < 0) : UpH s U := by
  have sw : ∀ a b, o.wK t a b = -o.wK t b a := fun a b => by simp only [wK, an _ a b, neg_smul, sum_neg_distrib]
  have zw : ∀ a, ∀ b < 11, o.wK t a b = 0 := fun a b h => by simp only [wK, vi _ a b h, zero_smul, sum_const_zero]
  refine up_of (o := o) (u := o.Ph 11 + o.X2 (o.wK t)) (add_mem (Ph_mem sp 11 hN) ?_) (lt_of_eq_of_lt ?_ e)
  --> ⊢ o.X2 (o.wK t) ∈ o.G 11 6
  · refine sum_mem fun a ha => o.C_mem (mem_range.1 ha) (sum_mem fun b hb => o.C_mem (mem_range.1 hb)
      (Submodule.smul_mem _ _ (sum_mem fun K _ => ?_)) rfl) rfl
    --> a : ℕ;  ha : a ∈ range o.N;  b : ℕ;  hb : b ∈ range o.N;  K : ℕ;  x✝ : K ∈ range 55
    --> ⊢ t K a b • o.hK K ∈ o.G 9 (6 - sbZ (o.sp a) - sbZ (o.sp b))
    by_cases h : a % 2 + b % 2 = kI K % 2 + kJ K % 2
    --> h : a % 2 + b % 2 = kI K % 2 + kJ K % 2
    · have := o.A_mem ((kJ_lt K).trans_le hN) (o.A_mem ((kI_lt K).trans_le hN) (Ph_mem sp 11 hN))
      --> this : (o.A (kJ K)) ((o.A (kI K)) (o.Ph 11)) ∈ o.G 9 (↑((11 + 1) / 2) - sbZ (o.sp (kI K)) - sbZ (o.sp (kJ K)))
      rw [show 6 - sbZ (o.sp a) - sbZ (o.sp b) = ((11 + 1) / 2 : ℕ) - sbZ (o.sp (kI K)) - sbZ (o.sp (kJ K)) by
        simp only [sb_ev sp]; /-> ⊢ 6 - (1 - ↑(a % 2)) - (1 - ↑(b % 2)) = ↑((11 + 1) / 2) - (1 - ↑(kI K % 2)) - (1 - ↑(kJ K % 2)) -/ omega]
      --> ⊢ t K a b • o.hK K ∈ o.G 9 (↑((11 + 1) / 2) - sbZ (o.sp (kI K)) - sbZ (o.sp (kJ K)))
      exact Submodule.smul_mem _ _ this
    --> h : ¬a % 2 + b % 2 = kI K % 2 + kJ K % 2
    · rw [ms K a b h, zero_smul]; /-> ⊢ 0 ∈ o.G 9 (6 - sbZ (o.sp a) - sbZ (o.sp b)) -/ exact zero_mem _
  --> ⊢ F4 o.N (o.W s U) (o.A2 (o.Ph 11 + o.X2 (o.wK t))) (o.A2 (o.Ph 11 + o.X2 (o.wK t))) = cE0 o.N (o.W s U) (tP t) + cE1 o.N (o.W s U) t + cE2 o.N (o.W s U) t / 2
  have T : ∀ P Q, o.Tri (o.wK (tP t) P Q) (fun b => o.A P (o.wK t Q b) - o.A Q (o.wK t P b)) fun a b => o.A Q (o.A P (o.wK t a b)) :=
    fun P Q => ⟨In_w _ _ _, fun b => ((In_w _ _ _).A _).sub ((In_w _ _ _).A _), fun a b => ((In_w _ _ _).A _).A _,
      fun b h => by simp [zw _ b h], fun a b h => by simp [zw _ b h], fun a b => by rw [sw a b, map_neg, map_neg]⟩
  rw [← e0_eq _ _ hN, ← e1_eq _ _ hN, ← e2_eq _ _ hN, ← sum4_anti]
  --> ⊢ … = F4 o.N (o.W s U) (o.wK (tP t)) (o.wK (tP t)) + ∑ P ∈ range o.N, ∑ Q ∈ range o.N, ∑ R ∈ range o.N, ∑ S ∈ range o.N, o.W s U P Q R S * (o.g1 t P Q R S - o.g1 t Q P R S - o.g1 t P Q S R + o.g1 t Q P S R) + (∑ P ∈ range o.N, ∑ Q ∈ range o.N, ∑ R ∈ range o.N, ∑ S ∈ range o.N, o.W s U P Q R S * o.g2 t P Q R S) / 2
  simp only [F4, sum_div, ← sum_add_distrib]
  refine sum_congr rfl fun P p => sum_congr rfl fun Q q => sum_congr rfl fun R r => sum_congr rfl fun S s => ?_
  --> e : cE0 o.N (o.W s✝ U) (tP t) + cE1 o.N (o.W s✝ U) t + cE2 o.N (o.W s✝ U) t / 2 < 0;  P : ℕ
  --> p : P ∈ range o.N;  Q : ℕ;  q : Q ∈ range o.N;  R : ℕ;  r : R ∈ range o.N;  S : ℕ;  s : S ∈ range o.N
  --> ⊢ o.W s✝ U P Q R S * (fb (o.A2 (o.Ph 11 + o.X2 (o.wK t)) P Q)) (o.A2 (o.Ph 11 + o.X2 (o.wK t)) R S) = o.W s✝ U P Q R S * (fb (o.wK (tP t) P Q)) (o.wK (tP t) R S) + o.W s✝ U P Q R S * … + o.W s✝ U P Q R S * o.g2 t P Q R S / 2
  rw [mem_range] at p q r s
  --> p : P < o.N;  q : Q < o.N;  r : R < o.N;  s : S < o.N
  rw [A2_X2 p q _ _ sw, A2_X2 r s _ _ sw, w_tP t p q, w_tP t r s, fb_tri (T P Q) (T R S)]
  --> ⊢ o.W s✝ U P Q R S * (… + ∑ b ∈ range o.N, (fb ((o.A P) (o.wK t Q b) - (o.A Q) (o.wK t P b))) ((o.A R) (o.wK t S b) - (o.A S) (o.wK t R b)) + 1 / 2 * ∑ a ∈ range o.N, ∑ b ∈ range o.N, (fb ((o.A Q) ((o.A P) (o.wK t a b)))) ((o.A S) ((o.A R) (o.wK t a b)))) = o.W s✝ U P Q R S * (fb (o.wK (tP t) P Q)) (o.wK (tP t) R S) + … + …
  simp only [g1, g2, map_sub, LinearMap.sub_apply, sum_sub_distrib]; ring
end OB
end

noncomputable section
open MeasureTheory Real Filter Topology
open Numerics
open Finset (range)

lemma gs_orth (v : ℕ → ℕ → SS)
    (h : ∀ n i, v (n+1) i = v n i - (ip (v n i) (v n n) / max (ip (v n n) (v n n)) 0.5) • v n n)
    {j} (p : 0.5 ≤ ip (v j j) (v j j)) {n} (l : j < n) : ∀ i, ip (v n i) (v j j) = 0 := by
  induction n, l using Nat.le_induction with
  | base =>
    --> ⊢ ∀ (i : ℕ), (ip (v j.succ i)) (v j j) = 0
    intro i
    --> i : ℕ
    have : ip (v j j) (v j j) ≠ 0 := (lt_of_lt_of_le (by norm_num) p).ne'
    rw [h, max_eq_left p]; /-> ⊢ (ip (v j i - ((ip (v j i)) (v j j) / (ip (v j j)) (v j j)) • v j j)) (v j j) = 0 -/ simp [this]
  --> hmn✝ : j.succ ≤ n;  ih : ∀ (i : ℕ), (ip (v n i)) (v j j) = 0
  --> ⊢ ∀ (i : ℕ), (ip (v (n + 1) i)) (v j j) = 0
  | succ n _ ih => intro i; rw [h]; /-> i : ℕ  ⊢ (ip (v n i - ((ip (v n i)) (v n n) / max ((ip (v n n)) (v n n)) 0.5) • v n n)) (v j j) = 0 -/ simp [ih]

lemma VN_gF (t : ℝ) {g : ℕ → ℝ} (p : 0 < g 1) : ∫ x, VN t x * gF g x =
    ∑ A ∈ range 5, nuz A * (Tch g 0 * cf (Tch g 1) (dd (Tch g 2) (Tch g 3) (Tch g 4) (t * nux A) 0 (t * nuw A))) := by
  have e : ∀ x, VN t x * gF g x = ∑ A ∈ range 5, nuz A * g 0 * (gau (g 1) (ctr g) x / ‖x - RN t A‖) := fun x => by
    --> x : Space  ⊢ VN t x * gF g x = ∑ A ∈ range 5, nuz A * g 0 * (gau (g 1) (ctr g) x / ‖x - RN t A‖)
    rw [VN, Finset.sum_mul]; /-> ⊢ ∑ i ∈ range 5, nuz i * (1 / ‖x - RN t i‖) * gF g x = … -/ exact Finset.sum_congr rfl fun A _ => by rw [gF]; /-> A : ℕ;  x✝ : A ∈ range 5  ⊢ nuz A * (1 / ‖x - RN t A‖) * (g 0 * gau (g 1) (ctr g) x) = nuz A * g 0 * (gau (g 1) (ctr g) x / ‖x - RN t A‖) -/ ring
  simp only [e]
  --> ⊢ ∫ (x : Space), ∑ A ∈ range 5, nuz A * g 0 * (gau (g 1) (ctr g) x / ‖x - RN t A‖) = …
  rw [integral_finsetSum _ fun A _ => (coul1 p _ _).1.const_mul _]
  --> ⊢ ∑ i ∈ range 5, ∫ (a : Space), nuz i * g 0 * (gau (g 1) (ctr g) a / ‖a - RN t i‖) = …
  refine Finset.sum_congr rfl fun A _ => ?_
  --> A : ℕ;  x✝ : A ∈ range 5  ⊢ ∫ (a : Space), nuz A * g 0 * (gau (g 1) (ctr g) a / ‖a - RN t A‖) = …
  have d : dd (Tch g 2) (Tch g 3) (Tch g 4) (t * nux A) 0 (t * nuw A) = ‖ctr (Tch g) - RN t A‖ ^ 2 :=
    dd_eq (Tch g) (fun k => if k = 2 then t * nux A else if k = 3 then 0 else t * nuw A)
  rw [integral_const_mul, (coul1 p _ _).2, d, Tch_0, Tch_1, Tch_ctr]; /-> ⊢ nuz A * g 0 * (p32 (π / g 1) * cf (1 / g 1) (‖ctr g - RN t A‖ ^ 2)) = nuz A * (g 0 * p32 (π / g 1) * cf (1 / g 1) (‖ctr g - RN t A‖ ^ 2)) -/ ring

lemma grd1 (d x : ℝ) : (if |d| ≤ 0 then 0 else d * x) = d * x := by
  split_ifs with h
  --> h : |d| ≤ 0  ⊢ 0 = d * x
  · rw [abs_nonpos_iff.1 h, zero_mul]
  --> h : ¬|d| ≤ 0  ⊢ d * x = d * x
  · rfl
lemma grd2 (d x : ℝ) : (if (if |d| ≤ 0 then 0 else 1 : ℕ) = 0 then 0 else d * x) = d * x := by
  by_cases h : d = 0 <;> simp [h]

lemma cE_cg {N} (hN : 11 ≤ N) {W W' : ℕ → ℕ → ℕ → ℕ → ℝ} (h : ∀ P < N, ∀ Q < N, ∀ R < N, ∀ S < N, W P Q R S = W' P Q R S) (s t) :
    cE0 N W s + cE1 N W t + cE2 N W t / 2 = cE0 N W' s + cE1 N W' t + cE2 N W' t / 2 := by
  have c : ∀ {n} {f g : ℕ → ℝ}, (∀ i < n, f i = g i) → ∑ i ∈ range n, f i = ∑ i ∈ range n, g i :=
    fun h => Finset.sum_congr rfl fun i hi => h i (Finset.mem_range.1 hi)
  have m : ∀ {a x y : ℝ}, x = y → a * x = a * y := fun h => by rw [h]
  have l : ∀ {i}, i < 11 → i < N := fun h => lt_of_lt_of_le h hN
  have e0 : cE0 N W s = cE0 N W' s := by
    unfold cE0
    --> ⊢ ∑ K ∈ range 55, ∑ L ∈ range 55, dD2 (kJ K) (kI K) (kJ L) (kI L) * ∑ P ∈ range N, ∑ Q ∈ range N, s K P Q * ∑ R ∈ range N, ∑ S ∈ range N, s L R S * W P Q R S = ∑ K ∈ range 55, ∑ L ∈ range 55, dD2 (kJ K) (kI K) (kJ L) (kI L) * ∑ P ∈ range N, ∑ Q ∈ range N, s K P Q * ∑ R ∈ range N, ∑ S ∈ range N, s L R S * W' P Q R S
    with_reducible exact c fun K _ => c fun L _ => m (c fun P p => c fun Q q => m (c fun R r => c fun S s => m (h P p Q q R r S s)))
  have e1 : cE1 N W t = cE1 N W' t := by
    unfold cE1
    with_reducible refine c fun K _ => c fun L _ => c fun P p => c fun R r => m (c fun Q q => c fun b _ => m (c fun S s => m ?_))
    --> e0 : cE0 N W s✝ = cE0 N W' s✝;  K : ℕ;  x✝² : K < 55;  L : ℕ;  x✝¹ : L < 55;  P : ℕ;  p : P < 11
    --> R : ℕ;  r : R < 11;  Q : ℕ;  q : Q < N;  b : ℕ;  x✝ : b < N;  S : ℕ;  s : S < N
    --> ⊢ W P Q R S - W Q P R S - W P Q S R + W Q P S R = W' P Q R S - W' Q P R S - W' P Q S R + W' Q P S R
    rw [h P (l p) Q q R (l r) S s, h Q q P (l p) R (l r) S s, h P (l p) Q q S s R (l r), h Q q P (l p) S s R (l r)]
  have e2 : cE2 N W t = cE2 N W' t := by
    unfold cE2
    --> ⊢ ∑ K ∈ range 55, ∑ L ∈ range 55, (∑ a ∈ range N, ∑ b ∈ range N, t K a b * t L a b) * ∑ P ∈ range 11, ∑ Q ∈ range 11, ∑ R ∈ range 11, ∑ S ∈ range 11, dD4 Q P (kJ K) (kI K) S R (kJ L) (kI L) * W P Q R S = ∑ K ∈ range 55, ∑ L ∈ range 55, (∑ a ∈ range N, ∑ b ∈ range N, t K a b * t L a b) * ∑ P ∈ range 11, ∑ Q ∈ range 11, ∑ R ∈ range 11, ∑ S ∈ range 11, dD4 Q P (kJ K) (kI K) S R (kJ L) (kI L) * W' P Q R S
    with_reducible exact c fun K _ => c fun L _ => m (c fun P p => c fun Q q => c fun R r => c fun S s => m (h P (l p) Q (l q) R (l r) S (l s)))
  rw [e0, e1, e2]
end

noncomputable section
lemma firstN {U t l e : ℝ} (h : LowH t (NR0 / t + l)) (he : NR0 = e) (e4 : t = 0.4) (n : e / t + l < 0)
    (f : (t - t) * (t - t) + 0.000000000001 ≤ t * t * (1 - (e / t + l) / U)) : Excl U t := by
  subst he
  --> n : NR0 / t + l < 0;  f : (t - t) * (t - t) + 1e-12 ≤ t * t * (1 - (NR0 / t + l) / U)
  exact excl_first h e4 n (by norm_num at f ⊢; /-> f : 1 / 1000000000000 ≤ t * t * (1 - (NR0 / t + l) / U)  ⊢ 1 / 1000000000000 ≤ t ^ 2 * (1 - (NR0 / t + l) / U) -/ linarith)
lemma stepN {U a b t l e : ℝ} (ex : Excl U a) (h : LowH t (NR0 / t + l)) (he : NR0 = e) (p : 0 < t) (n : e / t + l < 0)
    (f : (t - a) * (t - a) + 0.000000000001 ≤ t * t * (1 - (e / t + l) / U))
    (g : (t - b) * (t - b) + 0.000000000001 ≤ t * t * (1 - (e / t + l) / U)) : Excl U b := by
  subst he
  --> n : NR0 / t + l < 0;  f : (t - a) * (t - a) + 1e-12 ≤ t * t * (1 - (NR0 / t + l) / U)
  --> g : (t - b) * (t - b) + 1e-12 ≤ t * t * (1 - (NR0 / t + l) / U)
  exact ex.step h p n (by norm_num at f ⊢; linarith) (by norm_num at g ⊢; /-> g : (t - b) * (t - b) + 1 / 1000000000000 ≤ t * t * (1 - (NR0 / t + l) / U)  ⊢ (t - b) ^ 2 + 1 / 1000000000000 ≤ t ^ 2 * (1 - (NR0 / t + l) / U) -/ linarith)
end

namespace SA
set_option maxRecDepth 10000 in
set_option maxHeartbeats 2000000 in
def Facts4 : Prop :=
  (∀ «u» : ℕ, «u» < Numerics.«NP_A» → (∀ «g» : ℕ, «g» < (4 : ℕ) → (((Numerics.«sgm_A» «g» (Numerics.«sgm_A» «g» «u»)) = «u») ∧ (((|((Numerics.«prd_A» (Numerics.«sgm_A» «g» «u») (0 : ℕ)) - (Numerics.«prd_A» «u» … (the rest restates the numerics in Lean)
set_option maxRecDepth 10000 in
set_option maxHeartbeats 2000000 in
def Facts5 : Prop :=
    (((0 : ℝ) < Numerics.«eps_A») ∧ (((0 : ℝ) < Numerics.«lam_A») ∧ (((0 : ℝ) < Numerics.«dlt_A») ∧ ((((Numerics.«theta_A» + Numerics.«lam_A») + Numerics.«dlt_A») < ((1 : ℝ) - ((40 : ℝ) * Numerics.«eps_A»))) ∧ … (the rest restates the numerics in Lean)
set_option maxRecDepth 10000 in
set_option maxHeartbeats 2000000 in
def Facts6 : Prop :=
    (∀ «k» : ℕ, «k» < Numerics.«NGR_A» → ((0 : ℝ) ≤ (Numerics.«okg_A» (Numerics.«rgr_A» «k») (Numerics.«rgr_A» («k» + (1 : ℕ)))))) ∧
  ((0 : ℝ) ≤ (Numerics.«oke_A» ((Numerics.«rgr_A» Numerics.«NGR_A») * (Numerics.«rgr_A» Numerics.«NGR_A»)))) ∧
  (Numerics.psd Numerics.«NF_A» fun «k» «l» : ℕ => ((Nat.cast (if («k» = «l») then (1 : ℕ) else (0 : ℕ)) : ℝ) - (∑ «i» ∈ Finset.range Numerics.«NF_A», ((Numerics.«nu_A» «i» «k») * (∑ «j» ∈ Finset.range Numerics.«NF_A», ((Numerics.«nu_A» «j» «l») * (Numerics.«fgr_A» «i» «j»))))))) ∧
  True
set_option maxRecDepth 10000 in
set_option maxHeartbeats 2000000 in
def Facts7 : Prop :=
    (∀ «a» : ℕ, «a» < (Numerics.«NM_A» * Numerics.«NM_A») → (((Numerics.«pbk_A» «a») < (8 : ℕ)) ∧ (((Numerics.«pps_A» «a») < (Numerics.«pnb_A» (Numerics.«pbk_A» «a»))) ∧ ((Numerics.«pix_A» (Numerics.«pbk_A» … (the rest restates the numerics in Lean)
noncomputable section
open MeasureTheory Real Filter Topology
open Numerics
open Finset (range)
lemma kOK : KerOK (fun r => ∑ m ∈ range NRK_A, rc_A m * rexp (-(rx_A m * r ^ 2))) krn_A := kerOK_ker NRK_A rc_A rx_A fun _ => abs_nonneg _
def prS (u : ℕ) : SS := gS (pr_A u)
def phS (p : ℕ) : SS := LC NP_A (co_A p) prS
def saS (j : ℕ) : SS := LC (sln_A j) (ssg_A j) fun k => prS (spr_A j k)
def faS (i : ℕ) : SS := if i < NP_A then saS i else phS (i - NP_A)
def ppS (b : ℕ) : SS := Mu (prS (pa_A b)) (prS (pb_A b))
lemma pr_1 (u) : 0 < pr_A u 1 := nrg_1 _ _ _ _
lemma modNP (a : ℕ) : a % NP_A < NP_A := Nat.mod_lt _ (by decide)
lemma faS_lo {i} (h : i < NP_A) : faS i = saS i := if_pos h
lemma faS_hi (p) : faS (NP_A + p) = phS p := by simp [faS]
lemma saS_eq (j) : LC NP_A (su_A j) prS = saS j := by
  simp only [saS, LC, su_A, Finset.sum_smul]; rw [Finset.sum_comm]
  --> ⊢ ∑ y ∈ range (sln_A j), ∑ x ∈ range NP_A, (if spr_A j y = x then ssg_A j y else 0) • prS x = ∑ x ∈ range (sln_A j), ssg_A j x • prS (spr_A j x)
  refine sum_cg fun k _ => ?_
  --> k : ℕ;  x✝ : k < sln_A j
  --> ⊢ ∑ x ∈ range NP_A, (if spr_A j k = x then ssg_A j k else 0) • prS x = ssg_A j k • prS (spr_A j k)
  have : spr_A j k < NP_A := modNP _
  simp [this]
lemma phS_eq (p) : phS p = LC (mln_A p) (mc_A p) fun k => saS (mof_A p + k) := by
  simp only [← saS_eq]; /-> ⊢ phS p = LC (mln_A p) (mc_A p) fun k => LC NP_A (su_A (mof_A p + k)) prS -/ exact LC_LC' _ _ _ _ _
lemma cl_ok : ClOK cl_A := xr_ok fun p => fi_A (NP_A + p)
lemma ei0_eq (a b) : ei0_A a b = Eri kOK (ppS a) (ppS b) := by
  simp only [ppS, prS, Mu_gS (pr_1 _) (pr_1 _)]
  --> ⊢ ei0_A a b = ((Eri kOK) (gS (Gpr (pr_A (pa_A a)) (pr_A (pb_A a))))) (gS (Gpr (pr_A (pa_A b)) (pr_A (pb_A b))))
  rw [Eri_gS _ (Gpr_pos' (pr_1 _) (pr_1 _)) (Gpr_pos' (pr_1 _) (pr_1 _))]; /-> ⊢ ei0_A a b = Tch … 0 * Tch … 0 * krn_A (Tch (Gpr (pr_A (pa_A a)) (pr_A (pb_A a))) 1 + Tch (Gpr (pr_A (pa_A b)) (pr_A (pb_A b))) 1) (dd (Tch (Gpr (pr_A (pa_A a)) (pr_A (pb_A a))) 2) (Tch (Gpr (pr_A (pa_A a)) (pr_A (pb_A a))) 3) (Tch (Gpr (pr_A (pa_A a)) (pr_A (pb_A a))) 4) (Tch (Gpr (pr_A (pa_A b)) (pr_A (pb_A b))) 2) (Tch (Gpr (pr_A (pa_A b)) (pr_A (pb_A b))) 3) (Tch (Gpr (pr_A (pa_A b)) (pr_A (pb_A b))) 4)) -/ rfl
lemma ei1_eq (a b) : ei1_A a b = Eri kOK (ppS a) (ppS b) := by
  unfold ei1_A et0_A; /-> ⊢ (if rp_A b ≤ a then if rp_A b ≤ a then ei0_A a b else 0 else ei0_A a b) = ((Eri kOK) (ppS a)) (ppS b) -/ split_ifs <;> exact ei0_eq _ _
def Lev (l c : ℕ) (L : SS →ₗ[ℝ] ℝ) (A : ℕ → ℝ) : Prop :=
  ∀ i < NP_A + NM_A, ∀ j < NP_A + NM_A, lv_A i j = l → fc_A i j = c → A (ps_A i j) = L (Mu (faS i) (faS j))
lemma Lev.mo {L A p q} (h : Lev 2 (cl_A p q) L A) (hp : p < NM_A) (hq : q < NM_A) : A (mp_A p q) = L (Mu (phS p) (phS q)) := by
  rw [← faS_hi, ← faS_hi]; /-> ⊢ A (mp_A p q) = L ((Mu (faS (NP_A + p))) (faS (NP_A + q))) -/ exact h _ (by omega) _ (by omega) (by simp [lv_A]) rfl
section
variable (F : Facts4)
include F
lemma Rf_pr {g u} (hg : g < 4) (hu : u < NP_A) : Rf g (prS u) = prS (sgm_A g u) := by
  obtain ⟨_, a, b, c, d, _⟩ := F.1 u hu g hg
  --> left✝ : sgm_A g (sgm_A g u) = u;  a : |prd_A (sgm_A g u) 0 - prd_A u 0| ≤ 0
  --> b : |prd_A (sgm_A g u) 1 - chr g 1 * prd_A u 1| ≤ 0
  --> c : |prd_A (sgm_A g u) 2 - chr g 2 * prd_A u 2| ≤ 0;  d : |prd_A (sgm_A g u) 3 - prd_A u 3| ≤ 0
  --> right✝ : ∀ j < NP_A, |su_A j (sgm_A g u) - chr g (fi_A j) * su_A j u| ≤ 0
  refine (Rf_nrg g (prd_A u 0) (prd_A u 1) (prd_A u 2) (prd_A u 3)).trans ?_
  --> ⊢ gS (nrg (prd_A u 0) (chr g 1 * prd_A u 1) (chr g 2 * prd_A u 2) (prd_A u 3)) = prS (sgm_A g u)
  rw [← eq_of_abs a, ← eq_of_abs b, ← eq_of_abs c, ← eq_of_abs d]; /-> ⊢ gS (nrg (prd_A (sgm_A g u) 0) (prd_A (sgm_A g u) 1) (prd_A (sgm_A g u) 2) (prd_A (sgm_A g u) 3)) = prS (sgm_A g u) -/ rfl
lemma Par_sa {j} (hj : j < NP_A) : Par (fi_A j) (saS j) := fun g hg => by
  --> ⊢ (Rf g) (saS j) = chr g (fi_A j) • saS j
  rw [← saS_eq, LC_map, LC, LC, Finset.smul_sum]
  --> ⊢ ∑ i ∈ range NP_A, su_A j i • (Rf g) (prS i) = ∑ x ∈ range NP_A, chr g (fi_A j) • su_A j x • prS x
  have m : ∀ u ∈ range NP_A, sgm_A g u ∈ range NP_A := fun u _ => Finset.mem_range.2 (modNP _)
  have v : ∀ u ∈ range NP_A, sgm_A g (sgm_A g u) = u := fun u hu => (F.1 u (Finset.mem_range.1 hu) g hg).1
  refine Finset.sum_nbij' (sgm_A g) (sgm_A g) m m v v fun u hu => ?_
  --> u : ℕ;  hu : u ∈ range NP_A
  --> ⊢ su_A j u • (Rf g) (prS u) = chr g (fi_A j) • su_A j (sgm_A g u) • prS (sgm_A g u)
  rw [Finset.mem_range] at hu
  --> hu : u < NP_A
  rw [Rf_pr F hg hu, eq_of_abs ((F.1 u hu g hg).2.2.2.2.2 j hj), smul_smul, ← mul_assoc, chr_sq, one_mul]
lemma Par_ph {p} (hp : p < NM_A) : Par (fi_A (NP_A + p)) (phS p) := by
  rw [phS_eq]; refine Par.lc fun k hk => ?_
  --> k : ℕ;  hk : k < mln_A p  ⊢ Par (fi_A (NP_A + p)) (saS (mof_A p + k))
  rw [← (F.2.1 p hp k hk).2]; /-> ⊢ Par (fi_A (mof_A p + k)) (saS (mof_A p + k)) -/ exact Par_sa F (F.2.1 p hp k hk).1
lemma Par_pp {p q} (hp : p < NM_A) (hq : q < NM_A) : Par (cl_A p q) (Mu (phS p) (phS q)) := (Par_ph F hp).mu (Par_ph F hq)
lemma pp_pid {a b} (ha : a < NP_A) (hb : b < NP_A) : ppS (pid_A a b) = Mu (prS a) (prS b) := by
  rcases F.2.2.1 a ha b hb with h | h <;> rw [ppS, h.1, h.2]
  --> h : pa_A (pid_A a b) = b ∧ pb_A (pid_A a b) = a  ⊢ (Mu (prS b)) (prS a) = (Mu (prS a)) (prS b)
  exact Mu_comm _ _
lemma pp_pm (a b) : ppS (pm_A a (pg_A b)) = Rf (pg_A b) (ppS a) := by
  have hg : pg_A b < 4 := Nat.mod_lt _ (by decide)
  refine (pp_pid F (a := sgm_A (pg_A b) (pa_A a)) (b := sgm_A (pg_A b) (pb_A a)) (modNP _) (modNP _)).trans ?_
  --> ⊢ (Mu (prS (sgm_A (pg_A b) (pa_A a)))) (prS (sgm_A (pg_A b) (pb_A a))) = (Rf (pg_A b)) (ppS a)
  rw [ppS, Rf_Mu, Rf_pr F (u := pa_A a) hg (modNP _), Rf_pr F (u := pb_A a) hg (modNP _)]
lemma ei2_eq (a b) : ei2_A a b = Eri kOK (ppS a) (ppS b) := by
  unfold ei2_A et0_A; split_ifs
  --> h✝ : rp_A b ≤ a  ⊢ ei0_A a b = ((Eri kOK) (ppS a)) (ppS b)
  · exact ei0_eq _ _
  --> h✝ : ¬rp_A b ≤ a  ⊢ ei1_A (rp_A b) (pm_A a (pg_A b)) = ((Eri kOK) (ppS a)) (ppS b)
  · rw [ei1_eq, rp_A, pp_pm F, pp_pm F, Eri_Rf, Eri_comm]
lemma lev_mk {l c} {L : SS →ₗ[ℝ] ℝ} (G : ℕ → ℕ → ℝ)
    (h : ∀ i j, i ≤ j → j < NP_A + NM_A → lv_A i j = l → fc_A i j = c → G i j = L (Mu (faS i) (faS j))) :
    Lev l c L fun x => if x < en_A l c then G (ea_A l c x) (eb_A l c x) else 0 := by
  intro i hi j hj a b
  --> i : ℕ;  hi : i < NP_A + NM_A;  j : ℕ;  hj : j < NP_A + NM_A;  a : lv_A i j = l;  b : fc_A i j = c
  --> ⊢ (fun x => if x < en_A l c then G (ea_A l c x) (eb_A l c x) else 0) (ps_A i j) = L ((Mu (faS i)) (faS j))
  wlog w : i ≤ j generalizing i j
  --> this : ∀ i < NP_A + NM_A, ∀ j < NP_A + NM_A, lv_A i j = l → fc_A i j = c → i ≤ j → (fun x => if x < en_A l c then G (ea_A l c x) (eb_A l c x) else 0) (ps_A i j) = L ((Mu (faS i)) (faS j))
  --> w : ¬i ≤ j
  · rw [(F.2.2.2.1 i hi j (by omega)).1, Mu_comm]
    --> ⊢ (fun x => if x < en_A l c then G (ea_A l c x) (eb_A l c x) else 0) (ps_A j i) = L ((Mu (faS j)) (faS i))
    exact this j hj i hi ((Nat.add_comm _ _).trans a) ((xr_comm _ _).trans b) (by omega)
  --> w : i ≤ j
  obtain ⟨_, h1, h2, h3⟩ := F.2.2.2.1 j hj i (by omega)
  --> left✝ : ps_A j i = ps_A i j;  h1 : ps_A i j < en_A (lv_A i j) (fc_A i j)
  --> h2 : ea_A (lv_A i j) (fc_A i j) (ps_A i j) = i;  h3 : eb_A (lv_A i j) (fc_A i j) (ps_A i j) = j
  rw [a, b] at h1 h2 h3
  --> h1 : ps_A i j < en_A l c;  h2 : ea_A l c (ps_A i j) = i;  h3 : eb_A l c (ps_A i j) = j
  simp only [if_pos h1, h2, h3]; /-> ⊢ G i j = L ((Mu (faS i)) (faS j)) -/ exact h i j w hj a b
lemma lev_zero (c) {L : SS →ₗ[ℝ] ℝ} {E : ℕ → ℝ} (h : ∀ b, E b = L (ppS b)) :
    Lev 0 c L fun x => if x < en_A 0 c then (fun i j => ∑ k ∈ range (sln_A i), ssg_A i k * ∑ l ∈ range (sln_A j), ssg_A j l * E (pid_A (spr_A i k) (spr_A j l))) (ea_A 0 c x) (eb_A 0 c x) else 0 := by
  refine lev_mk F (fun i j => ∑ k ∈ range (sln_A i), ssg_A i k * ∑ l ∈ range (sln_A j), ssg_A j l * E (pid_A (spr_A i k) (spr_A j l))) fun i j w hj a _ => ?_
  --> i j : ℕ;  w : i ≤ j;  hj : j < NP_A + NM_A;  a : lv_A i j = 0;  x✝ : fc_A i j = c
  --> ⊢ … = L ((Mu (faS i)) (faS j))
  have : j < NP_A := by unfold lv_A at a; /-> a : ((if i < NP_A then 0 else 1) + if j < NP_A then 0 else 1) = 0 -/ split_ifs at a <;> omega
  rw [faS_lo this, faS_lo (by omega), Mu_comm, saS.eq_1 i, LC_map, LC_r]
  --> ⊢ … = ∑ i_1 ∈ range (sln_A i), ssg_A i i_1 * L ((Mu (saS j)) (prS (spr_A i i_1)))
  refine sum_cg fun k _ => ?_
  --> k : ℕ;  x✝ : k < sln_A i  ⊢ … = ssg_A i k * L ((Mu (saS j)) (prS (spr_A i k)))
  rw [Mu_comm, saS, LC_map, LC_r]; congr 1
  --> ⊢ … = ∑ i_1 ∈ range (sln_A j), ssg_A j i_1 * L ((Mu (prS (spr_A i k))) (prS (spr_A j i_1)))
  exact sum_cg fun l _ => by rw [h, pp_pid F (a := spr_A i k) (b := spr_A j l) (modNP _) (modNP _)]
lemma lev_step {l c L A} (h : Lev l c L A) :
    Lev (l + 1) c L fun x => if x < en_A (l + 1) c then (fun i j => ∑ k ∈ range (mln_A (j - NP_A)), mc_A (j - NP_A) k * A (ps_A i (mof_A (j - NP_A) + k))) (ea_A (l + 1) c x) (eb_A (l + 1) c x) else 0 := by
  refine lev_mk F (fun i j => ∑ k ∈ range (mln_A (j - NP_A)), mc_A (j - NP_A) k * A (ps_A i (mof_A (j - NP_A) + k))) fun i j w hj a b => ?_
  --> i j : ℕ;  w : i ≤ j;  hj : j < NP_A + NM_A;  a : lv_A i j = l + 1;  b : fc_A i j = c
  --> ⊢ … = L ((Mu (faS i)) (faS j))
  have : NP_A ≤ j := by unfold lv_A at a; /-> a : ((if i < NP_A then 0 else 1) + if j < NP_A then 0 else 1) = l + 1 -/ split_ifs at a <;> omega
  obtain ⟨p, rfl⟩ := Nat.exists_eq_add_of_le this
  --> p : ℕ;  w : i ≤ NP_A + p;  hj : NP_A + p < NP_A + NM_A;  a : lv_A i (NP_A + p) = l + 1
  --> b : fc_A i (NP_A + p) = c;  this : NP_A ≤ NP_A + p
  --> ⊢ ∑ k ∈ range (mln_A (NP_A + p - NP_A)), mc_A (NP_A + p - NP_A) k * A (ps_A i (mof_A (NP_A + p - NP_A) + k)) = L ((Mu (faS i)) (faS (NP_A + p)))
  rw [faS_hi, phS_eq, LC_map, LC_r]; simp only [Nat.add_sub_cancel_left]
  --> ⊢ ∑ x ∈ range (mln_A p), mc_A p x * A (ps_A i (mof_A p + x)) = ∑ i_1 ∈ range (mln_A p), mc_A p i_1 * L ((Mu (faS i)) (saS (mof_A p + i_1)))
  refine sum_cg fun k hk => ?_
  --> k : ℕ;  hk : k < mln_A p
  --> ⊢ mc_A p k * A (ps_A i (mof_A p + k)) = mc_A p k * L ((Mu (faS i)) (saS (mof_A p + k)))
  obtain ⟨h1, h2⟩ := F.2.1 p (by omega) k hk
  --> h1 : mof_A p + k < NP_A;  h2 : fi_A (mof_A p + k) = fi_A (NP_A + p)
  rw [h i (by omega) _ (by omega) (by unfold lv_A at a ⊢; split_ifs at a ⊢ <;> omega) (by rw [← b, fc_A, h2, fc_A]), faS_lo h1]
lemma et3_lev (r c) : Lev 2 c (Eri kOK (ppS r)) (et3_A r c) := by
  have a : Lev 0 c (Eri kOK (ppS r)) (et1_A r c) := lev_zero F c (ei2_eq F r)
  have b : Lev 1 c (Eri kOK (ppS r)) (et2_A r c) := lev_step F a
  exact lev_step F b
lemma eri_eq {p q r s} (hp : p < NM_A) (hq : q < NM_A) (hr : r < NM_A) (hs : s < NM_A) :
    eri_A p q r s = Eri kOK (Mu (phS p) (phS q)) (Mu (phS r) (phS s)) := by
  unfold eri_A; split_ifs with e
  --> e : cl_A p q = cl_A r s
  --> ⊢ et6_A (mp_A p q) (cl_A p q) (mp_A r s) = ((Eri kOK) ((Mu (phS p)) (phS q))) ((Mu (phS r)) (phS s))
  · have y : mp_A p q < en_A 2 (cl_A p q) := by
      have k : ∀ p q, p ≤ q → q < NM_A → mp_A q p = mp_A p q ∧ mp_A p q < en_A 2 (cl_A p q) := fun p q w h => by
        --> hp : p✝ < NM_A;  hq : q✝ < NM_A;  e : cl_A p✝ q✝ = cl_A r s;  w : p ≤ q;  h : q < NM_A
        --> ⊢ mp_A q p = mp_A p q ∧ mp_A p q < en_A 2 (cl_A p q)
        have := F.2.2.2.1 (NP_A + q) (by omega) (NP_A + p) (by omega)
        --> this : ps_A (NP_A + q) (NP_A + p) = ps_A (NP_A + p) (NP_A + q) ∧ ps_A (NP_A + p) (NP_A + q) < en_A (lv_A (NP_A + p) (NP_A + q)) (fc_A (NP_A + p) (NP_A + q)) ∧ ea_A (lv_A (NP_A + p) (NP_A + q)) (fc_A (NP_A + p) (NP_A + q)) (ps_A (NP_A + p) (NP_A + q)) = NP_A + p ∧ eb_A (lv_A (NP_A + p) (NP_A + q)) (fc_A (NP_A + p) (NP_A + q)) (ps_A (NP_A + p) (NP_A + q)) = NP_A + q
        rw [show lv_A (NP_A + p) (NP_A + q) = 2 by simp [lv_A]] at this
        --> this : … ∧ ps_A (NP_A + p) (NP_A + q) < en_A 2 (fc_A (NP_A + p) (NP_A + q)) ∧ ea_A 2 (fc_A (NP_A + p) (NP_A + q)) (ps_A (NP_A + p) (NP_A + q)) = NP_A + p ∧ eb_A 2 (fc_A (NP_A + p) (NP_A + q)) (ps_A (NP_A + p) (NP_A + q)) = NP_A + q
        exact ⟨this.1, this.2.1⟩
      rcases le_total p q with w | w
      --> w : p ≤ q
      · exact (k p q w hq).2
      --> w : q ≤ p
      · rw [(k q p w hp).1, cl_ok.1 p q]; /-> ⊢ mp_A q p < en_A 2 (cl_A q p) -/ exact (k q p w hp).2
    have h : ∀ b, ei3_A (mp_A p q) (cl_A p q) b = Eri kOK (Mu (phS p) (phS q)) (ppS b) := fun b => by
      --> b : ℕ  ⊢ ei3_A (mp_A p q) (cl_A p q) b = ((Eri kOK) ((Mu (phS p)) (phS q))) (ppS b)
      rw [ei3_A, (et3_lev F _ _).mo hp hq, rp_A, pp_pm F, ← Eri_Rf kOK (pg_A b) _ (ppS b), Par_pp F hp hq (pg_A b) (Nat.mod_lt _ (by decide)), Eri_comm]
      --> ⊢ chr (pg_A b) (cl_A p q) * ((Eri kOK) ((Mu (phS p)) (phS q))) ((Rf (pg_A b)) (ppS b)) = ((Eri kOK) (chr (pg_A b) (cl_A p q) • (Mu (phS p)) (phS q))) ((Rf (pg_A b)) (ppS b))
      simp
    generalize Eri kOK (Mu (phS p) (phS q)) = L at h
    --> L : SS →ₗ[ℝ] ℝ;  h : ∀ (b : ℕ), ei3_A (mp_A p q) (cl_A p q) b = L (ppS b)
    --> ⊢ et6_A (mp_A p q) (cl_A p q) (mp_A r s) = L ((Mu (phS r)) (phS s))
    generalize mp_A p q = x at h y
    --> x : ℕ;  h : ∀ (b : ℕ), ei3_A x (cl_A p q) b = L (ppS b);  y : x < en_A 2 (cl_A p q)
    --> ⊢ et6_A x (cl_A p q) (mp_A r s) = L ((Mu (phS r)) (phS s))
    rw [e] at h y ⊢
    --> h : ∀ (b : ℕ), ei3_A x (cl_A r s) b = L (ppS b);  y : x < en_A 2 (cl_A r s)
    --> ⊢ et6_A x (cl_A r s) (mp_A r s) = L ((Mu (phS r)) (phS s))
    have a : Lev 0 (cl_A r s) L fun z => et4_A x (cl_A r s) z := by simp only [et4_A, if_pos y]; /-> ⊢ Lev 0 (cl_A r s) L fun z => if z < en_A 0 (cl_A r s) then es4_A x (cl_A r s) (ea_A 0 (cl_A r s) z) (eb_A 0 (cl_A r s) z) else 0 -/ exact lev_zero F _ h
    have b : Lev 1 (cl_A r s) L fun z => et5_A x (cl_A r s) z := by simp only [et5_A, if_pos y]; /-> ⊢ Lev 1 (cl_A r s) L fun z => if z < en_A 1 (cl_A r s) then es5_A x (cl_A r s) (ea_A 1 (cl_A r s) z) (eb_A 1 (cl_A r s) z - NP_A) else 0 -/ exact lev_step F a
    have c : Lev 2 (cl_A r s) L fun z => et6_A x (cl_A r s) z := by simp only [et6_A, if_pos y]; /-> ⊢ Lev 2 (cl_A r s) L fun z => if z < en_A 2 (cl_A r s) then es6_A x (cl_A r s) (ea_A 2 (cl_A r s) z) (eb_A 2 (cl_A r s) z - NP_A) else 0 -/ exact lev_step F b
    exact c.mo hr hs
  --> e : ¬cl_A p q = cl_A r s  ⊢ 0 = ((Eri kOK) ((Mu (phS p)) (phS q))) ((Mu (phS r)) (phS s))
  · exact (Par.zero _ (Eri_Rf kOK) (Par_pp F hp hq) (Par_pp F hr hs) (xr_lt _ _) (xr_lt _ _) e).symm
lemma ov_eq {p q} (hp : p < NM_A) (hq : q < NM_A) : ov_A p q = ip (phS p) (phS q) := by
  unfold ov_A; split_ifs with e
  --> e : cl_A p q = 0  ⊢ ∑ u ∈ range NP_A, co_A p u * ov1_A u q = (ip (phS p)) (phS q)
  · rw [phS, LC_l]; simp only [phS, LC_r, prS, ip_gS (pr_1 _) (pr_1 _)]; /-> ⊢ … = ∑ x ∈ range NP_A, co_A p x * ∑ x_1 ∈ range NP_A, co_A q x_1 * Gov (pr_A x) (pr_A x_1) -/ rfl
  --> e : ¬cl_A p q = 0  ⊢ 0 = (ip (phS p)) (phS q)
  · refine (Par.zero _ ip_Rf (Par_ph F hp) (Par_ph F hq) (Nat.mod_lt _ (by decide)) (Nat.mod_lt _ (by decide)) fun h => e ?_).symm
    --> h : fi_A (NP_A + p) = fi_A (NP_A + q)  ⊢ cl_A p q = 0
    rw [cl_A, fc_A, h, xr_self]
end
end

noncomputable section
open MeasureTheory Real Filter Topology
open Numerics
open Finset (range)

def scrF (x : Space) : ℝ := ∑ m ∈ range NK_A, ∑ j ∈ range NJ_A, kc_A m * sgq_A m j * kf (ka_A m) (sgv_A j) (‖x - RN tt_A (j % 5)‖ ^ 2)
def potU (x : Space) : ℝ := -1 * VN tt_A x + scrF x + kap_A
lemma ka_pos (m) : 0 < ka_A m := exp_pos _
lemma kc_pos (m) : 0 < kc_A m := exp_pos _
lemma sgv_nn (j) : 0 ≤ sgv_A j := abs_nonneg _
lemma wm_1 (i) : 0 ≤ wm_A i 1 := abs_nonneg (wmd_A i 1)
lemma tp_0 (i) : 0 < tp_A i 0 := exp_pos _
lemma tp_1 (i) : 0 < tp_A i 1 := exp_pos _
lemma sc1_1 (i) : 0 ≤ sc1_A i 1 := by
  have a := ka_pos (i / NJ_A); have b := sgv_nn (i % NJ_A)
  --> a : 0 < ka_A (i / NJ_A);  b : 0 ≤ sgv_A (i % NJ_A)
  show 0 ≤ ka_A (i / NJ_A) / (1 + ka_A (i / NJ_A) * sgv_A (i % NJ_A)); positivity
lemma scrF_eq : scrF = GS (NK_A * NJ_A) sc1_A := by
  funext x
  --> x : Space  ⊢ scrF x = GS (NK_A * NJ_A) sc1_A x
  refine Eq.trans ?_ (sum_dm NK_A NJ_A fun m j => gF (sc0_A m j) x).symm
  --> ⊢ scrF x = ∑ a ∈ range NK_A, ∑ b ∈ range NJ_A, gF (sc0_A a b) x
  refine sum_cg fun m _ => sum_cg fun j _ => ?_
  --> m : ℕ;  x✝¹ : m < NK_A;  j : ℕ;  x✝ : j < NJ_A
  --> ⊢ kc_A m * sgq_A m j * kf (ka_A m) (sgv_A j) (‖x - RN tt_A (j % 5)‖ ^ 2) = gF (sc0_A m j) x
  refine Eq.trans ?_ (gF_atg _ _ _ _ _).symm
  --> ⊢ … = kc_A m * sgq_A m j * p32 (1 / (1 + ka_A m * sgv_A j)) * gau (ka_A m / (1 + ka_A m * sgv_A j)) (RN tt_A (j % 5)) x
  simp only [kf, gau, ← mul_assoc]; congr 3; /-> ⊢ ka_A m * ‖x - RN tt_A (j % 5)‖ ^ 2 * (1 / (1 + ka_A m * sgv_A j)) = ka_A m / (1 + ka_A m * sgv_A j) * ‖x - RN tt_A (j % 5)‖ ^ 2 -/ ring
lemma al_eq : al_A = App NW_A wm_A (App NT_A tp_A sc1_A) := rfl
lemma gg_eq : gg_A = App NH_A cv_A fun j => Scl 2 (tp_A j) := rfl
lemma gg_0 (j) : 0 < gg_A j 0 := by
  rw [gg_eq]; /-> ⊢ 0 < App NH_A cv_A (fun j => Scl 2 (tp_A j)) j 0 -/ exact App_all (0 < · 0) (fun _ => exp_pos _) (fun i => mul_pos two_pos (tp_0 i)) j
lemma gg_1 (j) : 0 < gg_A j 1 := by
  rw [gg_eq]; /-> ⊢ 0 < App NH_A cv_A (fun j => Scl 2 (tp_A j)) j 1 -/ exact App_all (0 < · 1) (fun _ => exp_pos _) (fun i => tp_1 i) j
lemma potU_adm : Adm potU := by
  refine (((VN_adm tt_A).mul _).add ?_).add (adm_tg (Function.HasTemperateGrowth.const _))
  --> ⊢ Adm scrF
  rw [scrF_eq]; /-> ⊢ Adm (GS (NK_A * NJ_A) sc1_A) -/ exact adm_tg (GS_tg _ sc1_1)
lemma potU_rad (F : Facts5) (x) : 0 ≤ potU x + ∑ A ∈ range 5, eps_A * (1 / ‖x - RN tt_A A‖ ^ 2) + GS NW_A wm_A x + GS NT_A tp_A x := by
  obtain ⟨⟨-, -, -, -, f0⟩, f1, f2, -⟩ := F
  --> f0 : ∑ A ∈ range 5, kpa_A A < kap_A
  --> f1 : ∀ A < 5, nuz A * rg_A 0 ≤ eps_A ∧ (0 ≤ kpa_A A + ∑ i ∈ range NA_A, if aa_A i = A then rd0 (al_A i 0) (al_A i 1) (rg_A 0 * rg_A 0) else 0) ∧ nuz A / rg_A NR_A ≤ kpa_A A + ∑ i ∈ range NA_A, if aa_A i = A then rd1 (al_A i 0) (al_A i 1) (rg_A NR_A * rg_A NR_A) else 0
  --> f2 : ∀ j < NR_A, ∀ A < 5, 0 ≤ rad_A A (rg_A j) (rg_A j) ∧ 0 ≤ rad_A A (rg_A j) (rg_A (j + 1))
  have := rad_all (n := NA_A) (g := al_A) (a := aa_A) (e := eps_A) (m := NR_A) (r := rg_A) (Z := nuz) (k := kpa_A)
    (fun A hA => ⟨(f1 A hA).1, (f1 A hA).2.1, (f1 A hA).2.2, fun j hj => f2 j hj A hA⟩) (fun _ => exp_pos _)
    (by rw [al_eq]; exact App_all (0 ≤ · 1) wm_1 (App_all (0 ≤ · 1) (fun i => (tp_1 i).le) sc1_1)) nuz_nn (RN tt_A)
    (fun i => Nat.mod_lt _ (by norm_num)) (fun i => by
      --> i : ℕ  ⊢ ctr (al_A i) = RN tt_A (aa_A i)
      rw [al_eq, App_eq, App_eq, aa_A]; split_ifs <;> exact atg_ctr _ _ _ _) x
  --> this : ∑ A ∈ range 5, nuz A * (1 / ‖x - RN tt_A A‖) ≤ ∑ A ∈ range 5, eps_A * (1 / ‖x - RN tt_A A‖ ^ 2) + ∑ A ∈ range 5, kpa_A A + ∑ i ∈ range NA_A, gF (al_A i) x
  have e : ∑ i ∈ range NA_A, gF (al_A i) x = GS (NW_A + (NT_A + NK_A * NJ_A)) al_A x := by rw [NA_A, GS]
  rw [e, al_eq, GS_App, GS_App, ← scrF_eq] at this
  --> this : … ≤ … + (GS NW_A wm_A x + (GS NT_A tp_A x + scrF x))
  unfold potU VN; /-> ⊢ 0 ≤ -1 * ∑ A ∈ range 5, nuz A * (1 / ‖x - RN tt_A A‖) + scrF x + kap_A + … + GS NW_A wm_A x + GS NT_A tp_A x -/ linarith
lemma ol_eq (l) : ol_A l = App (oln_A l) (if l = 0 then ol0_A else ol1_A) fun _ _ => 0 := by
  funext i k; unfold ol_A App; /-> i k : ℕ  ⊢ (if i < oln_A l then if l = 0 then ol0_A i k else ol1_A i k else 0) = if i < oln_A l then (if l = 0 then ol0_A else ol1_A) i k else (fun x x_1 => 0) (i - oln_A l) k -/ split_ifs <;> rfl
lemma ol0_eq : ol0_A = App NH_A cv_A fun i => Scl (-1) (wm_A i) := rfl
lemma ol1_eq : ol1_A = App NG_A (fun i => Scl (-(1 / gg_A i 1)) (gg_A i)) fun _ => vec5 theta_A 0 0 0 0 := rfl
lemma ol_ok (F : Facts5) (l) (hl : l < 2) (x) : 0 ≤ GS (oln_A l) (if l = 0 then ol0_A else ol1_A) x := by
  obtain ⟨-, -, -, f3, f4, -, -, -, y1, y2, y3, -⟩ := F
  --> f3 : ∀ j < 8, (if j < 4 then okt_A (j / 2) 22 128 128 (tt_A * 1.83 + pmh j 256) 128 else 0) = 0
  --> f4 : ∀ l < 2, 0 ≤ ∑ i ∈ range (oln_A l), bxo (ol_A l i 0) (ol_A l i 1) (0 - ol_A l i 2) (0 - ol_A l i 3) (tt_A * 1.83 - ol_A l i 4) 256
  --> y1 : ∀ s < 2, ∀ i < NH_A, pcv_A s i < NH_A ∧ pcv_A s (pcv_A s i) = i ∧ ∀ k < 5, cvd_A (pcv_A s i) k = if k = s + 2 then -cvd_A i k else cvd_A i k
  --> y2 : ∀ i < NW_A, pwm_A i < NW_A ∧ pwm_A (pwm_A i) = i ∧ wmd_A (pwm_A i) 0 = wmd_A i 0 ∧ wmd_A (pwm_A i) 1 = wmd_A i 1 ∧ wma_A (pwm_A i) % 5 = swa_A (wma_A i % 5)
  --> y3 : ∀ i < NT_A, ptp_A i < NT_A ∧ ptp_A (ptp_A i) = i ∧ tpd_A (ptp_A i) 0 = tpd_A i 0 ∧ tpd_A (ptp_A i) 1 = tpd_A i 1 ∧ tpa_A (ptp_A i) % 5 = swa_A (tpa_A i % 5)
  have h1 : ∀ i, 0 ≤ ol_A l i 1 := by
    rw [ol_eq]; refine App_all (0 ≤ · 1) ?_ fun _ => le_rfl
    --> ⊢ ∀ (i : ℕ), 0 ≤ (if l = 0 then ol0_A else ol1_A) i 1
    split_ifs
    --> h✝ : l = 0  ⊢ ∀ (i : ℕ), 0 ≤ ol0_A i 1
    · rw [ol0_eq]; /-> ⊢ ∀ (i : ℕ), 0 ≤ App NH_A cv_A (fun i => Scl (-1) (wm_A i)) i 1 -/ exact App_all (0 ≤ · 1) (fun _ => (exp_pos _).le) fun i => wm_1 i
    --> h✝ : ¬l = 0  ⊢ ∀ (i : ℕ), 0 ≤ ol1_A i 1
    · rw [ol1_eq]; /-> ⊢ ∀ (i : ℕ), 0 ≤ App NG_A (fun i => Scl (-(1 / gg_A i 1)) (gg_A i)) (fun x => vec5 theta_A 0 0 0 0) i 1 -/ exact App_all (0 ≤ · 1) (fun i => (gg_1 i).le) fun i => le_rfl
  have hb : ∀ x y z h, Numerics.box_A l x y z h = Box (oln_A l) (ol_A l) x y z h := fun _ _ _ _ => rfl
  have e (p) : GS (oln_A l) (if l = 0 then ol0_A else ol1_A) p = ∑ i ∈ range (oln_A l), gF (ol_A l i) p := by rw [ol_eq, GS_App0]
  refine oct_sym (z := tt_A * 1.83) (fun s hs => ?_) (fun p hp => ?_) (fun j hj p hp => ?_) x
  --> s : ℕ;  hs : s < 2  ⊢ SymL s (oln_A l) (if l = 0 then ol0_A else ol1_A)
  · have s1 : SymL s NH_A cv_A := SymL.cov hs cvd_A (pcv_A s) (y1 s hs)
    have s2 : SymL s NW_A wm_A := SymL.atom hs tt_A (wmd_A · 0) (|wmd_A · 1|) (wma_A · % 5) pwm_A fun i hi => by
      --> i : ℕ;  hi : i < NW_A
      --> ⊢ pwm_A i < NW_A ∧ pwm_A (pwm_A i) = i ∧ wmd_A (pwm_A i) 0 = wmd_A i 0 ∧ |wmd_A (pwm_A i) 1| = |wmd_A i 1| ∧ wma_A (pwm_A i) % 5 = if wma_A i % 5 = 2 then 3 else if wma_A i % 5 = 3 then 2 else wma_A i % 5
      obtain ⟨a, b, c, d, e⟩ := y2 i hi
      --> a : pwm_A i < NW_A;  b : pwm_A (pwm_A i) = i;  c : wmd_A (pwm_A i) 0 = wmd_A i 0
      --> d : wmd_A (pwm_A i) 1 = wmd_A i 1;  e : wma_A (pwm_A i) % 5 = swa_A (wma_A i % 5)
      exact ⟨a, b, c, congrArg abs d, e⟩
    have s3 : SymL s NT_A tp_A := SymL.atom hs tt_A (fun i => rexp (tpd_A i 0)) (fun i => rexp (tpd_A i 1)) (tpa_A · % 5) ptp_A fun i hi => by
      --> i : ℕ;  hi : i < NT_A
      --> ⊢ ptp_A i < NT_A ∧ ptp_A (ptp_A i) = i ∧ rexp (tpd_A (ptp_A i) 0) = rexp (tpd_A i 0) ∧ rexp (tpd_A (ptp_A i) 1) = rexp (tpd_A i 1) ∧ tpa_A (ptp_A i) % 5 = if tpa_A i % 5 = 2 then 3 else if tpa_A i % 5 = 3 then 2 else tpa_A i % 5
      obtain ⟨a, b, c, d, e⟩ := y3 i hi
      --> a : ptp_A i < NT_A;  b : ptp_A (ptp_A i) = i;  c : tpd_A (ptp_A i) 0 = tpd_A i 0
      --> d : tpd_A (ptp_A i) 1 = tpd_A i 1;  e : tpa_A (ptp_A i) % 5 = swa_A (tpa_A i % 5)
      exact ⟨a, b, congrArg rexp c, congrArg rexp d, e⟩
    have s4 : SymL s NG_A gg_A := by
      rw [gg_eq, show NG_A = NH_A + NT_A from rfl]; /-> ⊢ SymL s (NH_A + NT_A) (App NH_A cv_A fun j => Scl 2 (tp_A j)) -/ exact s1.app (s3.sc fun _ => 2)
    unfold oln_A
    --> ⊢ SymL s (if l = 0 then NH_A + NW_A else NG_A + 1) (if l = 0 then ol0_A else ol1_A)
    split_ifs
    --> h✝ : l = 0  ⊢ SymL s (NH_A + NW_A) ol0_A
    · rw [ol0_eq]; /-> ⊢ SymL s (NH_A + NW_A) (App NH_A cv_A fun i => Scl (-1) (wm_A i)) -/ exact s1.app (s2.sc fun _ => -1)
    --> h✝ : ¬l = 0  ⊢ SymL s (NG_A + 1) ol1_A
    · rw [ol1_eq]; /-> ⊢ SymL s (NG_A + 1) (App NG_A (fun i => Scl (-(1 / gg_A i 1)) (gg_A i)) fun x => vec5 theta_A 0 0 0 0) -/ exact (s4.sc fun a => -(1 / a)).app (SymL.cst hs _)
  --> p : Space;  hp : ¬InB 0 0 (tt_A * 1.83) 256 p  ⊢ 0 ≤ GS (oln_A l) (if l = 0 then ol0_A else ol1_A) p
  · rw [e]; /-> ⊢ 0 ≤ ∑ i ∈ range (oln_A l), gF (ol_A l i) p -/ exact (f4 l hl).trans (Finset.sum_le_sum fun i _ => out_le (h1 i) hp)
  --> j : ℕ;  hj : j < 2;  p : Space;  hp : InB 128 128 (tt_A * 1.83 + pmh j 256) 128 p
  --> ⊢ 0 ≤ GS (oln_A l) (if l = 0 then ol0_A else ol1_A) p
  · rw [e]
    --> ⊢ 0 ≤ ∑ i ∈ range (oln_A l), gF (ol_A l i) p
    refine oct_in h1 (okt_A l) (fun d x y z h => by rw [okt_A, hb]) (d := 22) ?_ p hp
    --> ⊢ okt_A l 22 128 128 (tt_A * 1.83 + pmh j 256) 128 = 0
    have := f3 (2 * l + j) (by omega)
    --> this : (if 2 * l + j < 4 then okt_A ((2 * l + j) / 2) 22 128 128 (tt_A * 1.83 + pmh (2 * l + j) 256) 128 else 0) = 0
    rwa [if_pos (by omega), show (2 * l + j) / 2 = l by omega, show pmh (2 * l + j) 256 = pmh j 256 by simp [pmh]] at this
def chS (i : ℕ) : SS := gS (ch_A i)
def ezS (z : ℕ) : SS := gS (ez_A z)
def fF (k : ℕ) (x : Space) : ℝ := ∑ j ∈ range NF_A, nu_A j k * gF (fp_A j) x
def gamS (g : ℕ) : SS := ∑ k ∈ range (gl_A g), gS (gq_A g k)
def betS (a : ℕ) : SS := LC (bln_A a) (bh_A a) fun k => gamS (bof_A a + k)
def xiS (q : ℕ) : SS := betS (NC_A + q)
lemma ch_1 (i) : 0 < ch_A i 1 := nrg_1 _ _ _ _
lemma ez_1 (i) : 0 < ez_A i 1 := nrg_1 _ _ _ _
lemma fp_1 (i) : 0 < fp_A i 1 := ka_pos _
lemma gq_eq (g k) : gq_A g k = if g < NC_A then Gpr (wm_A k) (ch_A g) else if g - NC_A < NF_A * NP_A then Gpr (fp_A ((g - NC_A) / NP_A)) (pr_A ((g - NC_A) % NP_A))
    else if g - NC_A - NF_A * NP_A < NZ_A then ez_A (g - NC_A - NF_A * NP_A) else pr_A (g - NC_A - NF_A * NP_A - NZ_A) := by
  funext l; unfold gq_A gp_A; /-> l : ℕ  ⊢ (long) -/ split_ifs <;> rfl
lemma gq_1 (g k) : 0 < gq_A g k 1 := by
  rw [gq_eq]; split_ifs
  --> h✝ : g < NC_A  ⊢ 0 < Gpr (wm_A k) (ch_A g) 1
  · rw [Gpr_1]; /-> ⊢ 0 < wm_A k 1 + ch_A g 1 -/ exact add_pos_of_nonneg_of_pos (wm_1 _) (ch_1 _)
  --> h✝¹ : ¬g < NC_A;  h✝ : g - NC_A < NF_A * NP_A
  --> ⊢ 0 < Gpr (fp_A ((g - NC_A) / NP_A)) (pr_A ((g - NC_A) % NP_A)) 1
  · rw [Gpr_1]; /-> ⊢ 0 < fp_A ((g - NC_A) / NP_A) 1 + pr_A ((g - NC_A) % NP_A) 1 -/ exact add_pos (fp_1 _) (pr_1 _)
  --> h✝² : ¬g < NC_A;  h✝¹ : ¬g - NC_A < NF_A * NP_A;  h✝ : g - NC_A - NF_A * NP_A < NZ_A
  --> ⊢ 0 < ez_A (g - NC_A - NF_A * NP_A) 1
  · exact ez_1 _
  --> h✝² : ¬g < NC_A;  h✝¹ : ¬g - NC_A < NF_A * NP_A;  h✝ : ¬g - NC_A - NF_A * NP_A < NZ_A
  --> ⊢ 0 < pr_A (g - NC_A - NF_A * NP_A - NZ_A) 1
  · exact pr_1 _
def Mi (s : ℕ) (u v : ℕ → ℝ) : Prop := v 0 = u 0 ∧ v 1 = u 1 ∧ v 2 = mix_A s * u 2 ∧ v 3 = miy_A s * u 3 ∧ v 4 = u 4
lemma dd_mi (s x y z X Y Z) : dd (mix_A s * x) (miy_A s * y) z (mix_A s * X) (miy_A s * Y) Z = dd x y z X Y Z := by
  unfold mix_A miy_A; /-> ⊢ dd ((if s % 2 = 1 then -1 else 1) * x) ((if s / 2 = 1 then -1 else 1) * y) z ((if s % 2 = 1 then -1 else 1) * X) ((if s / 2 = 1 then -1 else 1) * Y) Z = dd x y z X Y Z -/ split_ifs <;> simp only [dd, Numerics.sqr] <;> ring
lemma mi_gpr {s u v U V} (h : Mi s u v) (H : Mi s U V) :
    Mi s (gpr (u 0) (u 1) (u 2) (u 3) (u 4) (U 0) (U 1) (U 2) (U 3) (U 4)) (gpr (v 0) (v 1) (v 2) (v 3) (v 4) (V 0) (V 1) (V 2) (V 3) (V 4)) := by
  obtain ⟨a0, a1, a2, a3, a4⟩ := h
  --> a0 : v 0 = u 0;  a1 : v 1 = u 1;  a2 : v 2 = mix_A s * u 2;  a3 : v 3 = miy_A s * u 3;  a4 : v 4 = u 4
  obtain ⟨b0, b1, b2, b3, b4⟩ := H
  --> b0 : V 0 = U 0;  b1 : V 1 = U 1;  b2 : V 2 = mix_A s * U 2;  b3 : V 3 = miy_A s * U 3;  b4 : V 4 = U 4
  rw [a0, a1, a2, a3, a4, b0, b1, b2, b3, b4]
  --> ⊢ Mi s … (gpr (u 0) (u 1) (mix_A s * u 2) (miy_A s * u 3) (u 4) (U 0) (U 1) (mix_A s * U 2) (miy_A s * U 3) (U 4))
  refine ⟨?_, ?_, ?_, ?_, ?_⟩ <;> simp [gpr, dd_mi] <;> ring
lemma mi_tch {s u v} (h : Mi s u v) : Mi s (tch (u 0) (u 1) (u 2) (u 3) (u 4)) (tch (v 0) (v 1) (v 2) (v 3) (v 4)) := by
  obtain ⟨a0, a1, a2, a3, a4⟩ := h
  --> a0 : v 0 = u 0;  a1 : v 1 = u 1;  a2 : v 2 = mix_A s * u 2;  a3 : v 3 = miy_A s * u 3;  a4 : v 4 = u 4
  rw [a0, a1, a2, a3, a4]
  --> ⊢ Mi s (tch (u 0) (u 1) (u 2) (u 3) (u 4)) (tch (u 0) (u 1) (mix_A s * u 2) (miy_A s * u 3) (u 4))
  refine ⟨?_, ?_, ?_, ?_, ?_⟩ <;> simp [tch]
lemma mi_vec (s c a x y z) : Mi s (vec5 c a x y z) (vec5 c a (mix_A s * x) (miy_A s * y) z) := by
  refine ⟨?_, ?_, ?_, ?_, ?_⟩ <;> simp [vec5]
lemma mi_key (o : mio_A 0 = 1) {s g} (hs : s < 4) (hg : g < NEE_A) (f f' : (ℕ → ℝ) → ℝ) (hf : ∀ u v, Mi s u v → f' v = f u) :
    ∑ k ∈ Finset.range (gl_A (mpg_A s g)), f' (gt_A (mpg_A s g) k) = ∑ k ∈ Finset.range (gl_A g), f (gt_A g k) := by
  unfold mio_A at o
  --> o : (if (∀ s < 4, ∀ g < NC_A, mj1_A s g = 1) ∧ (∀ s < 4, ∀ g < NF_A * NP_A, mj2_A s g = 1) ∧ ∀ i < NW_A, mj3_A i = 1 then 1 else 0) = 1
  obtain ⟨o1, o2, o3⟩ := (Ne.ite_eq_left_iff one_ne_zero).1 o
  --> o1 : ∀ s < 4, ∀ g < NC_A, mj1_A s g = 1;  o2 : ∀ s < 4, ∀ g < NF_A * NP_A, mj2_A s g = 1
  --> o3 : ∀ i < NW_A, mj3_A i = 1
  clear o
  unfold mj1_A at o1; unfold mj2_A at o2; unfold mj3_A at o3
  --> o1 : ∀ s < 4, ∀ g < NC_A, (if mpg_A s g < NC_A ∧ chd_A (mpg_A s g) 0 = chd_A g 0 ∧ chd_A (mpg_A s g) 1 = mix_A s * chd_A g 1 ∧ chd_A (mpg_A s g) 2 = miy_A s * chd_A g 2 ∧ chd_A (mpg_A s g) 3 = chd_A g 3 then 1 else 0) = 1
  --> o3 : ∀ i < NW_A, (if pwm_A i < NW_A ∧ pwm_A (pwm_A i) = i ∧ wmd_A (pwm_A i) 0 = wmd_A i 0 ∧ wmd_A (pwm_A i) 1 = wmd_A i 1 ∧ wma_A (pwm_A i) % 5 = swa_A (wma_A i % 5) then 1 else 0) = 1
  replace o1 := fun s hs g hg => (Ne.ite_eq_left_iff one_ne_zero).1 (o1 s hs g hg)
  --> o1 : ∀ s < 4, ∀ g < NC_A, …
  replace o2 := fun s hs g hg => (Ne.ite_eq_left_iff one_ne_zero).1 (o2 s hs g hg)
  replace o3 := fun g hg => (Ne.ite_eq_left_iff one_ne_zero).1 (o3 g hg)
  --> o3 : ∀ g < NW_A, pwm_A g < NW_A ∧ pwm_A (pwm_A g) = g ∧ wmd_A (pwm_A g) 0 = wmd_A g 0 ∧ wmd_A (pwm_A g) 1 = wmd_A g 1 ∧ wma_A (pwm_A g) % 5 = swa_A (wma_A g % 5)
  have T : ∀ g k G K, Mi s (gp_A g k) (gp_A G K) → f' (gt_A G K) = f (gt_A g k) := fun g k G K h => hf _ _ (mi_tch h)
  by_cases c : g < NC_A
  --> c : g < NC_A
  · obtain ⟨a, a0, a1, a2, a3⟩ := o1 s hs g c
    --> a : mpg_A s g < NC_A;  a0 : chd_A (mpg_A s g) 0 = chd_A g 0
    --> a1 : chd_A (mpg_A s g) 1 = mix_A s * chd_A g 1;  a2 : chd_A (mpg_A s g) 2 = miy_A s * chd_A g 2
    --> a3 : chd_A (mpg_A s g) 3 = chd_A g 3
    have m : Mi s (ch_A g) (ch_A (mpg_A s g)) := by
      unfold ch_A; rw [a0, a1, a2, a3]; /-> ⊢ Mi s (fun k => nrg (chd_A g 0) (chd_A g 1) (chd_A g 2) (chd_A g 3) k) fun k => nrg (chd_A g 0) (mix_A s * chd_A g 1) (miy_A s * chd_A g 2) (chd_A g 3) k -/ exact mi_vec ..
    have W : ∀ k K, Mi s (wm_A k) (wm_A K) → f' (gt_A (mpg_A s g) K) = f (gt_A g k) := fun k K h => T _ _ _ _ (by
      --> k K : ℕ;  h : Mi s (wm_A k) (wm_A K)  ⊢ Mi s (gp_A g k) (gp_A (mpg_A s g) K)
      unfold gp_A; simp only [if_pos a, if_pos c]; /-> ⊢ Mi s (fun l => gpr (wm_A k 0) (wm_A k 1) (wm_A k 2) (wm_A k 3) (wm_A k 4) (ch_A g 0) (ch_A g 1) (ch_A g 2) (ch_A g 3) (ch_A g 4) l) fun l => gpr (wm_A K 0) (wm_A K 1) (wm_A K 2) (wm_A K 3) (wm_A K 4) (ch_A (mpg_A s g) 0) (ch_A (mpg_A s g) 1) (ch_A (mpg_A s g) 2) (ch_A (mpg_A s g) 3) (ch_A (mpg_A s g) 4) l -/ exact mi_gpr h m)
    unfold gl_A; rw [if_pos a, if_pos c]
    --> ⊢ ∑ k ∈ range NW_A, f' (gt_A (mpg_A s g) k) = ∑ k ∈ range NW_A, f (gt_A g k)
    by_cases e : s % 2 = 1
    --> e : s % 2 = 1
    · have mm : ∀ k ∈ Finset.range NW_A, pwm_A k ∈ Finset.range NW_A := fun k hk => Finset.mem_range.2 (o3 k (Finset.mem_range.1 hk)).1
      have ii : ∀ k ∈ Finset.range NW_A, pwm_A (pwm_A k) = k := fun k hk => (o3 k (Finset.mem_range.1 hk)).2.1
      refine (Finset.sum_nbij' pwm_A pwm_A mm mm ii ii fun k hk => (W _ _ ?_).symm).symm
      --> k : ℕ;  hk : k ∈ range NW_A  ⊢ Mi s (wm_A k) (wm_A (pwm_A k))
      obtain ⟨-, -, b0, b1, b2⟩ := o3 k (Finset.mem_range.1 hk)
      --> b0 : wmd_A (pwm_A k) 0 = wmd_A k 0;  b1 : wmd_A (pwm_A k) 1 = wmd_A k 1
      --> b2 : wma_A (pwm_A k) % 5 = swa_A (wma_A k % 5)
      unfold Numerics.wm_A; rw [b0, b1, b2]
      --> ⊢ Mi s (fun k_1 => atg tt_A (wmd_A k 0) |wmd_A k 1| (wma_A k % 5) k_1) fun k_1 => atg tt_A (wmd_A k 0) |wmd_A k 1| (swa_A (wma_A k % 5)) k_1
      have : wma_A k % 5 < 5 := Nat.mod_lt _ (by norm_num)
      generalize wma_A k % 5 = A at this
      --> A : ℕ;  this : A < 5
      --> ⊢ Mi s (fun k_1 => atg tt_A (wmd_A k 0) |wmd_A k 1| A k_1) fun k_1 => atg tt_A (wmd_A k 0) |wmd_A k 1| (swa_A A) k_1
      interval_cases A <;> simp [Mi, atg, vec5, mix_A, e, swa_A, nux, nuw, nuz]
    --> e : ¬s % 2 = 1
    · exact Finset.sum_congr rfl fun k _ => W _ _ (by simp [Mi, Numerics.wm_A, atg, vec5, mix_A, e])
  --> c : ¬g < NC_A
  · obtain ⟨j, rfl⟩ := Nat.exists_eq_add_of_le (not_lt.1 c)
    --> j : ℕ;  hg : NC_A + j < NEE_A;  c : ¬NC_A + j < NC_A
    --> ⊢ ∑ k ∈ range (gl_A (mpg_A s (NC_A + j))), f' (gt_A (mpg_A s (NC_A + j)) k) = ∑ k ∈ range (gl_A (NC_A + j)), f (gt_A (NC_A + j) k)
    have hj : j < NF_A * NP_A := by
      have : NEE_A = NC_A + NF_A * NP_A := by decide
      rw [this] at hg; /-> hg : NC_A + j < NC_A + NF_A * NP_A -/ exact Nat.lt_of_add_lt_add_left hg
    obtain ⟨a, b, d, b0, b1, b2, a0, a1, a2, a3⟩ := o2 s hs j hj
    --> a : NC_A ≤ mpg_A s (NC_A + j);  b : mpg_A s (NC_A + j) - NC_A < NF_A * NP_A
    --> d : fm_A ((mpg_A s (NC_A + j) - NC_A) / NP_A) = fm_A (j / NP_A)
    --> b0 : fpd_A ((mpg_A s (NC_A + j) - NC_A) / NP_A) 0 = mix_A s * fpd_A (j / NP_A) 0
    --> b1 : fpd_A ((mpg_A s (NC_A + j) - NC_A) / NP_A) 1 = miy_A s * fpd_A (j / NP_A) 1
    --> b2 : fpd_A ((mpg_A s (NC_A + j) - NC_A) / NP_A) 2 = fpd_A (j / NP_A) 2
    --> a0 : prd_A ((mpg_A s (NC_A + j) - NC_A) % NP_A) 0 = prd_A (j % NP_A) 0
    --> a1 : prd_A ((mpg_A s (NC_A + j) - NC_A) % NP_A) 1 = mix_A s * prd_A (j % NP_A) 1
    --> a2 : prd_A ((mpg_A s (NC_A + j) - NC_A) % NP_A) 2 = miy_A s * prd_A (j % NP_A) 2
    --> a3 : prd_A ((mpg_A s (NC_A + j) - NC_A) % NP_A) 3 = prd_A (j % NP_A) 3
    have a := not_lt.2 a
    --> a : ¬mpg_A s (NC_A + j) < NC_A
    unfold gl_A; rw [if_neg a, if_neg c, Finset.sum_range_one, Finset.sum_range_one]
    --> ⊢ f' (gt_A (mpg_A s (NC_A + j)) 0) = f (gt_A (NC_A + j) 0)
    refine T _ _ _ _ ?_
    --> ⊢ Mi s (gp_A (NC_A + j) 0) (gp_A (mpg_A s (NC_A + j)) 0)
    unfold gp_A; simp only [if_neg a, if_neg c, Nat.add_sub_cancel_left, if_pos hj, if_pos b]
    refine mi_gpr ?_ ?_
    --> ⊢ Mi s (fp_A (j / NP_A)) (fp_A ((mpg_A s (NC_A + j) - NC_A) / NP_A))
    · unfold fp_A; rw [d, b0, b1, b2]; /-> ⊢ Mi s (fun k => vec5 (kc_A (fm_A (j / NP_A))) (ka_A (fm_A (j / NP_A))) (fpd_A (j / NP_A) 0) (fpd_A (j / NP_A) 1) (fpd_A (j / NP_A) 2) k) fun k => vec5 (kc_A (fm_A (j / NP_A))) (ka_A (fm_A (j / NP_A))) (mix_A s * fpd_A (j / NP_A) 0) (miy_A s * fpd_A (j / NP_A) 1) (fpd_A (j / NP_A) 2) k -/ exact mi_vec ..
    --> ⊢ Mi s (pr_A (j % NP_A)) (pr_A ((mpg_A s (NC_A + j) - NC_A) % NP_A))
    · unfold pr_A; rw [a0, a1, a2, a3]; /-> ⊢ Mi s (fun k => nrg (prd_A (j % NP_A) 0) (prd_A (j % NP_A) 1) (prd_A (j % NP_A) 2) (prd_A (j % NP_A) 3) k) fun k => nrg (prd_A (j % NP_A) 0) (mix_A s * prd_A (j % NP_A) 1) (miy_A s * prd_A (j % NP_A) 2) (prd_A (j % NP_A) 3) k -/ exact mi_vec ..
lemma da0_mi (o : mio_A 0 = 1) {s g h} (hs : s < 4) (hg : g < NEE_A) (hh : h < NEE_A) : da0_A (mpg_A s g) (mpg_A s h) = da0_A g h := by
  unfold da0_A
  refine mi_key o hs hg (fun u => ∑ l ∈ Finset.range (gl_A h), cou (u 0) (u 1) (u 2) (u 3) (u 4) (gt_A h l 0) (gt_A h l 1) (gt_A h l 2) (gt_A h l 3) (gt_A h l 4))
    (fun u => ∑ l ∈ Finset.range (gl_A (mpg_A s h)), cou (u 0) (u 1) (u 2) (u 3) (u 4) (gt_A (mpg_A s h) l 0) (gt_A (mpg_A s h) l 1) (gt_A (mpg_A s h) l 2) (gt_A (mpg_A s h) l 3) (gt_A (mpg_A s h) l 4)) fun u v m => ?_
  --> u v : ℕ → ℝ;  m : Mi s u v
  --> ⊢ ∑ l ∈ range (gl_A (mpg_A s h)), cou (v 0) (v 1) (v 2) (v 3) (v 4) (gt_A (mpg_A s h) l 0) (gt_A (mpg_A s h) l 1) (gt_A (mpg_A s h) l 2) (gt_A (mpg_A s h) l 3) (gt_A (mpg_A s h) l 4) = ∑ l ∈ range (gl_A h), cou (u 0) (u 1) (u 2) (u 3) (u 4) (gt_A h l 0) (gt_A h l 1) (gt_A h l 2) (gt_A h l 3) (gt_A h l 4)
  refine mi_key o hs hh (fun w => cou (u 0) (u 1) (u 2) (u 3) (u 4) (w 0) (w 1) (w 2) (w 3) (w 4)) (fun w => cou (v 0) (v 1) (v 2) (v 3) (v 4) (w 0) (w 1) (w 2) (w 3) (w 4)) fun U V M => ?_
  --> U V : ℕ → ℝ;  M : Mi s U V
  --> ⊢ cou (v 0) (v 1) (v 2) (v 3) (v 4) (V 0) (V 1) (V 2) (V 3) (V 4) = cou (u 0) (u 1) (u 2) (u 3) (u 4) (U 0) (U 1) (U 2) (U 3) (U 4)
  obtain ⟨a0, a1, a2, a3, a4⟩ := m
  --> a0 : v 0 = u 0;  a1 : v 1 = u 1;  a2 : v 2 = mix_A s * u 2;  a3 : v 3 = miy_A s * u 3;  a4 : v 4 = u 4
  obtain ⟨b0, b1, b2, b3, b4⟩ := M
  --> b0 : V 0 = U 0;  b1 : V 1 = U 1;  b2 : V 2 = mix_A s * U 2;  b3 : V 3 = miy_A s * U 3;  b4 : V 4 = U 4
  simp only [a0, a1, a2, a3, a4, b0, b1, b2, b3, b4, cou, dd_mi]
lemma da0_eq (g h) : da0_A g h / (2 * π) = DF (gamS g) (gamS h) := by
  rw [da0_A, gamS, gamS, bil_sum, Finset.sum_div]
  --> ⊢ ∑ i ∈ range (gl_A g), (∑ l ∈ range (gl_A h), cou (gt_A g i 0) (gt_A g i 1) (gt_A g i 2) (gt_A g i 3) (gt_A g i 4) (gt_A h l 0) (gt_A h l 1) (gt_A h l 2) (gt_A h l 3) (gt_A h l 4)) / (2 * π) = ∑ i ∈ range (gl_A g), (DF (gS (gq_A g i))) (∑ k ∈ range (gl_A h), gS (gq_A h k))
  refine sum_cg fun k _ => ?_
  --> k : ℕ;  x✝ : k < gl_A g
  --> ⊢ (∑ l ∈ range (gl_A h), cou (gt_A g k 0) (gt_A g k 1) (gt_A g k 2) (gt_A g k 3) (gt_A g k 4) (gt_A h l 0) (gt_A h l 1) (gt_A h l 2) (gt_A h l 3) (gt_A h l 4)) / (2 * π) = (DF (gS (gq_A g k))) …
  rw [map_sum, Finset.sum_div]
  --> ⊢ ∑ i ∈ range (gl_A h), cou (gt_A g k 0) (gt_A g k 1) (gt_A g k 2) (gt_A g k 3) (gt_A g k 4) (gt_A h i 0) (gt_A h i 1) (gt_A h i 2) (gt_A h i 3) (gt_A h i 4) / (2 * π) = ∑ x ∈ range (gl_A h), (DF (gS (gq_A g k))) (gS (gq_A h x))
  refine sum_cg fun j _ => ?_
  --> j : ℕ;  x✝ : j < gl_A h
  --> ⊢ cou (gt_A g k 0) (gt_A g k 1) (gt_A g k 2) (gt_A g k 3) (gt_A g k 4) (gt_A h j 0) (gt_A h j 1) (gt_A h j 2) (gt_A h j 3) (gt_A h j 4) / (2 * π) = (DF (gS (gq_A g k))) (gS (gq_A h j))
  rw [DF_gS (gq_1 _ _) (gq_1 _ _)]; /-> ⊢ … = Cou (Tch (gq_A g k)) (Tch (gq_A h j)) / (2 * π) -/ rfl
lemma da3_eq (g h) : da3_A g h / (2 * π) = DF (gamS g) (gamS h) := by
  have : ∀ g h, g ≤ h → da2_A g h / (2 * π) = DF (gamS g) (gamS h) := fun g h _ => by
    --> x✝ : g ≤ h  ⊢ da2_A g h / (2 * π) = (DF (gamS g)) (gamS h)
    rw [← da0_eq]; unfold da2_A da1_A; /-> ⊢ (if g ≤ h ∧ mic_A g h = 0 then if g ≤ h ∧ mic_A g h = 0 then da0_A g h else 0 else da0_A g h) / (2 * π) = da0_A g h / (2 * π) -/ split_ifs <;> rfl
  unfold da3_A; split_ifs with l
  --> l : g ≤ h  ⊢ da2_A g h / (2 * π) = (DF (gamS g)) (gamS h)
  · exact this _ _ l
  --> l : ¬g ≤ h  ⊢ da2_A h g / (2 * π) = (DF (gamS g)) (gamS h)
  · rw [DF_comm]; /-> ⊢ da2_A h g / (2 * π) = (DF (gamS h)) (gamS g) -/ exact this _ _ (by omega)
lemma db_eq (g h) : db_A g h / (2 * π) = DF (gamS g) (gamS h) := by
  have : ∀ g h, g ≤ h → da_A g h / (2 * π) = DF (gamS g) (gamS h) := fun g h l => by
    --> l : g ≤ h  ⊢ da_A g h / (2 * π) = (DF (gamS g)) (gamS h)
    rw [da_A, if_pos l]; split_ifs with c
    --> c : h < NEE_A ∧ mio_A 0 = 1
    --> ⊢ da3_A (mpg_A (mic_A g h) g) (mpg_A (mic_A g h) h) / (2 * π) = (DF (gamS g)) (gamS h)
    · rw [da3_eq, ← da0_eq, da0_mi c.2 (by unfold mic_A; exact Nat.mod_lt _ (by norm_num)) (l.trans_lt c.1) c.1, da0_eq]
    --> c : ¬(h < NEE_A ∧ mio_A 0 = 1)  ⊢ da0_A g h / (2 * π) = (DF (gamS g)) (gamS h)
    · exact da0_eq g h
  unfold db_A; split_ifs with l
  --> l : g ≤ h  ⊢ da_A g h / (2 * π) = (DF (gamS g)) (gamS h)
  · exact this _ _ l
  --> l : ¬g ≤ h  ⊢ da_A h g / (2 * π) = (DF (gamS g)) (gamS h)
  · rw [DF_comm]; /-> ⊢ da_A h g / (2 * π) = (DF (gamS h)) (gamS g) -/ exact this _ _ (by omega)
lemma ob_eq (a b) : ob_A a b = ip (betS a) (chS b) := by
  rw [ob_A, betS, LC_l]; refine sum_cg fun k _ => ?_
  --> k : ℕ;  x✝ : k < bln_A a
  --> ⊢ bh_A a k * oa_A (bof_A a + k) b = bh_A a k * (ip (gamS (bof_A a + k))) (chS b)
  rw [oa_A, gamS, bil_sum]; congr 1
  --> ⊢ ∑ k_1 ∈ range (gl_A (bof_A a + k)), gov (gq_A (bof_A a + k) k_1 0) (gq_A (bof_A a + k) k_1 1) (gq_A (bof_A a + k) k_1 2) (gq_A (bof_A a + k) k_1 3) (gq_A (bof_A a + k) k_1 4) (ch_A b 0) (ch_A b 1) (ch_A b 2) (ch_A b 3) (ch_A b 4) = ∑ i ∈ range (gl_A (bof_A a + k)), (ip (gS (gq_A (bof_A a + k) i))) (chS b)
  exact sum_cg fun j _ => (ip_gS (gq_1 _ _) (ch_1 _)).symm
lemma de_eq (a b) : de_A a b = DP NC_A (fun j => LC NC_A (xc_A j) chS) (betS a) (betS b) := by
  have h1 : ∀ a j, oc_A a j = ip (betS a) (LC NC_A (xc_A j) chS) := fun a j => by simp only [oc_A, LC_r, ob_eq]
  have h2 : ∀ g, dc_A g b = DF (gamS g) (betS b) := fun g => by
    --> g : ℕ  ⊢ dc_A g b = (DF (gamS g)) (betS b)
    simp only [dc_A, betS, LC_r, Finset.sum_div, mul_div_assoc, db_eq]
  simp only [de_A, DP_apply, h1, h2]
  --> ⊢ ∑ x ∈ range (bln_A a), bh_A a x * (DF (gamS (bof_A a + x))) (betS b) - ∑ x ∈ range NC_A, (ip (betS a)) (LC NC_A (xc_A x) chS) * (ip (betS b)) (LC NC_A (xc_A x) chS) = (DF (betS a)) (betS b) - ∑ x ∈ range NC_A, (ip (betS a)) (LC NC_A (xc_A x) chS) * (ip (betS b)) (LC NC_A (xc_A x) chS)
  congr 1
  --> ⊢ ∑ x ∈ range (bln_A a), bh_A a x * (DF (gamS (bof_A a + x))) (betS b) = (DF (betS a)) (betS b)
  exact (LC_l DF _ _ _ _).symm
lemma tc_eq (a b) : tc_A a b = TT (chS a) (chS b) := (TT_gS (ch_1 a) (ch_1 b)).symm
lemma gamS_hi (i) : gamS (NC_A + i) = gS (if i < NF_A * NP_A then Gpr (fp_A (i / NP_A)) (pr_A (i % NP_A))
    else if i - NF_A * NP_A < NZ_A then ez_A (i - NF_A * NP_A) else pr_A (i - NF_A * NP_A - NZ_A)) := by
  simp [gamS, gl_A, gq_eq]
lemma betS_0 (a) (h : a < NC_A) : betS a = mulS (GS NW_A wm_A) (chS a) := by
  rw [mulS_GS _ wm_1]
  --> ⊢ betS a = ∑ i ∈ range NW_A, (mulS (gF (wm_A i))) (chS a)
  simp [betS, LC, bln_A, bh_A, bof_A, h, gamS, gl_A, gq_eq, chS, mulS_gS (wm_1 _) (ch_1 _)]
lemma betS_2 (z) (h : z < NZ_A) : betS (NC_A + (NM_A + z)) = ezS z := by
  simp [betS, LC, bln_A, bh_A, bof_A, NX_A, NV_A, h, add_assoc, gamS_hi, ezS]
lemma betS_3 (p) : betS (NC_A + NV_A + p) = phS p := by
  have e : NC_A + (NM_A + (NZ_A + p)) - (NC_A + (NM_A + NZ_A)) = p := by omega
  simp [betS, LC, bln_A, bh_A, bof_A, NX_A, NV_A, add_assoc, gamS_hi, phS, prS, e]
lemma xiS_ap (q) (h : q < NM_A) (x) : xiS q x = -(1 / 2) * ∑ k ∈ range NF_A, ∑ p ∈ range NM_A, gk_A k p q * (fF k x * phS p x) := by
  have : xiS q = LC (NF_A * NP_A) (hx_A q) fun i => gamS (NC_A + i) := by simp [xiS, betS, LC, bln_A, bh_A, bof_A, h]
  simp only [this, phS, LC_ap, fF]
  --> ⊢ ∑ i ∈ range (NF_A * NP_A), hx_A q i * (gamS (NC_A + i)) x = -(1 / 2) * ∑ x_1 ∈ range NF_A, ∑ x_2 ∈ range NM_A, gk_A x_1 x_2 q * ((∑ j ∈ range NF_A, nu_A j x_1 * gF (fp_A j) x) * ∑ i ∈ range NP_A, co_A x_2 i * (prS i) x)
  rw [← xi_sum NF_A NP_A NM_A nu_A (fun k p => gk_A k p q) co_A, ← sum_dm]
  --> ⊢ … = ∑ i ∈ range (NF_A * NP_A), -((∑ k ∈ range NF_A, nu_A (i / NP_A) k * ∑ p ∈ range NM_A, gk_A k p q * co_A p (i % NP_A)) / 2) * (gF (fp_A (i / NP_A)) x * (prS (i % NP_A)) x)
  refine sum_cg fun i hi => ?_
  --> i : ℕ;  hi : i < NF_A * NP_A  ⊢ hx_A q i * (gamS (NC_A + i)) x = …
  rw [gamS_hi, if_pos hi, ← mulS_gS (fp_1 _).le (pr_1 _), mulS_apply (gF_tg (fp_1 _).le)]
  --> ⊢ hx_A q i * (gF (fp_A (i / NP_A)) x * (gS (pr_A (i % NP_A))) x) = …
  simp only [hx_A, hx1_A, prS]
lemma one_ok (F : Facts5) (ψ : SS) (s : ℕ → ℝ) :
    QF NM_A ky_A (fun p => ip (phS p) ψ) + 2 * ∑ q ∈ range NM_A, ip (phS q) ψ * ip (xiS q) ψ
      + 2 * ∑ z ∈ range NZ_A, s z * ip (ezS z - LC NM_A (pz_A z) phS) ψ - QF NZ_A bb_A s ≤ TT ψ ψ + PW potU ψ := by
  have o0 := ol_ok F 0 (by norm_num)
  --> o0 : ∀ (x : Space), 0 ≤ GS (oln_A 0) (if 0 = 0 then ol0_A else ol1_A) x
  have o1 := ol_ok F 1 (by norm_num)
  --> o1 : ∀ (x : Space), 0 ≤ GS (oln_A 1) (if 1 = 0 then ol0_A else ol1_A) x
  have r := potU_rad F
  --> r : ∀ (x : Space), 0 ≤ potU x + ∑ A ∈ range 5, eps_A * (1 / ‖x - RN tt_A A‖ ^ 2) + GS NW_A wm_A x + GS NT_A tp_A x
  obtain ⟨⟨p1, p2, p3, p4, -⟩, -, -, -, -, f5, f6, f7, -⟩ := F
  --> p1 : 0 < eps_A;  p2 : 0 < lam_A;  p3 : 0 < dlt_A;  p4 : theta_A + lam_A + dlt_A < 1 - 40 * eps_A
  --> f5 : psd NC_A fun i j => ↑(if i = j then 1 else 0) - ∑ a ∈ range NC_A, xc_A i a * tc1_A j a
  --> f6 : psd NG_A fun i j => (if i = j then ggt_A i 0 else 0) - go3_A i j / lam_A
  --> f7 : psd NX_A fun i j => qg_A i j + qg_A j i
  have := one_body (U := potU) (Wm := GS NW_A wm_A) (Wt := GS NT_A tp_A) (θ := theta_A) (N := NC_A) (nV := NV_A) (M := NM_A) (nC := NG_A) (G := gg_A) (K := kk_A)
    (Xc := xc_A) (χ := chS) (β := betS) (RN tt_A) p1.le p2 p3 p4.le potU_adm (GS_tg _ wm_1) (GS_tg _ fun i => (tp_1 i).le)
    (fun x => Finset.sum_nonneg fun i _ => (mul_pos (tp_0 i) (gau_pos _ _ _)).le) gg_0 gg_1 r ?_ ?_ ?_ ?_ betS_0 ?_
    (by rw [NV_A]; omega) ψ (fun i => if i < NM_A then ip (phS i) ψ else s (i - NM_A)) (fun p hp => by rw [betS_3, if_pos hp])
  --> this : (QF NV_A kk_A fun i => if i < NM_A then (ip (phS i)) ψ else s (i - NM_A)) + 2 * ∑ a ∈ range NV_A, (if a < NM_A then (ip (phS a)) ψ else s (a - NM_A)) * (ip (betS (NC_A + a))) ψ ≤ (TT ψ) ψ + PW potU ψ
  · refine le_trans (le_of_eq ?_) this
    --> ⊢ … = (QF NV_A kk_A fun i => if i < NM_A then (ip (phS i)) ψ else s (i - NM_A)) + 2 * ∑ a ∈ range NV_A, (if a < NM_A then (ip (phS a)) ψ else s (a - NM_A)) * (ip (betS (NC_A + a))) ψ
    have e := QF_two NM_A NZ_A ky_A pz_A bb_A (fun p => ip (phS p) ψ) s
    --> e : (QF (NM_A + NZ_A) (fun i j => if i < NM_A then if j < NM_A then ky_A i j else 0 else if j < NM_A then -(2 * pz_A (i - NM_A) j) else -bb_A (i - NM_A) (j - NM_A)) fun i => if i < NM_A then (ip (phS i)) ψ else s (i - NM_A)) = (QF NM_A ky_A fun p => (ip (phS p)) ψ) - 2 * ∑ z ∈ range NZ_A, s z * ∑ p ∈ range NM_A, pz_A z p * (ip (phS p)) ψ - QF NZ_A bb_A s
    rw [NV_A]; unfold kk_A; rw [e, Finset.sum_range_add]
    --> ⊢ … = (QF NM_A ky_A fun p => (ip (phS p)) ψ) - 2 * ∑ z ∈ range NZ_A, s z * ∑ p ∈ range NM_A, pz_A z p * (ip (phS p)) ψ - QF NZ_A bb_A s + 2 * (∑ x ∈ range NM_A, (if x < NM_A then (ip (phS x)) ψ else s (x - NM_A)) * (ip (betS (NC_A + x))) ψ + ∑ x ∈ range NZ_A, (if NM_A + x < NM_A then (ip (phS (NM_A + x))) ψ else s (NM_A + x - NM_A)) * (ip (betS (NC_A + (NM_A + x)))) ψ)
    have a : ∑ q ∈ range NM_A, (if q < NM_A then ip (phS q) ψ else s (q - NM_A)) * ip (betS (NC_A + q)) ψ = ∑ q ∈ range NM_A, ip (phS q) ψ * ip (xiS q) ψ :=
      sum_cg fun q hq => by rw [if_pos hq, xiS]
    have b : ∑ z ∈ range NZ_A, s z * ip (ezS z - LC NM_A (pz_A z) phS) ψ = ∑ z ∈ range NZ_A, (if NM_A + z < NM_A then ip (phS (NM_A + z)) ψ else s (NM_A + z - NM_A)) * ip (betS (NC_A + (NM_A + z))) ψ
        - ∑ z ∈ range NZ_A, s z * ∑ p ∈ range NM_A, pz_A z p * ip (phS p) ψ := by
      rw [← Finset.sum_sub_distrib]; refine sum_cg fun z hz => ?_
      --> z : ℕ;  hz : z < NZ_A
      --> ⊢ s z * (ip (ezS z - LC NM_A (pz_A z) phS)) ψ = (if NM_A + z < NM_A then (ip (phS (NM_A + z))) ψ else s (NM_A + z - NM_A)) * (ip (betS (NC_A + (NM_A + z)))) ψ - s z * ∑ p ∈ range NM_A, pz_A z p * (ip (phS p)) ψ
      simp [betS_2 z hz, LC_l, mul_sub]
    rw [a, b]; /-> ⊢ … + 2 * (∑ z ∈ range NZ_A, (if NM_A + z < NM_A then (ip (phS (NM_A + z))) ψ else s (NM_A + z - NM_A)) * (ip (betS (NC_A + (NM_A + z)))) ψ - …) - QF NZ_A bb_A s = (QF NM_A ky_A fun p => (ip (phS p)) ψ) - 2 * ∑ z ∈ range NZ_A, s z * ∑ p ∈ range NM_A, pz_A z p * (ip (phS p)) ψ - QF NZ_A bb_A s + 2 * (∑ q ∈ range NM_A, (ip (phS q)) ψ * (ip (xiS q)) ψ + …) -/ ring
  --> ⊢ ∀ (x : Space), GS NW_A wm_A x + 2 * GS NT_A tp_A x ≤ GS NG_A gg_A x
  · intro x
    --> x : Space
    have := o0 x
    --> this : 0 ≤ GS (oln_A 0) (if 0 = 0 then ol0_A else ol1_A) x
    rw [oln_A, if_pos rfl, if_pos rfl, ol0_eq, GS_App, GS_Scl] at this
    --> this : 0 ≤ GS NH_A cv_A x + -1 * GS NW_A wm_A x
    rw [NG_A, gg_eq, GS_App, GS_Scl]; /-> ⊢ GS NW_A wm_A x + 2 * GS NT_A tp_A x ≤ GS NH_A cv_A x + 2 * GS NT_A tp_A x -/ linarith
  --> ⊢ ∀ (x : Space), ∑ j ∈ range NG_A, (gg_A j 1)⁻¹ * gF (gg_A j) x ≤ theta_A
  · intro x
    --> x : Space
    have := o1 x
    --> this : 0 ≤ GS (oln_A 1) (if 1 = 0 then ol0_A else ol1_A) x
    rw [oln_A, if_neg one_ne_zero, if_neg one_ne_zero, ol1_eq, GS_App] at this
    --> this : 0 ≤ GS NG_A (fun i => Scl (-(1 / gg_A i 1)) (gg_A i)) x + GS 1 (fun x => vec5 theta_A 0 0 0 0) x
    simp only [GS, gF_Scl] at this
    --> this : 0 ≤ ∑ x_1 ∈ range NG_A, -(1 / gg_A x_1 1) * gF (gg_A x_1) x + ∑ x_1 ∈ range 1, gF (vec5 theta_A 0 0 0 0) x
    have e : gF (vec5 theta_A 0 0 0 0) x = theta_A := by simp [gF, gau]
    simpa [e] using this
  --> ⊢ psd NC_A fun i j => (if i = j then 1 else 0) - (TT (LC NC_A (xc_A i) chS)) (LC NC_A (xc_A j) chS)
  · convert f5 using 4 with i j
    --> i j : ℕ  ⊢ (if i = j then 1 else 0) = ↑(if i = j then 1 else 0)
    · simp
    --> i j : ℕ
    --> ⊢ (TT (LC NC_A (xc_A i) chS)) (LC NC_A (xc_A j) chS) = ∑ a ∈ range NC_A, xc_A i a * tc1_A j a
    rw [LC_l]; /-> ⊢ ∑ i_1 ∈ range NC_A, xc_A i i_1 * (TT (chS i_1)) (LC NC_A (xc_A j) chS) = … -/ simp only [LC_r, tc1_A, tc_eq]
  --> ⊢ psd NG_A fun i j => (if i = j then Tch (gg_A i) 0 else 0) - ((DP NC_A fun j => LC NC_A (xc_A j) chS) (gS (gg_A i))) (gS (gg_A j)) / lam_A
  · convert f6 using 5 with i j
    --> i j : ℕ;  a✝ : i = j  ⊢ Tch (gg_A i) 0 = ggt_A i 0
    · rfl
    --> i j : ℕ  ⊢ ((DP NC_A fun j => LC NC_A (xc_A j) chS) (gS (gg_A i))) (gS (gg_A j)) = go3_A i j
    · have h : ∀ i k, go2_A i k = ip (gS (gg_A i)) (LC NC_A (xc_A k) chS) := fun i k => by
        --> k : ℕ  ⊢ go2_A i k = (ip (gS (gg_A i))) (LC NC_A (xc_A k) chS)
        rw [LC_r, go2_A]; refine sum_cg fun b _ => ?_
        --> b : ℕ;  x✝ : b < NC_A  ⊢ xc_A k b * go1_A i b = xc_A k b * (ip (gS (gg_A i))) (chS b)
        rw [chS, ip_gS (gg_1 _) (ch_1 _)]; /-> ⊢ xc_A k b * go1_A i b = xc_A k b * Gov (gg_A i) (ch_A b) -/ rfl
      rw [DP_apply, DF_gS (gg_1 _) (gg_1 _), go3_A]; simp only [h]; /-> ⊢ Cou (Tch (gg_A i)) (Tch (gg_A j)) / (2 * π) - ∑ j_1 ∈ range NC_A, (ip (gS (gg_A i))) (LC NC_A (xc_A j_1) chS) * (ip (gS (gg_A j))) (LC NC_A (xc_A j_1) chS) = cou (ggt_A i 0) (ggt_A i 1) (ggt_A i 2) (ggt_A i 3) (ggt_A i 4) (ggt_A j 0) (ggt_A j 1) (ggt_A j 2) (ggt_A j 3) (ggt_A j 4) / (2 * π) - ∑ j_1 ∈ range NC_A, (ip (gS (gg_A i))) (LC NC_A (xc_A j_1) chS) * (ip (gS (gg_A j))) (LC NC_A (xc_A j_1) chS) -/ rfl
  --> ⊢ ∀ (x : ℕ → ℝ), ∃ z, (∀ i < NC_A + NV_A, z i = x i) ∧ 0 ≤ QF (NC_A + NV_A + NM_A) (Qe NC_A NV_A (fun a b => (1 - 40 * eps_A) * (TT (chS a)) (chS b) + (ip (betS a)) (chS b) - 2 * (ip ((mulS (GS NT_A tp_A)) (chS a))) (chS b)) (fun a b => (ip (betS a)) (chS b)) kk_A (fun a b => ((DP NC_A fun j => LC NC_A (xc_A j) chS) (betS a)) (betS b)) dlt_A) z
  · intro x
    --> x : ℕ → ℝ
    obtain ⟨z, h1, h2⟩ := QF_ext (n := NX_A) (M := NM_A) (Q := qe_A) (Dm := dm_A) (Q1 := qf_A) (fun a j => by simp only [qf_A, mul_comm])
      (fun x => by
        --> ⊢ 0 ≤ QF NX_A (fun i j => qf_A i j + ∑ p ∈ range NM_A, qf_A (NX_A + p) j * dm_A p i) x
        convert psd_symm f7 x using 2
        --> ⊢ (fun i j => qf_A i j + ∑ p ∈ range NM_A, qf_A (NX_A + p) j * dm_A p i) = qg_A
        funext i j; simp only [qg_A, mul_comm]) x
    --> z : ℕ → ℝ;  h1 : ∀ i < NX_A, z i = x i;  h2 : 0 ≤ QF (NX_A + NM_A) qe_A z
    rw [NX_A] at h1 h2
    --> h1 : ∀ i < NC_A + NV_A, z i = x i;  h2 : 0 ≤ QF (NC_A + NV_A + NM_A) qe_A z
    refine ⟨z, h1, h2.trans_eq (QF_cg (fun a _ b _ => ?_) fun _ _ => rfl)⟩
    --> a : ℕ;  x✝¹ : a < NC_A + NV_A + NM_A;  b : ℕ;  x✝ : b < NC_A + NV_A + NM_A
    --> ⊢ qe_A a b = Qe NC_A NV_A … (fun a b => (ip (betS a)) (chS b)) kk_A … dlt_A a b
    have e : qa_A a b = (1 - 40 * eps_A) * TT (chS a) (chS b) + ip (betS a) (chS b) - 2 * ip (mulS (GS NT_A tp_A) (chS a)) (chS b) := by
      rw [qa_A, tc_eq, ob_eq, mulS_GS _ fun i => (tp_1 i).le, bil_sum]
      --> ⊢ … - 2 * ∑ k ∈ range NT_A, gov (tq_A a k 0) (tq_A a k 1) (tq_A a k 2) (tq_A a k 3) (tq_A a k 4) (ch_A b 0) (ch_A b 1) (ch_A b 2) (ch_A b 3) (ch_A b 4) = (1 - 40 * eps_A) * (TT (chS a)) (chS b) + (ip (betS a)) (chS b) - 2 * ∑ i ∈ range NT_A, (ip ((mulS (gF (tp_A i))) (chS a))) (chS b)
      congr 2; refine sum_cg fun k _ => ?_
      --> k : ℕ;  x✝ : k < NT_A  ⊢ … = (ip ((mulS (gF (tp_A k))) (chS a))) (chS b)
      rw [chS, chS, mulS_gS (tp_1 _).le (ch_1 _), ip_gS _ (ch_1 _)]
      --> ⊢ … = Gov (Gpr (tp_A k) (ch_A a)) (ch_A b)
      · rfl
      --> ⊢ 0 < Gpr (tp_A k) (ch_A a) 1
      · rw [Gpr_1]; /-> ⊢ 0 < tp_A k 1 + ch_A a 1 -/ exact add_pos (tp_1 _) (ch_1 _)
    simp only [qe_A, Qe, e, ob_eq, de_eq, show (1.0 : ℝ) = 1 by norm_num]
end

noncomputable section
open MeasureTheory Real Filter Topology
open Numerics
open Finset (range)
open scoped TensorProduct

lemma rx_nn (m) : 0 ≤ rx_A m := abs_nonneg _
def RF (u : ℝ) : ℝ := ∑ m ∈ range NRK_A, rc_A m * rexp (-(rx_A m * u))
lemma wpf_mono {u v : ℝ} (h : u ≤ v) : wpf_A v ≤ wpf_A u := by
  unfold wpf_A
  --> ⊢ ∑ m ∈ range NK_A, kc_A m * rexp (-(ka_A m * v)) ≤ ∑ m ∈ range NK_A, kc_A m * rexp (-(ka_A m * u))
  refine Finset.sum_le_sum fun m _ => ?_
  --> m : ℕ;  x✝ : m ∈ range NK_A  ⊢ kc_A m * rexp (-(ka_A m * v)) ≤ kc_A m * rexp (-(ka_A m * u))
  have := kc_pos m; have := ka_pos m
  --> this✝ : 0 < kc_A m;  this : 0 < ka_A m
  gcongr
lemma rl1_le (f : ℝ) {l k : ℝ} (h0 : 0 ≤ l) (h : l ≤ k) : rl1_A f k - l * f ≤ f * rexp (-l) := by
  have a : 1 - l ≤ rexp (-l) := by linarith [add_one_le_exp (-l)]
  have b : rexp (-l) ≤ 1 - l + l * l := by
    rw [exp_neg, inv_le_iff_one_le_mul₀ (exp_pos _)]
    --> ⊢ 1 ≤ (1 - l + l * l) * rexp l
    have c : 0 ≤ 1 - l + l * l := by nlinarith [sq_nonneg (l - 1)]
    nlinarith [mul_le_mul_of_nonneg_left (add_one_le_exp l) c, mul_nonneg h0 (mul_nonneg h0 h0)]
  have c : l * l ≤ k * k := by nlinarith
  unfold rl1_A
  --> ⊢ f - |f| * (k * k) - l * f ≤ f * rexp (-l)
  nlinarith [mul_nonneg (by linarith [neg_abs_le f] : 0 ≤ f + |f|) (sub_nonneg.2 a), mul_nonneg (abs_nonneg f) (by linarith : 0 ≤ 1 - l + k * k - rexp (-l))]
lemma rlo_le {u v h : ℝ} (a : u ≤ v) (b : v - u ≤ h) : rlo_A u h ≤ RF v := by
  have c : ∑ m ∈ range NRK_A, (rl1_A (rc_A m * rexp (-(rx_A m * u))) (rx_A m * h) - rx_A m * (rc_A m * rexp (-(rx_A m * u))) * (v - u)) ≤ RF v := by
    refine Finset.sum_le_sum fun m _ => ?_
    --> m : ℕ;  x✝ : m ∈ range NRK_A  ⊢ … - … ≤ rc_A m * rexp (-(rx_A m * v))
    have := rl1_le (rc_A m * rexp (-(rx_A m * u))) (mul_nonneg (rx_nn m) (sub_nonneg.2 a)) (mul_le_mul_of_nonneg_left b (rx_nn m))
    --> this : rl1_A (rc_A m * rexp (-(rx_A m * u))) (rx_A m * h) - rx_A m * (v - u) * (rc_A m * rexp (-(rx_A m * u))) ≤ rc_A m * rexp (-(rx_A m * u)) * rexp (-(rx_A m * (v - u)))
    rw [mul_assoc (rc_A m), ← exp_add, show -(rx_A m * u) + -(rx_A m * (v - u)) = -(rx_A m * v) by ring] at this
    --> this : … ≤ rc_A m * rexp (-(rx_A m * v))
    linarith
  rw [Finset.sum_sub_distrib, ← Finset.sum_mul] at c
  --> c : ∑ x ∈ range NRK_A, rl1_A (rc_A x * rexp (-(rx_A x * u))) (rx_A x * h) - (∑ i ∈ range NRK_A, rx_A i * (rc_A i * rexp (-(rx_A i * u)))) * (v - u) ≤ RF v
  refine le_trans (sub_le_sub_left ?_ _) c
  --> ⊢ (∑ i ∈ range NRK_A, rx_A i * (rc_A i * rexp (-(rx_A i * u)))) * (v - u) ≤ max 0 (∑ m ∈ range NRK_A, rx_A m * (rc_A m * rexp (-(rx_A m * u)))) * h
  exact mul_le_mul (le_max_right _ _) b (sub_nonneg.2 a) (le_max_left _ _)
lemma okr_ok {a b A : ℝ} (h : 0 ≤ okr_A a b) (k : a ≤ A) : 1 / 10000 ≤ A ∧ 1 / A ≤ b := by
  obtain ⟨h1, h2⟩ := le_min_iff.1 h
  --> h1 : 0 ≤ a - 1e-4;  h2 : 0 ≤ a * b - 1
  have p : 0 < a := by linarith
  refine ⟨by linarith, (one_div_le_one_div_of_le p k).trans ?_⟩
  --> ⊢ 1 / a ≤ b
  rw [div_le_iff₀ p]; /-> ⊢ 1 ≤ b * a -/ linarith
lemma rgr_nn (k) : 0 ≤ rgr_A k := by
  unfold rgr_A
  --> ⊢ 0 ≤ 5e-2 * (rexp (HGR_A * ↑k) - 1)
  refine mul_nonneg (by norm_num) (sub_nonneg.2 (one_le_exp (mul_nonneg ?_ (Nat.cast_nonneg _))))
  --> ⊢ 0 ≤ HGR_A
  unfold HGR_A; /-> ⊢ 0 ≤ 15e-6 -/ norm_num
lemma rad_ok (F : Facts6) {r : ℝ} (h : 0 ≤ r) : 1 / 10000 ≤ RF (r ^ 2) ∧ (0 < r → 1 / RF (r ^ 2) ≤ 1 / r - wpf_A (r ^ 2) + CC_A) := by
  have c (n : ℕ) : rgr_A n ≤ r ∨ ∃ k < n, rgr_A k ≤ r ∧ r ≤ rgr_A (k + 1) := by
    induction n with
    --> ⊢ rgr_A 0 ≤ r ∨ ∃ k < 0, rgr_A k ≤ r ∧ r ≤ rgr_A (k + 1)
    | zero => left; /-> ⊢ rgr_A 0 ≤ r -/ simpa [rgr_A] using h
    | succ n ih =>
      --> ih : rgr_A n ≤ r ∨ ∃ k < n, rgr_A k ≤ r ∧ r ≤ rgr_A (k + 1)
      --> ⊢ rgr_A (n + 1) ≤ r ∨ ∃ k < n + 1, rgr_A k ≤ r ∧ r ≤ rgr_A (k + 1)
      rcases ih with a | ⟨k, a, b⟩
      --> a : rgr_A n ≤ r
      · exact (le_total (rgr_A (n + 1)) r).imp id fun b => ⟨n, n.lt_succ_self, a, b⟩
      --> k : ℕ;  a : k < n;  b : rgr_A k ≤ r ∧ r ≤ rgr_A (k + 1)
      · exact Or.inr ⟨k, Nat.lt_succ_of_lt a, b⟩
  have s {k} (a : rgr_A k ≤ r) : rgr_A k * rgr_A k ≤ r ^ 2 := by nlinarith [rgr_nn k]
  rcases c NGR_A with a | ⟨k, hk, a, b⟩
  --> a : rgr_A NGR_A ≤ r
  · have := okr_ok (A := RF (r ^ 2)) F.2.1 (Finset.sum_le_sum fun m _ => by
      --> m : ℕ;  x✝ : m ∈ range NRK_A
      --> ⊢ (if rx_A m ≤ 0 then rc_A m else -|rc_A m| * rexp (-(rx_A m * (rgr_A NGR_A * rgr_A NGR_A)))) ≤ rc_A m * rexp (-(rx_A m * r ^ 2))
      split_ifs with z
      --> z : rx_A m ≤ 0  ⊢ rc_A m ≤ rc_A m * rexp (-(rx_A m * r ^ 2))
      · simp [le_antisymm z (rx_nn m)]
      --> z : ¬rx_A m ≤ 0
      --> ⊢ -|rc_A m| * rexp (-(rx_A m * (rgr_A NGR_A * rgr_A NGR_A))) ≤ rc_A m * rexp (-(rx_A m * r ^ 2))
      · have : rexp (-(rx_A m * r ^ 2)) ≤ rexp (-(rx_A m * (rgr_A NGR_A * rgr_A NGR_A))) := exp_le_exp.2 (neg_le_neg (mul_le_mul_of_nonneg_left (s a) (rx_nn m)))
        nlinarith [mul_le_mul_of_nonneg_left this (abs_nonneg (rc_A m)), mul_le_mul_of_nonneg_right (neg_abs_le (rc_A m)) (exp_pos (-(rx_A m * r ^ 2))).le])
    --> this : 1 / 10000 ≤ RF (r ^ 2) ∧ 1 / RF (r ^ 2) ≤ CC_A - wpf_A (rgr_A NGR_A * rgr_A NGR_A)
    exact ⟨this.1, fun p => by linarith [this.2, wpf_mono (s a), one_div_pos.2 p]⟩
  --> k : ℕ;  hk : k < NGR_A;  a : rgr_A k ≤ r;  b : r ≤ rgr_A (k + 1)
  · have := okr_ok (A := RF (r ^ 2)) (F.1 k hk) (rlo_le (s a) (by nlinarith))
    --> this : 1 / 10000 ≤ RF (r ^ 2) ∧ 1 / RF (r ^ 2) ≤ 1 / rgr_A (k + 1) - wpf_A (rgr_A k * rgr_A k) + CC_A
    exact ⟨this.1, fun p => by linarith [this.2, wpf_mono (s a), one_div_le_one_div_of_le p b]⟩

lemma bR : BM (Ker NRK_A rc_A rx_A) := Ker_bm _ _ rx_nn
lemma RR_E (f g f' g' : SS) : RR bR (f ⊗ₜ g) (f' ⊗ₜ g') = Eri kOK (Mu f f') (Mu g g') := RR_Eri bR rx_nn _ _ _ _
def pzS (z : ℕ) : SS := LC NM_A (pz_A z) phS
def tE (m : ℕ) : PS := TD NZ_A zc_A kz_A ezS m
def tP (m : ℕ) : PS := TD NZ_A zc_A kz_A pzS m
def tD (m : ℕ) : PS := tE m - tP m
lemma tE_ap (m f g) : RR bR (tE m) (f ⊗ₜ g) = ∑ z ∈ range NZ_A, if zc_A z = m then kz_A z * Eri kOK (Mu (ezS z) f) (Mu (ezS z) g) else 0 := by
  simp only [tE, TD, LC_l, RR_E, ite_mul, zero_mul]
lemma te0_eq {u v} (h : ¬u < v) (m) : te0_A u v m = RR bR (tE m) (prS u ⊗ₜ prS v) := by
  rw [tE_ap, te0_A, if_neg h]
  --> ⊢ (∑ z ∈ range NZ_A, if zc_A z = m then kz_A z * kri_A (zpq_A z u 0) (zpq_A z u 1) (zpq_A z u 2) (zpq_A z u 3) (zpq_A z u 4) (zpq_A z v 0) (zpq_A z v 1) (zpq_A z v 2) (zpq_A z v 3) (zpq_A z v 4) else 0) = ∑ z ∈ range NZ_A, if zc_A z = m then kz_A z * ((Eri kOK) ((Mu (ezS z)) (prS u))) ((Mu (ezS z)) (prS v)) else 0
  refine sum_cg fun z _ => ?_
  --> z : ℕ;  x✝ : z < NZ_A  ⊢ (if zc_A z = m then … else 0) = …
  simp only [ezS, prS, Mu_gS (ez_1 _) (pr_1 _)]
  --> ⊢ … = if zc_A z = m then kz_A z * ((Eri kOK) (gS (Gpr (ez_A z) (pr_A u)))) (gS (Gpr (ez_A z) (pr_A v))) else 0
  rw [Eri_gS _ (Gpr_pos' (ez_1 _) (pr_1 _)) (Gpr_pos' (ez_1 _) (pr_1 _))]; /-> ⊢ … = if zc_A z = m then kz_A z * (Tch (Gpr (ez_A z) (pr_A u)) 0 * Tch (Gpr (ez_A z) (pr_A v)) 0 * krn_A (Tch (Gpr (ez_A z) (pr_A u)) 1 + Tch (Gpr (ez_A z) (pr_A v)) 1) (dd (Tch (Gpr (ez_A z) (pr_A u)) 2) (Tch (Gpr (ez_A z) (pr_A u)) 3) (Tch (Gpr (ez_A z) (pr_A u)) 4) (Tch (Gpr (ez_A z) (pr_A v)) 2) (Tch (Gpr (ez_A z) (pr_A v)) 3) (Tch (Gpr (ez_A z) (pr_A v)) 4))) else 0 -/ rfl
lemma te1_eq (u q m) : te1_A u q m = RR bR (tE m) (prS u ⊗ₜ phS q) := by
  simp only [te1_A, phS, LC, TensorProduct.tmul_sum, TensorProduct.tmul_smul, map_sum, map_smul, smul_eq_mul]
  --> ⊢ (∑ v ∈ range NP_A, co_A q v * if u < v then te0_A v u m else te0_A u v m) = ∑ x ∈ range NP_A, co_A q x * ((RR bR) (tE m)) (prS u ⊗ₜ[ℝ] prS x)
  refine sum_cg fun v _ => ?_
  --> v : ℕ;  x✝ : v < NP_A
  --> ⊢ (co_A q v * if u < v then te0_A v u m else te0_A u v m) = co_A q v * ((RR bR) (tE m)) (prS u ⊗ₜ[ℝ] prS v)
  split_ifs with h
  --> h : u < v  ⊢ co_A q v * te0_A v u m = co_A q v * ((RR bR) (tE m)) (prS u ⊗ₜ[ℝ] prS v)
  · rw [te0_eq (not_lt.2 h.le), tE_ap, tE_ap]; /-> ⊢ (co_A q v * ∑ z ∈ range NZ_A, if zc_A z = m then kz_A z * ((Eri kOK) ((Mu (ezS z)) (prS v))) ((Mu (ezS z)) (prS u)) else 0) = co_A q v * ∑ z ∈ range NZ_A, if zc_A z = m then kz_A z * ((Eri kOK) ((Mu (ezS z)) (prS u))) ((Mu (ezS z)) (prS v)) else 0 -/ simp only [Eri_comm kOK (Mu _ (prS v))]
  --> h : ¬u < v  ⊢ co_A q v * te0_A u v m = co_A q v * ((RR bR) (tE m)) (prS u ⊗ₜ[ℝ] prS v)
  · rw [te0_eq h]
lemma te2_eq (p q m) : te2_A p q m = RR bR (tE m) (phS p ⊗ₜ phS q) := by
  rw [show phS p = LC NP_A (co_A p) prS from rfl]
  --> ⊢ te2_A p q m = ((RR bR) (tE m)) (LC NP_A (co_A p) prS ⊗ₜ[ℝ] phS q)
  simp only [te2_A, te1_eq, LC, TensorProduct.sum_tmul, ← TensorProduct.smul_tmul', map_sum, map_smul, smul_eq_mul]
lemma tP_ap (m) (L : PS →ₗ[ℝ] ℝ) : L (tP m) = ∑ p ∈ range NM_A, ∑ q ∈ range NM_A, tam_A m p q * L (phS p ⊗ₜ phS q) := by
  have hz (z : ℕ) : L (pzS z ⊗ₜ pzS z) = ∑ p ∈ range NM_A, pz_A z p * ∑ q ∈ range NM_A, pz_A z q * L (phS p ⊗ₜ phS q) := by
    have := LC_l ((TensorProduct.mk ℝ SS SS).compr₂ L) NM_A (pz_A z) phS (LC NM_A (pz_A z) phS)
    --> this : (((TensorProduct.mk ℝ SS SS).compr₂ L) (LC NM_A (pz_A z) phS)) (LC NM_A (pz_A z) phS) = ∑ i ∈ range NM_A, pz_A z i * (((TensorProduct.mk ℝ SS SS).compr₂ L) (phS i)) (LC NM_A (pz_A z) phS)
    simp only [LC_r ((TensorProduct.mk ℝ SS SS).compr₂ L (phS _))] at this
    --> this : … = ∑ x ∈ range NM_A, pz_A z x * ∑ i ∈ range NM_A, pz_A z i * (… (phS x)) (phS i)
    exact this
  simp only [tP, TD, LC_r, hz, tam_A, Finset.sum_mul, Finset.mul_sum]
  --> ⊢ ∑ x ∈ range NZ_A, ∑ x_1 ∈ range NM_A, ∑ i ∈ range NM_A, (if zc_A x = m then kz_A x else 0) * (pz_A x x_1 * (pz_A x i * L (phS x_1 ⊗ₜ[ℝ] phS i))) = ∑ x ∈ range NM_A, ∑ q ∈ range NM_A, ∑ i ∈ range NZ_A, (if zc_A i = m then kz_A i else 0) * (pz_A i x * pz_A i q) * L (phS x ⊗ₜ[ℝ] phS q)
  rw [Finset.sum_comm]; refine sum_cg fun p _ => ?_
  --> p : ℕ;  x✝ : p < NM_A
  --> ⊢ ∑ x ∈ range NZ_A, ∑ i ∈ range NM_A, (if zc_A x = m then kz_A x else 0) * (pz_A x p * (pz_A x i * L (phS p ⊗ₜ[ℝ] phS i))) = ∑ q ∈ range NM_A, ∑ i ∈ range NZ_A, (if zc_A i = m then kz_A i else 0) * (pz_A i p * pz_A i q) * L (phS p ⊗ₜ[ℝ] phS q)
  rw [Finset.sum_comm]; /-> ⊢ ∑ y ∈ range NM_A, ∑ x ∈ range NZ_A, (if zc_A x = m then kz_A x else 0) * (pz_A x p * (pz_A x y * L (phS p ⊗ₜ[ℝ] phS y))) = … -/ exact sum_cg fun q _ => sum_cg fun z _ => by ring
lemma trd_eq (F : Facts4) {p q} (hp : p < NM_A) (hq : q < NM_A) (m) : trd_A p q m = RR bR (tD m) (phS p ⊗ₜ phS q) := by
  rw [trd_A, tD, map_sub, LinearMap.sub_apply, te2_eq, RR_comm bR (tP m), tP_ap]
  --> ⊢ ((RR bR) (tE m)) (phS p ⊗ₜ[ℝ] phS q) - ∑ r ∈ range NM_A, ∑ s ∈ range NM_A, tam_A m r s * eri_A r p s q = ((RR bR) (tE m)) (phS p ⊗ₜ[ℝ] phS q) - ∑ p_1 ∈ range NM_A, ∑ q_1 ∈ range NM_A, tam_A m p_1 q_1 * ((RR bR) (phS p ⊗ₜ[ℝ] phS q)) (phS p_1 ⊗ₜ[ℝ] phS q_1)
  congr 1
  --> ⊢ ∑ r ∈ range NM_A, ∑ s ∈ range NM_A, tam_A m r s * eri_A r p s q = ∑ p_1 ∈ range NM_A, ∑ q_1 ∈ range NM_A, tam_A m p_1 q_1 * ((RR bR) (phS p ⊗ₜ[ℝ] phS q)) (phS p_1 ⊗ₜ[ℝ] phS q_1)
  exact sum_cg fun r hr => sum_cg fun s hs => by rw [RR_comm, RR_E, eri_eq F hr hp hs hq]
lemma tee_eq (y n) : tee_A y n = RR bR (ezS y ⊗ₜ ezS y) (tE n) := by
  simp only [tE, TD, LC_r, RR_E, ite_mul, zero_mul]
  --> ⊢ tee_A y n = ∑ x ∈ range NZ_A, if zc_A x = n then kz_A x * ((Eri kOK) ((Mu (ezS y)) (ezS x))) ((Mu (ezS y)) (ezS x)) else 0
  refine sum_cg fun z _ => ?_
  --> z : ℕ;  x✝ : z < NZ_A
  --> ⊢ (if zc_A z = n then kz_A z * kri_A (zzq_A y z 0) (zzq_A y z 1) (zzq_A y z 2) (zzq_A y z 3) (zzq_A y z 4) (zzq_A y z 0) (zzq_A y z 1) (zzq_A y z 2) (zzq_A y z 3) (zzq_A y z 4) else 0) = if zc_A z = n then kz_A z * ((Eri kOK) ((Mu (ezS y)) (ezS z))) ((Mu (ezS y)) (ezS z)) else 0
  simp only [ezS, Mu_gS (ez_1 _) (ez_1 _)]
  --> ⊢ … = if zc_A z = n then kz_A z * ((Eri kOK) (gS (Gpr (ez_A y) (ez_A z)))) (gS (Gpr (ez_A y) (ez_A z))) else 0
  rw [Eri_gS _ (Gpr_pos' (ez_1 _) (ez_1 _)) (Gpr_pos' (ez_1 _) (ez_1 _))]; /-> ⊢ … = if zc_A z = n then kz_A z * (Tch (Gpr (ez_A y) (ez_A z)) 0 * Tch (Gpr (ez_A y) (ez_A z)) 0 * krn_A (Tch (Gpr (ez_A y) (ez_A z)) 1 + Tch (Gpr (ez_A y) (ez_A z)) 1) (dd (Tch (Gpr (ez_A y) (ez_A z)) 2) (Tch (Gpr (ez_A y) (ez_A z)) 3) (Tch (Gpr (ez_A y) (ez_A z)) 4) (Tch (Gpr (ez_A y) (ez_A z)) 2) (Tch (Gpr (ez_A y) (ez_A z)) 3) (Tch (Gpr (ez_A y) (ez_A z)) 4))) else 0 -/ rfl
lemma tdd_eq (F : Facts4) (m n) : tdd_A m n = RR bR (tD m) (tD n) := by
  have : RR bR (tD m) (tD n) = RR bR (tE m) (tE n) - RR bR (tE n) (tP m) - RR bR (tD m) (tP n) := by
    simp only [tD, map_sub, LinearMap.sub_apply, RR_comm bR (tP m) (tE n)]
  rw [this, tP_ap, tP_ap, tdd_A]
  --> ⊢ ∑ y ∈ range NZ_A, (if zc_A y = m then kz_A y else 0) * tee_A y n - ∑ p ∈ range NM_A, ∑ q ∈ range NM_A, tam_A m p q * te2_A p q n - ∑ p ∈ range NM_A, ∑ q ∈ range NM_A, tam_A n p q * trd_A p q m = ((RR bR) (tE m)) (tE n) - ∑ p ∈ range NM_A, ∑ q ∈ range NM_A, tam_A m p q * ((RR bR) (tE n)) (phS p ⊗ₜ[ℝ] phS q) - ∑ p ∈ range NM_A, ∑ q ∈ range NM_A, tam_A n p q * ((RR bR) (tD m)) (phS p ⊗ₜ[ℝ] phS q)
  refine congrArg₂ _ (congrArg₂ _ ?_ ?_) (sum_cg fun p hp => sum_cg fun q hq => by rw [trd_eq F hp hq])
  --> ⊢ ∑ y ∈ range NZ_A, (if zc_A y = m then kz_A y else 0) * tee_A y n = ((RR bR) (tE m)) (tE n)
  · simp only [tee_eq]; /-> ⊢ ∑ x ∈ range NZ_A, (if zc_A x = m then kz_A x else 0) * ((RR bR) (ezS x ⊗ₜ[ℝ] ezS x)) (tE n) = ((RR bR) (tE m)) (tE n) -/ exact (LC_l _ _ _ _ _).symm
  --> ⊢ ∑ p ∈ range NM_A, ∑ q ∈ range NM_A, tam_A m p q * te2_A p q n = ∑ p ∈ range NM_A, ∑ q ∈ range NM_A, tam_A m p q * ((RR bR) (tE n)) (phS p ⊗ₜ[ℝ] phS q)
  · simp only [te2_eq]
lemma teo_eq (z p) : teo_A z p = ip (ezS z) (phS p) := by
  simp only [phS, LC_r, ezS, prS, ip_gS (ez_1 _) (pr_1 _)]; /-> ⊢ teo_A z p = ∑ x ∈ range NP_A, co_A p x * Gov (ez_A z) (pr_A x) -/ rfl
lemma tip2_eq (F : Facts4) (y z) : tip2_A y z = ip (ezS y + pzS y) (ezS z + pzS z) := by
  rw [map_add (ip _), tip2_A]
  --> ⊢ gov (ez_A y 0) (ez_A y 1) (ez_A y 2) (ez_A y 3) (ez_A y 4) (ez_A z 0) (ez_A z 1) (ez_A z 2) (ez_A z 3) (ez_A z 4) + ∑ p ∈ range NM_A, pz_A y p * teo_A z p + ∑ p ∈ range NM_A, pz_A z p * tes_A y p = (ip (ezS y + pzS y)) (ezS z) + (ip (ezS y + pzS y)) (pzS z)
  refine congrArg₂ _ ?_ ?_
  --> ⊢ … = (ip (ezS y + pzS y)) (ezS z)
  · rw [map_add, LinearMap.add_apply, ip_comm (pzS y), pzS, LC_r]
    --> ⊢ … = (ip (ezS y)) (ezS z) + ∑ i ∈ range NM_A, pz_A y i * (ip (ezS z)) (phS i)
    simp only [teo_eq]
    --> ⊢ … + ∑ x ∈ range NM_A, pz_A y x * (ip (ezS z)) (phS x) = (ip (ezS y)) (ezS z) + ∑ x ∈ range NM_A, pz_A y x * (ip (ezS z)) (phS x)
    congr 1; /-> ⊢ … = (ip (ezS y)) (ezS z) -/ exact (ip_gS (ez_1 _) (ez_1 _)).symm
  --> ⊢ ∑ p ∈ range NM_A, pz_A z p * tes_A y p = (ip (ezS y + pzS y)) (pzS z)
  · rw [show pzS z = LC NM_A (pz_A z) phS from rfl, LC_r]
    --> ⊢ ∑ p ∈ range NM_A, pz_A z p * tes_A y p = ∑ i ∈ range NM_A, pz_A z i * (ip (ezS y + pzS y)) (phS i)
    refine sum_cg fun p hp => ?_
    --> p : ℕ;  hp : p < NM_A  ⊢ pz_A z p * tes_A y p = pz_A z p * (ip (ezS y + pzS y)) (phS p)
    rw [tes_A, teo_eq, map_add, LinearMap.add_apply, pzS, LC_l]
    --> ⊢ pz_A z p * ((ip (ezS y)) (phS p) + ∑ q ∈ range NM_A, pz_A y q * ov_A q p) = pz_A z p * ((ip (ezS y)) (phS p) + ∑ i ∈ range NM_A, pz_A y i * (ip (phS i)) (phS p))
    congr 2; /-> ⊢ ∑ q ∈ range NM_A, pz_A y q * ov_A q p = ∑ i ∈ range NM_A, pz_A y i * (ip (phS i)) (phS p) -/ exact sum_cg fun q hq => by rw [ov_eq F hq hp]
def v0S (a : ℕ) : PS := V0 phS (a / NM_A) (a % NM_A)
def vS (a : ℕ) : PS := v0S a + LC NQ_A (tw_A a) tD
lemma sg2_eq : sg2_A = sgn2 := by funext p q; unfold sg2_A sgn2; /-> p q : ℕ  ⊢ (if p ≤ q then 1 else -1) = if p ≤ q then 1 else -1 -/ split_ifs <;> simp
lemma NM_pos : 0 < NM_A := by decide
lemma reff_eq (F : Facts4) {a b} (ha : a < NM_A * NM_A) (hb : b < NM_A * NM_A) :
    reff_A a b = RR bR (vS a) (vS b) + ∑ m ∈ range NQ_A, tcs_A m * tw_A a m * tw_A b m := by
  have d {a} (h : a < NM_A * NM_A) : a / NM_A < NM_A := Nat.div_lt_of_lt_mul h
  have o (a) : a % NM_A < NM_A := Nat.mod_lt _ NM_pos
  have x {a} (h : a < NM_A * NM_A) (m) : tbx_A a m = RR bR (tD m) (v0S a) + (RR bR (tD m) (LC NQ_A (tw_A a) tD) + tcs_A m * tw_A a m) / 2 := by
    simp only [tbx_A, trd_eq F (d h) (o a), trd_eq F (o a) (d h), tdd_eq F, LC_r, v0S, V0, map_add, map_smul, smul_eq_mul, sg2_eq]
  have y (a) {b} (h : b < NM_A * NM_A) : ∑ m ∈ range NQ_A, tw_A a m * tbx_A b m = RR bR (LC NQ_A (tw_A a) tD) (v0S b) + (RR bR (LC NQ_A (tw_A a) tD) (LC NQ_A (tw_A b) tD) + ∑ m ∈ range NQ_A, tcs_A m * tw_A a m * tw_A b m) / 2 := by
    simp only [x h, LC_l, ← Finset.sum_add_distrib, Finset.sum_div]
    --> ⊢ ∑ x ∈ range NQ_A, tw_A a x * (((RR bR) (tD x)) (v0S b) + (((RR bR) (tD x)) (LC NQ_A (tw_A b) tD) + tcs_A x * tw_A b x) / 2) = ∑ x ∈ range NQ_A, (tw_A a x * ((RR bR) (tD x)) (v0S b) + (tw_A a x * ((RR bR) (tD x)) (LC NQ_A (tw_A b) tD) + tcs_A x * tw_A a x * tw_A b x) / 2)
    exact sum_cg fun m _ => by ring
  have z : rv0_A (sg2_A (a / NM_A) (a % NM_A)) (sg2_A (b / NM_A) (b % NM_A)) (a / NM_A) (a % NM_A) (b / NM_A) (b % NM_A) = RR bR (v0S a) (v0S b) := by
    simp only [rv0_A, eri_eq F (d ha) (d hb) (o a) (o b), eri_eq F (d ha) (o b) (o a) (d hb), v0S, V0, map_add, map_smul, LinearMap.add_apply, LinearMap.smul_apply, smul_eq_mul, sg2_eq, RR_E, Eri_comm kOK (Mu (phS (a % NM_A)) _) (Mu (phS (a / NM_A)) _)]
    ring
  rw [reff_A, z, Finset.sum_add_distrib, y a hb, y b ha]
  --> ⊢ ((RR bR) (v0S a)) (v0S b) + (((RR bR) (LC NQ_A (tw_A a) tD)) (v0S b) + (((RR bR) (LC NQ_A (tw_A a) tD)) (LC NQ_A (tw_A b) tD) + …) / 2 + (((RR bR) (LC NQ_A (tw_A b) tD)) (v0S a) + (((RR bR) (LC NQ_A (tw_A b) tD)) (LC NQ_A (tw_A a) tD) + ∑ m ∈ range NQ_A, tcs_A m * tw_A b m * tw_A a m) / 2)) = ((RR bR) (vS a)) (vS b) + ∑ m ∈ range NQ_A, tcs_A m * tw_A a m * tw_A b m
  simp only [vS, map_add, LinearMap.add_apply, RR_comm bR (LC NQ_A (tw_A b) tD), mul_right_comm _ (tw_A b _) (tw_A a _)]
  --> ⊢ ((RR bR) (v0S a)) (v0S b) + (… + (((RR bR) (v0S a)) (LC NQ_A (tw_A b) tD) + (((RR bR) (LC NQ_A (tw_A a) tD)) (LC NQ_A (tw_A b) tD) + ∑ x ∈ range NQ_A, tcs_A x * tw_A a x * tw_A b x) / 2)) = ((RR bR) (v0S a)) (v0S b) + ((RR bR) (LC NQ_A (tw_A a) tD)) (v0S b) + (((RR bR) (v0S a)) (LC NQ_A (tw_A b) tD) + ((RR bR) (LC NQ_A (tw_A a) tD)) (LC NQ_A (tw_A b) tD)) + …
  ring
lemma reff_sy (F : Facts4) {a b} (ha : a < NM_A * NM_A) (hb : b < NM_A * NM_A) : reff_A a b = reff_A b a := by
  simp only [reff_eq F ha hb, reff_eq F hb ha, RR_comm bR (vS b), mul_right_comm _ (tw_A b _) (tw_A a _)]
lemma gk_an (k p q) : gk_A k q p = -gk_A k p q := (neg_sub _ _).symm
lemma lr_ok (F : Facts6) : ∃ c : ℕ → ℝ, ∀ x : Fin 11 → Space, ∑ i, scrF (x i) + 1 / 2 * ∑ k ∈ range NF_A, (∑ i, fF k (x i) - c k) ^ 2 - cst_A NK_A ≤ prs (fun a b => Ker NK_A kc_A ka_A (a, b)) x := by
  have a (A B) : atd_A A B = ‖RN tt_A A - RN tt_A B‖ ^ 2 := dd_eq (vec5 0 0 (tt_A * nux A) 0 (tt_A * nuw A)) (vec5 0 0 (tt_A * nux B) 0 (tt_A * nuw B))
  simp only [cst_A, a]
  --> ⊢ ∃ c, ∀ (x : Fin 11 → Space), … - (11 * ∑ m ∈ range NK_A, kc_A m + ∑ x ∈ range NK_A, ∑ x_1 ∈ range NJ_A, ∑ x_2 ∈ range NJ_A, kc_A x * sgq_A x x_1 * sgq_A x x_2 * kf (ka_A x) (sgv_A x_1 + sgv_A x_2) (‖RN tt_A (x_1 % 5) - RN tt_A (x_2 % 5)‖ ^ 2)) / 2 ≤ …
  refine lr_ineq NK_A NJ_A NF_A kc_A ka_A kc_pos ka_pos sgq_A sgv_A sgv_nn (fun j => RN tt_A (j % 5)) (fun j => ctr (fp_A j)) fm_A (fun j _ => Nat.mod_lt _ (by decide)) nu_A fun y => ?_
  --> y : ℕ → ℝ
  --> ⊢ QF NF_A (fun k l => ∑ i ∈ range NF_A, nu_A i k * ∑ j ∈ range NF_A, nu_A j l * if fm_A i = fm_A j then kc_A (fm_A i) * rexp (-(ka_A (fm_A i) * ‖ctr (fp_A i) - ctr (fp_A j)‖ ^ 2)) else 0) y ≤ ∑ k ∈ range NF_A, y k ^ 2
  have := psd_QF F.2.2.1 y
  --> this : 0 ≤ QF NF_A (fun k l => ↑(if k = l then 1 else 0) - ∑ i ∈ range NF_A, nu_A i k * ∑ j ∈ range NF_A, nu_A j l * fgr_A i j) y
  simp only [Nat.cast_ite, Nat.cast_one, Nat.cast_zero, QF_sub, QF_diag, fgr_A, dd_eq (fp_A _) (fp_A _), one_mul] at this
  --> this : 0 ≤ ∑ x ∈ range NF_A, y x ^ 2 - QF NF_A (fun i j => ∑ x ∈ range NF_A, nu_A x i * ∑ x_1 ∈ range NF_A, nu_A x_1 j * if fm_A x = fm_A x_1 then kc_A (fm_A x) * rexp (-(ka_A (fm_A x) * ‖ctr (fp_A x) - ctr (fp_A x_1)‖ ^ 2)) else 0) y
  exact sub_nonneg.1 this
lemma fF_eq (k) : fF k = GS NF_A fun j => Scl (nu_A j k) (fp_A j) := by
  funext x; refine sum_cg fun j _ => ?_
  --> x : Space;  j : ℕ;  x✝ : j < NF_A
  --> ⊢ nu_A j k * gF (fp_A j) x = gF ((fun j => Scl (nu_A j k) (fp_A j)) j) x
  simp [gF, Scl, scl, ctr, mul_assoc]
lemma one_ok' (F : Facts5) (ψ : SS) (s : ℕ → ℝ) : QF NM_A ky_A (fun p => ip (phS p) ψ) + 2 * ∑ q ∈ range NM_A, ip (phS q) ψ * ip (xiS q) ψ + 2 * ∑ z ∈ range NZ_A, s z * ip (ezS z - pzS z) ψ - QF NZ_A bb_A s ≤ TT ψ ψ + PW (fun x => -1 * VN tt_A x + scrF x + kap_A) ψ := by
  have := one_ok F ψ s
  --> this : (QF NM_A ky_A fun p => (ip (phS p)) ψ) + 2 * ∑ q ∈ range NM_A, (ip (phS q)) ψ * (ip (xiS q)) ψ + 2 * ∑ z ∈ range NZ_A, s z * (ip (ezS z - LC NM_A (pz_A z) phS)) ψ - QF NZ_A bb_A s ≤ (TT ψ) ψ + PW potU ψ
  unfold potU at this; unfold pzS
  --> this : … ≤ (TT ψ) ψ + PW (fun x => -1 * VN tt_A x + scrF x + kap_A) ψ
  --> ⊢ … + 2 * ∑ z ∈ range NZ_A, s z * (ip (ezS z - LC NM_A (pz_A z) phS)) ψ - QF NZ_A bb_A s ≤ …
  with_reducible exact this
lemma low_two (F4 : Facts4) (F5 : Facts5) (F : Facts6) {Y} (inv : Inv2 (NM_A * NM_A) reff_A Y) (u : FV 11) {sl} (r : Reg u sl) :
    (NR0 / tt_A - cst_A NK_A - 55 * CC_A - 11 * kap_A) * fb u u + ∑ s, GQ NM_A ky_A (fun p => an s (phS p) u) - 1 / 2 * ∑ k ∈ range NF_A, fb (Gop NM_A (gk_A k) phS u) (Gop NM_A (gk_A k) phS u) + 1 / 2 * ∑ s, ∑ t, GQ (NM_A * NM_A) Y (fun a => an2 s t u (v0S a)) ≤ HAM tt_A u := by
  have bs : BM scrF := by rw [scrF_eq]; /-> ⊢ BM (GS (NK_A * NJ_A) sc1_A) -/ exact bm_sum (fun i => bm_gF (sc1_1 i)) _
  refine low_main (e := ezS) (p := pzS) (U := NQ_A) (zc := zc_A) (cs := tcs_A) bs (Ker_bm NK_A kc_A fun m => (ka_pos m).le) bR (R0 := 1 / 10000) (by norm_num) (fun y => (rad_ok F (norm_nonneg _)).1)
    (fun x y h => (rad_ok F (norm_nonneg (x - y))).2 (norm_sub_pos_iff.2 h)) (f := fF) (fun k => bm_sum (fun j => bm_mul (bm_const _) (bm_gF (fp_1 j).le)) _)
    (fun k => ?_) (lr_ok F) (M := NM_A) (Z := NZ_A) (ky := ky_A) (bb := bb_A) (ph := phS) (xi := xiS) (one_ok' F5) gk_an xiS_ap (fun y z h => if_neg h) (fun z _ => Nat.mod_lt _ (by decide)) kz_A (fun m => by unfold tcs_A; positivity) (fun m => ?_) v0S vS tw_A (fun _ => rfl) ?_ u r
  --> k : ℕ  ⊢ TG (fF k)
  · rw [fF_eq]; /-> ⊢ TG (GS NF_A fun j => Scl (nu_A j k) (fp_A j)) -/ exact GS_tg _ fun j => (fp_1 j).le
  --> m : ℕ
  --> ⊢ (∑ y ∈ range NZ_A, if zc_A y = m then ∑ z ∈ range NZ_A, bb_A y z * (kz_A y * kz_A z * (ip (ezS y + pzS y)) (ezS z + pzS z)) else 0) ≤ 2 * tcs_A m
  · simp only [tcs_A, tcy_A, tip2_eq F4]
    --> ⊢ … ≤ 2 * (|∑ y ∈ range NZ_A, if zc_A y = m then ∑ z ∈ range NZ_A, bb_A y z * (kz_A y * kz_A z * (ip (ezS y + pzS y)) (ezS z + pzS z)) else 0| / 2)
    rw [mul_div_cancel₀ _ two_ne_zero]; /-> ⊢ (∑ y ∈ range NZ_A, if zc_A y = m then ∑ z ∈ range NZ_A, bb_A y z * (kz_A y * kz_A z * (ip (ezS y + pzS y)) (ezS z + pzS z)) else 0) ≤ |∑ y ∈ range NZ_A, if zc_A y = m then ∑ z ∈ range NZ_A, bb_A y z * (kz_A y * kz_A z * (ip (ezS y + pzS y)) (ezS z + pzS z)) else 0| -/ exact le_abs_self _
  --> ⊢ Inv2 (NM_A * NM_A) (fun a b => ((RR bR) (vS a)) (vS b) + ∑ m ∈ range NQ_A, tcs_A m * tw_A a m * tw_A b m) Y
  · obtain ⟨A, h⟩ := inv
    --> A : ℕ → ℕ → ℝ
    --> h : ∀ (y : ℕ → ℝ), QF (NM_A * NM_A) Y y ≤ 2 * ∑ a ∈ range (NM_A * NM_A), (∑ b ∈ range (NM_A * NM_A), A a b * y b) * y a - QF (NM_A * NM_A) reff_A fun a => ∑ b ∈ range (NM_A * NM_A), A a b * y b
    exact ⟨A, fun y => (h y).trans (le_of_eq (congrArg _ (QF_cg (fun a ha b hb => reff_eq F4 ha hb) fun _ _ => rfl)))⟩
end

noncomputable section
open MeasureTheory Real Filter Topology
open Numerics
open Finset (range)

lemma QF_tri {n} {X T : ℕ → ℕ → ℝ} (sy : ∀ i j, X i j = X j i)
    (h : ∀ i < n, ∀ j < n, T i j = if j ≤ i then (if i = j then 1 else 2) * X i j else 0) (x) : QF n T x = QF n X x := by
  have a : QF n T x = QF n (fun i j => T j i) x := by
    unfold QF; rw [Finset.sum_comm]
    --> ⊢ ∑ y ∈ range n, ∑ x_1 ∈ range n, x x_1 * T x_1 y * x y = ∑ i ∈ range n, ∑ j ∈ range n, x i * (fun i j => T j i) i j * x j
    exact Finset.sum_congr rfl fun i _ => Finset.sum_congr rfl fun j _ => by ring
  have b : QF n T x + QF n (fun i j => T j i) x = QF n X x + QF n X x := by
    unfold QF; simp only [← Finset.sum_add_distrib]
    --> ⊢ ∑ x_1 ∈ range n, ∑ x_2 ∈ range n, (x x_1 * T x_1 x_2 * x x_2 + x x_1 * T x_2 x_1 * x x_2) = ∑ x_1 ∈ range n, ∑ x_2 ∈ range n, (x x_1 * X x_1 x_2 * x x_2 + x x_1 * X x_1 x_2 * x x_2)
    refine Finset.sum_congr rfl fun i hi => Finset.sum_congr rfl fun j hj => ?_
    --> i : ℕ;  hi : i ∈ range n;  j : ℕ;  hj : j ∈ range n
    --> ⊢ x i * T i j * x j + x i * T j i * x j = x i * X i j * x j + x i * X i j * x j
    rw [Finset.mem_range] at hi hj
    --> hi : i < n;  hj : j < n
    rw [h i hi j hj, h j hj i hi, sy j i]
    --> ⊢ (x i * if j ≤ i then (if i = j then 1 else 2) * X i j else 0) * x j + (x i * if i ≤ j then (if j = i then 1 else 2) * X i j else 0) * x j = …
    split_ifs <;> first | omega | ring
  linarith

def rkS (t p q : ℕ) : ℕ := drk_A t p q
def cfS (t p q k : ℕ) : ℝ := dud_A (dof_A t p q + k)
lemma ymg_eq (t) : ymg_A t = MG cl_A (rkS t) (cfS t) := rfl
lemma ymg_sy (t p q r s) : ymg_A t p q r s = ymg_A t r s p q := by rw [ymg_eq]; /-> ⊢ MG cl_A (rkS t) (cfS t) p q r s = MG cl_A (rkS t) (cfS t) r s p q -/ exact MG_sy ..
lemma yg1_sy (p q r s) : yg1_A p q r s = yg1_A r s p q := by
  unfold yg1_A
  --> ⊢ (if cl_A p q = cl_A r s then ymg_A 0 p q r s + (∑ k ∈ range NF_A, gk_A k p q * gk_A k r s) / 2 else 0) = if cl_A r s = cl_A p q then ymg_A 0 r s p q + (∑ k ∈ range NF_A, gk_A k r s * gk_A k p q) / 2 else 0
  simp only [ymg_sy 0 p q r s, eq_comm (a := cl_A p q), mul_comm (gk_A _ p q)]
lemma wg2_eq : wg2_A = wt2 := by
  funext p q; unfold wg2_A wt2; /-> p q : ℕ  ⊢ (if p = q then 1 / 4 else 1 / 2) = if p = q then 1 / 4 else 1 / 2 -/ split_ifs <;> norm_num
lemma yy4_eq : yy4_A = Y4 yg1_A (ymg_A 1) (ymg_A 2) := by
  funext p q r s; unfold yy4_A Y4 yt4_A T4; /-> p q r s : ℕ  ⊢ (long) -/ rw [sg2_eq, wg2_eq]
lemma pbk_eq (a) : pbk_A a = bk2 cl_A (a / NM_A) (a % NM_A) := rfl
lemma yab_sy {a b} (h : pbk_A a = pbk_A b) : yab_A a b = yab_A b a := by
  unfold yab_A; rw [yy4_eq]
  --> ⊢ Y4 yg1_A (ymg_A 1) (ymg_A 2) (a / NM_A) (a % NM_A) (b / NM_A) (b % NM_A) = Y4 yg1_A (ymg_A 1) (ymg_A 2) (b / NM_A) (b % NM_A) (a / NM_A) (a % NM_A)
  exact Y4_sy yg1_sy (ymg_sy 1) (ymg_sy 2) (cl := cl_A) h
lemma rb1_sy (c i j) : rb1_A i c j = rb1_A j c i := by unfold rb1_A; /-> ⊢ rb0_A (max i j) c (min i j) = rb0_A (max j i) c (min j i) -/ rw [max_comm, min_comm]
lemma yb1_sy (c i j) : yb1_A i c j = yb1_A j c i := by unfold yb1_A; /-> ⊢ yb0_A (max i j) c (min i j) = yb0_A (max j i) c (min j i) -/ rw [max_comm, min_comm]

lemma inv_ok (F4 : Facts4) (F : Facts7) : Inv2 (NM_A * NM_A) reff_A fun a b => if pbk_A a = pbk_A b then yab_A a b else 0 := by
  obtain ⟨f1, f2, f3, f4, -⟩ := F
  --> f1 : ∀ a < NM_A * NM_A, pbk_A a < 8 ∧ pps_A a < pnb_A (pbk_A a) ∧ pix_A (pbk_A a) (pps_A a) = a
  --> f2 : ∀ c < 8, ∀ i < pnb_A c, pix_A c i < NM_A * NM_A ∧ pbk_A (pix_A c i) = c ∧ pps_A (pix_A c i) = i
  --> f3 : ∀ a < NM_A * NM_A, ∀ b < a, pbk_A a = pbk_A b ∨ |reff_A a b| ≤ 1e-10
  --> f4 : ∀ c < 8, psd (pnb_A c) fun i j => ryr_A i c j
  have e : Enum (NM_A * NM_A) 8 pbk_A pps_A pnb_A pix_A := ⟨f1, f2⟩
  refine inv2_blk e (Rb := fun c i j => rb1_A i c j) (Yb := fun c i j => yb1_A i c j) (d := 0.0000000001) (by norm_num) ?_ ?_ ?_ ?_
  --> ⊢ ∀ a < NM_A * NM_A, ∀ b < NM_A * NM_A, pbk_A a ≠ pbk_A b → |reff_A a b| ≤ 1e-10
  · intro a ha b hb h
    --> a : ℕ;  ha : a < NM_A * NM_A;  b : ℕ;  hb : b < NM_A * NM_A;  h : pbk_A a ≠ pbk_A b
    rcases lt_trichotomy a b with l | l | l
    --> l : a < b
    · rw [reff_sy F4 ha hb]; /-> ⊢ |reff_A b a| ≤ 1e-10 -/ exact (f3 b hb a l).resolve_left h.symm
    --> l : a = b
    · exact absurd (l ▸ rfl) h
    --> l : b < a
    · exact (f3 a ha b l).resolve_left h
  --> ⊢ ∀ c < 8, ∀ i < pnb_A c, ∀ j < pnb_A c, rb1_A i c j = reff_A (pix_A c i) (pix_A c j) + if i = j then ↑(NM_A * NM_A) * 1e-10 else 0
  · intro c hc i hi j hj
    --> c : ℕ;  hc : c < 8;  i : ℕ;  hi : i < pnb_A c;  j : ℕ;  hj : j < pnb_A c
    rcases le_total j i with l | l
    --> l : j ≤ i
    · unfold rb1_A rb0_A; /-> ⊢ (if min i j ≤ max i j ∧ max i j < pnb_A c then reff_A (pix_A c (max i j)) (pix_A c (min i j)) + if max i j = min i j then ↑(NM_A * NM_A) * 1e-10 else 0 else 0) = … -/ rw [max_eq_left l, min_eq_right l, if_pos ⟨l, hi⟩]
    --> l : i ≤ j
    · unfold rb1_A rb0_A; rw [max_eq_right l, min_eq_left l, if_pos ⟨l, hj⟩, reff_sy F4 (f2 c hc j hj).1 (f2 c hc i hi).1]
      --> ⊢ (reff_A (pix_A c i) (pix_A c j) + if j = i then ↑(NM_A * NM_A) * 1e-10 else 0) = …
      simp only [eq_comm (a := j)]
  --> ⊢ ∀ c < 8, ∀ i < pnb_A c, ∀ j < pnb_A c, yb1_A i c j = yab_A (pix_A c i) (pix_A c j)
  · intro c hc i hi j hj
    --> c : ℕ;  hc : c < 8;  i : ℕ;  hi : i < pnb_A c;  j : ℕ;  hj : j < pnb_A c
    rcases le_total j i with l | l
    --> l : j ≤ i
    · unfold yb1_A yb0_A; /-> ⊢ (if min i j ≤ max i j ∧ max i j < pnb_A c then yab_A (pix_A c (max i j)) (pix_A c (min i j)) else 0) = yab_A (pix_A c i) (pix_A c j) -/ rw [max_eq_left l, min_eq_right l, if_pos ⟨l, hi⟩]
    --> l : i ≤ j
    · unfold yb1_A yb0_A; rw [max_eq_right l, min_eq_left l, if_pos ⟨l, hj⟩]
      --> ⊢ yab_A (pix_A c j) (pix_A c i) = yab_A (pix_A c i) (pix_A c j)
      exact yab_sy ((f2 c hc j hj).2.1.trans (f2 c hc i hi).2.1.symm)
  --> ⊢ ∀ c < 8, Inv2 (pnb_A c) (fun i j => rb1_A i c j) fun i j => yb1_A i c j
  · intro c hc
    --> c : ℕ;  hc : c < 8
    refine inv2_one (d := 0.000000001) (by norm_num) (rb1_sy c) fun x => (psd_QF (f4 c hc) x).trans_eq (QF_tri ?_ ?_ x)
    --> x : ℕ → ℝ
    --> ⊢ ∀ (i j : ℕ), (rb1_A i c j - ∑ k ∈ range (pnb_A c), rb1_A i c k * ∑ l ∈ range (pnb_A c), yb1_A k c l * rb1_A j c l - if i = j then 1e-9 else 0) = rb1_A j c i - ∑ k ∈ range (pnb_A c), rb1_A j c k * ∑ l ∈ range (pnb_A c), yb1_A k c l * rb1_A i c l - if j = i then 1e-9 else 0
    · intro i j
      --> i j : ℕ
      rw [rb1_sy c i j]; simp only [eq_comm (a := j), Finset.mul_sum]
      --> ⊢ (rb1_A j c i - ∑ x ∈ range (pnb_A c), ∑ i_1 ∈ range (pnb_A c), rb1_A i c x * (yb1_A x c i_1 * rb1_A j c i_1) - if i = j then 1e-9 else 0) = rb1_A j c i - ∑ x ∈ range (pnb_A c), ∑ i_1 ∈ range (pnb_A c), rb1_A j c x * (yb1_A x c i_1 * rb1_A i c i_1) - if i = j then 1e-9 else 0
      rw [Finset.sum_comm]
      --> ⊢ (rb1_A j c i - ∑ y ∈ range (pnb_A c), ∑ x ∈ range (pnb_A c), rb1_A i c x * (yb1_A x c y * rb1_A j c y) - if i = j then 1e-9 else 0) = …
      congr 2
      --> ⊢ ∑ y ∈ range (pnb_A c), ∑ x ∈ range (pnb_A c), rb1_A i c x * (yb1_A x c y * rb1_A j c y) = ∑ x ∈ range (pnb_A c), ∑ i_1 ∈ range (pnb_A c), rb1_A j c x * (yb1_A x c i_1 * rb1_A i c i_1)
      exact Finset.sum_congr rfl fun k _ => Finset.sum_congr rfl fun l _ => by rw [yb1_sy c k l]; /-> k : ℕ;  x✝¹ : k ∈ range (pnb_A c);  l : ℕ;  x✝ : l ∈ range (pnb_A c)  ⊢ rb1_A i c l * (yb1_A l c k * rb1_A j c k) = rb1_A j c k * (yb1_A l c k * rb1_A i c l) -/ ring
    --> x : ℕ → ℝ
    --> ⊢ ∀ i < pnb_A c, ∀ j < pnb_A c, ryr_A i c j = if j ≤ i then (if i = j then 1 else 2) * (rb1_A i c j - ∑ k ∈ range (pnb_A c), rb1_A i c k * ∑ l ∈ range (pnb_A c), yb1_A k c l * rb1_A j c l - if i = j then 1e-9 else 0) else 0
    · intro i hi j hj
      --> i : ℕ;  hi : i < pnb_A c;  j : ℕ;  hj : j < pnb_A c
      have : ∑ k ∈ range (pnb_A c), rb1_A i c k * yrb_A j c k = ∑ k ∈ range (pnb_A c), rb1_A i c k * ∑ l ∈ range (pnb_A c), yb1_A k c l * rb1_A j c l :=
        Finset.sum_congr rfl fun k hk => by unfold yrb_A; /-> k : ℕ;  hk : k ∈ range (pnb_A c)  ⊢ (rb1_A i c k * if j < pnb_A c ∧ k < pnb_A c then … else 0) = rb1_A i c k * ∑ l ∈ range (pnb_A c), yb1_A k c l * rb1_A j c l -/ rw [if_pos ⟨hj, Finset.mem_range.1 hk⟩]
      unfold ryr_A; rw [this]
      --> ⊢ (if j ≤ i ∧ i < pnb_A c then ↑(if i = j then 1 else 2) * … else 0) = if j ≤ i then (if i = j then 1 else 2) * (rb1_A i c j - ∑ k ∈ range (pnb_A c), rb1_A i c k * ∑ l ∈ range (pnb_A c), yb1_A k c l * rb1_A j c l - if i = j then 1e-9 else 0) else 0
      simp only [hi, and_true, Nat.cast_ite, Nat.cast_one, Nat.cast_ofNat]

lemma QF_gram (n m : ℕ) (c : ℕ → ℕ → ℝ) (y) : 0 ≤ QF n (fun p q => ∑ k ∈ range m, c p k * c q k) y := by
  have : QF n (fun p q => ∑ k ∈ range m, c p k * c q k) y = ∑ k ∈ range m, (∑ p ∈ range n, y p * c p k) * (∑ p ∈ range n, y p * c p k) := by
    unfold QF; simp only [Finset.sum_mul_sum]
    --> ⊢ ∑ x ∈ range n, ∑ x_1 ∈ range n, (y x * ∑ k ∈ range m, c x k * c x_1 k) * y x_1 = ∑ x ∈ range m, ∑ i ∈ range n, ∑ j ∈ range n, y i * c i x * (y j * c j x)
    rw [Finset.sum_comm (s := range m)]
    --> ⊢ … = ∑ y_1 ∈ range n, ∑ x ∈ range m, ∑ j ∈ range n, y y_1 * c y_1 x * (y j * c j x)
    refine Finset.sum_congr rfl fun p _ => ?_
    --> p : ℕ;  x✝ : p ∈ range n
    --> ⊢ ∑ x ∈ range n, (y p * ∑ k ∈ range m, c p k * c x k) * y x = ∑ x ∈ range m, ∑ j ∈ range n, y p * c p x * (y j * c j x)
    rw [Finset.sum_comm (s := range m)]
    --> ⊢ … = ∑ y_1 ∈ range n, ∑ x ∈ range m, y p * c p x * (y y_1 * c y_1 x)
    refine Finset.sum_congr rfl fun q _ => ?_
    --> q : ℕ;  x✝ : q ∈ range n
    --> ⊢ (y p * ∑ k ∈ range m, c p k * c q k) * y q = ∑ x ∈ range m, y p * c p x * (y q * c q x)
    rw [Finset.mul_sum, Finset.sum_mul]
    --> ⊢ ∑ i ∈ range m, y p * (c p i * c q i) * y q = ∑ x ∈ range m, y p * c p x * (y q * c q x)
    exact Finset.sum_congr rfl fun k _ => by ring
  rw [this]; /-> ⊢ 0 ≤ ∑ k ∈ range m, (∑ p ∈ range n, y p * c p k) * ∑ p ∈ range n, y p * c p k -/ exact Finset.sum_nonneg fun _ _ => mul_self_nonneg _

lemma sdv_eq (M) : sdv_A M = Ct M cl_A dsh_A kkd_A + Ct M cl_A ov_A fun p q => kkq_A p q + 2 * yhh_A p q := rfl

theorem low_ok (F4 : Facts4) (F5 : Facts5) (F6 : Facts6) (F : Facts7) : LowH tt_A (NR0 / tt_A + LEL_A) := by
  intro u sl r
  --> u : FV 11;  sl : Bool → Cf 10 → SS;  r : Reg u sl  ⊢ (NR0 / tt_A + LEL_A) * (fb u) u ≤ HAM tt_A u
  have a := low_two F4 F5 F6 (inv_ok F4 F) u r
  --> a : (((NR0 / tt_A - cst_A NK_A - 55 * CC_A - 11 * kap_A) * (fb u) u + ∑ s, GQ NM_A ky_A fun p => ((an s) (phS p)) u) - 1 / 2 * ∑ k ∈ range NF_A, (fb (Gop NM_A (gk_A k) phS u)) (Gop NM_A (gk_A k) phS u) + 1 / 2 * ∑ s, ∑ t, GQ (NM_A * NM_A) (fun a b => if pbk_A a = pbk_A b then yab_A a b else 0) fun a => (an2 s t u) (v0S a)) ≤ HAM tt_A u
  obtain ⟨-, -, -, -, f5, f6, -⟩ := F
  --> f5 : psd NM_A fun p q => ky_A p q - kk1_A p q + 2 * kkd_A p q + kkq_A p q + yhh_A p q
  --> f6 : LEL_A ≤ -cst_A NK_A - 55 * CC_A - 11 * kap_A - sdv_A NM_A
  have b := sdp_ineq (M := NM_A) (n := 9) phS u cl_ok (S := ov_A) (ky := ky_A) (d := dsh_A) (K1 := kk1_A) (Kq := kkq_A) (Kd := kkd_A) (Yh := yhh_A)
    (rk := rkS) (c := cfS) (Y := ymg_A) (Y1 := yg1_A) (F := NF_A) (g := gk_A) (gc := gcl_A)
    (fun k p q h => by unfold gk_A; /-> k p q : ℕ;  h : cl_A p q ≠ gcl_A k  ⊢ ((if cl_A p q = gcl_A k then gkd_A k p q else 0) - if cl_A q p = gcl_A k then gkd_A k q p else 0) = 0 -/ rw [cl_ok.1 q p, if_neg h, if_neg h, sub_self])
    (fun p hp q hq => by
      --> p : ℕ;  hp : p < NM_A;  q : ℕ;  hq : q < NM_A
      --> ⊢ (ip (phS p)) (phS q) = if cl_A p q = 0 then ov_A p q else 0
      rw [← ov_eq F4 hp hq]; split_ifs with h
      --> h : cl_A p q = 0  ⊢ ov_A p q = ov_A p q
      · rfl
      --> h : ¬cl_A p q = 0  ⊢ ov_A p q = 0
      · unfold ov_A; /-> ⊢ (if cl_A p q = 0 then ∑ u ∈ range NP_A, co_A p u * ov1_A u q else 0) = 0 -/ rw [if_neg h])
    ymg_eq (fun _ _ _ _ => rfl) (fun _ _ => by unfold kk1_A Ct; rfl) (fun _ _ => by unfold kkq_A Ct; rfl) (fun _ _ => by unfold kkd_A Ct; /-> x✝¹ x✝ : ℕ  ⊢ (∑ p ∈ range NM_A, ∑ r ∈ range NM_A, if cl_A p r = 0 then dsh_A p r * ymg_A 0 x✝¹ x✝ p r else 0) = ∑ p ∈ range NM_A, ∑ r ∈ range NM_A, if cl_A p r = 0 then dsh_A p r * (fun p r => ymg_A 0 x✝¹ x✝ p r) p r else 0 -/ rfl)
    (QF_gram NM_A NYH_A yhd_A) (psd_QF f5)
  rw [← sdv_eq, ← yy4_eq] at b
  --> b : -sdv_A NM_A * (fb u) u ≤ (∑ s, GQ NM_A ky_A fun p => ((an s) (phS p)) u) - 1 / 2 * ∑ k ∈ range NF_A, (fb (Gop NM_A (gk_A k) phS u)) (Gop NM_A (gk_A k) phS u) + 1 / 2 * ∑ s, ∑ t, GQ (NM_A * NM_A) (fun a b => if bk2 cl_A (a / NM_A) (a % NM_A) = bk2 cl_A (b / NM_A) (b % NM_A) then yy4_A (a / NM_A) (a % NM_A) (b / NM_A) (b % NM_A) else 0) fun a => (an2 s t u) (V0 phS (a / NM_A) (a % NM_A))
  have c := mul_le_mul_of_nonneg_right f6 (fb_nn u)
  --> c : LEL_A * (fb u) u ≤ (-cst_A NK_A - 55 * CC_A - 11 * kap_A - sdv_A NM_A) * (fb u) u
  have e1 : (fun a b => if bk2 cl_A (a / NM_A) (a % NM_A) = bk2 cl_A (b / NM_A) (b % NM_A) then yy4_A (a / NM_A) (a % NM_A) (b / NM_A) (b % NM_A) else 0) = fun a b => if pbk_A a = pbk_A b then yab_A a b else 0 := rfl
  rw [e1] at b
  --> b : -sdv_A NM_A * (fb u) u ≤ … + 1 / 2 * ∑ s, ∑ t, GQ (NM_A * NM_A) (fun a b => if pbk_A a = pbk_A b then yab_A a b else 0) …
  simp only [v0S] at a
  --> a : (… + 1 / 2 * ∑ s, ∑ t, GQ (NM_A * NM_A) … fun a => (an2 s t u) (V0 phS (a / NM_A) (a % NM_A))) ≤ HAM tt_A u
  linarith
end

end SA
set_option maxRecDepth 10000 in
set_option maxHeartbeats 2000000 in
def Facts8 : Prop :=
    (∀ «u» : ℕ, «u» < Numerics.«NP_U» → (∀ «g» : ℕ, «g» < (4 : ℕ) → (((Numerics.«sgm_U» «g» (Numerics.«sgm_U» «g» «u»)) = «u») ∧ (((|((Numerics.«prd_U» (Numerics.«sgm_U» «g» «u») (0 : ℕ)) - (Numerics.«prd_U» … (the rest restates the numerics in Lean)
noncomputable section
open MeasureTheory Real Filter Topology
open Numerics
open Finset (range)
namespace UU
lemma kOK : KerOK (fun r => 1 / r) cf := kerOK_cw
def prS (u : ℕ) : SS := gS (pr_U u)
def phS (p : ℕ) : SS := LC NP_U (co_U p) prS
def saS (j : ℕ) : SS := LC (sln_U j) (ssg_U j) fun k => prS (spr_U j k)
def faS (i : ℕ) : SS := if i < NP_U then saS i else phS (i - NP_U)
def ppS (b : ℕ) : SS := Mu (prS (pa_U b)) (prS (pb_U b))
lemma pr_1 (u) : 0 < pr_U u 1 := nrg_1 _ _ _ _
lemma modNP (a : ℕ) : a % NP_U < NP_U := Nat.mod_lt _ (by decide)
lemma faS_lo {i} (h : i < NP_U) : faS i = saS i := if_pos h
lemma faS_hi (p) : faS (NP_U + p) = phS p := by simp [faS]
lemma saS_eq (j) : LC NP_U (su_U j) prS = saS j := by
  simp only [saS, LC, su_U, Finset.sum_smul]; rw [Finset.sum_comm]
  --> ⊢ ∑ y ∈ range (sln_U j), ∑ x ∈ range NP_U, (if spr_U j y = x then ssg_U j y else 0) • prS x = ∑ x ∈ range (sln_U j), ssg_U j x • prS (spr_U j x)
  refine sum_cg fun k _ => ?_
  --> k : ℕ;  x✝ : k < sln_U j
  --> ⊢ ∑ x ∈ range NP_U, (if spr_U j k = x then ssg_U j k else 0) • prS x = ssg_U j k • prS (spr_U j k)
  have : spr_U j k < NP_U := modNP _
  simp [this]
lemma phS_eq (p) : phS p = LC (mln_U p) (mc_U p) fun k => saS (mof_U p + k) := by
  simp only [← saS_eq]; /-> ⊢ phS p = LC (mln_U p) (mc_U p) fun k => LC NP_U (su_U (mof_U p + k)) prS -/ exact LC_LC' _ _ _ _ _
lemma cl_ok : ClOK cl_U := xr_ok fun p => fi_U (NP_U + p)
lemma ei0_eq (a b) : ei0_U a b = Eri kOK (ppS a) (ppS b) := by
  simp only [ppS, prS, Mu_gS (pr_1 _) (pr_1 _)]
  --> ⊢ ei0_U a b = ((Eri kOK) (gS (Gpr (pr_U (pa_U a)) (pr_U (pb_U a))))) (gS (Gpr (pr_U (pa_U b)) (pr_U (pb_U b))))
  rw [Eri_gS _ (Gpr_pos' (pr_1 _) (pr_1 _)) (Gpr_pos' (pr_1 _) (pr_1 _))]; /-> ⊢ ei0_U a b = Tch … 0 * Tch … 0 * cf (Tch (Gpr (pr_U (pa_U a)) (pr_U (pb_U a))) 1 + Tch (Gpr (pr_U (pa_U b)) (pr_U (pb_U b))) 1) (dd (Tch (Gpr (pr_U (pa_U a)) (pr_U (pb_U a))) 2) (Tch (Gpr (pr_U (pa_U a)) (pr_U (pb_U a))) 3) (Tch (Gpr (pr_U (pa_U a)) (pr_U (pb_U a))) 4) (Tch (Gpr (pr_U (pa_U b)) (pr_U (pb_U b))) 2) (Tch (Gpr (pr_U (pa_U b)) (pr_U (pb_U b))) 3) (Tch (Gpr (pr_U (pa_U b)) (pr_U (pb_U b))) 4)) -/ rfl
lemma ei1_eq (a b) : ei1_U a b = Eri kOK (ppS a) (ppS b) := by
  unfold ei1_U et0_U; /-> ⊢ (if rp_U b ≤ a then if rp_U b ≤ a then ei0_U a b else 0 else ei0_U a b) = ((Eri kOK) (ppS a)) (ppS b) -/ split_ifs <;> exact ei0_eq _ _
def Lev (l c : ℕ) (L : SS →ₗ[ℝ] ℝ) (A : ℕ → ℝ) : Prop :=
  ∀ i < NP_U + NM_U, ∀ j < NP_U + NM_U, lv_U i j = l → fc_U i j = c → A (ps_U i j) = L (Mu (faS i) (faS j))
lemma Lev.mo {L A p q} (h : Lev 2 (cl_U p q) L A) (hp : p < NM_U) (hq : q < NM_U) : A (mp_U p q) = L (Mu (phS p) (phS q)) := by
  rw [← faS_hi, ← faS_hi]; /-> ⊢ A (mp_U p q) = L ((Mu (faS (NP_U + p))) (faS (NP_U + q))) -/ exact h _ (by omega) _ (by omega) (by simp [lv_U]) rfl
section
variable (F : Facts8)
include F
lemma Rf_pr {g u} (hg : g < 4) (hu : u < NP_U) : Rf g (prS u) = prS (sgm_U g u) := by
  obtain ⟨_, a, b, c, d, _⟩ := F.1 u hu g hg
  --> left✝ : sgm_U g (sgm_U g u) = u;  a : |prd_U (sgm_U g u) 0 - prd_U u 0| ≤ 0
  --> b : |prd_U (sgm_U g u) 1 - chr g 1 * prd_U u 1| ≤ 0
  --> c : |prd_U (sgm_U g u) 2 - chr g 2 * prd_U u 2| ≤ 0;  d : |prd_U (sgm_U g u) 3 - prd_U u 3| ≤ 0
  --> right✝ : ∀ j < NP_U, |su_U j (sgm_U g u) - chr g (fi_U j) * su_U j u| ≤ 0
  refine (Rf_nrg g (prd_U u 0) (prd_U u 1) (prd_U u 2) (prd_U u 3)).trans ?_
  --> ⊢ gS (nrg (prd_U u 0) (chr g 1 * prd_U u 1) (chr g 2 * prd_U u 2) (prd_U u 3)) = prS (sgm_U g u)
  rw [← eq_of_abs a, ← eq_of_abs b, ← eq_of_abs c, ← eq_of_abs d]; /-> ⊢ gS (nrg (prd_U (sgm_U g u) 0) (prd_U (sgm_U g u) 1) (prd_U (sgm_U g u) 2) (prd_U (sgm_U g u) 3)) = prS (sgm_U g u) -/ rfl
lemma Par_sa {j} (hj : j < NP_U) : Par (fi_U j) (saS j) := fun g hg => by
  --> ⊢ (Rf g) (saS j) = chr g (fi_U j) • saS j
  rw [← saS_eq, LC_map, LC, LC, Finset.smul_sum]
  --> ⊢ ∑ i ∈ range NP_U, su_U j i • (Rf g) (prS i) = ∑ x ∈ range NP_U, chr g (fi_U j) • su_U j x • prS x
  have m : ∀ u ∈ range NP_U, sgm_U g u ∈ range NP_U := fun u _ => Finset.mem_range.2 (modNP _)
  have v : ∀ u ∈ range NP_U, sgm_U g (sgm_U g u) = u := fun u hu => (F.1 u (Finset.mem_range.1 hu) g hg).1
  refine Finset.sum_nbij' (sgm_U g) (sgm_U g) m m v v fun u hu => ?_
  --> u : ℕ;  hu : u ∈ range NP_U
  --> ⊢ su_U j u • (Rf g) (prS u) = chr g (fi_U j) • su_U j (sgm_U g u) • prS (sgm_U g u)
  rw [Finset.mem_range] at hu
  --> hu : u < NP_U
  rw [Rf_pr F hg hu, eq_of_abs ((F.1 u hu g hg).2.2.2.2.2 j hj), smul_smul, ← mul_assoc, chr_sq, one_mul]
lemma Par_ph {p} (hp : p < NM_U) : Par (fi_U (NP_U + p)) (phS p) := by
  rw [phS_eq]; refine Par.lc fun k hk => ?_
  --> k : ℕ;  hk : k < mln_U p  ⊢ Par (fi_U (NP_U + p)) (saS (mof_U p + k))
  rw [← (F.2.1 p hp k hk).2]; /-> ⊢ Par (fi_U (mof_U p + k)) (saS (mof_U p + k)) -/ exact Par_sa F (F.2.1 p hp k hk).1
lemma Par_pp {p q} (hp : p < NM_U) (hq : q < NM_U) : Par (cl_U p q) (Mu (phS p) (phS q)) := (Par_ph F hp).mu (Par_ph F hq)
lemma pp_pid {a b} (ha : a < NP_U) (hb : b < NP_U) : ppS (pid_U a b) = Mu (prS a) (prS b) := by
  rcases F.2.2.1 a ha b hb with h | h <;> rw [ppS, h.1, h.2]
  --> h : pa_U (pid_U a b) = b ∧ pb_U (pid_U a b) = a  ⊢ (Mu (prS b)) (prS a) = (Mu (prS a)) (prS b)
  exact Mu_comm _ _
lemma pp_pm (a b) : ppS (pm_U a (pg_U b)) = Rf (pg_U b) (ppS a) := by
  have hg : pg_U b < 4 := Nat.mod_lt _ (by decide)
  refine (pp_pid F (a := sgm_U (pg_U b) (pa_U a)) (b := sgm_U (pg_U b) (pb_U a)) (modNP _) (modNP _)).trans ?_
  --> ⊢ (Mu (prS (sgm_U (pg_U b) (pa_U a)))) (prS (sgm_U (pg_U b) (pb_U a))) = (Rf (pg_U b)) (ppS a)
  rw [ppS, Rf_Mu, Rf_pr F (u := pa_U a) hg (modNP _), Rf_pr F (u := pb_U a) hg (modNP _)]
lemma ei2_eq (a b) : ei2_U a b = Eri kOK (ppS a) (ppS b) := by
  unfold ei2_U et0_U; split_ifs
  --> h✝ : rp_U b ≤ a  ⊢ ei0_U a b = ((Eri kOK) (ppS a)) (ppS b)
  · exact ei0_eq _ _
  --> h✝ : ¬rp_U b ≤ a  ⊢ ei1_U (rp_U b) (pm_U a (pg_U b)) = ((Eri kOK) (ppS a)) (ppS b)
  · rw [ei1_eq, rp_U, pp_pm F, pp_pm F, Eri_Rf, Eri_comm]
lemma lev_mk {l c} {L : SS →ₗ[ℝ] ℝ} (G : ℕ → ℕ → ℝ)
    (h : ∀ i j, i ≤ j → j < NP_U + NM_U → lv_U i j = l → fc_U i j = c → G i j = L (Mu (faS i) (faS j))) :
    Lev l c L fun x => if x < en_U l c then G (ea_U l c x) (eb_U l c x) else 0 := by
  intro i hi j hj a b
  --> i : ℕ;  hi : i < NP_U + NM_U;  j : ℕ;  hj : j < NP_U + NM_U;  a : lv_U i j = l;  b : fc_U i j = c
  --> ⊢ (fun x => if x < en_U l c then G (ea_U l c x) (eb_U l c x) else 0) (ps_U i j) = L ((Mu (faS i)) (faS j))
  wlog w : i ≤ j generalizing i j
  --> this : ∀ i < NP_U + NM_U, ∀ j < NP_U + NM_U, lv_U i j = l → fc_U i j = c → i ≤ j → (fun x => if x < en_U l c then G (ea_U l c x) (eb_U l c x) else 0) (ps_U i j) = L ((Mu (faS i)) (faS j))
  --> w : ¬i ≤ j
  · rw [(F.2.2.2.1 i hi j (by omega)).1, Mu_comm]
    --> ⊢ (fun x => if x < en_U l c then G (ea_U l c x) (eb_U l c x) else 0) (ps_U j i) = L ((Mu (faS j)) (faS i))
    exact this j hj i hi ((Nat.add_comm _ _).trans a) ((xr_comm _ _).trans b) (by omega)
  --> w : i ≤ j
  obtain ⟨_, h1, h2, h3⟩ := F.2.2.2.1 j hj i (by omega)
  --> left✝ : ps_U j i = ps_U i j;  h1 : ps_U i j < en_U (lv_U i j) (fc_U i j)
  --> h2 : ea_U (lv_U i j) (fc_U i j) (ps_U i j) = i;  h3 : eb_U (lv_U i j) (fc_U i j) (ps_U i j) = j
  rw [a, b] at h1 h2 h3
  --> h1 : ps_U i j < en_U l c;  h2 : ea_U l c (ps_U i j) = i;  h3 : eb_U l c (ps_U i j) = j
  simp only [if_pos h1, h2, h3]; exact h i j w hj a b
lemma lev_zero (c) {L : SS →ₗ[ℝ] ℝ} {E : ℕ → ℝ} (h : ∀ b, E b = L (ppS b)) :
    Lev 0 c L fun x => if x < en_U 0 c then (fun i j => ∑ k ∈ range (sln_U i), ssg_U i k * ∑ l ∈ range (sln_U j), ssg_U j l * E (pid_U (spr_U i k) (spr_U j l))) (ea_U 0 c x) (eb_U 0 c x) else 0 := by
  refine lev_mk F (fun i j => ∑ k ∈ range (sln_U i), ssg_U i k * ∑ l ∈ range (sln_U j), ssg_U j l * E (pid_U (spr_U i k) (spr_U j l))) fun i j w hj a _ => ?_
  --> i j : ℕ;  w : i ≤ j;  hj : j < NP_U + NM_U;  a : lv_U i j = 0;  x✝ : fc_U i j = c
  --> ⊢ … = L ((Mu (faS i)) (faS j))
  have : j < NP_U := by unfold lv_U at a; /-> a : ((if i < NP_U then 0 else 1) + if j < NP_U then 0 else 1) = 0 -/ split_ifs at a <;> omega
  rw [faS_lo this, faS_lo (by omega), Mu_comm, saS.eq_1 i, LC_map, LC_r]
  --> ⊢ … = ∑ i_1 ∈ range (sln_U i), ssg_U i i_1 * L ((Mu (saS j)) (prS (spr_U i i_1)))
  refine sum_cg fun k _ => ?_
  --> k : ℕ;  x✝ : k < sln_U i  ⊢ … = ssg_U i k * L ((Mu (saS j)) (prS (spr_U i k)))
  rw [Mu_comm, saS, LC_map, LC_r]; congr 1
  --> ⊢ … = ∑ i_1 ∈ range (sln_U j), ssg_U j i_1 * L ((Mu (prS (spr_U i k))) (prS (spr_U j i_1)))
  exact sum_cg fun l _ => by rw [h, pp_pid F (a := spr_U i k) (b := spr_U j l) (modNP _) (modNP _)]
lemma lev_step {l c L A} (h : Lev l c L A) :
    Lev (l + 1) c L fun x => if x < en_U (l + 1) c then (fun i j => ∑ k ∈ range (mln_U (j - NP_U)), mc_U (j - NP_U) k * A (ps_U i (mof_U (j - NP_U) + k))) (ea_U (l + 1) c x) (eb_U (l + 1) c x) else 0 := by
  refine lev_mk F (fun i j => ∑ k ∈ range (mln_U (j - NP_U)), mc_U (j - NP_U) k * A (ps_U i (mof_U (j - NP_U) + k))) fun i j w hj a b => ?_
  --> i j : ℕ;  w : i ≤ j;  hj : j < NP_U + NM_U;  a : lv_U i j = l + 1;  b : fc_U i j = c
  --> ⊢ … = L ((Mu (faS i)) (faS j))
  have : NP_U ≤ j := by unfold lv_U at a; /-> a : ((if i < NP_U then 0 else 1) + if j < NP_U then 0 else 1) = l + 1 -/ split_ifs at a <;> omega
  obtain ⟨p, rfl⟩ := Nat.exists_eq_add_of_le this
  --> p : ℕ;  w : i ≤ NP_U + p;  hj : NP_U + p < NP_U + NM_U;  a : lv_U i (NP_U + p) = l + 1
  --> b : fc_U i (NP_U + p) = c;  this : NP_U ≤ NP_U + p
  --> ⊢ ∑ k ∈ range (mln_U (NP_U + p - NP_U)), mc_U (NP_U + p - NP_U) k * A (ps_U i (mof_U (NP_U + p - NP_U) + k)) = L ((Mu (faS i)) (faS (NP_U + p)))
  rw [faS_hi, phS_eq, LC_map, LC_r]; simp only [Nat.add_sub_cancel_left]
  --> ⊢ ∑ x ∈ range (mln_U p), mc_U p x * A (ps_U i (mof_U p + x)) = ∑ i_1 ∈ range (mln_U p), mc_U p i_1 * L ((Mu (faS i)) (saS (mof_U p + i_1)))
  refine sum_cg fun k hk => ?_
  --> k : ℕ;  hk : k < mln_U p
  --> ⊢ mc_U p k * A (ps_U i (mof_U p + k)) = mc_U p k * L ((Mu (faS i)) (saS (mof_U p + k)))
  obtain ⟨h1, h2⟩ := F.2.1 p (by omega) k hk
  --> h1 : mof_U p + k < NP_U;  h2 : fi_U (mof_U p + k) = fi_U (NP_U + p)
  rw [h i (by omega) _ (by omega) (by unfold lv_U at a ⊢; split_ifs at a ⊢ <;> omega) (by rw [← b, fc_U, h2, fc_U]), faS_lo h1]
lemma et3_lev (r c) : Lev 2 c (Eri kOK (ppS r)) (et3_U r c) := by
  have a : Lev 0 c (Eri kOK (ppS r)) (et1_U r c) := lev_zero F c (ei2_eq F r)
  have b : Lev 1 c (Eri kOK (ppS r)) (et2_U r c) := lev_step F a
  exact lev_step F b
lemma eri_eq {p q r s} (hp : p < NM_U) (hq : q < NM_U) (hr : r < NM_U) (hs : s < NM_U) :
    eri_U p q r s = Eri kOK (Mu (phS p) (phS q)) (Mu (phS r) (phS s)) := by
  unfold eri_U; split_ifs with e
  --> e : cl_U p q = cl_U r s
  --> ⊢ et6_U (mp_U p q) (cl_U p q) (mp_U r s) = ((Eri kOK) ((Mu (phS p)) (phS q))) ((Mu (phS r)) (phS s))
  · have y : mp_U p q < en_U 2 (cl_U p q) := by
      have k : ∀ p q, p ≤ q → q < NM_U → mp_U q p = mp_U p q ∧ mp_U p q < en_U 2 (cl_U p q) := fun p q w h => by
        --> hp : p✝ < NM_U;  hq : q✝ < NM_U;  e : cl_U p✝ q✝ = cl_U r s;  w : p ≤ q;  h : q < NM_U
        --> ⊢ mp_U q p = mp_U p q ∧ mp_U p q < en_U 2 (cl_U p q)
        have := F.2.2.2.1 (NP_U + q) (by omega) (NP_U + p) (by omega)
        --> this : ps_U (NP_U + q) (NP_U + p) = ps_U (NP_U + p) (NP_U + q) ∧ ps_U (NP_U + p) (NP_U + q) < en_U (lv_U (NP_U + p) (NP_U + q)) (fc_U (NP_U + p) (NP_U + q)) ∧ ea_U (lv_U (NP_U + p) (NP_U + q)) (fc_U (NP_U + p) (NP_U + q)) (ps_U (NP_U + p) (NP_U + q)) = NP_U + p ∧ eb_U (lv_U (NP_U + p) (NP_U + q)) (fc_U (NP_U + p) (NP_U + q)) (ps_U (NP_U + p) (NP_U + q)) = NP_U + q
        rw [show lv_U (NP_U + p) (NP_U + q) = 2 by simp [lv_U]] at this
        --> this : … ∧ ps_U (NP_U + p) (NP_U + q) < en_U 2 (fc_U (NP_U + p) (NP_U + q)) ∧ ea_U 2 (fc_U (NP_U + p) (NP_U + q)) (ps_U (NP_U + p) (NP_U + q)) = NP_U + p ∧ eb_U 2 (fc_U (NP_U + p) (NP_U + q)) (ps_U (NP_U + p) (NP_U + q)) = NP_U + q
        exact ⟨this.1, this.2.1⟩
      rcases le_total p q with w | w
      --> w : p ≤ q
      · exact (k p q w hq).2
      --> w : q ≤ p
      · rw [(k q p w hp).1, cl_ok.1 p q]; /-> ⊢ mp_U q p < en_U 2 (cl_U q p) -/ exact (k q p w hp).2
    have h : ∀ b, ei3_U (mp_U p q) (cl_U p q) b = Eri kOK (Mu (phS p) (phS q)) (ppS b) := fun b => by
      --> b : ℕ  ⊢ ei3_U (mp_U p q) (cl_U p q) b = ((Eri kOK) ((Mu (phS p)) (phS q))) (ppS b)
      rw [ei3_U, (et3_lev F _ _).mo hp hq, rp_U, pp_pm F, ← Eri_Rf kOK (pg_U b) _ (ppS b), Par_pp F hp hq (pg_U b) (Nat.mod_lt _ (by decide)), Eri_comm]
      --> ⊢ chr (pg_U b) (cl_U p q) * ((Eri kOK) ((Mu (phS p)) (phS q))) ((Rf (pg_U b)) (ppS b)) = ((Eri kOK) (chr (pg_U b) (cl_U p q) • (Mu (phS p)) (phS q))) ((Rf (pg_U b)) (ppS b))
      simp
    generalize Eri kOK (Mu (phS p) (phS q)) = L at h
    --> L : SS →ₗ[ℝ] ℝ;  h : ∀ (b : ℕ), ei3_U (mp_U p q) (cl_U p q) b = L (ppS b)
    --> ⊢ et6_U (mp_U p q) (cl_U p q) (mp_U r s) = L ((Mu (phS r)) (phS s))
    generalize mp_U p q = x at h y
    --> x : ℕ;  h : ∀ (b : ℕ), ei3_U x (cl_U p q) b = L (ppS b);  y : x < en_U 2 (cl_U p q)
    --> ⊢ et6_U x (cl_U p q) (mp_U r s) = L ((Mu (phS r)) (phS s))
    rw [e] at h y ⊢
    --> h : ∀ (b : ℕ), ei3_U x (cl_U r s) b = L (ppS b);  y : x < en_U 2 (cl_U r s)
    --> ⊢ et6_U x (cl_U r s) (mp_U r s) = L ((Mu (phS r)) (phS s))
    have a : Lev 0 (cl_U r s) L fun z => et4_U x (cl_U r s) z := by simp only [et4_U, if_pos y]; /-> ⊢ Lev 0 (cl_U r s) L fun z => if z < en_U 0 (cl_U r s) then es4_U x (cl_U r s) (ea_U 0 (cl_U r s) z) (eb_U 0 (cl_U r s) z) else 0 -/ exact lev_zero F _ h
    have b : Lev 1 (cl_U r s) L fun z => et5_U x (cl_U r s) z := by simp only [et5_U, if_pos y]; /-> ⊢ Lev 1 (cl_U r s) L fun z => if z < en_U 1 (cl_U r s) then es5_U x (cl_U r s) (ea_U 1 (cl_U r s) z) (eb_U 1 (cl_U r s) z - NP_U) else 0 -/ exact lev_step F a
    have c : Lev 2 (cl_U r s) L fun z => et6_U x (cl_U r s) z := by simp only [et6_U, if_pos y]; /-> ⊢ Lev 2 (cl_U r s) L fun z => if z < en_U 2 (cl_U r s) then es6_U x (cl_U r s) (ea_U 2 (cl_U r s) z) (eb_U 2 (cl_U r s) z - NP_U) else 0 -/ exact lev_step F b
    exact c.mo hr hs
  --> e : ¬cl_U p q = cl_U r s  ⊢ 0 = ((Eri kOK) ((Mu (phS p)) (phS q))) ((Mu (phS r)) (phS s))
  · exact (Par.zero _ (Eri_Rf kOK) (Par_pp F hp hq) (Par_pp F hr hs) (xr_lt _ _) (xr_lt _ _) e).symm
lemma ov_eq {p q} (hp : p < NM_U) (hq : q < NM_U) : ov_U p q = ip (phS p) (phS q) := by
  unfold ov_U; split_ifs with e
  --> e : cl_U p q = 0  ⊢ ∑ u ∈ range NP_U, co_U p u * ov1_U u q = (ip (phS p)) (phS q)
  · rw [phS, LC_l]; simp only [phS, LC_r, prS, ip_gS (pr_1 _) (pr_1 _)]; /-> ⊢ … = ∑ x ∈ range NP_U, co_U p x * ∑ x_1 ∈ range NP_U, co_U q x_1 * Gov (pr_U x) (pr_U x_1) -/ rfl
  --> e : ¬cl_U p q = 0  ⊢ 0 = (ip (phS p)) (phS q)
  · refine (Par.zero _ ip_Rf (Par_ph F hp) (Par_ph F hq) (Nat.mod_lt _ (by decide)) (Nat.mod_lt _ (by decide)) fun h => e ?_).symm
    --> h : fi_U (NP_U + p) = fi_U (NP_U + q)  ⊢ cl_U p q = 0
    rw [cl_U, fc_U, h, xr_self]
end
end UU
end

noncomputable section
open MeasureTheory Real Filter Topology
open Numerics
open Finset (range)
namespace UU

def gvS (c n i : ℕ) : SS := LC (bln_U c) (gxm_U n c i) fun k => saS (bof_U c + k)

lemma gvS_s (c n i) : gvS c (n+1) i = gvS c n i - gmu_U (ggm_U n c i n) (ggm_U n c n n) • gvS c n n := by
  unfold gvS LC
  --> ⊢ ∑ i_1 ∈ range (bln_U c), gxm_U (n + 1) c i i_1 • (fun k => saS (bof_U c + k)) i_1 = ∑ i_1 ∈ range (bln_U c), gxm_U n c i i_1 • (fun k => saS (bof_U c + k)) i_1 - … • ∑ i ∈ range (bln_U c), gxm_U n c n i • (fun k => saS (bof_U c + k)) i
  rw [Finset.smul_sum, ← Finset.sum_sub_distrib]
  --> ⊢ … = ∑ x ∈ range (bln_U c), (gxm_U n c i x • (fun k => saS (bof_U c + k)) x - … • gxm_U n c n x • (fun k => saS (bof_U c + k)) x)
  refine Finset.sum_congr rfl fun k _ => ?_
  --> k : ℕ;  x✝ : k ∈ range (bln_U c)
  --> ⊢ gxm_U (n + 1) c i k • (fun k => saS (bof_U c + k)) k = gxm_U n c i k • (fun k => saS (bof_U c + k)) k - … • gxm_U n c n k • (fun k => saS (bof_U c + k)) k
  rw [gxm_U, if_neg (Nat.succ_ne_zero n), Nat.add_sub_cancel, sub_smul, mul_smul]

lemma gvS_0 (c i) : gvS c 0 i = LC NP_U (gco_U c i) prS := by
  have : gxm_U 0 c i = gsd_U c i := funext fun k => by rw [gxm_U, if_pos rfl]
  unfold gco_U
  --> ⊢ gvS c 0 i = LC NP_U (fun u => ∑ k ∈ range (bln_U c), gsd_U c i k * su_U (bof_U c + k) u) prS
  rw [LC_LC', gvS, this]; /-> ⊢ (LC (bln_U c) (gsd_U c i) fun k => saS (bof_U c + k)) = LC (bln_U c) (gsd_U c i) fun k => LC NP_U (su_U (bof_U c + k)) prS -/ simp only [saS_eq]

lemma ggm_eq (c n) : ∀ i j, ggm_U n c i j = ip (gvS c n i) (gvS c n j) := by
  induction n with
  | zero =>
    --> ⊢ ∀ (i j : ℕ), ggm_U 0 c i j = (ip (gvS c 0 i)) (gvS c 0 j)
    intro i j
    --> i j : ℕ
    rw [ggm_U, if_pos rfl, gvS_0, gvS_0, LC_l, gs0_U]
    --> ⊢ ∑ u ∈ range NP_U, gco_U c i u * gs1_U c j u = ∑ i_1 ∈ range NP_U, gco_U c i i_1 * (ip (prS i_1)) (LC NP_U (gco_U c j) prS)
    refine Finset.sum_congr rfl fun u _ => ?_
    --> u : ℕ;  x✝ : u ∈ range NP_U
    --> ⊢ gco_U c i u * gs1_U c j u = gco_U c i u * (ip (prS u)) (LC NP_U (gco_U c j) prS)
    rw [LC_r, gs1_U]
    --> ⊢ gco_U c i u * ∑ v ∈ range NP_U, gco_U c j v * ov0_U u v = gco_U c i u * ∑ i ∈ range NP_U, gco_U c j i * (ip (prS u)) (prS i)
    refine congrArg _ (Finset.sum_congr rfl fun v _ => ?_)
    --> v : ℕ;  x✝ : v ∈ range NP_U  ⊢ gco_U c j v * ov0_U u v = gco_U c j v * (ip (prS u)) (prS v)
    rw [prS, prS, ip_gS (pr_1 u) (pr_1 v)]; /-> ⊢ gco_U c j v * ov0_U u v = gco_U c j v * Gov (pr_U u) (pr_U v) -/ rfl
  | succ n ih =>
    --> ih : ∀ (i j : ℕ), ggm_U n c i j = (ip (gvS c n i)) (gvS c n j)
    --> ⊢ ∀ (i j : ℕ), ggm_U (n + 1) c i j = (ip (gvS c (n + 1) i)) (gvS c (n + 1) j)
    intro i j
    --> i j : ℕ
    rw [ggm_U, if_neg (Nat.succ_ne_zero n), Nat.add_sub_cancel, gvS_s, gvS_s, gst_U]
    --> ⊢ ggm_U n c i j - gmu_U (ggm_U n c i n) (ggm_U n c n n) * ggm_U n c j n - gmu_U (ggm_U n c j n) (ggm_U n c n n) * ggm_U n c i n + gmu_U (ggm_U n c i n) (ggm_U n c n n) * gmu_U (ggm_U n c j n) (ggm_U n c n n) * ggm_U n c n n = (ip (gvS c n i - gmu_U (ggm_U n c i n) (ggm_U n c n n) • gvS c n n)) (gvS c n j - gmu_U (ggm_U n c j n) (ggm_U n c n n) • gvS c n n)
    simp only [map_sub, map_smul, LinearMap.sub_apply, LinearMap.smul_apply, smul_eq_mul]
    --> ⊢ … = (ip (gvS c n i)) (gvS c n j) - … * (ip (gvS c n n)) (gvS c n j) - … * ((ip (gvS c n i)) (gvS c n n) - gmu_U (ggm_U n c i n) (ggm_U n c n n) * (ip (gvS c n n)) (gvS c n n))
    rw [ip_comm (gvS c n n) (gvS c n j)]
    --> ⊢ … = (ip (gvS c n i)) (gvS c n j) - … * (ip (gvS c n j)) (gvS c n n) - …
    simp only [← ih]; /-> ⊢ … = ggm_U n c i j - … * ggm_U n c j n - … * (ggm_U n c i n - … * ggm_U n c n n) -/ ring

lemma phS_gv (p) : phS p = (1 / √(gnr_U p)) • gvS (irp_U p) (loc_U p) (loc_U p) := by
  rw [phS_eq]; unfold gvS LC
  --> ⊢ ∑ i ∈ range (mln_U p), mc_U p i • (fun k => saS (mof_U p + k)) i = (1 / √(gnr_U p)) • ∑ i ∈ range (bln_U (irp_U p)), gxm_U (loc_U p) (irp_U p) (loc_U p) i • (fun k => saS (bof_U (irp_U p) + k)) i
  rw [Finset.smul_sum]
  --> ⊢ … = ∑ x ∈ range (bln_U (irp_U p)), (1 / √(gnr_U p)) • gxm_U (loc_U p) (irp_U p) (loc_U p) x • … x
  exact Finset.sum_congr rfl fun k _ => by rw [mc_U, mcd_U, mul_smul]; /-> k : ℕ;  x✝ : k ∈ range (bln_U (irp_U p))  ⊢ (1 / √(gnr_U p)) • gxm_U (loc_U p) (irp_U p) (loc_U p) k • (fun k => saS (mof_U p + k)) k = (1 / √(gnr_U p)) • gxm_U (loc_U p) (irp_U p) (loc_U p) k • … k -/ rfl

lemma enu_eq : NR0 = enu_U 5 := by
  simp only [NR0, enu_U, nuclearRepulsion, nuclei, Finset.sum_range_succ, Finset.sum_range_zero, List.map, List.sum_cons, List.sum_nil, EuclideanSpace.norm_eq, Fin.sum_univ_three]
  simp [nuz, nux, nuw, dd, Numerics.sqr]
  norm_num
  --> ⊢ 5000 / 1579 + (5 / (√127573 / √25000) + (5 / (√127573 / √25000) + 1250 / 1963)) + (3 / (√36693973 / 1000) + (3 / (√36693973 / 1000) + 600 / 623) + (250 / 1021 + √125000 / √10240861 + √125000 / √10240861)) = 5000 / 1579 + (5 / (√127573 / √25000) + 3 / (√36693973 / 1000)) + (5 / (√127573 / √25000) + 3 / (√36693973 / 1000) + 250 / 1021) + (1956550 / 1222949 + √125000 / √10240861 + √125000 / √10240861)
  ring

variable (F : Facts8)
include F

lemma ph_on {p q} (hp : p < NM_U) (hq : q < NM_U) : ip (phS p) (phS q) = dlN p q := by
  have G := F.2.2.2.2.1
  --> G : ∀ p < NM_U, 0.5 ≤ gnr_U p ∧ ∀ q < NM_U, p = q ∨ 0 < cl_U p q ∨ irp_U p = irp_U q ∧ (loc_U p < loc_U q ∨ loc_U q < loc_U p)
  by_cases e : p = q
  --> e : p = q
  · subst e
    --> hq : p < NM_U  ⊢ (ip (phS p)) (phS p) = dlN p p
    have : 0 < gnr_U p := lt_of_lt_of_le (by norm_num) (G p hp).1
    have s := Real.mul_self_sqrt this.le
    --> s : √(gnr_U p) * √(gnr_U p) = gnr_U p
    have := Real.sqrt_pos.2 this
    --> this : 0 < √(gnr_U p)
    rw [dlN, if_pos rfl, phS_gv]
    --> ⊢ (ip ((1 / √(gnr_U p)) • gvS (irp_U p) (loc_U p) (loc_U p))) ((1 / √(gnr_U p)) • gvS (irp_U p) (loc_U p) (loc_U p)) = 1
    simp only [map_smul, LinearMap.smul_apply, smul_eq_mul]
    --> ⊢ 1 / √(gnr_U p) * (1 / √(gnr_U p) * (ip (gvS (irp_U p) (loc_U p) (loc_U p))) (gvS (irp_U p) (loc_U p) (loc_U p))) = 1
    rw [← ggm_eq, ← gnr_U]; field_simp; /-> ⊢ gnr_U p = √(gnr_U p) ^ 2 -/ linarith
  --> e : ¬p = q
  rw [dlN, if_neg e]
  --> ⊢ (ip (phS p)) (phS q) = 0
  have k : ∀ {p q}, p < NM_U → irp_U p = irp_U q → loc_U p < loc_U q → ip (phS q) (phS p) = 0 := fun {p q} hp e l => by
    --> hp✝ : p✝ < NM_U;  hq : q✝ < NM_U;  e✝ : ¬p✝ = q✝;  e : irp_U p = irp_U q;  l : loc_U p < loc_U q
    --> ⊢ (ip (phS q)) (phS p) = 0
    have := gs_orth (gvS (irp_U p)) (fun n i => by rw [gvS_s, gmu_U, ggm_eq, ggm_eq]) (by rw [← ggm_eq]; exact (G p hp).1) l (loc_U q)
    --> this : (ip (gvS (irp_U p) (loc_U q) (loc_U q))) (gvS (irp_U p) (loc_U p) (loc_U p)) = 0
    rw [phS_gv, phS_gv, ← e]; /-> ⊢ (ip ((1 / √(gnr_U q)) • gvS (irp_U p) (loc_U q) (loc_U q))) ((1 / √(gnr_U p)) • gvS (irp_U p) (loc_U p) (loc_U p)) = 0 -/ simp [this]
  rcases (G p hp).2 q hq with h | h | ⟨h, l | l⟩
  --> h : p = q
  · exact absurd h e
  --> h : 0 < cl_U p q
  · rw [← ov_eq F hp hq, ov_U, if_neg h.ne']
  --> h : irp_U p = irp_U q;  l : loc_U p < loc_U q
  · rw [ip_comm]; /-> ⊢ (ip (phS q)) (phS p) = 0 -/ exact k hp h l
  --> h : irp_U p = irp_U q;  l : loc_U q < loc_U p
  · exact k hq h.symm l

lemma hh2_eq (p q) : hh2_U p q = (TT - ipw (VN_adm TUP_U)) (phS p) (phS q) := by
  rw [phS, phS, LC_l, hh2_U]
  --> ⊢ ∑ u ∈ range NP_U, co_U p u * hh1_U u q = ∑ i ∈ range NP_U, co_U p i * ((TT - ipw ⋯) (prS i)) (LC NP_U (co_U q) prS)
  refine Finset.sum_congr rfl fun u hu => ?_
  --> u : ℕ;  hu : u ∈ range NP_U
  --> ⊢ co_U p u * hh1_U u q = co_U p u * ((TT - ipw ⋯) (prS u)) (LC NP_U (co_U q) prS)
  rw [LC_r, hh1_U]
  --> ⊢ co_U p u * ∑ v ∈ range NP_U, co_U q v * hh0_U u v = co_U p u * ∑ i ∈ range NP_U, co_U q i * ((TT - ipw ⋯) (prS u)) (prS i)
  refine congrArg _ (Finset.sum_congr rfl fun v hv => congrArg _ ?_)
  --> v : ℕ;  hv : v ∈ range NP_U  ⊢ hh0_U u v = ((TT - ipw ⋯) (prS u)) (prS v)
  have e := pp_pid F (Finset.mem_range.1 hu) (Finset.mem_range.1 hv)
  --> e : ppS (pid_U u v) = (Mu (prS u)) (prS v)
  have p := Gpr_pos' (pr_1 (pa_U (pid_U u v))) (pr_1 (pb_U (pid_U u v)))
  --> p : 0 < Gpr (pr_U (pa_U (pid_U u v))) (pr_U (pb_U (pid_U u v))) 1
  have a : ipw (VN_adm TUP_U) (prS u) (prS v) = ∫ x, VN TUP_U x * (prS u x * prS v x) := rfl
  rw [ppS, prS, prS, Mu_gS (pr_1 _) (pr_1 _)] at e
  --> e : gS (Gpr (pr_U (pa_U (pid_U u v))) (pr_U (pb_U (pid_U u v)))) = (Mu (prS u)) (prS v)
  simp only [← Mu_ap, ← e, gS_apply p] at a
  --> a : ((ipw ⋯) (prS u)) (prS v) = ∫ (x : Space), VN TUP_U x * gF (Gpr (pr_U (pa_U (pid_U u v))) (pr_U (pb_U (pid_U u v)))) x
  rw [LinearMap.sub_apply, LinearMap.sub_apply, a, VN_gF _ p, prS, prS, TT_gS (pr_1 u) (pr_1 v)]; rfl

omit F in
lemma half_lt {P} (h : P < NSO_U) : P / 2 < NM_U := by unfold NSO_U at h; unfold NM_U; /-> h : P < 84  ⊢ P / 2 < 42 -/ omega

def obS : OB := ⟨NSO_U, fun P => decide (P % 2 = 0), fun P => phS (P / 2), fun P p Q q => by
  --> ⊢ dlB (decide (P % 2 = 0)) (decide (Q % 2 = 0)) * (ip (phS (P / 2))) (phS (Q / 2)) = dlN P Q
  rw [ph_on F (half_lt p) (half_lt q)]; unfold dlB dlN
  --> ⊢ ((if decide (P % 2 = 0) = decide (Q % 2 = 0) then 1 else 0) * if P / 2 = Q / 2 then 1 else 0) = if P = Q then 1 else 0
  simp only [decide_eq_decide]
  --> ⊢ ((if P % 2 = 0 ↔ Q % 2 = 0 then 1 else 0) * if P / 2 = Q / 2 then 1 else 0) = if P = Q then 1 else 0
  split_ifs <;> first | (exfalso; omega) | norm_num⟩

lemma wso_eq {P Q R S} (p : P < NSO_U) (q : Q < NSO_U) (r : R < NSO_U) (s : S < NSO_U) : (obS F).W TUP_U EUP_U P Q R S = wso_U P Q R S := by
  have d : ∀ P R, dlB ((obS F).sp P) ((obS F).sp R) = if P % 2 = R % 2 then 1 else 0 := fun P R => by
    --> p : P✝ < NSO_U;  r : R✝ < NSO_U  ⊢ dlB ((obS F).sp P) ((obS F).sp R) = if P % 2 = R % 2 then 1 else 0
    simp only [dlB, obS, decide_eq_decide]; /-> ⊢ (if P % 2 = 0 ↔ R % 2 = 0 then 1 else 0) = if P % 2 = R % 2 then 1 else 0 -/ exact if_congr (by omega) rfl rfl
  have f : ∀ P, (obS F).ph P = phS (P / 2) := fun _ => rfl
  rw [OB.W, OB.H, OB.V, d, d, wso_U, hso_U, hh2_eq F, ← enu_eq, eri_eq F (half_lt p) (half_lt r) (half_lt q) (half_lt s)]
  simp only [f, dlN, LinearMap.sub_apply]
  split_ifs <;> first | (exfalso; omega) | ring

theorem up_ok : UpH TUP_U EUP_U := by
  have n : 11 ≤ NSO_U := by unfold NSO_U; /-> ⊢ 11 ≤ 84 -/ omega
  have i : oci_U = kI := rfl
  have j : ocj_U = kJ := rfl
  refine OB.cid_ok (o := obS F) (t := td1_U) n (fun _ => rfl) (fun K a b => by rw [td1_U, td1_U]; ring) (fun K a b h => ?_) (fun K a b h => ?_) ?_
  --> K a b : ℕ;  h : b < 11  ⊢ td1_U K a b = 0
  · rw [td1_U, td0_U, td0_U, if_neg (by omega), if_neg (by omega), sub_self]
  --> K a b : ℕ;  h : a % 2 + b % 2 ≠ kI K % 2 + kJ K % 2  ⊢ td1_U K a b = 0
  · rw [td1_U, td0_U, td0_U, i, j, if_neg (by omega), if_neg (by omega), sub_self]
  --> ⊢ cE0 (obS F).N ((obS F).W TUP_U EUP_U) (tP td1_U) + cE1 (obS F).N ((obS F).W TUP_U EUP_U) td1_U + cE2 (obS F).N ((obS F).W TUP_U EUP_U) td1_U / 2 < 0
  have t2 : tP td1_U = td2_U := by
    funext K a b; simp only [tP, td2_U, eK, i, j, Nat.cast_ite, Nat.cast_one, Nat.cast_zero]; /-> K a b : ℕ  ⊢ ((if a = kI K ∧ b = kJ K then 1 else 0) - if b = kI K ∧ a = kJ K then 1 else 0) + td1_U K a b = (td1_U K a b + if a = kI K ∧ b = kJ K then 1 else 0) - if b = kI K ∧ a = kJ K then 1 else 0 -/ ring
  rw [show (obS F).N = NSO_U from rfl, cE_cg n fun P p Q q R r S s => wso_eq F p q r s, t2]
  --> ⊢ cE0 NSO_U (fun P Q R S => wso_U P Q R S) td2_U + cE1 NSO_U (fun P Q R S => wso_U P Q R S) td1_U + cE2 NSO_U (fun P Q R S => wso_U P Q R S) td1_U / 2 < 0
  have d2 : dt2_U = dD2 := by funext a b c d; /-> a b c d : ℕ  ⊢ dt2_U a b c d = dD2 a b c d -/ simp only [dt2_U, dD2, dt1_U, dlN, ite_mul, one_mul, zero_mul, Nat.cast_ite, Nat.cast_one, Nat.cast_zero]
  have d3 : dt3_U = dD3 := by funext a b c d e f; /-> a b c d e f : ℕ  ⊢ dt3_U a b c d e f = dD3 a b c d e f -/ simp only [dt3_U, dD3, d2, dlN, ite_mul, one_mul, zero_mul]
  have d4 : dt4_U = dD4 := by funext a b c d e f g h; /-> a b c d e f g h : ℕ  ⊢ dt4_U a b c d e f g h = dD4 a b c d e f g h -/ simp only [dt4_U, dD4, d3, dlN, ite_mul, one_mul, zero_mul]
  have z1 : ∀ K a b x, (if tz1_U K a b = 0 then 0 else td1_U K a b * x) = td1_U K a b * x := fun K a b x => grd2 _ x
  have z2 : ∀ K a b x, (if tz2_U K a b = 0 then 0 else td2_U K a b * x) = td2_U K a b * x := fun K a b x => grd2 _ x
  have c : ∀ L P Q, ca0_U L P Q = ∑ R ∈ range NSO_U, ∑ S ∈ range NSO_U, td2_U L R S * wso_U P Q R S := fun L P Q => by
    --> L P Q : ℕ  ⊢ ca0_U L P Q = ∑ R ∈ range NSO_U, ∑ S ∈ range NSO_U, td2_U L R S * wso_U P Q R S
    rw [ca0_U]; refine Finset.sum_congr rfl fun R _ => ?_
    --> R : ℕ;  x✝ : R ∈ range NSO_U
    --> ⊢ (if P % 2 = R % 2 then ∑ S ∈ range NSO_U, if tz2_U L R S = 0 then 0 else td2_U L R S * wso_U P Q R S else 0) = …
    simp only [z2]
    --> ⊢ (if P % 2 = R % 2 then ∑ x ∈ range NSO_U, td2_U L R x * wso_U P Q R x else 0) = ∑ x ∈ range NSO_U, td2_U L R x * wso_U P Q R x
    split_ifs with h
    --> h : P % 2 = R % 2
    --> ⊢ ∑ x ∈ range NSO_U, td2_U L R x * wso_U P Q R x = ∑ x ∈ range NSO_U, td2_U L R x * wso_U P Q R x
    · rfl
    --> h : ¬P % 2 = R % 2  ⊢ 0 = ∑ x ∈ range NSO_U, td2_U L R x * wso_U P Q R x
    · simp only [wso_U, if_neg h, mul_zero, Finset.sum_const_zero]
  have := F.2.2.2.2.2.1
  --> this : cet_U 55 < 0
  simp only [cet_U, ce0_U, ce1_U, ce2_U, cb0_U, cb1_U, cb2_U, z1, z2, grd1, c, d2, d3, d4, wba_U, i, j] at this
  unfold cE0 cE1 cE2
  with_reducible exact this
end UU
end

set_option maxRecDepth 10000 in
set_option maxHeartbeats 2000000 in
def Facts9 : Prop :=
    ((0 : ℝ) < Numerics.«tt_A») ∧
  ((((Numerics.«enu_U» (5 : ℕ)) / Numerics.«tt_A») + Numerics.«LEL_A») < (0 : ℝ)) ∧
  ((((Numerics.«tt_A» - Numerics.«tt_A») * (Numerics.«tt_A» - Numerics.«tt_A»)) + (0.000000000001 : ℝ)) ≤ ((Numerics.«tt_A» * Numerics.«tt_A») * ((1 : ℝ) - ((((Numerics.«enu_U» (5 : ℕ)) / Numerics.«tt_A») + Numerics.«LEL_A») / Numerics.«EUP_U»)))) ∧
  ((((Numerics.«tt_A» - Numerics.«BND_A») * (Numerics.«tt_A» - Numerics.«BND_A»)) + (0.000000000001 : ℝ)) ≤ ((Numerics.«tt_A» * Numerics.«tt_A») * ((1 : ℝ) - ((((Numerics.«enu_U» (5 : ℕ)) / Numerics.«tt_A») + Numerics.«LEL_A») / Numerics.«EUP_U»)))) ∧
  True
set_option maxRecDepth 10000 in
set_option maxHeartbeats 2000000 in
theorem splitF (F : Facts) : SA.Facts4 ∧ SA.Facts5 ∧ SA.Facts6 ∧ SA.Facts7 ∧ Facts8 ∧ Facts9 := by
  unfold Facts at F
  obtain ⟨f0, F⟩ := F
  obtain ⟨f1, F⟩ := F
  obtain ⟨f2, F⟩ := F
  obtain ⟨f3, F⟩ := F
  obtain ⟨f4, F⟩ := F
  obtain ⟨f5, F⟩ := F
  … (27 more lines like those above)
  obtain ⟨f33, F⟩ := F
  unfold SA.Facts4 SA.Facts5 SA.Facts6 SA.Facts7 Facts8 Facts9
  exact ⟨⟨f0, f1, f2, f3, trivial⟩, ⟨f4, f5, f6, f7, f8, f9, f10, f11, f12, f13, f14, trivial⟩, ⟨f15, f16, f17, trivial⟩, ⟨f18, f19, f20, f21, f22, f23, trivial⟩, ⟨f24, f25, f26, f27, f28, f29, trivial⟩, ⟨f30, f31, f32, f33, trivial⟩⟩
theorem main : Facts → Claim (0.4915828349) ∧ ¬Claim (2.20000000000000000001) :=
 by
  intro F
  --> F : Facts
  obtain ⟨FA4, FA5, FA6, FA7, F8, F9⟩ := splitF F
  --> FA4 : SA.Facts4;  FA5 : SA.Facts5;  FA6 : SA.Facts6;  FA7 : SA.Facts7;  F8 : Facts8;  F9 : Facts9
  unfold Facts9 at F9
  obtain ⟨gA0, gA1, gA2, gA3, -⟩ := F9
  --> gA0 : 0 < Numerics.tt_A;  gA1 : Numerics.enu_U 5 / Numerics.tt_A + Numerics.LEL_A < 0
  --> gA2 : (Numerics.tt_A - Numerics.tt_A) * (Numerics.tt_A - Numerics.tt_A) + 1e-12 ≤ Numerics.tt_A * Numerics.tt_A * (1 - (Numerics.enu_U 5 / Numerics.tt_A + Numerics.LEL_A) / Numerics.EUP_U)
  --> gA3 : (Numerics.tt_A - Numerics.BND_A) * (Numerics.tt_A - Numerics.BND_A) + 1e-12 ≤ Numerics.tt_A * Numerics.tt_A * (1 - (Numerics.enu_U 5 / Numerics.tt_A + Numerics.LEL_A) / Numerics.EUP_U)
  have lA := SA.low_ok FA4 FA5 FA6 FA7
  --> lA : LowH Numerics.tt_A (NR0 / Numerics.tt_A + Numerics.LEL_A)
  have e := firstN lA UU.enu_eq (by norm_num [Numerics.tt_A]) gA1 gA2
  --> e : Excl Numerics.EUP_U Numerics.tt_A
  have e := stepN e lA UU.enu_eq gA0 gA1 gA2 gA3
  --> e : Excl Numerics.EUP_U Numerics.BND_A
  exact final_abs (UU.up_ok F8) (by norm_num [Numerics.TUP_U]) (by norm_num [Numerics.EUP_U]) e (by norm_num [Numerics.BND_A]) (by norm_num) (by norm_num)
```
